# Free energy of a quantum antiferromagnet on the breathing kagome lattice: bounds proved in Lean

## Problem

Each cell x of an L by L torus has three spins 1/2 (S = Pauli matrices / 2), called A(x), B(x) and C(x). With T(a, b, c) = a·b + b·c + c·a, the Hamiltonian is

H = Σ over x of [ T(A(x), B(x), C(x)) + (7/10) T(A(x), B(x−(1,0)), C(x−(0,1))) ].

The partition function at inverse temperature 3/2 is Z(L) = trace of exp(−(3/2) H). The number is the limit of log Z(L) / L², with the natural logarithm.

## Result

The exact value is between 2.83608032320907016247346 and 2.83660446295692880073511. The bounds differ by 0.018% of the upper one.

## The claim in Lean 4

```lean
import Mathlib

namespace Problem

noncomputable section

abbrev Cell (L : ℕ) := ZMod L × ZMod L

abbrev Site (L : ℕ) := Cell L × Fin 3

abbrev Config (L : ℕ) := Site L → Bool

variable (L : ℕ) [NeZero L]

/-- The operator `S(p)·S(q)`, which for `p ≠ q` is half the swap of the two spins, minus 1/4. -/
def exchange (p q : Site L) : Matrix (Config L) (Config L) ℝ :=
  Matrix.of fun s t => (if t = s ∘ Equiv.swap p q then 1 / 2 else 0) - (if t = s then 1 / 4 else 0)

def triangle (a b c : Site L) : Matrix (Config L) (Config L) ℝ :=
  exchange L a b + exchange L b c + exchange L c a

def hamiltonian : Matrix (Config L) (Config L) ℝ :=
  ∑ x : Cell L, (triangle L (x, 0) (x, 1) (x, 2)
    + (7 / 10 : ℝ) • triangle L (x, 0) (x - (1, 0), 1) (x - (0, 1), 2))

def partition : ℝ := (NormedSpace.exp ((-3 / 2 : ℝ) • hamiltonian L)).trace

end

end Problem

noncomputable def value : ℝ :=
  Filter.limsup (fun n : ℕ => Real.log (Problem.partition (n + 1)) / ((n : ℝ) + 1) ^ 2) Filter.atTop

def Lower (b : ℝ) : Prop := b ≤ value

def Upper (b : ℝ) : Prop := value ≤ b
```

## Numerical facts for the lower bound

The proof assumes some finite numerical facts, as the proposition `Facts`, with their definitions in the namespace `Numerics`. They were checked in ball arithmetic by a generated program, which isn't shown.

## Proof for the lower bound

Comments that start with `-->` or `/->` are Lean's own output: what is new in the first goal and its hypotheses before the next tactic, apart from very long entries. In them, … is a subterm that hasn't changed since that goal or hypothesis was last shown.

```lean
section -- K.Spec

/-! Generated by gen/pre.py. -/
namespace Numerics
theorem impMap {a b c : Prop} (h : ¬a ∨ b) (f : b → c) : a → c := fun x => f (h.resolve_left (not_not_intro x))
theorem allMap {n : ℕ} {p q : ℕ → Prop} (h : ∀ i, i < n → p i) (f : ∀ {i}, p i → q i) : ∀ i, i < n → q i := fun i hi => f (h i hi)
theorem andMap {a b c d : Prop} (h : a ∧ b) (f : a → c) (g : b → d) : c ∧ d := h.imp f g
theorem orMap {a b c d : Prop} (h : a ∨ b) (f : a → c) (g : b → d) : c ∨ d := h.imp f g
theorem ite1 {c : Prop} {_ : Decidable c} {x k a : ℕ} (h : (if c then x else bad k a) = 1) : c ∧ x = 1 := by
  by_cases hc : c
  --> hc : c
  · exact ⟨hc, by rwa [if_pos hc] at h⟩
  --> hc : ¬c
  · simp [hc, bad] at h
open Classical in
noncomputable def cite {α : Type} (c : Prop) (x y : α) : α := if c then x else y
theorem ite_cite {α : Type} {c : Prop} {d : Decidable c} (x y : α) : @ite α c d x y = cite c x y := by unfold cite; congr
theorem cold {c : Prop} (x y : ℕ) : cite ((0 : ℕ) = 1 ∧ c) x y = y := by simp [cite]
theorem tagged {k : ℕ} (x y : ℕ) : cite (k ≤ k) x y = x := by simp [cite]


set_option allowUnsafeReducibility true in
attribute [irreducible] Numerics.junk Numerics.nw Numerics.nsh Numerics.ng Numerics.npm Numerics.nsp Numerics.nt Numerics.nf Numerics.nsc Numerics.nfr Numerics.nex Numerics.nslot Numerics.njob Numerics.ndat Numerics.npi Numerics.jmax Numerics.ncon Numerics.osh Numerics.og Numerics.oi Numerics.osp Numerics.ot Numerics.ofa Numerics.osc Numerics.oex Numerics.oxp Numerics.ofr Numerics.oinc Numerics.ojob Numerics.odat Numerics.ocon Numerics.oif Numerics.depth Numerics.cgr Numerics.t_e1 Numerics.t_ee Numerics.t_U Numerics.t_I Numerics.t_R Numerics.t_xa Numerics.t_Ra Numerics.t_xb Numerics.t_Rb Numer … (3027 more characters)

set_option genInjectivity false in
set_option genSizeOf false in
structure Job where
  J : ℕ
  fr : ℕ → ℕ
  ls : ℕ → ℕ → ℕ
  nj : ℕ → ℕ
  cum : ℕ → ℕ → ℕ
  lmu : ℕ → ℕ
  lpn : ℕ → ℕ
  pp : ℕ → ℕ
  pof : ℕ → ℕ
  lu : ℕ → ℕ
  db : ℕ → ℕ → ℕ
  dct : ℕ → ℕ
  val : ℕ → ℕ → ℕ
  vc : ℕ → ℕ
  vr : ℕ → ℕ
  vA : ℕ → ℕ
  vw : ℕ → ℕ
  ve : ℕ → ℕ
  vseg : ℕ → ℕ
  sst : ℕ → ℕ
  nch : ℕ → ℕ
  sad : ℕ → ℕ
  sd : ℕ → ℕ
  nd : ℕ → ℕ
  vu : ℕ → ℕ
  hz : ℕ → ℕ
  hb : ℕ → ℕ
  hi0 : ℕ → ℕ
  mem : ℕ → ℕ
  hat : ℕ → ℝ

-- Left out here: 7 repetitive declarations (CoefOK, of, HeadOK, …, ShellsOK).
theorem ShellsOK.of {«z» : ℕ} (hh : ShellsOK_ «z» = 1) : ShellsOK «z» := by
  unfold ShellsOK_ at hh
  --> hh : (if 2 + z ≤ nsh then if ∀ s < nsh, 0 < snj s ∧ snj s ≤ 8 ∧ ∑ j ∈ Finset.range (snj s), smu s j * (2 * j + 1) ≤ 1099511627776 then if huge 0 = 0 ∧ snj 0 = 1 ∧ smu 0 0 = 1 then if snj 1 = 2 ∧ smu 1 0 = 1 ∧ smu 1 1 = 1 then 1 else bad 777012 z else bad 777013 z else bad 777014 z else bad 777015 z) = 1
  have hh0 := ite1 hh
  --> hh0 : 2 + z ≤ nsh ∧ (if ∀ s < nsh, 0 < snj s ∧ snj s ≤ 8 ∧ ∑ j ∈ Finset.range (snj s), smu s j * (2 * j + 1) ≤ 1099511627776 then if huge 0 = 0 ∧ snj 0 = 1 ∧ smu 0 0 = 1 then if snj 1 = 2 ∧ smu 1 0 = 1 ∧ smu 1 1 = 1 then 1 else bad 777012 z else bad 777013 z else bad 777014 z) = 1
  have hh1 := ite1 hh0.2
  --> hh1 : (∀ s < nsh, 0 < snj s ∧ snj s ≤ 8 ∧ ∑ j ∈ Finset.range (snj s), smu s j * (2 * j + 1) ≤ 1099511627776) ∧ (if huge 0 = 0 ∧ snj 0 = 1 ∧ smu 0 0 = 1 then if snj 1 = 2 ∧ smu 1 0 = 1 ∧ smu 1 1 = 1 then 1 else bad 777012 z else bad 777013 z) = 1
  have hh2 := ite1 hh1.2
  --> hh2 : (huge 0 = 0 ∧ snj 0 = 1 ∧ smu 0 0 = 1) ∧ (if snj 1 = 2 ∧ smu 1 0 = 1 ∧ smu 1 1 = 1 then 1 else bad 777012 z) = 1
  have hh3 := ite1 hh2.2
  --> hh3 : (snj 1 = 2 ∧ smu 1 0 = 1 ∧ smu 1 1 = 1) ∧ 1 = 1
  exact ⟨hh0.1,
    hh1.1,
    hh2.1,
    hh3.1⟩

structure NodeOK («s» : ℕ) : Prop where
  x : ((Numerics.«sx» «s») < «s»)
  y : ((Numerics.«sy» «s») < «s»)
  hnl : ((Numerics.«nl» «s») = ((Numerics.«nl» (Numerics.«sx» «s»)) + (Numerics.«nl» (Numerics.«sy» «s»))))
  lx : (∀ «i» : ℕ, «i» < (Numerics.«nl» (Numerics.«sx» «s»)) → ((Numerics.«lsh» «s» «i») = (Numerics.«lsh» (Numerics.«sx» «s») «i»)))
  ly : (∀ «i» : ℕ, «i» < (Numerics.«nl» (Numerics.«sy» «s»)) → ((Numerics.«lsh» «s» ((Numerics.«nl» (Numerics.«sx» «s»)) + «i»)) = (Numerics.«lsh» (Numerics.«sy» «s») «i»)))
theorem NodeOK.of {«s» : ℕ} (hh : NodeOK_ «s» = 1) : NodeOK «s» := by
  unfold NodeOK_ at hh
  --> hh : (if sx s < s then if sy s < s then if nl s = nl (sx s) + nl (sy s) then if ∀ i < nl (sx s), lsh s i = lsh (sx s) i then if ∀ i < nl (sy s), lsh s (nl (sx s) + i) = lsh (sy s) i then 1 else bad 777016 s else bad 777017 s else bad 777018 s else bad 777019 s else bad 777020 s) = 1
  have hh0 := ite1 hh
  --> hh0 : sx s < s ∧ (if sy s < s then if nl s = nl (sx s) + nl (sy s) then if ∀ i < nl (sx s), lsh s i = lsh (sx s) i then if ∀ i < nl (sy s), lsh s (nl (sx s) + i) = lsh (sy s) i then 1 else bad 777016 s else bad 777017 s else bad 777018 s else bad 777019 s) = 1
  have hh1 := ite1 hh0.2
  --> hh1 : sy s < s ∧ (if nl s = nl (sx s) + nl (sy s) then if ∀ i < nl (sx s), lsh s i = lsh (sx s) i then if ∀ i < nl (sy s), lsh s (nl (sx s) + i) = lsh (sy s) i then 1 else bad 777016 s else bad 777017 s else bad 777018 s) = 1
  have hh2 := ite1 hh1.2
  --> hh2 : nl s = nl (sx s) + nl (sy s) ∧ (if ∀ i < nl (sx s), lsh s i = lsh (sx s) i then if ∀ i < nl (sy s), lsh s (nl (sx s) + i) = lsh (sy s) i then 1 else bad 777016 s else bad 777017 s) = 1
  have hh3 := ite1 hh2.2
  --> hh3 : (∀ i < nl (sx s), lsh s i = lsh (sx s) i) ∧ (if ∀ i < nl (sy s), lsh s (nl (sx s) + i) = lsh (sy s) i then 1 else bad 777016 s) = 1
  have hh4 := ite1 hh3.2
  --> hh4 : (∀ i < nl (sy s), lsh s (nl (sx s) + i) = lsh (sy s) i) ∧ 1 = 1
  exact ⟨hh0.1,
    hh1.1,
    hh2.1,
    hh3.1,
    hh4.1⟩

structure SpaceOK («s» : ℕ) : Prop where
  kind : ((Numerics.«sk» «s») < (3 : ℕ))
  unit : (((Numerics.«sk» «s») = (0 : ℕ)) → ((Numerics.«nl» «s») = (0 : ℕ)))
  leaf : (((Numerics.«sk» «s») = (1 : ℕ)) → (((Numerics.«nl» «s») = (1 : ℕ)) ∧ ((Numerics.«lsh» «s» (0 : ℕ)) = (Numerics.«sx» «s»))))
  node : (((Numerics.«sk» «s») = (2 : ℕ)) → (Numerics.NodeOK «s»))
theorem SpaceOK.of {«s» : ℕ} (hh : SpaceOK_ «s» = 1) : SpaceOK «s» := by
  unfold SpaceOK_ at hh
  --> hh : (if sk s < 3 then if ¬sk s = 0 ∨ nl s = 0 then if ¬sk s = 1 ∨ nl s = 1 ∧ lsh s 0 = sx s then if ¬sk s = 2 ∨ NodeOK_ s = 1 then 1 else bad 777021 s else bad 777022 s else bad 777023 s else bad 777024 s) = 1
  have hh0 := ite1 hh
  --> hh0 : sk s < 3 ∧ (if ¬sk s = 0 ∨ nl s = 0 then if ¬sk s = 1 ∨ nl s = 1 ∧ lsh s 0 = sx s then if ¬sk s = 2 ∨ NodeOK_ s = 1 then 1 else bad 777021 s else bad 777022 s else bad 777023 s) = 1
  have hh1 := ite1 hh0.2
  --> hh1 : (¬sk s = 0 ∨ nl s = 0) ∧ (if ¬sk s = 1 ∨ nl s = 1 ∧ lsh s 0 = sx s then if ¬sk s = 2 ∨ NodeOK_ s = 1 then 1 else bad 777021 s else bad 777022 s) = 1
  have hh2 := ite1 hh1.2
  --> hh2 : (¬sk s = 1 ∨ nl s = 1 ∧ lsh s 0 = sx s) ∧ (if ¬sk s = 2 ∨ NodeOK_ s = 1 then 1 else bad 777021 s) = 1
  have hh3 := ite1 hh2.2
  --> hh3 : (¬sk s = 2 ∨ NodeOK_ s = 1) ∧ 1 = 1
  exact ⟨hh0.1,
    (impMap hh1.1 (fun h222 => h222)),
    (impMap hh2.1 (fun h223 => h223)),
    (impMap hh3.1 (fun h224 => (NodeOK.of h224)))⟩

structure Arity («t» : ℕ) («n» : ℕ) : Prop where
  le : («n» ≤ (48 : ℕ))
  eq : (((Numerics.«tm» «t») + (1 : ℕ)) = (Numerics.«p2» «n»))
theorem Arity.of {«t» : ℕ} {«n» : ℕ} (hh : Arity_ «t» «n» = 1) : Arity «t» «n» := …  -- left out, as it's much like another proof

structure Fixed («t» : ℕ) : Prop where
  dat : (((Numerics.«top» «t») = (4 : ℕ)) → ((((Numerics.«ty» «t») % (2 : ℕ)) = (0 : ℕ)) ∧ (∀ «i» : ℕ, «i» < (Numerics.«nl» (Numerics.«tx» «t»)) → (((Numerics.«lsh» (Numerics.«tx» «t») «i») % (2 : ℕ)) = (0 : ℕ)))))
  id : ((((Numerics.«top» «t») = (5 : ℕ)) ∨ ((Numerics.«top» «t») = (6 : ℕ))) → (((Numerics.«tx» «t») % (2 : ℕ)) = (0 : ℕ)))
  var : (((Numerics.«top» «t») = (7 : ℕ)) → ((((Numerics.«tx» «t») % (2 : ℕ)) = (0 : ℕ)) ∧ ((((Numerics.«ty» «t») % (2 : ℕ)) = (0 : ℕ)) ∧ (((Numerics.«tx» «t») / (2 : ℕ)) < (Numerics.«tk» «t»)))))
theorem Fixed.of {«t» : ℕ} (hh : Fixed_ «t» = 1) : Fixed «t» := by
  unfold Fixed_ at hh
  --> hh : (have o := top t; have x := tx t; have y := ty t; if ¬o = 4 ∨ y % 2 = 0 ∧ ∀ i < nl x, lsh x i % 2 = 0 then if ¬(o = 5 ∨ o = 6) ∨ x % 2 = 0 then if ¬o = 7 ∨ x % 2 = 0 ∧ y % 2 = 0 ∧ x / 2 < tk t then 1 else bad 777027 t else bad 777028 t else bad 777029 t) = 1
  have hh0 := ite1 hh
  --> hh0 : (¬top t = 4 ∨ ty t % 2 = 0 ∧ ∀ i < nl (tx t), lsh (tx t) i % 2 = 0) ∧ (if ¬(top t = 5 ∨ top t = 6) ∨ tx t % 2 = 0 then if ¬top t = 7 ∨ tx t % 2 = 0 ∧ ty t % 2 = 0 ∧ tx t / 2 < tk t then 1 else bad 777027 t else bad 777028 t) = 1
  have hh1 := ite1 hh0.2
  --> hh1 : (¬(top t = 5 ∨ top t = 6) ∨ tx t % 2 = 0) ∧ (if ¬top t = 7 ∨ tx t % 2 = 0 ∧ ty t % 2 = 0 ∧ tx t / 2 < tk t then 1 else bad 777027 t) = 1
  have hh2 := ite1 hh1.2
  --> hh2 : (¬top t = 7 ∨ tx t % 2 = 0 ∧ ty t % 2 = 0 ∧ tx t / 2 < tk t) ∧ 1 = 1
  exact ⟨(impMap hh0.1 (fun h226 => h226)),
    (impMap hh1.1 (fun h227 => h227)),
    (impMap hh2.1 (fun h228 => h228))⟩

structure TermOK («t» : ℕ) : Prop where
  x : ((((Numerics.«top» «t») < (4 : ℕ)) ∨ ((Numerics.«top» «t») = (9 : ℕ))) → (((Numerics.«tx» «t») < «t») ∧ ((Numerics.«tk» (Numerics.«tx» «t»)) ≤ (Numerics.«tk» «t»))))
  y : (((Numerics.«top» «t») < (3 : ℕ)) → (((Numerics.«ty» «t») < «t») ∧ … (the rest restates the numerics in Lean)
theorem TermOK.of {«t» : ℕ} (hh : TermOK_ «t» = 1) : TermOK «t» := by
  unfold TermOK_ at hh
  have hh0 := ite1 hh
  have hh1 := ite1 hh0.2
  have hh2 := ite1 hh1.2
  have hh3 := ite1 hh2.2
  have hh4 := ite1 hh3.2
  have hh5 := ite1 hh4.2
  --> hh5 : (¬(top t = 4 ∨ top t = 8) ∨ tx t < nsp ∧ sk (tx t) = 2 ∧ Arity_ t (nl (tx t)) = 1) ∧ (if ¬top t = 5 ∨ Arity_ t 2 = 1 then if ¬top t = 6 ∨ Arity_ t 3 = 1 then if ¬top t = 8 ∨ nfr < tk t then if ¬top t = 9 ∨ Arity_ t 2 = 1 ∧ Arity_ (tx t) 2 = 1 then if ¬tk t < nfr ∨ Fixed_ t = 1 then 1 else bad 777030 t else bad 777031 t else bad 777032 t else bad 777033 t else bad 777034 t) = 1
  have hh6 := ite1 hh5.2
  --> hh6 : (¬top t = 5 ∨ Arity_ t 2 = 1) ∧ (if ¬top t = 6 ∨ Arity_ t 3 = 1 then if ¬top t = 8 ∨ nfr < tk t then if ¬top t = 9 ∨ Arity_ t 2 = 1 ∧ Arity_ (tx t) 2 = 1 then if ¬tk t < nfr ∨ Fixed_ t = 1 then 1 else bad 777030 t else bad 777031 t else bad 777032 t else bad 777033 t) = 1
  have hh7 := ite1 hh6.2
  --> hh7 : (¬top t = 6 ∨ Arity_ t 3 = 1) ∧ (if ¬top t = 8 ∨ nfr < tk t then if ¬top t = 9 ∨ Arity_ t 2 = 1 ∧ Arity_ (tx t) 2 = 1 then if ¬tk t < nfr ∨ Fixed_ t = 1 then 1 else bad 777030 t else bad 777031 t else bad 777032 t) = 1
  have hh8 := ite1 hh7.2
  --> hh8 : (¬top t = 8 ∨ nfr < tk t) ∧ (if ¬top t = 9 ∨ Arity_ t 2 = 1 ∧ Arity_ (tx t) 2 = 1 then if ¬tk t < nfr ∨ Fixed_ t = 1 then 1 else bad 777030 t else bad 777031 t) = 1
  have hh9 := ite1 hh8.2
  --> hh9 : (¬top t = 9 ∨ Arity_ t 2 = 1 ∧ Arity_ (tx t) 2 = 1) ∧ (if ¬tk t < nfr ∨ Fixed_ t = 1 then 1 else bad 777030 t) = 1
  have hh10 := ite1 hh9.2
  --> hh10 : (¬tk t < nfr ∨ Fixed_ t = 1) ∧ 1 = 1
  exact ⟨(impMap hh0.1 (fun h229 => h229)),
    (impMap hh1.1 (fun h230 => h230)),
    (impMap hh2.1 (fun h231 => h231)),
    (impMap hh3.1 (fun h232 => h232)),
    (impMap hh4.1 (fun h233 => h233)),
    (impMap hh5.1 (fun h234 => (andMap h234 (fun h235 => h235) (fun h235 => (andMap h235 (fun h236 => h236) (fun h236 => (Arity.of h236))))))),
    (impMap hh6.1 (fun h238 => (Arity.of h238))),
    (impMap hh7.1 (fun h240 => (Arity.of h240))),
    (impMap hh8.1 (fun h242 => h242)),
    (impMap hh9.1 (fun h243 => (andMap h243 (fun h244 => (Arity.of h244)) (fun h244 => (Arity.of h244))))),
    (impMap hh10.1 (fun h247 => (Fixed.of h247)))⟩

-- Left out here: 7 repetitive declarations (IsPerm, of, IsDiff, …, RLinc).
theorem RLinc.of {«f» : ℕ} (hh : RLinc_ «f» = 1) : RLinc «f» := by
  unfold RLinc_ at hh
  --> hh : (if ∀ i < ea f 0, ItemOK_ f (ea f (2 * i + 1) / 2) (ea f (2 * i + 2)) = 1 then if lbal f (fterm f) = 1 then if lbal f (fpat f) = 1 then if ∀ i < ea f 0, ∀ c < 3, lbal f (litem f i c) = 1 then 1 else bad 777047 f else bad 777048 f else bad 777049 f else bad 777050 f) = 1
  have hh0 := ite1 hh
  --> hh0 : (∀ i < ea f 0, ItemOK_ f (ea f (2 * i + 1) / 2) (ea f (2 * i + 2)) = 1) ∧ (if lbal f (fterm f) = 1 then if lbal f (fpat f) = 1 then if ∀ i < ea f 0, ∀ c < 3, lbal f (litem f i c) = 1 then 1 else bad 777047 f else bad 777048 f else bad 777049 f) = 1
  have hh1 := ite1 hh0.2
  --> hh1 : lbal f (fterm f) = 1 ∧ (if lbal f (fpat f) = 1 then if ∀ i < ea f 0, ∀ c < 3, lbal f (litem f i c) = 1 then 1 else bad 777047 f else bad 777048 f) = 1
  have hh2 := ite1 hh1.2
  --> hh2 : lbal f (fpat f) = 1 ∧ (if ∀ i < ea f 0, ∀ c < 3, lbal f (litem f i c) = 1 then 1 else bad 777047 f) = 1
  have hh3 := ite1 hh2.2
  --> hh3 : (∀ i < ea f 0, ∀ c < 3, lbal f (litem f i c) = 1) ∧ 1 = 1
  exact ⟨(allMap hh0.1 (fun h249 => (ItemOK.of h249))),
    hh1.1,
    hh2.1,
    hh3.1⟩

-- Left out here: 29 repetitive declarations (RCong, of, RPcong, …, EqOK).
theorem EqOK.of {«f» : ℕ} (hh : EqOK_ «f» = 1) : EqOK «f» := by
  unfold EqOK_ at hh
  have hh0 := ite1 hh
  have hh1 := ite1 hh0.2
  have hh2 := ite1 hh1.2
  have hh3 := ite1 hh2.2
  have hh4 := ite1 hh3.2
  have hh5 := ite1 hh4.2
  have hh6 := ite1 hh5.2
  have hh7 := ite1 hh6.2
  have hh8 := ite1 hh7.2
  have hh9 := ite1 hh8.2
  have hh10 := ite1 hh9.2
  have hh11 := ite1 hh10.2
  --> hh11 : (¬rule f = 10 ∨ IsDiff_ f (ea f 0) (fterm f) (fpat f) = 1) ∧ (if ¬rule f = 11 ∨ REye_ (fterm f) (fpat f) = 1 then if ¬rule f = 12 ∨ IsNeu_ f (fterm f) (ea f 0) = 1 ∧ RNeu_ (fterm f) (fpat f) (ea f 1) (ea f 2) (ea f 3) = 1 then if ¬rule f = 15 ∨ RVanish_ (fterm f) (fpat f) (ea f 0) = 1 then 1 else bad 777113 f else bad 777114 f else bad 777115 f) = 1
  have hh12 := ite1 hh11.2
  --> hh12 : (¬rule f = 11 ∨ REye_ (fterm f) (fpat f) = 1) ∧ (if ¬rule f = 12 ∨ IsNeu_ f (fterm f) (ea f 0) = 1 ∧ RNeu_ (fterm f) (fpat f) (ea f 1) (ea f 2) (ea f 3) = 1 then if ¬rule f = 15 ∨ RVanish_ (fterm f) (fpat f) (ea f 0) = 1 then 1 else bad 777113 f else bad 777114 f) = 1
  have hh13 := ite1 hh12.2
  --> hh13 : (¬rule f = 12 ∨ IsNeu_ f (fterm f) (ea f 0) = 1 ∧ RNeu_ (fterm f) (fpat f) (ea f 1) (ea f 2) (ea f 3) = 1) ∧ (if ¬rule f = 15 ∨ RVanish_ (fterm f) (fpat f) (ea f 0) = 1 then 1 else bad 777113 f) = 1
  have hh14 := ite1 hh13.2
  --> hh14 : (¬rule f = 15 ∨ RVanish_ (fterm f) (fpat f) (ea f 0) = 1) ∧ 1 = 1
  exact ⟨hh0.1,
    (impMap hh1.1 (fun h263 => (RLinc.of h263))),
    (impMap hh2.1 (fun h265 => (RCong.of h265))),
    (impMap hh3.1 (fun h267 => (RPcong.of h267))),
    (impMap hh4.1 (fun h269 => (RPnode.of h269))),
    (impMap hh5.1 (fun h271 => (RAssoc.of h271))),
    (impMap hh6.1 (fun h273 => (RDistr.of h273))),
    (impMap hh7.1 (fun h275 => (ROne.of h275))),
    (impMap hh8.1 (fun h277 => (RAbsorb.of h277))),
    (impMap hh9.1 (fun h279 => (RSplit.of h279))),
    (impMap hh10.1 (fun h281 => (RPair.of h281))),
    (impMap hh11.1 (fun h283 => (IsDiff.of h283))),
    (impMap hh12.1 (fun h285 => (REye.of h285))),
    (impMap hh13.1 (fun h287 => (andMap h287 (fun h288 => (IsNeu.of h288)) (fun h288 => (RNeu.of h288))))),
    (impMap hh14.1 (fun h291 => (RVanish.of h291)))⟩

-- Left out here: 21 repetitive declarations (Prem, of, RPerm, …, NormOK).
theorem NormOK.of {«f» : ℕ} (hh : NormOK_ «f» = 1) : NormOK «f» := by
  unfold NormOK_ at hh
  have hh0 := ite1 hh
  have hh1 := ite1 hh0.2
  have hh2 := ite1 hh1.2
  have hh3 := ite1 hh2.2
  have hh4 := ite1 hh3.2
  have hh5 := ite1 hh4.2
  have hh6 := ite1 hh5.2
  … (12 more lines like those above)
  have hh19 := ite1 hh18.2
  exact ⟨hh0.1,
    hh1.1,
    hh2.1,
    (impMap hh3.1 (fun h307 => (andMap h307 (fun h308 => (Prem.of h308)) (fun h308 => (Prem.of h308))))),
    (impMap hh4.1 (fun h311 => (Prem.of h311))),
    (impMap hh5.1 (fun h313 => (RPerm.of h313))),
    (impMap hh6.1 (fun h315 => (andMap h315 (fun h316 => h316) (fun h316 => (andMap h316 (fun h317 => (Prem.of h317)) (fun h317 => (Prem.of h317))))))),
    (impMap hh7.1 (fun h320 => (RMul.of h320))),
    (impMap hh8.1 (fun h322 => h322)),
    (impMap hh9.1 (fun h323 => (RSchur.of h323))),
    (impMap hh10.1 (fun h325 => (RCstar.of h325))),
    (impMap hh11.1 (fun h327 => (RFactor.of h327))),
    (impMap hh12.1 (fun h329 => (andMap h329 (fun h330 => (Prem.of h330)) (fun h330 => (andMap h330 (fun h332 => (Prem.of h332)) (fun h332 => h332)))))),
    (impMap hh13.1 (fun h334 => h334)),
    (impMap hh14.1 (fun h335 => h335)),
    (impMap hh15.1 (fun h336 => h336)),
    (impMap hh16.1 (fun h337 => h337)),
    (impMap hh17.1 (fun h338 => (andMap h338 (fun h339 => h339) (fun h339 => (andMap h339 (fun h340 => h340) (fun h340 => (IsCen.of h340))))))),
    (impMap hh18.1 (fun h342 => (Prem.of h342))),
    (impMap hh19.1 (fun h344 => (andMap h344 (fun h345 => (IsNeu.of h345)) (fun h345 => h345))))⟩

-- Left out here: 9 repetitive declarations (Wrap, of, BGather, …, BallOK).
theorem BallOK.of {«f» : ℕ} (hh : BallOK_ «f» = 1) : BallOK «f» := by
  unfold BallOK_ at hh
  have hh0 := ite1 hh
  have hh1 := ite1 hh0.2
  have hh2 := ite1 hh1.2
  have hh3 := ite1 hh2.2
  have hh4 := ite1 hh3.2
  have hh5 := ite1 hh4.2
  have hh6 := ite1 hh5.2
  have hh7 := ite1 hh6.2
  have hh8 := ite1 hh7.2
  have hh9 := ite1 hh8.2
  have hh10 := ite1 hh9.2
  have hh11 := ite1 hh10.2
  --> hh11 : (¬rule f - 32 = 6 ∨ IsPerm_ (fpat f) (fterm (xa f 0)) (xa f 1) = 1 ∧ Like_ f (xa f 0) (xa f 1) = 1) ∧ (if ¬rule f - 32 = 7 ∨ IsCen_ (fpat f) (xa f 0) = 1 ∧ Like_ f (xa f 0) npm = 1 then if ¬rule f - 32 = 8 ∨ IsDiff_ f (xa f 1) (fpat f) (fterm (xa f 0)) = 1 ∧ weak (xa f 1) 0 12 = 1 ∧ Like_ f (xa f 0) npm = 1 then 1 else bad 777213 f else bad 777214 f) = 1
  have hh12 := ite1 hh11.2
  --> hh12 : (¬rule f - 32 = 7 ∨ IsCen_ (fpat f) (xa f 0) = 1 ∧ Like_ f (xa f 0) npm = 1) ∧ (if ¬rule f - 32 = 8 ∨ IsDiff_ f (xa f 1) (fpat f) (fterm (xa f 0)) = 1 ∧ weak (xa f 1) 0 12 = 1 ∧ Like_ f (xa f 0) npm = 1 then 1 else bad 777213 f) = 1
  have hh13 := ite1 hh12.2
  --> hh13 : (¬rule f - 32 = 8 ∨ IsDiff_ f (xa f 1) (fpat f) (fterm (xa f 0)) = 1 ∧ weak (xa f 1) 0 12 = 1 ∧ Like_ f (xa f 0) npm = 1) ∧ 1 = 1
  exact ⟨hh0.1,
    hh1.1,
    hh2.1,
    hh3.1,
    (impMap hh4.1 (fun h351 => h351)),
    (impMap hh5.1 (fun h352 => h352)),
    (impMap hh6.1 (fun h353 => (BGemm.of h353))),
    (impMap hh7.1 (fun h355 => (andMap h355 (fun h356 => h356) (fun h356 => (andMap h356 (fun h357 => h357) (fun h357 => (andMap h357 (fun h358 => h358) (fun h358 => (andMap h358 (fun h359 => (Like.of h359)) (fun h359 => (Like.of h359))))))))))),
    (impMap hh8.1 (fun h362 => (andMap h362 (fun h363 => h363) (fun h363 => (BGather.of h363))))),
    (impMap hh9.1 (fun h365 => h365)),
    (impMap hh10.1 (fun h366 => (andMap h366 (fun h367 => h367) (fun h367 => (Like.of h367))))),
    (impMap hh11.1 (fun h369 => (andMap h369 (fun h370 => (IsPerm.of h370)) (fun h370 => (Like.of h370))))),
    (impMap hh12.1 (fun h373 => (andMap h373 (fun h374 => (IsCen.of h374)) (fun h374 => (Like.of h374))))),
    (impMap hh13.1 (fun h377 => (andMap h377 (fun h378 => (IsDiff.of h378)) (fun h378 => (andMap h378 (fun h380 => h380) (fun h380 => (Like.of h380)))))))⟩

structure FactOK («f» : ℕ) : Prop where
  lt : ((Numerics.«rule» «f») < (48 : ℕ))
  off : ((Numerics.«ho» («f» + (1 : ℕ))) = ((Numerics.«ho» «f») + (if (((Numerics.«rule» «f») / (16 : ℕ)) = (0 : ℕ)) then (0 : ℕ) else (if (((Numerics.«rule» «f») / (16 : ℕ)) = (1 : ℕ)) then (Numerics.«fsz» «f» (Numerics.«fl» «f»)) else (2 : ℕ)))))
  idx : (∀ «B» : ℕ, «B» < (if (((Numerics.«rule» «f») / (16 : ℕ)) = (0 : ℕ)) then (0 : ℕ) else (if (((Numerics.«rule» «f») / (16 : ℕ)) = (1 : ℕ)) then (Numerics.«fsz» «f» (Numerics.«fl» «f»)) else (2 : ℕ))) → ((Numerics.«hf» ((Numerics.«ho» «f») + «B»)) = «f»))
  eq : ((((Numerics.«rule» «f») / (16 : ℕ)) = (0 : ℕ)) → (Numerics.EqOK «f»))
  norm : ((((Numerics.«rule» «f») / (16 : ℕ)) = (1 : ℕ)) → (Numerics.NormOK «f»))
  ball : ((((Numerics.«rule» «f») / (16 : ℕ)) = (2 : ℕ)) → (Numerics.BallOK «f»))
theorem FactOK.of {«f» : ℕ} (hh : FactOK_ «f» = 1) : FactOK «f» := by
  unfold FactOK_ at hh
  --> hh : (have n := if rule f / 16 = 0 then 0 else if rule f / 16 = 1 then fsz f (fl f) else 2; if rule f < 48 then if ho (f + 1) = ho f + n then if ∀ B < n, hf (ho f + B) = f then if ¬rule f / 16 = 0 ∨ EqOK_ f = 1 then if ¬rule f / 16 = 1 ∨ NormOK_ f = 1 then if ¬rule f / 16 = 2 ∨ BallOK_ f = 1 then 1 else bad 777227 f else bad 777228 f else bad 777229 f else bad 777230 f else bad 777231 f else bad 777232 f) = 1
  have hh0 := ite1 hh
  have hh1 := ite1 hh0.2
  --> hh1 : (ho (f + 1) = ho f + if rule f / 16 = 0 then 0 else if rule f / 16 = 1 then fsz f (fl f) else 2) ∧ (if ∀ B < if rule f / 16 = 0 then 0 else if rule f / 16 = 1 then fsz f (fl f) else 2, hf (ho f + B) = f then if ¬rule f / 16 = 0 ∨ EqOK_ f = 1 then if ¬rule f / 16 = 1 ∨ NormOK_ f = 1 then if ¬rule f / 16 = 2 ∨ BallOK_ f = 1 then 1 else bad 777227 f else bad 777228 f else bad 777229 f else bad 777230 f) = 1
  have hh2 := ite1 hh1.2
  --> hh2 : (∀ B < if rule f / 16 = 0 then 0 else if rule f / 16 = 1 then fsz f (fl f) else 2, hf (ho f + B) = f) ∧ (if ¬rule f / 16 = 0 ∨ EqOK_ f = 1 then if ¬rule f / 16 = 1 ∨ NormOK_ f = 1 then if ¬rule f / 16 = 2 ∨ BallOK_ f = 1 then 1 else bad 777227 f else bad 777228 f else bad 777229 f) = 1
  have hh3 := ite1 hh2.2
  --> hh3 : (¬rule f / 16 = 0 ∨ EqOK_ f = 1) ∧ (if ¬rule f / 16 = 1 ∨ NormOK_ f = 1 then if ¬rule f / 16 = 2 ∨ BallOK_ f = 1 then 1 else bad 777227 f else bad 777228 f) = 1
  have hh4 := ite1 hh3.2
  --> hh4 : (¬rule f / 16 = 1 ∨ NormOK_ f = 1) ∧ (if ¬rule f / 16 = 2 ∨ BallOK_ f = 1 then 1 else bad 777227 f) = 1
  have hh5 := ite1 hh4.2
  --> hh5 : (¬rule f / 16 = 2 ∨ BallOK_ f = 1) ∧ 1 = 1
  exact ⟨hh0.1,
    hh1.1,
    hh2.1,
    (impMap hh3.1 (fun h382 => (EqOK.of h382))),
    (impMap hh4.1 (fun h384 => (NormOK.of h384))),
    (impMap hh5.1 (fun h386 => (BallOK.of h386)))⟩

-- Left out here: 7 repetitive declarations (Con, of, Lin, …, IsScalar).
theorem IsScalar.of {«t» : ℕ} (hh : IsScalar_ «t» = 1) : IsScalar «t» := by
  unfold IsScalar_ at hh
  --> hh : (if top t = 4 then if ty t % 2 = 0 then if sk (sx (tx t)) = 0 then if sk (sy (tx t)) = 0 then 1 else bad 777242 t else bad 777243 t else bad 777244 t else bad 777245 t) = 1
  have hh0 := ite1 hh
  --> hh0 : top t = 4 ∧ (if ty t % 2 = 0 then if sk (sx (tx t)) = 0 then if sk (sy (tx t)) = 0 then 1 else bad 777242 t else bad 777243 t else bad 777244 t) = 1
  have hh1 := ite1 hh0.2
  --> hh1 : ty t % 2 = 0 ∧ (if sk (sx (tx t)) = 0 then if sk (sy (tx t)) = 0 then 1 else bad 777242 t else bad 777243 t) = 1
  have hh2 := ite1 hh1.2
  --> hh2 : sk (sx (tx t)) = 0 ∧ (if sk (sy (tx t)) = 0 then 1 else bad 777242 t) = 1
  have hh3 := ite1 hh2.2
  --> hh3 : sk (sy (tx t)) = 0 ∧ 1 = 1
  exact ⟨hh0.1,
    hh1.1,
    hh2.1,
    hh3.1⟩

structure IsVec («t» : ℕ) («h» : ℕ) : Prop where
  op : ((Numerics.«top» «t») = (4 : ℕ))
  w : (((Numerics.«ty» «t») % (2 : ℕ)) = (0 : ℕ))
  c : (Numerics.Single (Numerics.«sx» (Numerics.«tx» «t»)) «h»)
  r : ((Numerics.«sk» (Numerics.«sy» (Numerics.«tx» «t»))) = (0 : ℕ))
  one : ((Numerics.«sval» «t») = (1 : ℝ))
theorem IsVec.of {«t» : ℕ} {«h» : ℕ} (hh : IsVec_ «t» «h» = 1) : IsVec «t» «h» := …  -- left out, as it's much like another proof

structure IsConst («t» : ℕ) («d» : ℕ) : Prop where
  op : ((Numerics.«top» «t») = (4 : ℕ))
  w : ((Numerics.«ty» «t») = ((2 : ℕ) * «d»))
  hr : (Numerics.Single (Numerics.«sy» (Numerics.«tx» «t»)) (1 : ℕ))
  hc : (((Numerics.«sk» (Numerics.«sx» (Numerics.«tx» «t»))) = (2 : ℕ)) ∧ (((Numerics.«sx» (Numerics.«sx» (Numerics.«tx» «t»))) = (Numerics.«sy» (Numerics.«tx» «t»))) ∧ ((Numerics.«sy» (Numerics.«sx» (Numerics.«tx» «t»))) = (Numerics.«sy» (Numerics.«tx» «t»)))))
theorem IsConst.of {«t» : ℕ} {«d» : ℕ} (hh : IsConst_ «t» «d» = 1) : IsConst «t» «d» := …  -- left out, as it's much like another proof

structure Consts («z» : ℕ) : Prop where
  one : ((Numerics.IsScalar Numerics.«t_one») ∧ ((Numerics.«sval» Numerics.«t_one») = (1 : ℝ)))
  kap : (Numerics.IsScalar Numerics.«t_kap»)
  lam : (Numerics.IsScalar Numerics.«t_lam»)
  xa : ((Numerics.IsScalar Numerics.«t_xa») ∧ ((Numerics.«ty» … (the rest restates the numerics in Lean)
theorem Consts.of {«z» : ℕ} (hh : Consts_ «z» = 1) : Consts «z» := by
  unfold Consts_ at hh
  have hh0 := ite1 hh
  have hh1 := ite1 hh0.2
  have hh2 := ite1 hh1.2
  have hh3 := ite1 hh2.2
  have hh4 := ite1 hh3.2
  have hh5 := ite1 hh4.2
  have hh6 := ite1 hh5.2
  --> hh6 : IsVec_ t_e1 1 = 1 ∧ (if IsConst_ t_Q 0 = 1 then if IsConst_ t_U 1 = 1 then if t_Kq = l_K depth ∧ t_V = l_V depth ∧ 8 ≤ depth then if gn cgr = 3 ∧ glo cgr 0 = 0 ∧ ghi cgr 0 = 1 ∧ glo cgr 1 = 1 ∧ ghi cgr 1 = 3 ∧ glo cgr 2 = 3 ∧ ghi cgr 2 = nsh then if 0 < nfr ∧ fst nf = ff (nfr - 1) ∧ fe (nfr - 1) = nf then 1 else bad 777255 z else bad 777256 z else bad 777257 z else bad 777258 z else bad 777259 z) = 1
  have hh7 := ite1 hh6.2
  --> hh7 : IsConst_ t_Q 0 = 1 ∧ (if IsConst_ t_U 1 = 1 then if t_Kq = l_K depth ∧ t_V = l_V depth ∧ 8 ≤ depth then if gn cgr = 3 ∧ glo cgr 0 = 0 ∧ ghi cgr 0 = 1 ∧ glo cgr 1 = 1 ∧ ghi cgr 1 = 3 ∧ glo cgr 2 = 3 ∧ ghi cgr 2 = nsh then if 0 < nfr ∧ fst nf = ff (nfr - 1) ∧ fe (nfr - 1) = nf then 1 else bad 777255 z else bad 777256 z else bad 777257 z else bad 777258 z) = 1
  have hh8 := ite1 hh7.2
  --> hh8 : IsConst_ t_U 1 = 1 ∧ (if t_Kq = l_K depth ∧ t_V = l_V depth ∧ 8 ≤ depth then if gn cgr = 3 ∧ glo cgr 0 = 0 ∧ ghi cgr 0 = 1 ∧ glo cgr 1 = 1 ∧ ghi cgr 1 = 3 ∧ glo cgr 2 = 3 ∧ ghi cgr 2 = nsh then if 0 < nfr ∧ fst nf = ff (nfr - 1) ∧ fe (nfr - 1) = nf then 1 else bad 777255 z else bad 777256 z else bad 777257 z) = 1
  have hh9 := ite1 hh8.2
  --> hh9 : (t_Kq = l_K depth ∧ t_V = l_V depth ∧ 8 ≤ depth) ∧ (if gn cgr = 3 ∧ glo cgr 0 = 0 ∧ ghi cgr 0 = 1 ∧ glo cgr 1 = 1 ∧ ghi cgr 1 = 3 ∧ glo cgr 2 = 3 ∧ ghi cgr 2 = nsh then if 0 < nfr ∧ fst nf = ff (nfr - 1) ∧ fe (nfr - 1) = nf then 1 else bad 777255 z else bad 777256 z) = 1
  have hh10 := ite1 hh9.2
  --> hh10 : (gn cgr = 3 ∧ glo cgr 0 = 0 ∧ ghi cgr 0 = 1 ∧ glo cgr 1 = 1 ∧ ghi cgr 1 = 3 ∧ glo cgr 2 = 3 ∧ ghi cgr 2 = nsh) ∧ (if 0 < nfr ∧ fst nf = ff (nfr - 1) ∧ fe (nfr - 1) = nf then 1 else bad 777255 z) = 1
  have hh11 := ite1 hh10.2
  --> hh11 : (0 < nfr ∧ fst nf = ff (nfr - 1) ∧ fe (nfr - 1) = nf) ∧ 1 = 1
  exact ⟨(andMap hh0.1 (fun h392 => (IsScalar.of h392)) (fun h392 => h392)),
    (IsScalar.of hh1.1),
    (IsScalar.of hh2.1),
    (andMap hh3.1 (fun h396 => (IsScalar.of h396)) (fun h396 => h396)),
    (andMap hh4.1 (fun h398 => (IsScalar.of h398)) (fun h398 => h398)),
    (IsVec.of hh5.1),
    (IsVec.of hh6.1),
    (IsConst.of hh7.1),
    (IsConst.of hh8.1),
    hh9.1,
    hh10.1,
    hh11.1⟩

structure Main («i» : ℕ) : Prop where
  ee : (Numerics.Con («i» + (0 : ℕ)) Numerics.«t_ee» Numerics.«t_e1» (1 : ℕ) Numerics.«t_e1» (17 : ℕ))
  I : (Numerics.Con («i» + (1 : ℕ)) Numerics.«t_I» Numerics.«t_U» (8451 : ℕ) Numerics.«t_e1» (33 : ℕ))
  R : (Numerics.Lin (2 : ℕ) Numerics.«t_R» … (the rest restates the numerics in Lean)
theorem Main.of {«i» : ℕ} (hh : Main_ «i» = 1) : Main «i» := by
  unfold Main_ at hh
  have hh0 := ite1 hh
  have hh1 := ite1 hh0.2
  have hh2 := ite1 hh1.2
  have hh3 := ite1 hh2.2
  have hh4 := ite1 hh3.2
  have hh5 := ite1 hh4.2
  have hh6 := ite1 hh5.2
  … (50 more lines like those above)
  have hh57 := ite1 hh56.2
  exact ⟨(Con.of hh0.1),
    (Con.of hh1.1),
    (Lin.of hh2.1),
    (Con.of hh3.1),
    (Con.of hh4.1),
    (Lin.of hh5.1),
    (Lin.of hh6.1),
    (Con.of hh7.1),
    (Con.of hh8.1),
    (Con.of hh9.1),
    … (46 more lines like those above)
    (Lin.of hh56.1),
    (Lin.of hh57.1)⟩

structure Layer («l» : ℕ) («a» : ℕ) («b» : ℕ) («U» : ℕ) («Q» : ℕ) : Prop where
  t0 : (Numerics.Con (((41 : ℕ) + ((8 : ℕ) * «l»)) + (0 : ℕ)) (Numerics.«l_t0» «l») «b» (16643 : ℕ) «Q» (13347 : ℕ))
  t1 : (Numerics.Con (((41 : ℕ) + ((8 : ℕ) * «l»)) + (1 : ℕ)) (Numerics.«l_t1» «l») «a» (20995 : ℕ) … (the rest restates the numerics in Lean)
theorem Layer.of {«l» : ℕ} {«a» : ℕ} {«b» : ℕ} {«U» : ℕ} {«Q» : ℕ} (hh : Layer_ «l» «a» «b» «U» «Q» = 1) : Layer «l» «a» «b» «U» «Q» := …  -- left out, as it's much like another proof

structure Claimed («f» : ℕ) («t» : ℕ) («n» : ℕ) («R» : ℕ) («k» : ℕ) («m» : ℕ) : Prop where
  prem : ((Numerics.«use» Numerics.«nf» «f» «t» «R» «k») = (1 : ℕ))
  rule : ((Numerics.«rule» «f») = (30 : ℕ))
  arity : (Numerics.Arity «t» «n»)
  len : ((Numerics.«fl» «f») = «m»)
  cells : (∀ «i» : ℕ, «i» < «m» → (((Numerics.«flab» «f» «i») = «i») ∧ ((Numerics.«fgr» «f» «i») = Numerics.«cgr»)))
theorem Claimed.of {«f» : ℕ} {«t» : ℕ} {«n» : ℕ} {«R» : ℕ} {«k» : ℕ} {«m» : ℕ} (hh : Claimed_ «f» «t» «n» «R» «k» «m» = 1) : Claimed «f» «t» «n» «R» «k» «m» := …  -- left out, as it's much like another proof

structure Claims («z» : ℕ) : Prop where
  dA : (Numerics.Claimed Numerics.«f_dA» Numerics.«t_dA» (4 : ℕ) (0 : ℕ) (12 : ℕ) (4 : ℕ))
  e : (Numerics.Claimed Numerics.«f_e» Numerics.«t_e» (4 : ℕ) (0 : ℕ) (12 : ℕ) (4 : ℕ))
  dD : (Numerics.Claimed Numerics.«f_dD» Numerics.«t_dD» (4 : ℕ) (3 : ℕ) (0 : ℕ) … (the rest restates the numerics in Lean)
theorem Claims.of {«z» : ℕ} (hh : Claims_ «z» = 1) : Claims «z» := by
  unfold Claims_ at hh
  have hh0 := ite1 hh
  have hh1 := ite1 hh0.2
  have hh2 := ite1 hh1.2
  have hh3 := ite1 hh2.2
  have hh4 := ite1 hh3.2
  have hh5 := ite1 hh4.2
  have hh6 := ite1 hh5.2
  have hh7 := ite1 hh6.2
  have hh8 := ite1 hh7.2
  have hh9 := ite1 hh8.2
  have hh10 := ite1 hh9.2
  --> hh10 : Claimed_ f_B1 t_B1 6 0 12 z = 1 ∧ (if Claimed_ f_v1 t_v1 3 0 12 z = 1 then if Claimed_ f_w1 t_w1 3 0 12 z = 1 then if Claimed_ f_nu1 t_nu1 0 0 12 z = 1 then if Claimed_ f_r1 t_r1 3 0 12 z = 1 then if Claimed_ f_l1 t_l1 3 0 12 z = 1 then if Claimed_ f_err t_err 0 0 12 z = 1 then 1 else bad 777338 z else bad 777339 z else bad 777340 z else bad 777341 z else bad 777342 z else bad 777343 z) = 1
  have hh11 := ite1 hh10.2
  --> hh11 : Claimed_ f_v1 t_v1 3 0 12 z = 1 ∧ (if Claimed_ f_w1 t_w1 3 0 12 z = 1 then if Claimed_ f_nu1 t_nu1 0 0 12 z = 1 then if Claimed_ f_r1 t_r1 3 0 12 z = 1 then if Claimed_ f_l1 t_l1 3 0 12 z = 1 then if Claimed_ f_err t_err 0 0 12 z = 1 then 1 else bad 777338 z else bad 777339 z else bad 777340 z else bad 777341 z else bad 777342 z) = 1
  have hh12 := ite1 hh11.2
  --> hh12 : Claimed_ f_w1 t_w1 3 0 12 z = 1 ∧ (if Claimed_ f_nu1 t_nu1 0 0 12 z = 1 then if Claimed_ f_r1 t_r1 3 0 12 z = 1 then if Claimed_ f_l1 t_l1 3 0 12 z = 1 then if Claimed_ f_err t_err 0 0 12 z = 1 then 1 else bad 777338 z else bad 777339 z else bad 777340 z else bad 777341 z) = 1
  have hh13 := ite1 hh12.2
  --> hh13 : Claimed_ f_nu1 t_nu1 0 0 12 z = 1 ∧ (if Claimed_ f_r1 t_r1 3 0 12 z = 1 then if Claimed_ f_l1 t_l1 3 0 12 z = 1 then if Claimed_ f_err t_err 0 0 12 z = 1 then 1 else bad 777338 z else bad 777339 z else bad 777340 z) = 1
  have hh14 := ite1 hh13.2
  --> hh14 : Claimed_ f_r1 t_r1 3 0 12 z = 1 ∧ (if Claimed_ f_l1 t_l1 3 0 12 z = 1 then if Claimed_ f_err t_err 0 0 12 z = 1 then 1 else bad 777338 z else bad 777339 z) = 1
  have hh15 := ite1 hh14.2
  --> hh15 : Claimed_ f_l1 t_l1 3 0 12 z = 1 ∧ (if Claimed_ f_err t_err 0 0 12 z = 1 then 1 else bad 777338 z) = 1
  have hh16 := ite1 hh15.2
  --> hh16 : Claimed_ f_err t_err 0 0 12 z = 1 ∧ 1 = 1
  exact ⟨(Claimed.of hh0.1),
    (Claimed.of hh1.1),
    (Claimed.of hh2.1),
    (Claimed.of hh3.1),
    (Claimed.of hh4.1),
    (Claimed.of hh5.1),
    (Claimed.of hh6.1),
    (Claimed.of hh7.1),
    (Claimed.of hh8.1),
    (Claimed.of hh9.1),
    (Claimed.of hh10.1),
    (Claimed.of hh11.1),
    (Claimed.of hh12.1),
    (Claimed.of hh13.1),
    (Claimed.of hh14.1),
    (Claimed.of hh15.1),
    (Claimed.of hh16.1)⟩

structure CellOK («P» : ℕ) («k» : ℕ) : Prop where
  pos : (∀ «p» : ℕ, «p» < (4 : ℕ) → (((Numerics.«link» «P» «k» «p») < «k») → (((Numerics.«ppos» «P» «k» «p») < (Numerics.«width» «P» «k»)) ∧ ((Numerics.«front» «P» «k» (Numerics.«ppos» «P» «k» «p»)) = (((4 : ℕ) * (Numerics.«link» «P» «k» «p»)) + ((3 … (the rest restates the numerics in Lean)
theorem CellOK.of {«P» : ℕ} {«k» : ℕ} (hh : CellOK_ «P» «k» = 1) : CellOK «P» «k» := …  -- left out, as it's much like another proof

structure PatchOK («P» : ℕ) : Prop where
  size : (((Numerics.«root» «P») < (Numerics.«pn» «P»)) ∧ (((Numerics.«width» «P» (Numerics.«pn» «P»)) = (0 : ℕ)) ∧ (((0 : ℕ) < (Numerics.«ph» «P»)) ∧ (((Numerics.«ph» «P») < (20 : ℕ)) ∧ ((Numerics.«pt» «P» (Numerics.«root» «P»)) = (Numerics.«ph» «P»))))))
  cells : (∀ «k» : ℕ, «k» < (Numerics.«pn» «P») → (Numerics.CellOK «P» «k»))
theorem PatchOK.of {«P» : ℕ} (hh : PatchOK_ «P» = 1) : PatchOK «P» := by
  unfold PatchOK_ at hh
  --> hh : (if root P < pn P ∧ width P (pn P) = 0 ∧ 0 < ph P ∧ ph P < 20 ∧ pt P (root P) = ph P then if ∀ k < pn P, CellOK_ P k = 1 then 1 else bad 777362 P else bad 777363 P) = 1
  have hh0 := ite1 hh
  --> hh0 : (root P < pn P ∧ width P (pn P) = 0 ∧ 0 < ph P ∧ ph P < 20 ∧ pt P (root P) = ph P) ∧ (if ∀ k < pn P, CellOK_ P k = 1 then 1 else bad 777362 P) = 1
  have hh1 := ite1 hh0.2
  --> hh1 : (∀ k < pn P, CellOK_ P k = 1) ∧ 1 = 1
  exact ⟨hh0.1,
    (allMap hh1.1 (fun h496 => (CellOK.of h496)))⟩

structure Closes («d» : ℕ) («m» : ℕ) («x» : ℝ) : Prop where
  size : («x» ≤ (Numerics.«ep» (0 : ℕ)))
  drift : ((((Numerics.«ep» (1 : ℕ)) ^ ((«m» - (Numerics.«ph» (0 : ℕ))) - (2 : ℕ))) * («x» - (Numerics.«sweep» (0 : ℕ) (Numerics.«kind» «d» «m») «d» «m» (0 : ℕ)))) ≤ ((Numerics.«ep» (0 : ℕ)) * ((Numerics.«ep» (1 : ℕ)) ^ («m» - (2 : ℕ)))))
theorem Closes.of {«d» : ℕ} {«m» : ℕ} {«x» : ℝ} (hh : Closes_ «d» «m» «x» = 1) : Closes «d» «m» «x» := …  -- left out, as it's much like another proof

structure Steps («R» : ℕ) («y» : ℕ) : Prop where
  le : (∀ «d» : ℕ, «d» < (6 : ℕ) → (∀ «m» : ℕ, «m» < (6 : ℕ) → (((5 : ℕ) < («d» + «m»)) → ((∑ «x» ∈ Finset.range (81 : ℕ), (if ((Numerics.«only» «R» «x») = «y») then (Numerics.«move» «d» «m» «R» «x») else (0 : ℝ))) ≤ (1 : ℝ)))))
theorem Steps.of {«R» : ℕ} {«y» : ℕ} (hh : Steps_ «R» «y» = 1) : Steps «R» «y» := …  -- left out, as it's much like another proof

structure Result («n» : ℕ) : Prop where
  range : (((Numerics.«ep» (0 : ℕ)) ≤ ((1 : ℝ) / (2 : ℝ))) ∧ (((Numerics.«ep» (1 : ℕ)) < (1 : ℝ)) ∧ (Numerics.«largest» < (1 : ℝ))))
  ring0 : (((Numerics.«given» Numerics.«f_B0» (0 : ℕ)) ≤ ((1 : ℝ) / (2 : ℝ))) ∧ (((Numerics.«given» Numerics.«f_v0» (0 : ℕ)) ≤ … (the rest restates the numerics in Lean)
theorem Result.of {«n» : ℕ} (hh : Result_ «n» = 1) : Result «n» := by
  unfold Result_ at hh
  have hh0 := ite1 hh
  have hh1 := ite1 hh0.2
  have hh2 := ite1 hh1.2
  --> hh2 : (given f_B1 0 ≤ 1 / 2 ∧ given f_v1 0 ≤ 5 / 4 ∧ given f_w1 0 ≤ 1 ∧ delta1 ≤ 1 / 1000) ∧ (if ∀ y < 81, ∀ R < 16, ¬(y ≠ 0 ∧ only R y = y) ∨ Steps_ R y = 1 then if ∀ d < n, ∀ m < n, ¬(0 < d ∧ 0 < m ∧ 5 < d + m) ∨ Closes_ d m (sweep 0 (kind d m) d m 1) = 1 then if lowb ≤ centre - width_ then if centre + width_ ≤ upb then 1 else bad 777367 n else bad 777368 n else bad 777369 n else bad 777370 n) = 1
  have hh3 := ite1 hh2.2
  --> hh3 : (∀ y < 81, ∀ R < 16, ¬(y ≠ 0 ∧ only R y = y) ∨ Steps_ R y = 1) ∧ (if ∀ d < n, ∀ m < n, ¬(0 < d ∧ 0 < m ∧ 5 < d + m) ∨ Closes_ d m (sweep 0 (kind d m) d m 1) = 1 then if lowb ≤ centre - width_ then if centre + width_ ≤ upb then 1 else bad 777367 n else bad 777368 n else bad 777369 n) = 1
  have hh4 := ite1 hh3.2
  --> hh4 : (∀ d < n, ∀ m < n, ¬(0 < d ∧ 0 < m ∧ 5 < d + m) ∨ Closes_ d m (sweep 0 (kind d m) d m 1) = 1) ∧ (if lowb ≤ centre - width_ then if centre + width_ ≤ upb then 1 else bad 777367 n else bad 777368 n) = 1
  have hh5 := ite1 hh4.2
  --> hh5 : lowb ≤ centre - width_ ∧ (if centre + width_ ≤ upb then 1 else bad 777367 n) = 1
  have hh6 := ite1 hh5.2
  --> hh6 : centre + width_ ≤ upb ∧ 1 = 1
  exact ⟨hh0.1,
    hh1.1,
    hh2.1,
    (allMap hh3.1 (fun h501 => (allMap h501 (fun h502 => (impMap h502 (fun h503 => (Steps.of h503))))))),
    (allMap hh4.1 (fun h505 => (allMap h505 (fun h506 => (impMap h506 (fun h507 => (Closes.of h507))))))),
    hh5.1,
    hh6.1⟩

noncomputable def Job.mu (Z : Job) («L» : ℕ) («j» : ℕ) : ℕ := ((if («j» < (Numerics.Job.nj Z «L»)) then (Numerics.Job.lmu Z (((16 : ℕ) * «L») + «j»)) else (0 : ℕ)))

noncomputable def Job.wlo (Z : Job) («X» : ℕ) («j» : ℕ) («b» : ℕ) : ℕ := ((Numerics.Job.cum Z «X» (min ((«j» - «b») + («b» - «j»)) (Numerics.Job.nj Z «X»))))

noncomputable def Job.wid (Z : Job) («X» : ℕ) («j» : ℕ) («b» : ℕ) : ℕ := (((Numerics.Job.cum Z «X» (min ((«j» + «b») + (1 : ℕ)) (Numerics.Job.nj Z «X»))) - (Numerics.Job.wlo Z «X» «j» «b»)))

noncomputable def pos («w» : ℕ) («a» : ℕ) («b» : ℕ) : ℕ := ((Numerics.«csub» (((Numerics.«pbase» «w») + «a») + («b» * (Numerics.«pwid» «w»))) (8388608 : ℕ)))

noncomputable def Job.vn (Z : Job) («V» : ℕ) : ℕ := ((min (Numerics.Job.nj Z (Numerics.Job.vc Z «V»)) (Numerics.Job.nj Z (Numerics.Job.vr Z «V»))))

noncomputable def Job.vsz (Z : Job) («V» : ℕ) («j» : ℕ) : ℕ := (((Numerics.Job.mu Z (Numerics.Job.vr Z «V») «j») * (Numerics.Job.mu Z (Numerics.Job.vc Z «V») «j»)))

noncomputable def plus («x» : ℕ) («y» : ℕ) : ℕ := ((Numerics.«csub» («x» + «y») (1152921504606846976 : ℕ)))

noncomputable def foldFrom (n z : ℕ) (f : ℕ → ℕ) : ℕ → ℕ → ℕ
  | 0, t => if n = t then z else 9223372036854775808 * 9223372036854775808
  | N + 1, t => if n = t then z else plus (f t) (foldFrom n z f N (t + 1))
noncomputable def fold (N n z : ℕ) (f : ℕ → ℕ) : ℕ := foldFrom n z f N 0


theorem fold_8 (n z : ℕ) (f : ℕ → ℕ) : fold 8 n z f = (if («n» = (0 : ℕ)) then «z» else (Numerics.plus (f (0 : ℕ)) (if («n» = (1 : ℕ)) then «z» else (Numerics.plus (f (1 : ℕ)) (if («n» = (2 : ℕ)) then «z» else (Numerics.plus (f (2 : ℕ)) (if («n» = (3 : ℕ)) then «z» else (Numerics.plus (f (3 : ℕ)) (if («n» = (4 : ℕ)) then «z» else (Numerics.plus (f (4 : ℕ)) (if («n» = (5 : ℕ)) then «z» else (Numerics.plus (f (5 : ℕ)) (if («n» = (6 : ℕ)) then «z» else (Numerics.plus (f (6 : ℕ)) (if («n» = (7 : ℕ)) then «z» else (Numerics.plus (f (7 : ℕ)) (if («n» = (8 : ℕ)) then «z» else ((9223372036854775808 : ℕ) * (9223372036854775808 : ℕ))))))))))))))))))) := by
  simp only [fold, foldFrom]

noncomputable def net («s» : ℕ) («r» : ℕ) : ℕ := ((if («r» < (16 : ℕ)) then (Numerics.«csub» «s» ((«r» % (16 : ℕ)) * (1152921504606846976 : ℕ))) else ((9223372036854775808 : ℕ) * (9223372036854775808 : ℕ))))

noncomputable def low («r» : ℕ) («m» : ℕ) : ℕ := ((if («m» = (1 : ℕ)) then ((«r» / (128 : ℕ)) + (1152358554653425664 : ℕ)) else (((«r» % (128 : ℕ)) * (8796093022208 : ℕ)) + (1152921504606846976 : ℕ))))

noncomputable def fin («h» : ℕ) («c» : ℕ) («l» : ℕ) («s» : ℕ) («m» : ℕ) : ℕ := ((if («m» = (0 : ℕ)) then (((8 : ℕ) * (Numerics.«csub» «h» «s»)) + («c» / (33554432 : ℕ))) else (Numerics.low (((«c» % (33554432 : ℕ)) * (4294967296 : ℕ)) + «l») «m»)))

noncomputable def Job.ndA (Z : Job) («q» : ℕ) : ℕ := ((Numerics.Job.nd Z «q»))

noncomputable def Job.dctA (Z : Job) («q» : ℕ) : ℕ := ((Numerics.Job.dct Z «q»))

noncomputable def Job.dctB (Z : Job) («q» : ℕ) : ℕ := ((Numerics.Job.dct Z «q»))

-- Left out here: 27 repetitive declarations (rd, mac1, mac2, …, sq8).

noncomputable def Job.csq (Z : Job) («q» : ℕ) : ℕ := ((((Numerics.Job.sq8 Z ((16 : ℕ) * «q»)) + (Numerics.Job.sq8 Z (((16 : ℕ) * «q») + (8 : ℕ)))) + (16416 : ℕ)))

-- Left out here: 68 repetitive declarations (ent, vnorm, vfine, …, BallDyn).
theorem Job.BallDyn.of {Z : Job} {«i» : ℕ} {«F» : ℕ} {«f» : ℕ} (hh : Job.BallDyn_ Z «i» «F» «f» = 1) : Job.BallDyn Z «i» «F» «f» := by
  unfold Job.BallDyn_ at hh
  have hh0 := ite1 hh
  have hh1 := ite1 hh0.2
  have hh2 := ite1 hh1.2
  have hh3 := ite1 hh2.2
  have hh4 := ite1 hh3.2
  have hh5 := ite1 hh4.2
  have hh6 := ite1 hh5.2
  have hh7 := ite1 hh6.2
  have hh8 := ite1 hh7.2
  --> hh8 : (¬rule f - 32 = 5 ∨ Z.ConvOK_ (Z.val i f) (Z.val i (xa f 0)) = 1) ∧ (if ¬(5 < rule f - 32 ∧ rule f - 32 < 9) ∨ Z.Shared_ (Z.val i f) (Z.val i (xa f 0)) = 1 then if ¬rule f - 32 = 9 ∨ Z.BImport_ i F f (ex F (xa f 0)) (ex F (xa f 1)) = 1 then 1 else bad 777444 f else bad 777445 f) = 1
  have hh9 := ite1 hh8.2
  --> hh9 : (¬(5 < rule f - 32 ∧ rule f - 32 < 9) ∨ Z.Shared_ (Z.val i f) (Z.val i (xa f 0)) = 1) ∧ (if ¬rule f - 32 = 9 ∨ Z.BImport_ i F f (ex F (xa f 0)) (ex F (xa f 1)) = 1 then 1 else bad 777444 f) = 1
  have hh10 := ite1 hh9.2
  --> hh10 : (¬rule f - 32 = 9 ∨ Z.BImport_ i F f (ex F (xa f 0)) (ex F (xa f 1)) = 1) ∧ 1 = 1
  exact ⟨(andMap hh0.1 (fun h538 => (Mine.of h538)) (fun h538 => h538)),
    (andMap hh1.1 (fun h540 => (Mine.of h540)) (fun h540 => h540)),
    hh2.1,
    (impMap hh3.1 (fun h542 => (allMap h542 (fun h543 => (Job.SegOK.of h543))))),
    (impMap hh4.1 (fun h545 => (Job.BinOK.of h545))),
    (impMap hh5.1 (fun h547 => (allMap h547 (fun h548 => (Mine.of h548))))),
    (impMap hh6.1 (fun h550 => (Job.GatherOK.of h550))),
    (impMap hh7.1 (fun h552 => h552)),
    (impMap hh8.1 (fun h553 => (Job.ConvOK.of h553))),
    (impMap hh9.1 (fun h555 => (Job.Shared.of h555))),
    (impMap hh10.1 (fun h557 => (Job.BImport.of h557)))⟩

-- Left out here: 30 repetitive declarations (NImport_, NImport, of, …, JobOK).
theorem Job.JobOK.of {Z : Job} {«z» : ℕ} (hh : Job.JobOK_ Z «z» = 1) : Job.JobOK Z «z» := by
  unfold Job.JobOK_ at hh
  --> hh : (if Z.nch 0 < 268435456 then if ∀ q < Z.nch 0, Z.csq q < 1152921504606846976 then if ∀ i < jn Z.J, Z.FrameOK_ i (jfr Z.J i) = 1 then 1 else bad 777500 z else bad 777501 z else bad 777502 z) = 1
  have hh0 := ite1 hh
  --> hh0 : Z.nch 0 < 268435456 ∧ (if ∀ q < Z.nch 0, Z.csq q < 1152921504606846976 then if ∀ i < jn Z.J, Z.FrameOK_ i (jfr Z.J i) = 1 then 1 else bad 777500 z else bad 777501 z) = 1
  have hh1 := ite1 hh0.2
  --> hh1 : (∀ q < Z.nch 0, Z.csq q < 1152921504606846976) ∧ (if ∀ i < jn Z.J, Z.FrameOK_ i (jfr Z.J i) = 1 then 1 else bad 777500 z) = 1
  have hh2 := ite1 hh1.2
  --> hh2 : (∀ i < jn Z.J, Z.FrameOK_ i (jfr Z.J i) = 1) ∧ 1 = 1
  exact ⟨hh0.1,
    hh1.1,
    (allMap hh2.1 (fun h597 => (Job.FrameOK.of h597)))⟩

theorem _root_.Facts.heads (h0 : Facts) : (∀ «h» : ℕ, «h» < ((65536 : ℕ) * Numerics.«npi») → (((Numerics.«chd» «h») ≠ (0 : ℕ)) → (Numerics.HeadOK «h» («h» % (16 : ℕ)) ((«h» / (16 : ℕ)) % (16 : ℕ)) ((«h» / (256 : ℕ)) % (16 : ℕ)) ((«h» / (4096 : ℕ)) % (16 : ℕ))))) :=
  (allMap h0.1 (fun h599 => (impMap h599 (fun h600 => (HeadOK.of h600)))))

theorem _root_.Facts.pds (h0 : Facts) : (∀ «q» : ℕ, «q» < Numerics.«npi» → (∀ «i» : ℕ, «i» < (4 : ℕ) → (∀ «k» : ℕ, «k» < «i» → ((Numerics.«pd» «q» «i») ≠ (Numerics.«pd» «q» «k»))))) :=
  h0.2.1

theorem _root_.Facts.grads (h0 : Facts) : (∀ «g» : ℕ, «g» < Numerics.«ng» → (∀ «i» : ℕ, «i» < (Numerics.«gn» «g») → (Numerics.GradOK «g» «i»))) :=
  (allMap h0.2.2.1 (fun h602 => (allMap h602 (fun h603 => (GradOK.of h603)))))

theorem _root_.Facts.shells (h0 : Facts) : (Numerics.ShellsOK (0 : ℕ)) :=
  (ShellsOK.of h0.2.2.2.1)

theorem _root_.Facts.perms (h0 : Facts) : (∀ «p» : ℕ, «p» < Numerics.«npm» → (∀ «v» : ℕ, «v» < (48 : ℕ) → (((Numerics.«pmt» «p» «v») < (48 : ℕ)) ∧ (((Numerics.«pit» «p» «v») < (48 : ℕ)) ∧ (((Numerics.«pit» «p» (Numerics.«pmt» «p» «v»)) = «v») ∧ ((Numerics.«pmt» «p» (Numerics.«pit» «p» «v»)) = «v»)))))) :=
  h0.2.2.2.2.1

theorem _root_.Facts.spaces (h0 : Facts) : (∀ «s» : ℕ, «s» < Numerics.«nsp» → (Numerics.SpaceOK «s»)) :=
  (allMap h0.2.2.2.2.2.1 (fun h606 => (SpaceOK.of h606)))

theorem _root_.Facts.frames (h0 : Facts) : (∀ «F» : ℕ, «F» < Numerics.«nfr» → (((Numerics.«fjob» «F») < Numerics.«njob») ∧ (((Numerics.«jloc» (Numerics.«fjob» «F») «F») < (Numerics.«jn» (Numerics.«fjob» «F»))) ∧ ((Numerics.«jfr» (Numerics.«fjob» «F») (Numerics.«jloc» (Numerics.«fjob» «F») «F»)) = «F»)))) :=
  h0.2.2.2.2.2.2.1

theorem _root_.Facts.terms (h0 : Facts) : (∀ «t» : ℕ, «t» < Numerics.«nt» → (Numerics.TermOK «t»)) :=
  (allMap h0.2.2.2.2.2.2.2.1 (fun h608 => (TermOK.of h608)))

theorem _root_.Facts.facts (h0 : Facts) : (∀ «f» : ℕ, «f» < Numerics.«nf» → (Numerics.FactOK «f»)) :=
  (allMap h0.2.2.2.2.2.2.2.2.1 (fun h610 => (FactOK.of h610)))

theorem _root_.Facts.consts (h0 : Facts) : (Numerics.Consts (0 : ℕ)) :=
  (Consts.of h0.2.2.2.2.2.2.2.2.2.1)

theorem _root_.Facts.main (h0 : Facts) : (Numerics.Main (0 : ℕ)) :=
  (Main.of h0.2.2.2.2.2.2.2.2.2.2.1)

theorem _root_.Facts.layers (h0 : Facts) : ((Numerics.Layer (0 : ℕ) Numerics.«t_Ka» Numerics.«t_Kb» Numerics.«t_U» Numerics.«t_Q») ∧ (∀ «l» : ℕ, «l» < Numerics.«depth» → (Numerics.Layer («l» + (1 : ℕ)) (Numerics.«l_K» «l») (Numerics.«l_K» «l») (Numerics.«l_V» «l») Numerics.«t_Q»))) := …  -- left out, as it's much like another proof

theorem _root_.Facts.claims (h0 : Facts) : (Numerics.Claims (0 : ℕ)) :=
  (Claims.of h0.2.2.2.2.2.2.2.2.2.2.2.2.1)

theorem _root_.Facts.patches (h0 : Facts) : (∀ «P» : ℕ, «P» < (2 : ℕ) → (Numerics.PatchOK «P»)) :=
  (allMap h0.2.2.2.2.2.2.2.2.2.2.2.2.2.1 (fun h619 => (PatchOK.of h619)))

theorem _root_.Facts.jobs (h0 : Facts) : (∀ «i» : ℕ, «i» < (8 : ℕ) → (∀ «J» : ℕ, «J» < Numerics.«njob» → ((((Numerics.«lane» «J») % (8 : ℕ)) ≠ «i») ∨ ((Numerics.«job» «J») = (1 : ℕ))))) :=
  h0.2.2.2.2.2.2.2.2.2.2.2.2.2.2.1

theorem _root_.Facts.result (h0 : Facts) : (Numerics.Result ((Numerics.«ph» (0 : ℕ)) + (6 : ℕ))) :=
  (Result.of h0.2.2.2.2.2.2.2.2.2.2.2.2.2.2.2.1)

/-- What a finished job has established about its tables. -/
structure Job.Run (Z : Job) : Prop where
  mem_eq : Z.mem = Z.memB
  hat_eq : Z.hat = Z.hatB
  ok : Z.JobOK 0

theorem letElim {α : Type} {G : Prop} (v : α) (f : α → ℕ) (k : ∀ x, x = v → f x = 1 → G) : f v = 1 → G := k v rfl
theorem letSwap {α β : Type} (f : α → β) (v s : α) (r : β) (h : v = s) (k : f s = r) : f v = r := h ▸ k
theorem funEq {α β : Type} (f g : α → β) (h : ∀ x, f x = g x) : f = g := funext h
theorem runIntro (J x : ℕ) (Z : Job) (hJ : J = Z.J) (h1 : Z.mem = Z.memB) (h2 : Z.hat = Z.hatB) (h3 : x = Z.JobOK_ 0) :
    x = 1 → ∃ Z : Job, Z.J = J ∧ Z.Run := fun h => ⟨Z, hJ.symm, h1, h2, .of (h3 ▸ h)⟩

section
open Lean Meta Elab Tactic

/-- Replaces the left sides of the equations by their right sides. -/
def bridgeSubst (eqs : Array (Expr × Expr × Expr)) (e : Expr) : MetaM (Expr × Expr) := do
  let hide (es : Array (Expr × Expr × Expr)) (xs : Array Expr) := e.replace fun t => (es.findIdx? (·.1 == t)).map (xs[·]!)
  withLocalDeclsDND (← eqs.mapM fun q => return (`x, ← inferType q.1)) fun xs => do
    let b := hide eqs xs
    let used := (xs.zip eqs).filter fun q => b.containsFVar q.1.fvarId!
    let f ← mkLambdaFVars (used.map (·.1)) b
    let r := f.betaRev (used.map (·.2.2.1)).reverse
    return (r, ← mkExpectedTypeHint (← used.foldlM (fun h q => mkCongr h q.2.2.2) (← mkExpectedTypeHint (← mkEqRefl f) (← mkEq f f))) (← mkEq e r))

/-- Proves `e = r`, replacing each local function by the global one of the same name. -/
partial def bridgeEq (args : Array Expr) (e r : Expr) : TacticM Expr := do
  match e with
  | .lam n t b _ => withLocalDeclD n t fun x => do
    let h ← bridgeEq (if args.size = 1 then args.push x else args) (b.instantiate1 x) (r.app x)
    return mkAppN (mkConst ``funEq) #[t, ← inferType (r.app x), e, r, ← mkLambdaFVars #[x] h]
  | .letE n t v b _ =>
    if t.isForall && (← getEnv).contains (``Job ++ n) then
      let s := mkAppN (mkConst (``Job ++ n)) args
      return mkAppN (mkConst ``letSwap) #[t, ← inferType r, .lam n t b .default, v, s, r, ← bridgeEq args v s, ← bridgeEq args (b.instantiate1 s) r]
    bridgeEq args (b.instantiate1 v) r
  | _ =>
    let g ← mkFreshExprSyntheticOpaqueMVar (← mkEq e r)
    let rest ← (tryCatchRuntimeEx · fun x => throwError "bridge {r} {x.toMessageData}") <| Tactic.withoutRecover <| evalTacticAt (← `(tactic| set_option simprocs false in simp only [$(mkCIdent r.getAppFn.constName!):term, ↓cold, ↓tagged, ↓ite_cite, Job.rd, pos, plus, net, low, fin, Job.mac1, Job.mac2, Job.mac3, Job.mac4, pick, hidx, schur, fold_8])) g.mvarId!
    unless rest.isEmpty do throwError "bridge {r} {← rest.mapM (·.getType)}"
    instantiateMVars g

def bridgeEnd (J e : Expr) (defs : Array (Name × Expr × Expr × Expr)) : TacticM Expr := withLocalDeclD `Z (mkConst ``Job) fun Z => do
  let fields := getStructureFields (← getEnv) ``Job
  let spec (n : Name) := mkApp (mkConst (``Job ++ n)) Z
  let vals ← fields.mapM fun n => do
    if n == `J then return J
    if let some d := defs.find? (·.1 == n) then return d.2.1
    let k := (← getConstInfo (``job ++ n)).type.getForallArity - (← inferType (spec n)).getForallArity
    let some v := defs.findSome? (·.2.2.1.find? (·.isAppOfArity (``job ++ n) k)) | throwError "missing {n}"
    return v
  withLocalDeclsDND (← (fields.zip vals).mapM fun q => return (q.1, ← mkEq q.2 (spec q.1))) fun hs => do
    let mut eqs := vals.zip ((fields.map spec).zip hs)
    for (n, x, v, h) in defs do
      if !fields.contains n && (← getEnv).contains (``Job ++ n) then
        let (w, k) ← bridgeSubst eqs v
        eqs := eqs.push (x, spec n, ← mkEqTrans h (← mkEqTrans k (← bridgeEq #[Z] w (spec n))))
    let recs ← #[`mem, `hat].mapM fun n => withLocalDeclD `p (mkConst ``Nat) fun p => do
      let i := fields.idxOf n
      let some eq ← getUnfoldEqnFor? (``job ++ n) | throwError "no equation"
      let h := mkAppN (mkConst eq) (vals[i]!.getAppArgs.push p)
      let v ← mkLambdaFVars #[p] (← inferType h).appArg!
      let h := mkAppN (mkConst ``funEq) #[mkConst ``Nat, ← inferType ((spec n).app p), vals[i]!, v, ← mkLambdaFVars #[p] h]
      let (w, k) ← bridgeSubst eqs v
      mkEqTrans (← mkEqSymm hs[i]!) (← mkEqTrans h (← mkEqTrans k (← bridgeEq #[Z] w (spec (n.appendAfter "B")))))
    let h := mkAppN (mkConst ``runIntro) #[J, e, Z, hs[0]!, recs[0]!, recs[1]!, (← bridgeSubst eqs e).2]
    return mkAppN (← mkLambdaFVars (#[Z] ++ hs) h) (#[mkAppN (mkConst ``Job.mk) vals] ++ (← vals.mapM (mkEqRefl ·)))

partial def bridgeLets (J G e : Expr) (defs : Array (Name × Expr × Expr × Expr)) : TacticM Expr := do
  let .letE n t v b _ := e.consumeMData.headBeta.consumeMData | bridgeEnd J e defs
  withLocalDeclD n t fun x => do withLocalDeclD `h (← mkEq x v) fun h => do
    return mkAppN (mkConst ``letElim) #[t, G, v, .lam n t b .default, ← mkLambdaFVars #[x, h] (← bridgeLets J G (b.instantiate1 x) (defs.push (n, x, v, h)))]

elab "job_bridge" : tactic => withMainContext do
  let t ← instantiateMVars (← getMainTarget)
  let J := (← getLocalDeclFromUserName `J).toExpr
  (← getMainGoal).assign (← bridgeLets J t.consumeMData.bindingBody! ((← getConstInfo ``job).value!.bindingBody!.instantiate1 J) #[])
end

theorem job_run (J : ℕ) : job J = 1 → ∃ Z : Job, Z.J = J ∧ Z.Run := by job_bridge

end Numerics

end

section -- K.Spin

/-! The 3j symbols `wig` and their real form `cg`. A spin `a` has the states `0, …, 2a`. -/
namespace Kag
open Finset Function Numerics
noncomputable section
variable {a b c d e f x y z w n q : ℕ} {g h : ℕ → ℕ → ℝ}

abbrev Tri (a b c : ℕ) : Prop := a ≤ b + c ∧ b ≤ c + a ∧ c ≤ a + b
@[simp] theorem tri_iff : tri a b c = 1 ↔ Tri a b c := by simp [tri]
theorem sg_eq (r : ℝ) : sg n r = (-1) ^ n * r := by simp [sg, neg_one_pow_eq_ite, Nat.even_iff]
theorem sign_sub (h : x ≤ n) : (-1 : ℝ) ^ (n - x) = (-1) ^ n * (-1) ^ x := by rw [pow_sub₀ _ (by simp) h, ← inv_pow, inv_neg_one]
theorem sign_refl (h : x ≤ 2 * a) : (-1 : ℝ) ^ (2 * a - x) = (-1) ^ x := by simp [sign_sub h]
theorem sign_sq (x : ℕ) : (-1 : ℝ) ^ x * (-1) ^ x = 1 := by simp [← mul_pow]
theorem sum_lt {M : Type} [AddCommMonoid M] {f g : ℕ → M} (h : ∀ i < n, f i = g i) : ∑ i ∈ range n, f i = ∑ i ∈ range n, g i := sum_congr rfl fun i hi => h i (mem_range.1 hi)

def alt (n : ℕ) (g : ℕ → ℕ → ℝ) : ℝ := ∑ i ∈ range (n + 1), (-1) ^ i * n.choose i * g i (n - i)
theorem alt_deriv (n : ℕ) (g : ℕ → ℕ → ℝ) : alt n (fun i j => i * g (i - 1) j + j * g i (j - 1)) = 0 := by
  simp only [alt, mul_add, sum_add_distrib]
  --> ⊢ ∑ x ∈ range (n + 1), (-1) ^ x * ↑(n.choose x) * (↑x * g (x - 1) (n - x)) + ∑ x ∈ range (n + 1), (-1) ^ x * ↑(n.choose x) * (↑(n - x) * g x (n - x - 1)) = 0
  rw [sum_range_succ', sum_range_succ, add_add_add_comm, ← sum_add_distrib, sum_eq_zero fun i _ => ?_]
  --> ⊢ 0 + ((-1) ^ 0 * ↑(n.choose 0) * (↑0 * g (0 - 1) (n - 0)) + (-1) ^ n * ↑(n.choose n) * (↑(n - n) * g n (n - n - 1))) = 0
  · simp
  --> i : ℕ;  x✝ : i ∈ range n
  --> ⊢ (-1) ^ (i + 1) * ↑(n.choose (i + 1)) * (↑(i + 1) * g (i + 1 - 1) (n - (i + 1))) + (-1) ^ i * ↑(n.choose i) * (↑(n - i) * g i (n - i - 1)) = 0
  have := congrArg (Nat.cast (R := ℝ)) (n.choose_succ_right_eq i)
  --> this : ↑(n.choose (i + 1) * (i + 1)) = ↑(n.choose i * (n - i))
  push_cast [Nat.sub_sub] at this ⊢
  --> this : ↑(n.choose (i + 1)) * (↑i + 1) = ↑(n.choose i) * ↑(n - i)
  --> ⊢ … * ((↑i + 1) * g i (n - (i + 1))) + (-1) ^ i * ↑(n.choose i) * (↑(n - i) * g i (n - (i + 1))) = 0
  linear_combination -(-1) ^ i * g i (n - (i + 1)) * this

theorem brk_alt : brk a b c x y z = alt a fun i i' => alt b fun j j' => alt c fun l l' => ind x (i + l') * ind y (j + i') * ind z (l + j') := by
  simp only [alt, brk, mul_sum, ite_sum_zero]
  refine sum_lt fun i _ => sum_lt fun j _ => sum_lt fun l _ => ?_
  --> i : ℕ;  x✝² : i < a + 1;  j : ℕ;  x✝¹ : j < b + 1;  l : ℕ;  x✝ : l < c + 1
  --> ⊢ (if y = j + (a - i) then if x = i + (c - l) ∧ z = l + (b - j) then sg i ↑(a.choose i) * sg j ↑(b.choose j) * sg l ↑(c.choose l) else 0 else 0) = (-1) ^ i * ↑(a.choose i) * ((-1) ^ j * ↑(b.choose j) * ((-1) ^ l * ↑(c.choose l) * (↑(ind x (i + (c - l))) * ↑(ind y (j + (a - i))) * ↑(ind z (l + (b - j))))))
  simp only [ind, sg_eq, ite_and]
  --> ⊢ (if y = j + (a - i) then if x = i + (c - l) then if z = l + (b - j) then (-1) ^ i * ↑(a.choose i) * ((-1) ^ j * ↑(b.choose j)) * ((-1) ^ l * ↑(c.choose l)) else 0 else 0 else 0) = (-1) ^ i * ↑(a.choose i) * ((-1) ^ j * ↑(b.choose j) * ((-1) ^ l * ↑(c.choose l) * (↑(if x = i + (c - l) then 1 else 0) * ↑(if y = j + (a - i) then 1 else 0) * ↑(if z = l + (b - j) then 1 else 0))))
  split_ifs <;> ring

theorem brk_up : (x + 1) * brk a b c (x + 1) y z + (y + 1) * brk a b c x (y + 1) z + (z + 1) * brk a b c x y (z + 1) = 0 := by
  have s (x i l : ℕ) : (x + 1 : ℝ) * ind (x + 1) (i + l) = i * ind x (i - 1 + l) + l * ind x (i + (l - 1)) := by norm_cast; unfold ind; /-> ⊢ ((x + 1) * if x + 1 = i + l then 1 else 0) = (i * if x = i - 1 + l then 1 else 0) + l * if x = i + (l - 1) then 1 else 0 -/ split_ifs <;> omega
  let t i i' j j' l l' : ℝ := ind x (i + l') * ind y (j + i') * ind z (l + j')
  have o {n g} (h : ∀ i j, g i j = 0) : alt n g = 0 := by simp [alt, h]
  refine Eq.trans ?_ (congr($(alt_deriv a fun i i' => alt b fun j j' => alt c (t i i' j j')) + $(o (n := a) fun i i' => alt_deriv b fun j j' => alt c (t i i' j j'))
    + $(o (n := a) fun i i' => o (n := b) fun j j' => alt_deriv c (t i i' j j'))).trans (by simp))
  --> ⊢ … = ((alt a fun i j => (↑i * alt b fun j_1 j' => alt c (t (i - 1) j j_1 j')) + ↑j * alt b fun j_1 j' => alt c (t i (j - 1) j_1 j')) + alt a fun i i' => alt b fun i_1 j => ↑i_1 * alt c (t i i' (i_1 - 1) j) + ↑j * alt c (t i i' i_1 (j - 1))) + alt a fun i i' => alt b fun j j' => alt c fun i_1 j_1 => ↑i_1 * t i i' j j' (i_1 - 1) j_1 + ↑j_1 * t i i' j j' i_1 (j_1 - 1)
  simp only [brk_alt, alt, t, mul_sum, ← sum_add_distrib]
  refine sum_lt fun i _ => sum_lt fun j _ => sum_lt fun l _ => ?_
  --> i : ℕ;  x✝² : i < a + 1;  j : ℕ;  x✝¹ : j < b + 1;  l : ℕ;  x✝ : l < c + 1  ⊢ (long)
  linear_combination (-1) ^ (i + j + l) * a.choose i * b.choose j * c.choose l * (ind y (j + (a - i)) * ind z (l + (b - j)) * s x i (c - l)
    + ind x (i + (c - l)) * (ind z (l + (b - j)) * s y j (a - i) + ind y (j + (a - i)) * s z l (b - j)))

theorem brk_refl {x' y' z' : ℕ} (hx : x + x' = a + c) (hy : y + y' = b + a) (hz : z + z' = c + b) : brk a b c x y z = (-1) ^ (a + b + c) * brk a b c x' y' z' := by
  have flip {n g h} (s : ℝ) (e : ∀ i j, i + j = n → g i j = s * h j i) : alt n g = (-1) ^ n * s * alt n h := by
    rw [alt, alt, mul_sum, ← sum_flip]
    --> ⊢ ∑ r ∈ range (n + 1), (-1) ^ (n - r) * ↑(n.choose (n - r)) * g (n - r) (n - (n - r)) = ∑ i ∈ range (n + 1), (-1) ^ n * s * ((-1) ^ i * ↑(n.choose i) * h i (n - i))
    refine sum_lt fun i hi => ?_
    --> i : ℕ;  hi : i < n + 1  ⊢ (-1) ^ (n - i) * ↑(n.choose (n - i)) * g (n - i) (n - (n - i)) = …
    rw [sign_sub, Nat.choose_symm, Nat.sub_sub_self, e] <;> first | omega | ring
  rw [brk_alt, brk_alt, flip _ fun i i' _ => flip _ fun j j' _ => flip (h := fun l l' => ind x' (i' + l') * ind y' (j' + i) * ind z' (l + j)) 1 fun l l' _ => ?_]
  --> ⊢ ((-1) ^ a * ((-1) ^ b * ((-1) ^ c * 1)) * alt a fun i' i => alt b fun j' j => alt c fun l l' => ↑(ind x' (i' + l')) * ↑(ind y' (j' + i)) * ↑(ind z' (l + j))) = (-1) ^ (a + b + c) * alt a fun i i' => alt b fun j j' => alt c fun l l' => ↑(ind x' (i + l')) * ↑(ind y' (j + i')) * ↑(ind z' (l + j'))
  · ring
  --> i i' : ℕ;  x✝² : i + i' = a;  j j' : ℕ;  x✝¹ : j + j' = b;  l l' : ℕ;  x✝ : l + l' = c
  --> ⊢ ↑(ind x (i + l')) * ↑(ind y (j + i')) * ↑(ind z (l + j')) = 1 * (↑(ind x' (i' + l)) * ↑(ind y' (j' + i)) * ↑(ind z' (l' + j)))
  simp only [ind, one_mul, show x = i + l' ↔ x' = i' + l by omega, show y = j + i' ↔ y' = j' + i by omega, show z = l + j' ↔ z' = l' + j by omega]

def wig (a b c x y z : ℕ) : ℝ := wraw a b c x y z / wnorm a b c
def lad (a x : ℕ) : ℝ := √((x + 1) * (2 * a - x) : ℕ)
def dn (a : ℕ) (g : ℕ → ℝ) : ℕ → ℝ | 0 => 0 | x + 1 => lad a x * g x

theorem wig_ne (h : wig a b c x y z ≠ 0) : x + y + z = a + b + c ∧ x ≤ 2 * a ∧ y ≤ 2 * b ∧ z ≤ 2 * c ∧ Tri a b c := by
  simpa only [tri_iff] using (ite_ne_right_iff.1 (left_ne_zero_of_mul h)).1
theorem wig_zero (h : ¬(x + y + z = a + b + c ∧ x ≤ 2 * a ∧ y ≤ 2 * b ∧ z ≤ 2 * c ∧ Tri a b c)) : wig a b c x y z = 0 := not_imp_comm.1 wig_ne h
theorem wraw_eq (t : Tri a b c) : wraw a b c x y z = brk (a + b - c) (b + c - a) (c + a - b) x y z * (fw a x * fw b y * fw c z) := ite_eq_left_iff.2 fun h => by
  --> ⊢ 0 = brk (a + b - c) (b + c - a) (c + a - b) x y z * (fw a x * fw b y * fw c z)
  rw [tri_iff] at h
  --> h : ¬(x + y + z = a + b + c ∧ x ≤ 2 * a ∧ y ≤ 2 * b ∧ z ≤ 2 * c ∧ Tri a b c)
  exact (mul_eq_zero_of_left (sum_eq_zero fun i hi => sum_eq_zero fun j hj => ite_eq_right_iff.2 fun _ => sum_eq_zero fun l hl => if_neg (by rw [mem_range] at hi hj hl; omega)) _).symm

@[simp] theorem lad_zero : lad a x = 0 ↔ 2 * a ≤ x := by simp [lad, -Nat.cast_mul, Nat.sub_eq_zero_iff_le]
theorem lad_refl (h : x + y + 1 = 2 * a) : lad a x = lad a y := by rw [lad, lad, mul_comm]; /-> ⊢ √↑((2 * a - x) * (x + 1)) = √↑((y + 1) * (2 * a - y)) -/ congr 3 <;> omega
theorem lad_fw (h : x < 2 * a) : lad a x * fw a (x + 1) = (x + 1) * fw a x := by
  rw [← sq_eq_sq₀ (by unfold lad fw; positivity) (by unfold fw; /-> ⊢ 0 ≤ (↑x + 1) * √(↑x.factorial * ↑(2 * a - x).factorial) -/ positivity)]
  --> ⊢ (lad a x * fw a (x + 1)) ^ 2 = ((↑x + 1) * fw a x) ^ 2
  simp (disch := positivity) only [lad, fw, mul_pow, Real.sq_sqrt, show 2 * a - x = 2 * a - (x + 1) + 1 by omega, Nat.factorial_succ]
  --> ⊢ ↑((x + 1) * (2 * a - (x + 1) + 1)) * (↑((x + 1) * x.factorial) * ↑(2 * a - (x + 1)).factorial) = (↑x + 1) ^ 2 * (↑x.factorial * ↑((2 * a - (x + 1) + 1) * (2 * a - (x + 1)).factorial))
  push_cast
  --> ⊢ (↑x + 1) * (↑(2 * a - (x + 1)) + 1) * ((↑x + 1) * ↑x.factorial * ↑(2 * a - (x + 1)).factorial) = (↑x + 1) ^ 2 * (↑x.factorial * ((↑(2 * a - (x + 1)) + 1) * ↑(2 * a - (x + 1)).factorial))
  ring

theorem wig_up (a b c x y z : ℕ) : lad a x * wig a b c (x + 1) y z + lad b y * wig a b c x (y + 1) z + lad c z * wig a b c x y (z + 1) = 0 := by
  by_cases t : Tri a b c
  swap
  --> t : ¬Tri a b c
  · simp [wig_zero, t]
  --> t : Tri a b c
  have p {a x} : fw a x ≠ 0 := by unfold fw; /-> ⊢ √(↑x.factorial * ↑(2 * a - x).factorial) ≠ 0 -/ positivity
  have l {a x} {r : ℝ} (h : r ≠ 0 → x < 2 * a) : lad a x * r = (x + 1) * fw a x / fw a (x + 1) * r :=
    mul_eq_mul_right_iff.2 (or_iff_not_imp_right.2 fun n => eq_div_of_mul_eq p (lad_fw (h n)))
  rw [l (wig_ne · |>.2.1), l (wig_ne · |>.2.2.1), l (wig_ne · |>.2.2.2.1), ← mul_zero (fw a x * fw b y * fw c z / wnorm a b c), ← @brk_up (a + b - c) (b + c - a) (c + a - b) x y z]
  --> ⊢ (↑x + 1) * fw a x / fw a (x + 1) * wig a b c x.succ y z + (↑y + 1) * fw b y / fw b (y + 1) * wig a b c x y.succ z + (↑z + 1) * fw c z / fw c (z + 1) * wig a b c x y z.succ = fw a x * fw b y * fw c z / wnorm a b c * ((↑x + 1) * brk (a + b - c) (b + c - a) (c + a - b) (x + 1) y z + (↑y + 1) * brk (a + b - c) (b + c - a) (c + a - b) x (y + 1) z + (↑z + 1) * brk (a + b - c) (b + c - a) (c + a - b) x y (z + 1))
  simp only [wig, wraw_eq t]
  --> ⊢ (↑x + 1) * fw a x / fw a (x + 1) * (brk (a + b - c) (b + c - a) (c + a - b) x.succ y z * (fw a x.succ * fw b y * fw c z) / wnorm a b c) + (↑y + 1) * fw b y / fw b (y + 1) * (brk (a + b - c) (b + c - a) (c + a - b) x y.succ z * (fw a x * fw b y.succ * fw c z) / wnorm a b c) + (↑z + 1) * fw c z / fw c (z + 1) * (brk (a + b - c) (b + c - a) (c + a - b) x y z.succ * (fw a x * fw b y * fw c z.succ) / wnorm a b c) = …
  field_simp [p]

theorem wig_refl (hx : x ≤ 2 * a) (hy : y ≤ 2 * b) (hz : z ≤ 2 * c) : wig a b c x y z = (-1) ^ (a + b + c) * wig a b c (2 * a - x) (2 * b - y) (2 * c - z) := by
  by_cases t : Tri a b c
  swap
  --> t : ¬Tri a b c
  · simp [wig_zero, t]
  --> t : Tri a b c
  have f {a x} (h : x ≤ 2 * a) : fw a (2 * a - x) = fw a x := by rw [fw, fw, Nat.sub_sub_self h, mul_comm]
  simp only [wig, wraw_eq t, f hx, f hy, f hz]
  --> ⊢ brk (a + b - c) (b + c - a) (c + a - b) x y z * (fw a x * fw b y * fw c z) / wnorm a b c = (-1) ^ (a + b + c) * (brk (a + b - c) (b + c - a) (c + a - b) (2 * a - x) (2 * b - y) (2 * c - z) * (fw a x * fw b y * fw c z) / wnorm a b c)
  rw [brk_refl (x' := 2 * a - x) (y' := 2 * b - y) (z' := 2 * c - z), show a + b - c + (b + c - a) + (c + a - b) = a + b + c by omega] <;> first | omega | ring

theorem wig_flip (hx : x ≤ 2 * a) (hy : y ≤ 2 * b) (hz : z ≤ 2 * c) : wig a b c (2 * a - x) (2 * b - y) (2 * c - z) = (-1) ^ (x + y + z) * wig a b c x y z := by
  by_cases e : x + y + z = a + b + c
  --> e : x + y + z = a + b + c
  · rw [wig_refl hx hy hz, e, ← mul_assoc, sign_sq, one_mul]
  --> e : ¬x + y + z = a + b + c
  · rw [wig_zero (by omega), wig_zero (by omega), mul_zero]

theorem wig_dn (hx : x ≤ 2 * a) (hy : y ≤ 2 * b) (hz : z ≤ 2 * c) : dn a (wig a b c · y z) x + dn b (wig a b c x · z) y + dn c (wig a b c x y) z = 0 := by
  have l {a x} {g : ℕ → ℝ} (h : ℕ → ℝ) {s} (hx : x ≤ 2 * a) (e : ∀ {x}, x ≤ 2 * a → g x = s * h (2 * a - x)) : dn a g x = s * (lad a (2 * a - x) * h (2 * a - x + 1)) := by
    cases x
    --> hx✝ : x ≤ 2 * a✝;  hx : 0 ≤ 2 * a  ⊢ dn a g 0 = s * (lad a (2 * a - 0) * h (2 * a - 0 + 1))
    · simp [dn]
    --> hx✝ : x ≤ 2 * a✝;  hx : n✝ + 1 ≤ 2 * a
    --> ⊢ dn a g (n✝ + 1) = s * (lad a (2 * a - (n✝ + 1)) * h (2 * a - (n✝ + 1) + 1))
    · rw [dn, e (by omega), mul_left_comm]
      --> ⊢ s * (lad a n✝ * h (2 * a - n✝)) = s * (lad a (2 * a - (n✝ + 1)) * h (2 * a - (n✝ + 1) + 1))
      exact congrArg _ (congrArg₂ _ (lad_refl (by omega)) (congrArg _ (by omega)))
  rw [l (wig a b c · (2 * b - y) (2 * c - z)) hx (wig_refl · hy hz), l (wig a b c (2 * a - x) · (2 * c - z)) hy (wig_refl hx · hz), l _ hz (wig_refl hx hy), ← mul_add, ← mul_add, wig_up, mul_zero]

def couple (a b c : ℕ) (g : ℕ → ℕ → ℝ) (z : ℕ) : ℝ := ∑ x ∈ range (2 * a + 1), ∑ y ∈ range (2 * b + 1), wig a b c x y z * g x y
def up2 (a b : ℕ) (g : ℕ → ℕ → ℝ) (x y : ℕ) : ℝ := lad a x * g (x + 1) y + lad b y * g x (y + 1)

theorem couple_ne (h : couple a b c g z ≠ 0) : ∃ x y, g x y ≠ 0 ∧ x + y + z = a + b + c := by
  obtain ⟨x, -, h⟩ := exists_ne_zero_of_sum_ne_zero h
  --> x : ℕ;  h : ∑ y ∈ range (2 * b + 1), wig a b c x y z * g x y ≠ 0
  obtain ⟨y, -, h⟩ := exists_ne_zero_of_sum_ne_zero h
  --> y : ℕ;  h : wig a b c x y z * g x y ≠ 0
  exact ⟨x, y, right_ne_zero_of_mul h, (wig_ne (left_ne_zero_of_mul h)).1⟩

theorem dn_couple (hz : z ≤ 2 * c) : dn c (couple a b c g) z = -couple a b c (up2 a b g) z := by
  have adj a (g h : ℕ → ℝ) : ∑ x ∈ range (2 * a + 1), h x * (lad a x * g (x + 1)) = ∑ x ∈ range (2 * a + 1), dn a h x * g x := by
    rw [sum_range_succ, sum_range_succ']
    --> ⊢ ∑ x ∈ range (2 * a), h x * (lad a x * g (x + 1)) + h (2 * a) * (lad a (2 * a) * g (2 * a + 1)) = ∑ k ∈ range (2 * a), dn a h (k + 1) * g (k + 1) + dn a h 0 * g 0
    simp [dn, mul_assoc, mul_left_comm]
  trans ∑ x ∈ range (2 * a + 1), ∑ y ∈ range (2 * b + 1), dn c (wig a b c x y) z * g x y
  --> ⊢ dn c (couple a b c g) z = ∑ x ∈ range (2 * a + 1), ∑ y ∈ range (2 * b + 1), dn c (wig a b c x y) z * g x y
  · cases z <;> simp [dn, couple, mul_sum, mul_assoc]
  --> ⊢ ∑ x ∈ range (2 * a + 1), ∑ y ∈ range (2 * b + 1), dn c (wig a b c x y) z * g x y = -couple a b c (up2 a b g) z
  simp only [couple, up2, mul_add, sum_add_distrib, eq_neg_iff_add_eq_zero, adj b]
  --> ⊢ … + (∑ x ∈ range (2 * a + 1), ∑ x_1 ∈ range (2 * b + 1), wig a b c x x_1 z * (lad a x * g (x + 1) x_1) + ∑ x ∈ range (2 * a + 1), ∑ x_1 ∈ range (2 * b + 1), dn b (fun x_2 => wig a b c x x_2 z) x_1 * g x x_1) = 0
  rw [sum_comm (f := fun _ _ => _ * (_ * _)), sum_lt fun y _ => adj a (g · y) _, sum_comm (s := range (2 * b + 1))]
  --> ⊢ … + (∑ y ∈ range (2 * a + 1), ∑ x ∈ range (2 * b + 1), dn a (fun x_1 => wig a b c x_1 x z) y * g y x + …) = 0
  simp only [← sum_add_distrib]
  --> ⊢ ∑ x ∈ range (2 * a + 1), ∑ x_1 ∈ range (2 * b + 1), (dn c (wig a b c x x_1) z * g x x_1 + (dn a (fun x => wig a b c x x_1 z) x * g x x_1 + …)) = 0
  exact sum_eq_zero fun x hx => sum_eq_zero fun y hy => by linear_combination g x y * wig_dn (mem_range_succ_iff.1 hx) (mem_range_succ_iff.1 hy) hz

theorem wnorm_pos (t : Tri a b c) : 0 < wnorm a b c := by
  refine Real.sqrt_pos.2 (sum_pos' (fun _ _ => by positivity) ⟨c + a - b, mem_range.2 (by omega), sum_pos' (fun _ _ => by positivity) ⟨2 * b, by simp, ?_⟩⟩)
  --> ⊢ 0 < wraw a b c (c + a - b) (2 * b) 0 ^ 2
  rw [wraw_eq t, brk, sum_eq_single_of_mem 0 (by simp), sum_eq_single_of_mem (b + c - a) (by simp), if_pos (by omega), sum_range_succ']
  · simp [sg, fw]
    --> ⊢ 0 < (√↑(c + a - b).factorial * √↑(2 * a - (c + a - b)).factorial * √↑(2 * b).factorial * √↑(2 * c).factorial) ^ 2
    positivity
  --> ⊢ ∀ b_1 ∈ range (b + c - a + 1), b_1 ≠ b + c - a → (if 2 * b = b_1 + (a + b - c - 0) then ∑ l ∈ range (c + a - b + 1), if c + a - b = 0 + (c + a - b - l) ∧ 0 = l + (b + c - a - b_1) then sg 0 ↑((a + b - c).choose 0) * sg b_1 ↑((b + c - a).choose b_1) * sg l ↑((c + a - b).choose l) else 0 else 0) = 0
  · exact fun j hj _ => if_neg (by omega)
  --> ⊢ ∀ b_1 ∈ range (a + b - c + 1), b_1 ≠ 0 → (∑ j ∈ range (b + c - a + 1), if 2 * b = j + (a + b - c - b_1) then ∑ l ∈ range (c + a - b + 1), if c + a - b = b_1 + (c + a - b - l) ∧ 0 = l + (b + c - a - j) then sg b_1 ↑((a + b - c).choose b_1) * sg j ↑((b + c - a).choose j) * sg l ↑((c + a - b).choose l) else 0 else 0) = 0
  · exact fun i hi _ => sum_eq_zero fun j hj => if_neg (by rw [mem_range] at hi hj; /-> i : ℕ;  hi : i < a + b - c + 1;  x✝ : i ≠ 0;  j : ℕ;  hj : j < b + c - a + 1  ⊢ ¬2 * b = j + (a + b - c - i) -/ omega)

theorem wig_ortho (t : Tri a b c) (t' : Tri a b d) (hz : z ≤ 2 * c) (hw : w ≤ 2 * d) : couple a b c (wig a b d · · w) z = if c = d ∧ z = w then 1 else 0 := by
  wlog le : c ≤ d generalizing c d z w
  --> this : ∀ {c d z w : ℕ}, Tri a b c → Tri a b d → z ≤ 2 * c → w ≤ 2 * d → c ≤ d → couple a b c (fun x1 x2 => wig a b d x1 x2 w) z = if c = d ∧ z = w then 1 else 0
  --> le : ¬c ≤ d
  · exact (sum_lt fun _ _ => sum_lt fun _ _ => mul_comm ..).trans ((this t' t hw hz (by omega)).trans (by simp only [eq_comm]))
  --> le : c ≤ d
  by_cases s : z + d = w + c
  swap
  --> s : ¬z + d = w + c
  · rw [if_neg (by omega)]
    --> ⊢ couple a b c (fun x1 x2 => wig a b d x1 x2 w) z = 0
    by_contra n
    --> n : ¬couple a b c (fun x1 x2 => wig a b d x1 x2 w) z = 0  ⊢ False
    obtain ⟨x, y, n, _⟩ := couple_ne n
    --> x y : ℕ;  n : wig a b d x y w ≠ 0;  right✝ : x + y + z = a + b + c
    have := (wig_ne n).1
    --> this : x + y + w = a + b + d
    omega
  --> s : z + d = w + c
  have k {z} w (hz : z ≤ 2 * c) : dn c (couple a b c (wig a b d · · w)) z = lad d w * couple a b c (wig a b d · · (w + 1)) z := by
    simp only [dn_couple hz, couple, up2, mul_sum, ← sum_neg_distrib]
    --> ⊢ ∑ x ∈ range (2 * a + 1), ∑ x_1 ∈ range (2 * b + 1), -(wig a b c x x_1 z * (lad a x * wig a b d (x + 1) x_1 w + lad b x_1 * wig a b d x (x_1 + 1) w)) = ∑ x ∈ range (2 * a + 1), ∑ i ∈ range (2 * b + 1), lad d w * (wig a b c x i z * wig a b d x i (w + 1))
    exact sum_lt fun x _ => sum_lt fun y _ => by linear_combination -wig a b c x y z * wig_up a b d x y w
  induction z generalizing w with
  | zero =>
    --> hz : 0 ≤ 2 * c;  s : 0 + d = w + c
    --> ⊢ couple a b c (fun x1 x2 => wig a b d x1 x2 w) 0 = if c = d ∧ 0 = w then 1 else 0
    obtain _ | w := w
    --> hw : 0 ≤ 2 * d;  s : 0 + d = 0 + c
    --> ⊢ couple a b c (fun x1 x2 => wig a b d x1 x2 0) 0 = if c = d ∧ 0 = 0 then 1 else 0
    · obtain rfl : c = d := by omega
      --> ⊢ couple a b c (fun x1 x2 => wig a b c x1 x2 0) 0 = if c = c ∧ 0 = 0 then 1 else 0
      simp only [couple, wig, ← sq, div_pow, ← sum_div]
      --> ⊢ (∑ i ∈ range (2 * a + 1), ∑ i_1 ∈ range (2 * b + 1), wraw a b c i i_1 0 ^ 2) / wnorm a b c ^ 2 = if True ∧ True then 1 else 0
      exact (div_eq_one_iff_eq (pow_pos (wnorm_pos t) _).ne').2 (Real.sq_sqrt (by positivity)).symm |>.trans (by simp)
    --> hw : w + 1 ≤ 2 * d;  s : 0 + d = w + 1 + c
    --> ⊢ couple a b c (fun x1 x2 => wig a b d x1 x2 (w + 1)) 0 = if c = d ∧ 0 = w + 1 then 1 else 0
    · simpa [dn, Nat.not_le.2 hw] using k w hz
  | succ z ih =>
    --> ih : ∀ {w : ℕ}, z ≤ 2 * c → w ≤ 2 * d → z + d = w + c → couple a b c (fun x1 x2 => wig a b d x1 x2 w) z = if c = d ∧ z = w then 1 else 0
    --> hz : z + 1 ≤ 2 * c;  s : z + 1 + d = w + c
    --> ⊢ couple a b c (fun x1 x2 => wig a b d x1 x2 w) (z + 1) = if c = d ∧ z + 1 = w then 1 else 0
    obtain _ | w := w
    --> hw : 0 ≤ 2 * d;  s : z + 1 + d = 0 + c
    --> ⊢ couple a b c (fun x1 x2 => wig a b d x1 x2 0) (z + 1) = if c = d ∧ z + 1 = 0 then 1 else 0
    · omega
    --> hw : w + 1 ≤ 2 * d;  s : z + 1 + d = w + 1 + c
    --> ⊢ couple a b c (fun x1 x2 => wig a b d x1 x2 (w + 1)) (z + 1) = if c = d ∧ z + 1 = w + 1 then 1 else 0
    apply mul_left_cancel₀ (lad_zero.not.2 (Nat.not_le.2 hw))
    --> ⊢ lad d w * … = lad d w * …
    rw [← k w hz, dn, ih (by omega) (by omega) (by omega)]
    --> ⊢ (lad c z * if c = d ∧ z = w then 1 else 0) = lad d w * if c = d ∧ z + 1 = w + 1 then 1 else 0
    simp +contextual

theorem wig_complete (g : ℕ → ℕ → ℝ) (hx : x ≤ 2 * a) (hy : y ≤ 2 * b) :
    g x y = ∑ c ∈ Icc (a - b + (b - a)) (a + b), ∑ z ∈ range (2 * c + 1), wig a b c x y z * couple a b c g z := by
  let I := range (2 * a + 1) ×ˢ range (2 * b + 1)
  let J := (Icc (a - b + (b - a)) (a + b)).sigma fun c => range (2 * c + 1)
  let W : Matrix I J ℝ := .of fun i j => wig a b j.1.1 i.1.1 i.1.2 j.1.2
  have : W * W.transpose = 1 := by
    refine (Matrix.mul_eq_one_comm_of_card_eq _ _ _ ?_).2 (Matrix.ext fun ⟨⟨c, z⟩, p⟩ ⟨⟨d, w⟩, q⟩ => ?_)
    --> ⊢ Fintype.card ↥I = Fintype.card ↥J
    · have s m n : ∑ c ∈ range n, (2 * (m + c) + 1) = n * (2 * m + n) := by induction n <;> simp [sum_range_succ, *]; /-> a✝ : ∑ c ∈ range n✝, (2 * (m + c) + 1) = n✝ * (2 * m + n✝)  ⊢ n✝ * (2 * m + n✝) + (2 * (m + n✝) + 1) = (n✝ + 1) * (2 * m + (n✝ + 1)) -/ ring
      simp only [Fintype.card_coe, I, J, card_product, card_sigma, card_range, ← Ico_add_one_right_eq_Icc, sum_Ico_eq_sum_range, s]
      --> ⊢ (2 * a + 1) * (2 * b + 1) = (a + b + 1 - (a - b + (b - a))) * (2 * (a - b + (b - a)) + (a + b + 1 - (a - b + (b - a))))
      rcases le_total a b with h | h <;> [skip; rw [mul_comm]] <;> congr 1 <;> omega
    --> x✝¹ x✝ : ↥J;  c z : ℕ;  p : ⟨c, z⟩ ∈ J;  d w : ℕ;  q : ⟨d, w⟩ ∈ J
    --> ⊢ (W.transpose * W) ⟨⟨c, z⟩, p⟩ ⟨⟨d, w⟩, q⟩ = 1 ⟨⟨c, z⟩, p⟩ ⟨⟨d, w⟩, q⟩
    simp only [J, mem_sigma, mem_Icc, mem_range] at p q
    --> p : (a - b + (b - a) ≤ c ∧ c ≤ a + b) ∧ z < 2 * c + 1
    --> q : (a - b + (b - a) ≤ d ∧ d ≤ a + b) ∧ w < 2 * d + 1
    --> ⊢ (W.transpose * W) ⟨⟨c, z⟩, p✝⟩ ⟨⟨d, w⟩, q✝⟩ = 1 ⟨⟨c, z⟩, p✝⟩ ⟨⟨d, w⟩, q✝⟩
    exact ((sum_coe_sort I fun i => wig a b c i.1 i.2 z * wig a b d i.1 i.2 w).trans (sum_product ..)).trans
      ((wig_ortho (by omega) (by omega) (by omega) (by omega)).trans (by simp [Matrix.one_apply]))
  have := congr(Matrix.mulVec $this (fun i => g i.1.1 i.1.2) ⟨(x, y), by simp [I, *]⟩)
  --> this : (W * W.transpose).mulVec (fun i => g (↑i).1 (↑i).2) ⟨(x, y), ⋯⟩ = Matrix.mulVec 1 (fun i => g (↑i).1 (↑i).2) ⟨(x, y), ⋯⟩
  rw [Matrix.one_mulVec, ← Matrix.mulVec_mulVec] at this
  --> this : W.mulVec (W.transpose.mulVec fun i => g (↑i).1 (↑i).2) ⟨(x, y), ⋯⟩ = g (↑⟨(x, y), ⋯⟩).1 (↑⟨(x, y), ⋯⟩).2
  simp only [couple, ← sum_product', sum_sigma' (Icc ..)]
  --> ⊢ g x y = ∑ x_1 ∈ (Icc (a - b + (b - a)) (a + b)).sigma fun a => range (2 * a + 1), wig a b x_1.fst x y x_1.snd * ∑ x ∈ range (2 * a + 1) ×ˢ range (2 * b + 1), wig a b x_1.fst x.1 x.2 x_1.snd * g x.1 x.2
  simpa only [← sum_coe_sort (_ ×ˢ _), ← sum_coe_sort (Finset.sigma ..)] using! this.symm

theorem schur_lemma (s : ∀ z w, g z w ≠ 0 → z + w = c + d) (i : ∀ z ≤ 2 * c, ∀ w ≤ 2 * d, dn c (g · w) z + dn d (g z) w = 0) (hz : z ≤ 2 * c) (hw : w ≤ 2 * d) :
    g z w = if d = c ∧ w = 2 * c - z then (-1) ^ z * g 0 (2 * c) else 0 := by
  wlog le : c ≤ d generalizing c d z w g
  --> this : ∀ {c d z w : ℕ} {g : ℕ → ℕ → ℝ}, (∀ (z w : ℕ), g z w ≠ 0 → z + w = c + d) → (∀ z ≤ 2 * c, ∀ w ≤ 2 * d, dn c (fun x => g x w) z + dn d (g z) w = 0) → z ≤ 2 * c → w ≤ 2 * d → c ≤ d → g z w = if d = c ∧ w = 2 * c - z then (-1) ^ z * g 0 (2 * c) else 0
  --> le : ¬c ≤ d
  · exact (this (g := swap g) (fun _ _ n => by have := s _ _ n; omega) (fun z a w b => (add_comm ..).trans (i w b z a)) hw hz (by omega)).trans (by rw [if_neg (by omega), if_neg (by omega)])
  --> le : c ≤ d
  by_cases e : z + w = c + d
  swap
  --> e : ¬z + w = c + d
  · rw [if_neg (by omega), not_imp_comm.1 (s z w) e]
  --> e : z + w = c + d
  induction z generalizing w with
  | zero =>
    --> hz : 0 ≤ 2 * c;  e : 0 + w = c + d
    --> ⊢ g 0 w = if d = c ∧ w = 2 * c - 0 then (-1) ^ 0 * g 0 (2 * c) else 0
    split_ifs with h
    --> h : d = c ∧ w = 2 * c - 0  ⊢ g 0 w = (-1) ^ 0 * g 0 (2 * c)
    exacts [by simp [h], by simpa [dn, show ¬2 * d ≤ w by omega] using i 0 hz (w + 1) (by omega)]
  | succ z ih =>
    --> ih : ∀ {w : ℕ}, z ≤ 2 * c → w ≤ 2 * d → z + w = c + d → g z w = if d = c ∧ w = 2 * c - z then (-1) ^ z * g 0 (2 * c) else 0
    --> hz : z + 1 ≤ 2 * c;  e : z + 1 + w = c + d
    --> ⊢ g (z + 1) w = if d = c ∧ w = 2 * c - (z + 1) then (-1) ^ (z + 1) * g 0 (2 * c) else 0
    apply mul_left_cancel₀ (lad_zero.not.2 (by omega : ¬2 * d ≤ w))
    --> ⊢ lad d w * g (z + 1) w = lad d w * if d = c ∧ w = 2 * c - (z + 1) then (-1) ^ (z + 1) * g 0 (2 * c) else 0
    refine (eq_neg_of_add_eq_zero_right (i _ hz (w + 1) (by omega))).trans ?_
    --> ⊢ -dn c (fun x => g x (w + 1)) (z + 1) = …
    rw [dn, ih (by omega) (by omega) (by omega)]
    --> ⊢ -(lad c z * if d = c ∧ w + 1 = 2 * c - z then (-1) ^ z * g 0 (2 * c) else 0) = …
    split_ifs with h <;> try omega
    --> h : d = c ∧ w + 1 = 2 * c - z;  h✝ : d = c ∧ w = 2 * c - (z + 1)
    --> ⊢ -(lad c z * ((-1) ^ z * g 0 (2 * c))) = lad d w * ((-1) ^ (z + 1) * g 0 (2 * c))
    exacts [by rw [h.1, lad_refl (y := w) (by omega)]; ring, by simp]

def fourW (a b c d e x y z w : ℕ) : ℝ := ∑ m ∈ range (2 * e + 1), (-1) ^ m * (wig a b e x y m * wig c d e z w (2 * e - m))

theorem expand4 {T : ℕ → ℕ → ℕ → ℕ → ℝ} (s : ∀ x y z w, T x y z w ≠ 0 → x + y + z + w = a + b + c + d) (i : ∀ x y z w, up2 a b (T · · z w) x y + up2 c d (T x y) z w = 0)
    (hx : x ≤ 2 * a) (hy : y ≤ 2 * b) (hz : z ≤ 2 * c) (hw : w ≤ 2 * d) :
    T x y z w = ∑ f ∈ Icc (a - b + (b - a)) (a + b), couple a b f (fun x y => couple c d f (T x y) (2 * f)) 0 * fourW a b c d f x y z w := by
  have comm (T : ℕ → ℕ → ℕ → ℕ → ℝ) f e m n : couple c d e (fun z w => couple a b f (T · · z w) m) n = couple a b f (fun x y => couple c d e (T x y) n) m := by
    simp only [couple, ← sum_product' (range _) (range _), mul_sum (_ ×ˢ _), mul_left_comm (wig c d ..)]
    --> ⊢ ∑ x ∈ range (2 * c + 1) ×ˢ range (2 * d + 1), ∑ x_1 ∈ range (2 * a + 1) ×ˢ range (2 * b + 1), wig a b f x_1.1 x_1.2 m * (wig c d e x.1 x.2 n * T x_1.1 x_1.2 x.1 x.2) = ∑ x ∈ range (2 * a + 1) ×ˢ range (2 * b + 1), ∑ i ∈ range (2 * c + 1) ×ˢ range (2 * d + 1), wig a b f x.1 x.2 m * (wig c d e i.1 i.2 n * T x.1 x.2 i.1 i.2)
    rw [sum_comm]
  refine (wig_complete (T · · z w) hx hy).trans (sum_congr rfl fun f _ => ?_)
  --> f : ℕ;  x✝ : f ∈ Icc (a - b + (b - a)) (a + b)
  --> ⊢ ∑ z_1 ∈ range (2 * f + 1), wig a b f x y z_1 * couple a b f (fun x1 x2 => T x1 x2 z w) z_1 = …
  rw [fourW, mul_sum]
  --> ⊢ … = ∑ i ∈ range (2 * f + 1), … * ((-1) ^ i * (wig a b f x y i * wig c d f z w (2 * f - i)))
  refine sum_lt fun m hm => ?_
  --> m : ℕ;  hm : m < 2 * f + 1
  --> ⊢ wig a b f x y m * couple a b f (fun x1 x2 => T x1 x2 z w) m = … * ((-1) ^ m * (wig a b f x y m * wig c d f z w (2 * f - m)))
  have k e n (hn : n < 2 * e + 1) := schur_lemma (g := fun m n => couple a b f (fun x y => couple c d e (T x y) n) m) (c := f) (d := e) (z := m) (w := n)
    (fun m n h => by
      --> hm : m✝ < 2 * f + 1;  e : ℕ;  hn : n✝ < 2 * e + 1;  n : ℕ
      --> h : couple a b f (fun x y => couple c d e (T x y) n) m ≠ 0  ⊢ m + n = f + e
      obtain ⟨x, y, h, _⟩ := couple_ne h
      --> hx : x✝¹ ≤ 2 * a;  hy : y✝ ≤ 2 * b;  h : couple c d e (T x y) n ≠ 0;  right✝ : x + y + m = a + b + f
      obtain ⟨z, w, h, _⟩ := couple_ne h
      --> hz : z✝ ≤ 2 * c;  hw : w✝ ≤ 2 * d;  h : T x y z w ≠ 0;  right✝ : z + w + n = c + d + e
      have := s _ _ _ _ h
      --> this : x + y + z + w = a + b + c + d
      omega) (fun m hm n hn => by
      --> hm✝ : m✝ < 2 * f + 1;  e : ℕ;  hn✝ : n✝ < 2 * e + 1;  hm : m ≤ 2 * f;  n : ℕ;  hn : n ≤ 2 * e
      --> ⊢ dn f (fun x => couple a b f (fun x y => couple c d e (T x y) n) x) m + dn e (fun n => couple a b f (fun x y => couple c d e (T x y) n) m) n = 0
      rw [dn_couple hm, ← funext (comm T f e m), dn_couple hn, ← neg_add, neg_eq_zero]
      --> ⊢ couple a b f (up2 a b fun x y => couple c d e (T x y) n) m + couple c d e (up2 c d fun z w => couple a b f (fun x1 x2 => T x1 x2 z w) m) n = 0
      have l a b c d e m (T : ℕ → ℕ → ℕ → ℕ → ℝ) : up2 a b (fun x y => couple c d e (T x y) m) = fun x y => couple c d e (fun z w => up2 a b (T · · z w) x y) m := by
        simp only [funext_iff, up2, couple, mul_sum, mul_add, sum_add_distrib, mul_left_comm (lad ..), implies_true]
      rw [l, l, comm]
      --> ⊢ couple a b f (fun x y => couple c d e (fun z w => up2 a b (fun x1 x2 => T x1 x2 z w) x y) n) m + couple a b f (fun x y => couple c d e (up2 c d fun x1 x2 => T x y x1 x2) n) m = 0
      simp only [couple, ← sum_add_distrib, ← mul_add, i, mul_zero, sum_const_zero]) (by omega) (by omega)
  --> k : ∀ (e n : ℕ), n < 2 * e + 1 → couple a b f (fun x y => couple c d e (T x y) n) m = if e = f ∧ n = 2 * f - m then (-1) ^ m * couple a b f (fun x y => couple c d e (T x y) (2 * f)) 0 else 0
  rw [wig_complete (fun z w => couple a b f (T · · z w) m) hz hw, sum_congr rfl fun e _ => sum_lt fun n hn => by rw [comm, k e n hn], sum_eq_single f (by simp +contextual)]
  --> ⊢ (wig a b f x y m * ∑ i ∈ range (2 * f + 1), wig c d f z w i * if f = f ∧ i = 2 * f - m then (-1) ^ m * … else 0) = couple a b f (fun x y => couple c d f (T x y) (2 * f)) 0 * …
  · simp
    --> ⊢ wig a b f x y m * (wig c d f z w (2 * f - m) * ((-1) ^ m * …)) = …
    ring
  --> ⊢ f ∉ Icc (c - d + (d - c)) (c + d) → (∑ i ∈ range (2 * f + 1), wig c d f z w i * if f = f ∧ i = 2 * f - m then (-1) ^ m * … else 0) = 0
  · exact fun h => sum_eq_zero fun n _ => by rw [mem_Icc] at h; /-> h : ¬(c - d + (d - c) ≤ f ∧ f ≤ c + d);  n : ℕ;  x✝ : n ∈ range (2 * f + 1)  ⊢ (wig c d f z w n * if f = f ∧ n = 2 * f - m then … else 0) = 0 -/ rw [wig_zero (by omega), zero_mul]

theorem fourW_ne (h : fourW a b c d e x y z w ≠ 0) : x + y + z + w = a + b + c + d := by
  obtain ⟨m, -, h⟩ := exists_ne_zero_of_sum_ne_zero h
  --> m : ℕ;  h : (-1) ^ m * (wig a b e x y m * wig c d e z w (2 * e - m)) ≠ 0
  have := (mul_ne_zero_iff.1 (right_ne_zero_of_mul h)).imp wig_ne wig_ne
  --> this : (x + y + m = a + b + e ∧ x ≤ 2 * a ∧ y ≤ 2 * b ∧ m ≤ 2 * e ∧ Tri a b e) ∧ z + w + (2 * e - m) = c + d + e ∧ z ≤ 2 * c ∧ w ≤ 2 * d ∧ 2 * e - m ≤ 2 * e ∧ Tri c d e
  omega

theorem fourW_up : up2 a b (fourW a b c d e · · z w) x y + up2 c d (fourW a b c d e x y) z w = 0 := by
  trans -(∑ m ∈ range (2 * e + 1), (-1) ^ m * lad e m * (wig a b e x y (m + 1) * wig c d e z w (2 * e - m))
    + ∑ m ∈ range (2 * e + 1), (-1) ^ m * lad e (2 * e - m) * (wig a b e x y m * wig c d e z w (2 * e - m + 1)))
  --> ⊢ … = -(∑ m ∈ range (2 * e + 1), (-1) ^ m * lad e m * (wig a b e x y (m + 1) * wig c d e z w (2 * e - m)) + ∑ m ∈ range (2 * e + 1), (-1) ^ m * lad e (2 * e - m) * (wig a b e x y m * wig c d e z w (2 * e - m + 1)))
  · simp only [up2, fourW, mul_sum, ← sum_add_distrib, ← sum_neg_distrib]
    exact sum_lt fun m _ => by linear_combination (-1) ^ m * (wig c d e z w (2 * e - m) * wig_up a b e x y m + wig a b e x y m * wig_up c d e z w (2 * e - m))
  --> ⊢ -(∑ m ∈ range (2 * e + 1), (-1) ^ m * lad e m * (wig a b e x y (m + 1) * wig c d e z w (2 * e - m)) + ∑ m ∈ range (2 * e + 1), (-1) ^ m * lad e (2 * e - m) * (wig a b e x y m * wig c d e z w (2 * e - m + 1))) = 0
  rw [sum_range_succ, sum_range_succ', add_add_add_comm, ← sum_add_distrib, sum_eq_zero fun m hm => ?_]
  --> ⊢ -(0 + ((-1) ^ (2 * e) * lad e (2 * e) * (wig a b e x y (2 * e + 1) * wig c d e z w (2 * e - 2 * e)) + (-1) ^ 0 * lad e (2 * e - 0) * (wig a b e x y 0 * wig c d e z w (2 * e - 0 + 1)))) = 0
  · simp [lad_zero.2]
  --> m : ℕ;  hm : m ∈ range (2 * e)
  --> ⊢ … + (-1) ^ (m + 1) * lad e (2 * e - (m + 1)) * (wig a b e x y (m + 1) * wig c d e z w (2 * e - (m + 1) + 1)) = 0
  rw [mem_range] at hm
  --> hm : m < 2 * e
  rw [lad_refl (y := 2 * e - (m + 1)) (by omega), show 2 * e - (m + 1) + 1 = 2 * e - m by omega]
  --> ⊢ (-1) ^ m * lad e (2 * e - (m + 1)) * … + … * (wig a b e x y (m + 1) * wig c d e z w (2 * e - m)) = 0
  ring

theorem w3_eq : w3 a b c x y = wig a b c x y (a + b + c - (x + y)) := ite_eq_left_iff.2 fun h => (wig_zero (by rw [tri_iff] at h; tauto)).symm

theorem fourW_eq (h : x + y + z + w = a + b + c + d) : fourW a b c d e x y z w = wfour a b c d e x y z w := by
  rw [wfour, sg_eq, w3_eq, w3_eq, fourW, sum_eq_single (a + b + e - (x + y)) (fun m _ _ => by rw [wig_zero (by omega)]; simp) fun n => by rw [mem_range] at n; rw [wig_zero (by omega)]; /-> n : ¬a + b + e - (x + y) < 2 * e + 1  ⊢ (-1) ^ (a + b + e - (x + y)) * (0 * wig c d e z w (2 * e - (a + b + e - (x + y)))) = 0 -/ simp]
  --> ⊢ (-1) ^ (a + b + e - (x + y)) * (wig a b e x y (a + b + e - (x + y)) * wig c d e z w (2 * e - (a + b + e - (x + y)))) = (-1) ^ (a + b + e - (x + y)) * (wig a b e x y (a + b + e - (x + y)) * wig c d e z w (c + d + e - (z + w)))
  exact congrArg _ (mul_eq_mul_left_iff.2 (or_iff_not_imp_right.2 fun n => congrArg _ (by have := wig_ne n; /-> n : ¬wig a b e x y (a + b + e - (x + y)) = 0;  this : x + y + (a + b + e - (x + y)) = a + b + e ∧ x ≤ 2 * a ∧ y ≤ 2 * b ∧ a + b + e - (x + y) ≤ 2 * e ∧ Tri a b e  ⊢ 2 * e - (a + b + e - (x + y)) = c + d + e - (z + w) -/ omega)))

theorem couple_eq : couple a b c g z = ∑ x ∈ range (2 * a + 1), if x + z ≤ a + b + c ∧ a + c ≤ b + x + z then w3 a b c x (a + b + c - z - x) * g x (a + b + c - z - x) else 0 :=
  sum_lt fun x _ => by
    --> ⊢ ∑ y ∈ range (2 * b + 1), wig a b c x y z * g x y = if x + z ≤ a + b + c ∧ a + c ≤ b + x + z then w3 a b c x (a + b + c - z - x) * g x (a + b + c - z - x) else 0
    split_ifs
    --> h✝ : x + z ≤ a + b + c ∧ a + c ≤ b + x + z
    --> ⊢ ∑ y ∈ range (2 * b + 1), wig a b c x y z * g x y = w3 a b c x (a + b + c - z - x) * g x (a + b + c - z - x)
    · rw [sum_eq_single_of_mem (a + b + c - z - x) (mem_range.2 (by omega)) fun y _ _ => by rw [wig_zero (by omega), zero_mul], w3_eq]
      --> ⊢ wig a b c x (a + b + c - z - x) z * g x (a + b + c - z - x) = wig a b c x (a + b + c - z - x) (a + b + c - (x + (a + b + c - z - x))) * g x (a + b + c - z - x)
      congr 2
      --> ⊢ z = a + b + c - (x + (a + b + c - z - x))
      omega
    --> h✝ : ¬(x + z ≤ a + b + c ∧ a + c ≤ b + x + z)  ⊢ ∑ y ∈ range (2 * b + 1), wig a b c x y z * g x y = 0
    · exact sum_eq_zero fun y _ => by rw [wig_zero (by omega), zero_mul]

def realify (a b : ℕ) (g : ℕ → ℕ → ℝ) (x y : ℕ) : ℝ := ((-1) ^ x * g (2 * a - x) y + (-1) ^ y * g x (2 * b - y) + (-1) ^ x * (-1) ^ y * g (2 * a - x) (2 * b - y) - g x y) / 2
def cg (a b c x y z : ℕ) : ℝ := realify a b (wig a b c · · z) x y

theorem cg_zero (t : ¬Tri a b c) : cg a b c x y z = 0 := by simp [cg, realify, wig_zero, t]

theorem cg_ortho (t : Tri a b c) (t' : Tri a b d) (hz : z ≤ 2 * c) (hw : w ≤ 2 * d) :
    ∑ x ∈ range (2 * a + 1), ∑ y ∈ range (2 * b + 1), cg a b c x y z * cg a b d x y w = if c = d ∧ z = w then 1 else 0 := by
  have k {n} {f g : ℕ → ℝ} (h : ∀ x ≤ n, f x + f (n - x) = g x + g (n - x)) : ∑ x ∈ range (n + 1), f x = ∑ x ∈ range (n + 1), g x := by
    simpa [sum_add_distrib, sum_flip, ← two_mul] using sum_lt (n := n + 1) fun x hx => h x (by omega)
  rw [← wig_ortho t t' hz hw]
  --> ⊢ … = couple a b c (fun x1 x2 => wig a b d x1 x2 w) z
  refine k fun x hx => ?_
  --> x : ℕ;  hx : x ≤ 2 * a
  --> ⊢ … + ∑ y ∈ range (2 * b + 1), cg a b c (2 * a - x) y z * cg a b d (2 * a - x) y w = ∑ y ∈ range (2 * b + 1), wig a b c x y z * (fun x1 x2 => wig a b d x1 x2 w) x y + ∑ y ∈ range (2 * b + 1), wig a b c (2 * a - x) y z * (fun x1 x2 => wig a b d x1 x2 w) (2 * a - x) y
  simp only [← sum_add_distrib]
  --> ⊢ ∑ x_1 ∈ range (2 * b + 1), (cg a b c x x_1 z * cg a b d x x_1 w + cg a b c (2 * a - x) x_1 z * cg a b d (2 * a - x) x_1 w) = ∑ x_1 ∈ range (2 * b + 1), (wig a b c x x_1 z * wig a b d x x_1 w + wig a b c (2 * a - x) x_1 z * wig a b d (2 * a - x) x_1 w)
  refine k fun y hy => ?_
  --> y : ℕ;  hy : y ≤ 2 * b  ⊢ (long)
  simp only [cg, realify, sign_refl, Nat.sub_sub_self, hx, hy]
  rcases neg_one_pow_eq_or ℝ x with p | p <;> rcases neg_one_pow_eq_or ℝ y with q | q <;> rw [p, q] <;> ring

theorem cg_unit (hx : x ≤ 2 * a) : cg a 0 a x 0 z = if x = z then 1 else 0 := by
  have r x z : wraw a 0 a x 0 z = if x + z = 2 * a then (-1) ^ x * ((2 * a).factorial : ℝ) else 0 := by
    split_ifs with h
    swap
    --> h : ¬x + z = 2 * a  ⊢ wraw a 0 a x 0 z = 0
    · exact if_neg (by omega)
    --> h : x + z = 2 * a  ⊢ wraw a 0 a x 0 z = (-1) ^ x * ↑(2 * a).factorial
    obtain ⟨rfl, l⟩ : x = 2 * a - z ∧ z ≤ 2 * a := by omega
    --> ⊢ wraw a 0 a (2 * a - z) 0 z = (-1) ^ (2 * a - z) * ↑(2 * a).factorial
    have : fw a (2 * a - z) * fw a z = z.factorial * (2 * a - z).factorial := by rw [fw, fw, Nat.sub_sub_self l, mul_comm (Nat.cast _), Real.mul_self_sqrt (by positivity)]
    simp [wraw_eq (by omega : Tri a 0 a), brk, sg_eq, ← two_mul, and_comm, ite_and, l, show fw 0 0 = 1 by simp [fw], this, sign_refl, ← Nat.choose_mul_factorial_mul_factorial l, mul_assoc]
  have w x z : wig a 0 a x 0 z = if x + z = 2 * a then (-1) ^ x else 0 := by simp [wig, wnorm, r, ite_div, mul_pow, sq ((-1 : ℝ) ^ _), sign_sq, Nat.factorial_ne_zero]
  simp [cg, realify, w, sign_refl hx, sign_sq, show 2 * a - x + z = 2 * a ↔ x = z by omega]
  --> ⊢ ((((if x = z then 1 else 0) + if x + z = 2 * a then (-1) ^ x else 0) + if x = z then 1 else 0) - if x + z = 2 * a then (-1) ^ x else 0) / 2 = if x = z then 1 else 0
  ring

variable {s p : Fin 4 → ℕ} {π : Equiv.Perm (Fin 4)}

def act (α : ℕ → ℕ → ℝ) (φ : ℕ → ℕ → ℕ) (s : Fin 4 → ℕ) (T : (Fin 4 → ℕ) → ℝ) (p : Fin 4 → ℕ) : ℝ := ∑ i, α (s i) (p i) * T (update p i (φ (s i) (p i)))
theorem act_perm {α φ T} : act α φ s (fun p => T (p ∘ π)) = fun p => act α φ (s ∘ π) T (p ∘ π) := funext fun p => by
  --> ⊢ act α φ s (fun p => T (p ∘ ⇑π)) p = act α φ (s ∘ ⇑π) T (p ∘ ⇑π)
  rw [act, ← π.sum_comp univ _ (by simp)]
  --> ⊢ ∑ x, α (s (π x)) (p (π x)) * T (update p (π x) (φ (s (π x)) (p (π x))) ∘ ⇑π) = act α φ (s ∘ ⇑π) T (p ∘ ⇑π)
  simp [act, update_comp_equiv]
def turn := act (fun _ x => (-1) ^ x) (2 * · - ·)
def fourV (s : Fin 4 → ℕ) (e : ℕ) (p : Fin 4 → ℕ) : ℝ := fourW (s 0) (s 1) (s 2) (s 3) e (p 0) (p 1) (p 2) (p 3)
def four (s : Fin 4 → ℕ) (e : ℕ) (p : Fin 4 → ℕ) : ℝ := ∑ m ∈ range (2 * e + 1), cg (s 0) (s 1) e (p 0) (p 1) m * cg (s 2) (s 3) e (p 2) (p 3) m

theorem four_eq (h : ∀ i, p i ≤ 2 * s i) : four s e p = turn s (turn s (fourV s e)) p / 8 - fourV s e p := by
  have l a b (g : ℕ → ℕ → ℕ → ℝ) (h : ℕ → ℝ) x y : ∑ m ∈ range (2 * e + 1), realify a b (g · · m) x y * h m = realify a b (fun x y => ∑ m ∈ range (2 * e + 1), h m * g x y m) x y := by
    simp only [realify, mul_sum, ← sum_add_distrib, ← sum_sub_distrib, sum_div]
    --> ⊢ ∑ m ∈ range (2 * e + 1), ((-1) ^ x * g (2 * a - x) y m + (-1) ^ y * g x (2 * b - y) m + (-1) ^ x * (-1) ^ y * g (2 * a - x) (2 * b - y) m - g x y m) / 2 * h m = ∑ i ∈ range (2 * e + 1), ((-1) ^ x * (h i * g (2 * a - x) y i) + (-1) ^ y * (h i * g x (2 * b - y) i) + (-1) ^ x * (-1) ^ y * (h i * g (2 * a - x) (2 * b - y) i) - h i * g x y i) / 2
    exact sum_lt fun _ _ => by ring
  have n {a b c d x y z w} (hz : z ≤ 2 * c) (hw : w ≤ 2 * d) :
      ∑ m ∈ range (2 * e + 1), wig a b e x y m * wig c d e z w m = (-1) ^ z * (-1) ^ w * fourW a b c d e x y (2 * c - z) (2 * d - w) := by
    rw [fourW, mul_sum]
    --> ⊢ … = ∑ i ∈ range (2 * e + 1), (-1) ^ z * (-1) ^ w * ((-1) ^ i * (wig a b e x y i * wig c d e (2 * c - z) (2 * d - w) (2 * e - i)))
    exact sum_lt fun m hm => by rw [wig_flip hz hw (by omega)]; /-> m : ℕ;  hm : m < 2 * e + 1  ⊢ wig a b e x y m * wig c d e z w m = (-1) ^ z * (-1) ^ w * ((-1) ^ m * (wig a b e x y m * ((-1) ^ (z + w + m) * wig c d e z w m))) -/ linear_combination -wig a b e x y m * wig c d e z w m * sign_sq (z + w + m)
  have r {b c d y z w} (hy : y ≤ 2 * b) (hz : z ≤ 2 * c) (hw : w ≤ 2 * d) :
      fourW (s 0) b c d e (p 0) y z w = (-1) ^ p 0 * (-1) ^ y * (-1) ^ z * (-1) ^ w * fourW (s 0) b c d e (2 * s 0 - p 0) (2 * b - y) (2 * c - z) (2 * d - w) := by
    rw [eq_comm, fourW, ← sum_flip, mul_sum]
    --> ⊢ ∑ i ∈ range (2 * e + 1), … * ((-1) ^ (2 * e - i) * (wig (s 0) b e (2 * s 0 - p 0) (2 * b - y) (2 * e - i) * wig c d e (2 * c - z) (2 * d - w) (2 * e - (2 * e - i)))) = fourW (s 0) b c d e (p 0) y z w
    refine sum_lt fun m hm => ?_
    --> m : ℕ;  hm : m < 2 * e + 1
    --> ⊢ … * ((-1) ^ (2 * e - m) * (wig (s 0) b e (2 * s 0 - p 0) (2 * b - y) (2 * e - m) * wig c d e (2 * c - z) (2 * d - w) (2 * e - (2 * e - m)))) = (-1) ^ m * (wig (s 0) b e (p 0) y m * wig c d e z w (2 * e - m))
    rw [wig_flip (h 0) hy (by omega), wig_flip hz hw (by omega), pow_add _ (z + w), sign_refl (by omega)]
    --> ⊢ … * ((-1) ^ m * ((-1) ^ (p 0 + y + m) * wig (s 0) b e (p 0) y m * ((-1) ^ (z + w) * (-1) ^ m * wig c d e z w (2 * e - m)))) = …
    linear_combination (-1) ^ m * wig (s 0) b e (p 0) y m * wig c d e z w (2 * e - m) * sign_sq (p 0 + y + z + w + m)
  simp only [four, cg, l]
  --> ⊢ realify (s 0) (s 1) (fun x y => realify (s 2) (s 3) (fun x_1 y_1 => ∑ m ∈ range (2 * e + 1), wig (s 0) (s 1) e x y m * wig (s 2) (s 3) e x_1 y_1 m) (p 2) (p 3)) (p 0) (p 1) = …
  simp +decide only [realify, n, h, Nat.sub_le, turn, act, fourV, Fin.sum_univ_four, update_apply, if_true, if_false, Nat.sub_sub_self, sign_refl, r]
  have := sign_sq (p 0); have := sign_sq (p 1); have := sign_sq (p 2); have := sign_sq (p 3)
  --> this✝² : (-1) ^ p 0 * (-1) ^ p 0 = 1;  this✝¹ : (-1) ^ p 1 * (-1) ^ p 1 = 1
  --> this✝ : (-1) ^ p 2 * (-1) ^ p 2 = 1;  this : (-1) ^ p 3 * (-1) ^ p 3 = 1  ⊢ (long)
  clear l n r h
  generalize (-1 : ℝ) ^ p 0 = a, (-1 : ℝ) ^ p 1 = b, (-1 : ℝ) ^ p 2 = c, (-1 : ℝ) ^ p 3 = d at *
  --> a b c d : ℝ;  this✝² : a * a = 1;  this✝¹ : b * b = 1;  this✝ : c * c = 1;  this : d * d = 1
  --> ⊢ (long)
  grobner

theorem sel_eq (i : Fin 4) : sel i a b c d = ![a, b, c, d] i := by fin_cases i <;> rfl
theorem sel_vec (s : Fin 4 → ℕ) (i : Fin 4) : sel i (s 0) (s 1) (s 2) (s 3) = s i := by fin_cases i <;> rfl

theorem recouple (hq : ∀ i : Fin 4, pd q i = π i) (h : ∀ i, p i ≤ 2 * s i) :
    four (s ∘ π) e (p ∘ π) = ∑ f ∈ Icc (s 0 - s 1 + (s 1 - s 0)) (s 0 + s 1), coef q (s 0) (s 1) (s 2) (s 3) f e * four s f p := by
  have tot (p : Fin 4 → ℕ) : (p ∘ π) 0 + (p ∘ π) 1 + (p ∘ π) 2 + (p ∘ π) 3 = p 0 + p 1 + p 2 + p 3 := by simpa [Fin.sum_univ_four] using Equiv.sum_comp π p
  let R (T : _ → ℝ) (F : ℕ → _ → ℝ) := ∀ p : Fin 4 → ℕ, (∀ i, p i ≤ 2 * s i) → T p = ∑ f ∈ Icc (s 0 - s 1 + (s 1 - s 0)) (s 0 + s 1), coef q (s 0) (s 1) (s 2) (s 3) f e * F f p
  have step {T F} (r : R T F) : R (turn s T) fun f => turn s (F f) := fun p h => by
    --> h✝ : ∀ (i : Fin 4), p✝ i ≤ 2 * s i;  T : (Fin 4 → ℕ) → ℝ;  F : ℕ → (Fin 4 → ℕ) → ℝ;  r : R T F
    --> ⊢ turn s T p = ∑ f ∈ …, coef q (s 0) (s 1) (s 2) (s 3) f e * (fun f => turn s (F f)) f p
    simp only [turn, act, mul_sum, mul_left_comm (coef ..)]
    --> ⊢ ∑ x, (-1) ^ p x * T (update p x (2 * s x - p x)) = ∑ x ∈ …, ∑ x_1, (-1) ^ p x_1 * (coef q (s 0) (s 1) (s 2) (s 3) x e * F x (update p x_1 (2 * s x_1 - p x_1)))
    rw [sum_comm]
    --> ⊢ … = ∑ y, ∑ x ∈ …, (-1) ^ p y * (coef q (s 0) (s 1) (s 2) (s 3) x e * F x (update p y (2 * s y - p y)))
    exact sum_congr rfl fun i _ => by rw [r _ ((forall_update_iff p fun i x => x ≤ 2 * s i).2 ⟨by omega, fun _ _ => h _⟩), mul_sum]
  have base : R (fun p => fourV (s ∘ π) e (p ∘ π)) (fourV s) := fun p h => by
    --> h✝ : ∀ (i : Fin 4), p✝ i ≤ 2 * s i
    --> ⊢ (fun p => fourV (s ∘ ⇑π) e (p ∘ ⇑π)) p = ∑ f ∈ …, coef q (s 0) (s 1) (s 2) (s 3) f e * fourV s f p
    refine Eq.trans (congrArg (fun p => fourV _ e (p ∘ π)) (FinVec.etaExpand_eq p).symm) ((expand4 (T := fun x y z w => fourV (s ∘ π) e (![x, y, z, w] ∘ π))
      (fun x y z w n => by simpa only [tot] using! fourW_ne n) (fun x y z w => ?_) (h 0) (h 1) (h 2) (h 3)).trans (sum_congr rfl fun f _ => congrArg (· * _) ?_))
    --> x y z w : ℕ
    --> ⊢ up2 (s 0) (s 1) (fun x1 x2 => fourV (s ∘ ⇑π) e (![x1, x2, z, w] ∘ ⇑π)) x y + up2 (s 2) (s 3) (fun z w => fourV (s ∘ ⇑π) e (![x, y, z, w] ∘ ⇑π)) z w = 0
    · have k s (T : _ → ℝ) p : act lad (fun _ x => x + 1) s T p = up2 (s 0) (s 1) (T ![·, ·, p 2, p 3]) (p 0) (p 1) + up2 (s 2) (s 3) (T ![p 0, p 1, ·, ·]) (p 2) (p 3) := by
        simp only [act, Fin.sum_univ_four, up2, add_assoc]
        --> ⊢ lad (s 0) (p 0) * T (update p 0 (p 0 + 1)) + (lad (s 1) (p 1) * T (update p 1 (p 1 + 1)) + (lad (s 2) (p 2) * T (update p 2 (p 2 + 1)) + lad (s 3) (p 3) * T (update p 3 (p 3 + 1)))) = lad (s 0) (p 0) * T ![p 0 + 1, p 1, p 2, p 3] + (lad (s 1) (p 1) * T ![p 0, p 1 + 1, p 2, p 3] + (lad (s 2) (p 2) * T ![p 0, p 1, p 2 + 1, p 3] + lad (s 3) (p 3) * T ![p 0, p 1, p 2, p 3 + 1]))
        congr <;> exact (FinVec.etaExpand_eq _).symm
      --> k : ∀ (s : Fin 4 → ℕ) (T : (Fin 4 → ℕ) → ℝ) (p : Fin 4 → ℕ), act lad (fun x x_1 => x_1 + 1) s T p = up2 (s 0) (s 1) (fun x1 x2 => T ![x1, x2, p 2, p 3]) (p 0) (p 1) + up2 (s 2) (s 3) (fun x1 x2 => T ![p 0, p 1, x1, x2]) (p 2) (p 3)
      exact (k ..).symm.trans ((congrFun (act_perm (π := π) (T := fourV (s ∘ π) e)) ![x, y, z, w]).trans ((k ..).trans fourW_up))
    --> f : ℕ;  x✝ : f ∈ Icc (s 0 - s 1 + (s 1 - s 0)) (s 0 + s 1)
    --> ⊢ couple (s 0) (s 1) f (fun x y => couple (s 2) (s 3) f (fun z w => fourV (s ∘ ⇑π) e (![x, y, z, w] ∘ ⇑π)) (2 * f)) 0 = coef q (s 0) (s 1) (s 2) (s 3) f e
    simp only [couple_eq, mul_sum, mul_ite, mul_zero]
    --> ⊢ (∑ x ∈ range (2 * s 0 + 1), if x + 0 ≤ s 0 + s 1 + f ∧ s 0 + f ≤ s 1 + x + 0 then ∑ x_1 ∈ range (2 * s 2 + 1), if x_1 + 2 * f ≤ s 2 + s 3 + f ∧ s 2 + f ≤ s 3 + x_1 + 2 * f then w3 (s 0) (s 1) f x (s 0 + s 1 + f - 0 - x) * (w3 (s 2) (s 3) f x_1 (s 2 + s 3 + f - 2 * f - x_1) * fourV (s ∘ ⇑π) e (![x, s 0 + s 1 + f - 0 - x, x_1, s 2 + s 3 + f - 2 * f - x_1] ∘ ⇑π)) else 0 else 0) = coef q (s 0) (s 1) (s 2) (s 3) f e
    refine sum_lt fun x _ => ite_congr rfl (fun _ => sum_lt fun z _ => ite_congr (propext (by omega)) (fun _ => ?_) fun _ => rfl) fun _ => rfl
    --> x : ℕ;  x✝³ : x < 2 * s 0 + 1;  x✝² : x ≤ s 0 + s 1 + f ∧ s 0 + f ≤ s 1 + x;  z : ℕ
    --> x✝¹ : z < 2 * s 2 + 1;  x✝ : z + f ≤ s 2 + s 3 ∧ s 2 ≤ s 3 + f + z  ⊢ (long)
    rw [← mul_assoc, show s 2 + s 3 + f - 2 * f = s 2 + s 3 - f by omega, fourV, fourW_eq (by rw [tot, tot]; simp; /-> ⊢ x + (s 0 + s 1 + f - x) + z + (s 2 + s 3 - f - z) = s 0 + s 1 + s 2 + s 3 -/ omega)]
    simp only [show pd q 0 = _ from hq 0, show pd q 1 = _ from hq 1, show pd q 2 = _ from hq 2, show pd q 3 = _ from hq 3, sel_vec]
    simp only [sel_eq]
    rfl
  have := step (step base) p h
  --> this : turn s (turn s fun p => fourV (s ∘ ⇑π) e (p ∘ ⇑π)) p = ∑ f ∈ Icc (s 0 - s 1 + (s 1 - s 0)) (s 0 + s 1), coef q (s 0) (s 1) (s 2) (s 3) f e * (fun f => turn s (turn s (fourV s f))) f p
  rw [four_eq (s := s ∘ π) (p := p ∘ π) fun _ => h _]
  --> ⊢ turn (s ∘ ⇑π) (turn (s ∘ ⇑π) (fourV (s ∘ ⇑π) e)) (p ∘ ⇑π) / 8 - fourV (s ∘ ⇑π) e (p ∘ ⇑π) = …
  simp only [four_eq h, mul_sub, sum_sub_distrib, mul_div, ← sum_div, ← this, ← base p h]
  --> ⊢ … = turn s (turn s fun p => fourV (s ∘ ⇑π) e (p ∘ ⇑π)) p / 8 - fourV (s ∘ ⇑π) e (p ∘ ⇑π)
  simp only [turn, act_perm]

end
end Kag

end

section -- K.Norm

/-! Euclidean norms, ordered products of matrices, and tensor products. -/
namespace Kag
open Finset Matrix
noncomputable section
variable {I X Y W : Type} [Fintype I] [DecidableEq I] [Fintype X] [Fintype Y] [Fintype W] {c d : ℝ}

def nrm (x : X → ℝ) : ℝ := √(∑ i, x i ^ 2)

theorem nrm_nonneg (x : X → ℝ) : 0 ≤ nrm x := Real.sqrt_nonneg _
theorem nrm_sq (x : X → ℝ) : nrm x ^ 2 = ∑ i, x i ^ 2 := Real.sq_sqrt (by positivity)
theorem nrm_le {x : X → ℝ} : nrm x ≤ c ↔ 0 ≤ c ∧ ∑ i, x i ^ 2 ≤ c ^ 2 := Real.sqrt_le_iff
theorem nrm_eq (x : X → ℝ) : nrm x = ‖WithLp.toLp 2 x‖ := by simp [nrm, EuclideanSpace.norm_eq]
@[simp] theorem nrm_zero : nrm (0 : X → ℝ) = 0 := by simp [nrm]
theorem nrm_add (x y : X → ℝ) : nrm (x + y) ≤ nrm x + nrm y := by simp [nrm_eq, norm_add_le]
theorem nrm_smul (x : X → ℝ) : nrm (c • x) = |c| * nrm x := by simp [nrm_eq, norm_smul]
theorem nrm_comp (x : X → ℝ) (e : Y ≃ X) : nrm (x ∘ e) = nrm x := congrArg _ (e.sum_comp fun i => x i ^ 2)
theorem abs_le_nrm (x : X → ℝ) (i : X) : |x i| ≤ nrm x := Real.abs_le_sqrt (single_le_sum (fun i _ => sq_nonneg (x i)) (mem_univ i))
theorem abs_dot_le (x y : X → ℝ) : |x ⬝ᵥ y| ≤ nrm x * nrm y :=
  (Real.abs_le_sqrt (sum_mul_sq_le_sq_mul_sq ..)).trans_eq (Real.sqrt_mul (by positivity) _)
theorem dot_le_of_le {x y : X → ℝ} (a : nrm x ≤ c) (b : nrm y ≤ d) : |x ⬝ᵥ y| ≤ c * d :=
  (abs_dot_le ..).trans (mul_le_mul a b (nrm_nonneg _) ((nrm_nonneg _).trans a))

def OpLe (M : Matrix X Y ℝ) (c : ℝ) : Prop := 0 ≤ c ∧ ∀ x, nrm (x ᵥ* M) ≤ c * nrm x

theorem opLe_iff {M : Matrix X Y ℝ} : OpLe M c ↔ 0 ≤ c ∧ ∀ x : X → ℝ, ∑ j, (∑ i, x i * M i j) ^ 2 ≤ c ^ 2 * ∑ i, x i ^ 2 :=
  and_congr_right fun h => forall_congr' fun x => by rw [nrm_le, mul_pow, nrm_sq]; /-> ⊢ 0 ≤ c * nrm x ∧ ∑ i, (x ᵥ* M) i ^ 2 ≤ c ^ 2 * ∑ i, x i ^ 2 ↔ ∑ j, (∑ i, x i * M i j) ^ 2 ≤ c ^ 2 * ∑ i, x i ^ 2 -/ exact and_iff_right (mul_nonneg h (nrm_nonneg _))
theorem OpLe.apply {M : Matrix X Y ℝ} (h : OpLe M c) {x : X → ℝ} (a : nrm x ≤ d) : nrm (x ᵥ* M) ≤ d * c :=
  (h.2 x).trans (by nlinarith [h.1])
theorem OpLe.mul {M : Matrix X Y ℝ} {N : Matrix Y W ℝ} (a : OpLe M c) (b : OpLe N d) : OpLe (M * N) (c * d) :=
  ⟨mul_nonneg a.1 b.1, fun x => by rw [← vecMul_vecMul]; /-> ⊢ nrm (x ᵥ* M ᵥ* N) ≤ c * d * nrm x -/ linarith [b.apply (a.2 x)]⟩
theorem OpLe.mono {M : Matrix X Y ℝ} (a : OpLe M c) (h : c ≤ d) : OpLe M d :=
  ⟨a.1.trans h, fun x => (a.2 x).trans (mul_le_mul_of_nonneg_right h (nrm_nonneg _))⟩
theorem OpLe.reindex {M : Matrix X Y ℝ} {Y' : Type} [Fintype Y'] (a : OpLe M c) (e : W ≃ X) (f : Y' ≃ Y) : OpLe (M.submatrix e f) c :=
  ⟨a.1, fun x => by simpa only [submatrix_vecMul_equiv, nrm_comp] using a.2 (x ∘ e.symm)⟩

def kron {R : Type} [CommRing R] (F : I → Matrix X Y R) : Matrix (I → X) (I → Y) R := .of fun σ τ => ∏ i, F i (σ i) (τ i)

theorem kron_mul {R : Type} [CommRing R] (F : I → Matrix X Y R) (G : I → Matrix Y W R) : kron F * kron G = kron fun i => F i * G i := by
  ext σ τ
  --> σ : I → X;  τ : I → W  ⊢ (kron F * kron G) σ τ = kron (fun i => F i * G i) σ τ
  simp [kron, mul_apply, Fintype.prod_sum, prod_mul_distrib]

variable [DecidableEq X]

theorem OpLe.one : OpLe (1 : Matrix X X ℝ) 1 := by simp [OpLe]
theorem OpLe.entry {M : Matrix X Y ℝ} (a : OpLe M c) (i : X) (j : Y) : |M i j| ≤ c :=
  (abs_le_nrm _ j).trans (by simpa [nrm, Pi.single_apply] using a.2 (Pi.single i 1))

theorem kron_one : kron (fun _ : I => (1 : Matrix X X ℝ)) = 1 := by
  ext σ τ
  --> σ τ : I → X  ⊢ kron (fun x => 1) σ τ = 1 σ τ
  simp [kron, one_apply, prod_boole, funext_iff]

theorem OpLe.spectator [DecidableEq W] {M : Matrix X Y ℝ} (a : OpLe M c) : OpLe (kronecker M (1 : Matrix W W ℝ)) c := by
  rw [opLe_iff] at *
  --> a : 0 ≤ c ∧ ∀ (x : X → ℝ), ∑ j, (∑ i, x i * M i j) ^ 2 ≤ c ^ 2 * ∑ i, x i ^ 2
  --> ⊢ 0 ≤ c ∧ ∀ (x : X × W → ℝ), ∑ j, (∑ i, x i * M.kronecker 1 i j) ^ 2 ≤ c ^ 2 * ∑ i, x i ^ 2
  refine ⟨a.1, fun x => ?_⟩
  --> x : X × W → ℝ
  simpa [Fintype.sum_prod_type_right, one_apply, ← mul_sum] using sum_le_sum (s := univ) fun w _ => a.2 fun i => x (i, w)

theorem OpLe.kron {F : I → Matrix X X ℝ} {c : I → ℝ} (h : ∀ i, OpLe (F i) (c i)) : OpLe (kron F) (∏ i, c i) := by
  suffices ∀ s : Finset I, OpLe (Kag.kron fun i => if i ∈ s then F i else 1) (∏ i ∈ s, c i) by simpa using this univ
  intro s
  --> s : Finset I
  induction s using Finset.induction with
  --> ⊢ OpLe (Kag.kron fun i => if i ∈ ∅ then F i else 1) (∏ i ∈ ∅, c i)
  | empty => simp [kron_one, OpLe.one]
  | insert j s hj ih =>
    --> j : I;  hj : j ∉ s;  ih : OpLe (Kag.kron fun i => if i ∈ s then F i else 1) (∏ i ∈ s, c i)
    --> ⊢ OpLe (Kag.kron fun i => if i ∈ insert j s then F i else 1) (∏ i ∈ insert j s, c i)
    have : OpLe (Kag.kron fun i => if i = j then F j else 1) (c j) := by
      convert (h j).spectator.reindex (Equiv.funSplitAt j X) (Equiv.funSplitAt j X)
      --> ⊢ … = ((F j).kronecker 1).submatrix ⇑(Equiv.funSplitAt j X) ⇑(Equiv.funSplitAt j X)
      ext σ τ
      --> σ τ : I → X
      --> ⊢ Kag.kron (fun i => if i = j then F j else 1) σ τ = ((F j).kronecker 1).submatrix (⇑(Equiv.funSplitAt j X)) (⇑(Equiv.funSplitAt j X)) σ τ
      simp [Kag.kron, Fintype.prod_eq_mul_prod_subtype_ne _ j, fun i : {i // i ≠ j} => i.2, one_apply, prod_boole, funext_iff]
    rw [prod_insert hj]
    --> ⊢ OpLe (Kag.kron fun i => if i ∈ insert j s then F i else 1) (c j * ∏ x ∈ s, c x)
    convert this.mul ih
    --> ⊢ … = (Kag.kron fun i => if i = j then F j else 1) * Kag.kron fun i => if i ∈ s then F i else 1
    rw [kron_mul]
    --> ⊢ … = Kag.kron fun i => (if i = j then F j else 1) * if i ∈ s then F i else 1
    congr 1 with i : 1
    --> i : I  ⊢ (if i ∈ insert j s then F i else 1) = (if i = j then F j else 1) * if i ∈ s then F i else 1
    by_cases i = j <;> simp [*]

def mprod {M : Type} [Monoid M] (f : ℕ → M) (n : ℕ) : M := ((List.range n).map f).prod

section
variable {M : Type} [Monoid M] {f g : ℕ → M} {n m : ℕ}
@[simp] theorem mprod_zero : mprod f 0 = 1 := rfl
theorem mprod_succ : mprod f (n + 1) = mprod f n * f n := List.prod_range_succ ..
theorem mprod_succ' : mprod f (n + 1) = f 0 * mprod (fun k => f (k + 1)) n := List.prod_range_succ' ..
theorem mprod_add : mprod f (n + m) = mprod f n * mprod (fun k => f (n + k)) m := by simp [mprod, List.range_add, Function.comp_def]
theorem mprod_const {a : M} (h : ∀ k < n, f k = a) : mprod f n = a ^ n := by
  induction n with
  --> h : ∀ k < 0, f k = a  ⊢ mprod f 0 = a ^ 0
  | zero => simp
  --> ih : (∀ k < n, f k = a) → mprod f n = a ^ n;  h : ∀ k < n + 1, f k = a
  --> ⊢ mprod f (n + 1) = a ^ (n + 1)
  | succ n ih => rw [mprod_succ, ih (by grind), h n (by omega), pow_succ]
end

theorem OpLe.mprod {F : ℕ → Matrix X X ℝ} {c : ℕ → ℝ} {n : ℕ} (h : ∀ k < n, OpLe (F k) (c k)) : OpLe (mprod F n) (∏ k ∈ range n, c k) := by
  induction n with
  --> h : ∀ k < 0, OpLe (F k) (c k)  ⊢ OpLe (Kag.mprod F 0) (∏ k ∈ range 0, c k)
  | zero => exact .one
  --> ih : (∀ k < n, OpLe (F k) (c k)) → OpLe (Kag.mprod F n) (∏ k ∈ range n, c k)
  --> h : ∀ k < n + 1, OpLe (F k) (c k)  ⊢ OpLe (Kag.mprod F (n + 1)) (∏ k ∈ range (n + 1), c k)
  | succ n ih => rw [mprod_succ, prod_range_succ]; /-> ⊢ OpLe (Kag.mprod F n * F n) ((∏ x ∈ range n, c x) * c n) -/ exact (ih (by grind)).mul (h n (by omega))

theorem sum_fin_cons {M : Type} [AddCommMonoid M] {n : ℕ} (f : (Fin (n + 1) → Y) → M) : ∑ σ, f σ = ∑ a, ∑ σ, f (vecCons a σ) := by
  rw [← (Fin.consEquiv _).sum_comp, Fintype.sum_prod_type]
  rfl

theorem sum_path {R : Type} [CommRing R] (n : ℕ) (M : ℕ → Matrix X X R) (B : Matrix X X R) :
    ∑ σ : Fin (n + 1) → X, B (σ (.last n)) (σ 0) * ∏ k : Fin n, M k (σ k.castSucc) (σ k.succ) = trace (B * mprod M n) := by
  induction n generalizing M B with
  --> ⊢ ∑ σ, B (σ (Fin.last 0)) (σ 0) * ∏ k, M (↑k) (σ k.castSucc) (σ k.succ) = (B * mprod M 0).trace
  | zero => simp [sum_fin_cons, trace]
  | succ n ih =>
    --> ih : ∀ (M : ℕ → Matrix X X R) (B : Matrix X X R), ∑ σ, B (σ (Fin.last n)) (σ 0) * ∏ k, M (↑k) (σ k.castSucc) (σ k.succ) = (B * mprod M n).trace
    --> ⊢ ∑ σ, B (σ (Fin.last (n + 1))) (σ 0) * ∏ k, M (↑k) (σ k.castSucc) (σ k.succ) = (B * mprod M (n + 1)).trace
    rw [mprod_succ', ← mul_assoc, ← ih, sum_fin_cons, sum_comm]
    --> ⊢ ∑ y, ∑ x, B (vecCons x y (Fin.last (n + 1))) (vecCons x y 0) * ∏ k, M (↑k) (vecCons x y k.castSucc) (vecCons x y k.succ) = ∑ σ, (B * M 0) (σ (Fin.last n)) (σ 0) * ∏ k, M (↑k + 1) (σ k.castSucc) (σ k.succ)
    simp only [Fin.prod_univ_succ, mul_apply, sum_mul, mul_assoc]
    --> ⊢ ∑ x, ∑ x_1, B (vecCons x_1 x (Fin.last (n + 1))) (vecCons x_1 x 0) * (M (↑0) (vecCons x_1 x (Fin.castSucc 0)) (vecCons x_1 x (Fin.succ 0)) * ∏ i, M (↑i.succ) (vecCons x_1 x i.succ.castSucc) (vecCons x_1 x i.succ.succ)) = ∑ x, ∑ x_1, B (x (Fin.last n)) x_1 * (M 0 x_1 (x 0) * ∏ k, M (↑k + 1) (x k.castSucc) (x k.succ))
    rfl

variable {L : ℕ} [NeZero L]

theorem around (t : ZMod L) : Function.Bijective fun k : Fin L => t + (k.val : ZMod L) :=
  (Fintype.bijective_iff_surjective_and_card _).2 ⟨fun s => ⟨⟨(s - t).val, ZMod.val_lt _⟩, by simp⟩, by simp⟩

theorem prod_around {M : Type} [CommMonoid M] (t : ZMod L) (f : ZMod L → M) : ∏ s, f s = ∏ k ∈ range L, f (t + k) := by
  rw [prod_range, (around t).prod_comp]

theorem sum_cycle {R : Type} [CommRing R] (t : ZMod L) (M : ZMod L → Matrix X X R) :
    ∑ σ : ZMod L → X, ∏ s, M s (σ (s - 1)) (σ s) = trace (mprod (fun k => M (t + k)) L) := by
  obtain ⟨n, rfl⟩ := Nat.exists_eq_add_one_of_ne_zero (NeZero.ne L)
  --> n : ℕ;  t : ZMod (n + 1);  M : ZMod (n + 1) → Matrix X X R
  --> ⊢ ∑ σ, ∏ s, M s (σ (s - 1)) (σ s) = (mprod (fun k => M (t + ↑k)) (n + 1)).trace
  rw [mprod_succ', ← sum_path]
  --> ⊢ ∑ σ, ∏ s, M s (σ (s - 1)) (σ s) = ∑ σ, M (t + ↑0) (σ (Fin.last n)) (σ 0) * ∏ k, M (t + ↑(↑k + 1)) (σ k.castSucc) (σ k.succ)
  refine Fintype.sum_bijective _ (around t).comp_right _ _ fun σ => ?_
  --> σ : ZMod (n + 1) → X
  --> ⊢ ∏ s, M s (σ (s - 1)) (σ s) = M (t + ↑0) ((σ ∘ fun k => t + ↑↑k) (Fin.last n)) ((σ ∘ fun k => t + ↑↑k) 0) * ∏ k, M (t + ↑(↑k + 1)) ((σ ∘ fun k => t + ↑↑k) k.castSucc) ((σ ∘ fun k => t + ↑↑k) k.succ)
  have : (n : ZMod (n + 1)) = -1 := eq_neg_of_add_eq_zero_left (ZMod.natCast_self' n)
  rw [← (around t).prod_comp, Fin.prod_univ_succ]
  --> ⊢ M (t + ↑↑0) (σ (t + ↑↑0 - 1)) (σ (t + ↑↑0)) * ∏ i, M (t + ↑↑i.succ) (σ (t + ↑↑i.succ - 1)) (σ (t + ↑↑i.succ)) = …
  simp [this, ← add_assoc, sub_eq_add_neg]

end
end Kag

end

section -- K.Schatten

/-! Bounds on sequences and on singular values, in the norm with exponent `24 / k`. -/
namespace Kag
open Finset Matrix
open scoped Kronecker
noncomputable section
variable {I X Y W X' Y' : Type} [Fintype I] [Fintype X] [Fintype Y] [Fintype W] [Fintype X'] [Fintype Y'] {c d : ℝ} {k l n : ℕ} {a b : I → ℝ} {A B : Matrix X Y ℝ}

def Seq (k : ℕ) (a : I → ℝ) (c : ℝ) : Prop := 0 ≤ c ∧ ∃ w : I → ℝ, (∀ i, 0 ≤ w i) ∧ ∑ i, w i ≤ 1 ∧ ∀ i, |a i| ≤ c * w i ^ (k / 24 : ℝ)

theorem Seq.le (h : Seq k a c) (e : ∀ i, |b i| ≤ |a i|) : Seq k b c := by
  obtain ⟨c0, w, w0, w1, h⟩ := h
  --> c0 : 0 ≤ c;  w : I → ℝ;  w0 : ∀ (i : I), 0 ≤ w i;  w1 : ∑ i, w i ≤ 1
  --> h : ∀ (i : I), |a i| ≤ c * w i ^ (↑k / 24)
  exact ⟨c0, w, w0, w1, fun i => (e i).trans (h i)⟩
theorem Seq.mono (h : Seq k a c) (hk : l ≤ k) (e : c ≤ d) : Seq l a d := by
  obtain ⟨c0, w, w0, w1, h⟩ := h
  --> c0 : 0 ≤ c;  w : I → ℝ;  w0 : ∀ (i : I), 0 ≤ w i;  w1 : ∑ i, w i ≤ 1
  --> h : ∀ (i : I), |a i| ≤ c * w i ^ (↑k / 24)
  exact ⟨c0.trans e, w, w0, w1, fun i => (h i).trans (mul_le_mul e (Real.rpow_le_rpow_of_exponent_ge' (w0 i)
    ((single_le_sum (fun i _ => w0 i) (mem_univ i)).trans w1) (by positivity) (by gcongr)) (Real.rpow_nonneg (w0 i) _) (c0.trans e))⟩

theorem shares (c0 : 0 ≤ c) (d0 : 0 ≤ d) : ∃ p q, 0 ≤ p ∧ 0 ≤ q ∧ p + q = 1 ∧ (c + d) * p = c ∧ (c + d) * q = d := by
  by_cases z : c + d = 0
  --> z : c + d = 0
  · exact ⟨1, 0, by and_intros <;> linarith⟩
  --> z : ¬c + d = 0
  · exact ⟨c / (c + d), d / (c + d), by positivity, by positivity, by and_intros <;> field_simp⟩

theorem Seq.mix {w v : I → ℝ} {p q : ℝ} (c0 : 0 ≤ c) (w0 : ∀ i, 0 ≤ w i) (w1 : ∑ i, w i ≤ 1) (v0 : ∀ i, 0 ≤ v i) (v1 : ∑ i, v i ≤ 1) (p0 : 0 ≤ p) (q0 : 0 ≤ q) (e : p + q = 1)
    (h : ∀ i, |a i| ≤ c * (p * w i + q * v i) ^ (k / 24 : ℝ)) : Seq k a c :=
  ⟨c0, _, fun i => add_nonneg (mul_nonneg p0 (w0 i)) (mul_nonneg q0 (v0 i)), by grw [sum_add_distrib, ← mul_sum, ← mul_sum, w1, v1]; linarith, h⟩

theorem Seq.add (h : Seq k a c) (g : Seq k b d) (hk : k ≤ 24) : Seq k (a + b) (c + d) := by
  obtain ⟨⟨c0, w, w0, w1, h⟩, d0, v, v0, v1, g⟩ := And.intro h g
  --> c0 : 0 ≤ c;  w : I → ℝ;  w0 : ∀ (i : I), 0 ≤ w i;  w1 : ∑ i, w i ≤ 1
  --> h : ∀ (i : I), |a i| ≤ c * w i ^ (↑k / 24);  d0 : 0 ≤ d;  v : I → ℝ;  v0 : ∀ (i : I), 0 ≤ v i
  --> v1 : ∑ i, v i ≤ 1;  g : ∀ (i : I), |b i| ≤ d * v i ^ (↑k / 24)
  obtain ⟨p, q, p0, q0, e, x, y⟩ := shares c0 d0
  --> p q : ℝ;  p0 : 0 ≤ p;  q0 : 0 ≤ q;  e : p + q = 1;  x : (c + d) * p = c;  y : (c + d) * q = d
  refine .mix (by positivity) w0 w1 v0 v1 p0 q0 e fun i => ?_
  --> i : I  ⊢ |(a + b) i| ≤ (c + d) * (p * w i + q * v i) ^ (↑k / 24)
  have := (Real.concaveOn_rpow (p := k / 24) (by positivity) (div_le_one_of_le₀ (mod_cast hk) (by simp))).2 (w0 i) (v0 i) p0 q0 e
  --> this : p • (fun x => x ^ (↑k / 24)) (w i) + q • (fun x => x ^ (↑k / 24)) (v i) ≤ (fun x => x ^ (↑k / 24)) (p • w i + q • v i)
  simp only [smul_eq_mul] at this
  --> this : p * w i ^ (↑k / 24) + q * v i ^ (↑k / 24) ≤ (p * w i + q * v i) ^ (↑k / 24)
  grw [← this, mul_add, ← mul_assoc, ← mul_assoc, x, y, ← h, ← g, ← abs_add_le, Pi.add_apply]

theorem Seq.mul (h : Seq k a c) (g : Seq l b d) : Seq (k + l) (a * b) (c * d) := by
  obtain ⟨⟨c0, w, w0, w1, h⟩, d0, v, v0, v1, g⟩ := And.intro h g
  --> c0 : 0 ≤ c;  w : I → ℝ;  w0 : ∀ (i : I), 0 ≤ w i;  w1 : ∑ i, w i ≤ 1
  --> h : ∀ (i : I), |a i| ≤ c * w i ^ (↑k / 24);  d0 : 0 ≤ d;  v : I → ℝ;  v0 : ∀ (i : I), 0 ≤ v i
  --> v1 : ∑ i, v i ≤ 1;  g : ∀ (i : I), |b i| ≤ d * v i ^ (↑l / 24)
  obtain ⟨p, q, p0, q0, e, x, y⟩ := shares (c := k / 24) (d := l / 24) (by positivity) (by positivity)
  --> p q : ℝ;  p0 : 0 ≤ p;  q0 : 0 ≤ q;  e : p + q = 1;  x : (↑k / 24 + ↑l / 24) * p = ↑k / 24
  --> y : (↑k / 24 + ↑l / 24) * q = ↑l / 24
  refine .mix (by positivity) w0 w1 v0 v1 p0 q0 e fun i => ?_
  --> i : I  ⊢ |(a * b) i| ≤ c * d * (p * w i + q * v i) ^ (↑(k + l) / 24)
  specialize w0 i; specialize v0 i
  --> v0 : 0 ≤ v i;  w0 : 0 ≤ w i
  grw [← Real.geom_mean_le_arith_mean2_weighted p0 q0 w0 v0 e, Real.mul_rpow (by positivity) (by positivity), ← Real.rpow_mul w0, ← Real.rpow_mul v0,
    Nat.cast_add, add_div, mul_comm p, mul_comm q, x, y, mul_mul_mul_comm]
  --> ⊢ |(a * b) i| ≤ c * w i ^ (↑k / 24) * (d * v i ^ (↑l / 24))
  exact norm_mul_le_of_le (α := ℝ) (h i) (g i)

theorem Seq.pow_iff (c0 : 0 ≤ c) (n0 : n ≠ 0) : Seq (k * n) (a ^ n) (c ^ n) ↔ Seq k a c := by
  refine and_congr (by simp [c0]) (exists_congr fun w => and_congr_right fun w0 => and_congr_right' (forall_congr' fun i => ?_))
  --> w : I → ℝ;  w0 : ∀ (i : I), 0 ≤ w i;  i : I
  --> ⊢ |(a ^ n) i| ≤ c ^ n * w i ^ (↑(k * n) / 24) ↔ |a i| ≤ c * w i ^ (↑k / 24)
  rw [Nat.cast_mul, mul_div_right_comm, Real.rpow_mul_natCast (w0 i), ← mul_pow, Pi.pow_apply, abs_pow, pow_le_pow_iff_left₀ (abs_nonneg _) (by have := w0 i; positivity) n0]
theorem Seq.zero_iff : Seq 0 a c ↔ 0 ≤ c ∧ ∀ i, |a i| ≤ c := and_congr_right' ⟨fun ⟨_, _, _, h⟩ => by simpa using h, fun h => ⟨0, by simpa⟩⟩
theorem Seq.one_iff : Seq 24 a c ↔ ∑ i, |a i| ≤ c := by
  refine ⟨fun ⟨c0, w, _, w1, h⟩ => (sum_le_sum fun i _ => h i).trans (by simpa [← mul_sum] using mul_le_of_le_one_right c0 w1), fun h => ?_⟩
  --> h : ∑ i, |a i| ≤ c  ⊢ Seq 24 a c
  have c0 : 0 ≤ c := le_trans (by positivity) h
  refine ⟨c0, fun i => |a i| / c, fun i => by positivity, by rw [← sum_div]; exact div_le_one_of_le₀ h c0, fun i => ?_⟩
  --> i : I  ⊢ |a i| ≤ c * (fun i => |a i| / c) i ^ (↑24 / 24)
  rcases eq_or_ne c 0 with rfl | z
  --> h : ∑ i, |a i| ≤ 0;  c0 : 0 ≤ 0  ⊢ |a i| ≤ 0 * (fun i => |a i| / 0) i ^ (↑24 / 24)
  · simpa using (single_le_sum (fun i _ => abs_nonneg (a i)) (mem_univ i)).trans h
  --> z : c ≠ 0
  · simp [mul_div_cancel₀ _ z]
theorem Seq.two_iff : Seq 12 a c ↔ nrm a ≤ c := by
  rw [nrm_le, ← and_iff_right_of_imp (b := Seq 12 a c) And.left]
  --> ⊢ 0 ≤ c ∧ Seq 12 a c ↔ 0 ≤ c ∧ ∑ i, a i ^ 2 ≤ c ^ 2
  exact and_congr_right fun c0 => by simp [← pow_iff c0 two_ne_zero, one_iff]
theorem Seq.pow (h : Seq k a c) (n : ℕ) : Seq (k * n) (a ^ n) (c ^ n) := by
  by_cases z : n = 0
  --> z : n = 0
  exacts [by simp [z, zero_iff], (pow_iff h.1 z).2 h]

theorem Seq.kron {b : X → ℝ} (h : Seq k a c) (g : Seq k b d) : Seq k (fun p : I × X => a p.1 * b p.2) (c * d) := by
  obtain ⟨⟨c0, w, w0, w1, h⟩, d0, v, v0, v1, g⟩ := And.intro h g
  --> c0 : 0 ≤ c;  w : I → ℝ;  w0 : ∀ (i : I), 0 ≤ w i;  w1 : ∑ i, w i ≤ 1
  --> h : ∀ (i : I), |a i| ≤ c * w i ^ (↑k / 24);  d0 : 0 ≤ d;  v : X → ℝ;  v0 : ∀ (i : X), 0 ≤ v i
  --> v1 : ∑ i, v i ≤ 1;  g : ∀ (i : X), |b i| ≤ d * v i ^ (↑k / 24)
  refine ⟨by positivity, fun p => w p.1 * v p.2, fun _ => mul_nonneg (w0 _) (v0 _), ?_, fun p => ?_⟩
  --> ⊢ ∑ i, (fun p => w p.1 * v p.2) i ≤ 1
  · simpa only [Fintype.sum_prod_type, sum_mul_sum] using mul_le_one₀ w1 (sum_nonneg fun i _ => v0 i) v1
  --> p : I × X  ⊢ |(fun p => a p.1 * b p.2) p| ≤ c * d * (fun p => w p.1 * v p.2) p ^ (↑k / 24)
  · rw [Real.mul_rpow (w0 _) (v0 _), mul_mul_mul_comm]
    --> ⊢ |(fun p => a p.1 * b p.2) p| ≤ c * w p.1 ^ (↑k / 24) * (d * v p.2 ^ (↑k / 24))
    exact norm_mul_le_of_le (α := ℝ) (h _) (g _)

theorem Seq.avg {P : X → I → ℝ} (h : Seq k a c) (hk : k ≤ 24) (P0 : ∀ x i, 0 ≤ P x i) (r : ∀ x, ∑ i, P x i ≤ 1) (s : ∀ i, ∑ x, P x i ≤ 1) : Seq k (fun x => ∑ i, P x i * a i) c := by
  obtain ⟨c0, w, w0, w1, h⟩ := h
  --> c0 : 0 ≤ c;  w : I → ℝ;  w0 : ∀ (i : I), 0 ≤ w i;  w1 : ∑ i, w i ≤ 1
  --> h : ∀ (i : I), |a i| ≤ c * w i ^ (↑k / 24)
  refine ⟨c0, fun x => ∑ i, P x i * w i, fun x => sum_nonneg fun i _ => mul_nonneg (P0 ..) (w0 i), ?_, fun x => ?_⟩
  --> ⊢ ∑ i, (fun x => ∑ i, P x i * w i) i ≤ 1
  · rw [sum_comm]
    --> ⊢ ∑ y, ∑ x, P x y * w y ≤ 1
    exact (sum_le_sum fun i _ => (sum_mul ..).ge.trans (mul_le_of_le_one_left (w0 i) (s i))).trans w1
  --> x : X  ⊢ |(fun x => ∑ i, P x i * a i) x| ≤ c * (fun x => ∑ i, P x i * w i) x ^ (↑k / 24)
  have := (Real.concaveOn_rpow (p := k / 24) (by positivity) (div_le_one_of_le₀ (mod_cast hk) (by simp))).map_add_sum_le
    (fun i _ => P0 x i) (sub_add_cancel ..) (fun i _ => w0 i) (sub_nonneg.2 (r x)) Set.self_mem_Ici
  --> this : (1 - ∑ i, P x i) • 0 ^ (↑k / 24) + ∑ i, P x i • w i ^ (↑k / 24) ≤ ((1 - ∑ i, P x i) • 0 + ∑ i, P x i • w i) ^ (↑k / 24)
  simp only [smul_eq_mul, mul_zero, zero_add] at this
  --> this : (1 - ∑ i, P x i) * 0 ^ (↑k / 24) + ∑ x_1, P x x_1 * w x_1 ^ (↑k / 24) ≤ (∑ x_1, P x x_1 * w x_1) ^ (↑k / 24)
  grw [← this, r x, sub_self, zero_mul, zero_add, mul_sum]
  --> ⊢ |(fun x => ∑ i, P x i * a i) x| ≤ ∑ i, c * (P x i * w i ^ (↑k / 24))
  exact norm_sum_le_of_le (E := ℝ) _ fun i _ => mul_left_comm _ c _ ▸ norm_mul_le_of_le (abs_of_nonneg (P0 x i)).le (h i)

theorem dot_self (x : X → ℝ) : x ⬝ᵥ x = nrm x ^ 2 := by rw [nrm_sq]; simp [dotProduct, sq]
@[simp] theorem abs_nrm (x : X → ℝ) : |nrm x| = nrm x := abs_of_nonneg (nrm_nonneg x)
theorem opLe_of_dot (c0 : 0 ≤ c) (h : ∀ x y, x ᵥ* A ⬝ᵥ y ≤ c * nrm x * nrm y) : OpLe A c := ⟨c0, fun x => by
  --> ⊢ nrm (x ᵥ* A) ≤ c * nrm x
  have := dot_self (x ᵥ* A) ▸ h x (x ᵥ* A)
  --> this : nrm (x ᵥ* A) ^ 2 ≤ c * nrm x * nrm (x ᵥ* A)
  nlinarith [nrm_nonneg (x ᵥ* A), mul_nonneg c0 (nrm_nonneg x)]⟩
theorem OpLe.transpose (h : OpLe A c) : OpLe Aᵀ c := opLe_of_dot h.1 fun x y => by
  --> ⊢ x ᵥ* Aᵀ ⬝ᵥ y ≤ c * nrm x * nrm y
  grw [← dotProduct_mulVec, mulVec_transpose, le_abs_self (x ⬝ᵥ _), dot_le_of_le le_rfl (h.2 y)]
  --> ⊢ nrm x * (c * nrm y) ≤ c * nrm x * nrm y
  linarith
theorem OpLe.nrm_row (h : OpLe A c) (i : X) : nrm (A i) ≤ c := by classical simpa [nrm, Pi.single_apply] using h.2 (Pi.single i 1)
theorem OpLe.comp {B : Matrix Y W ℝ} (h : OpLe A 1) (g : OpLe B 1) : OpLe (A * B) 1 := by simpa using h.mul g
theorem opLe_of_gram [DecidableEq X] {s : X → ℝ} (h : A * Aᵀ = diagonal s) (e : ∀ i, s i ≤ 1) : OpLe A 1 := ⟨zero_le_one, fun x => by
  --> ⊢ nrm (x ᵥ* A) ≤ 1 * nrm x
  rw [one_mul, ← sq_le_sq₀ (nrm_nonneg _) (nrm_nonneg _), ← dot_self, ← dot_self, ← dotProduct_mulVec, mulVec_vecMul, h]
  --> ⊢ x ⬝ᵥ diagonal s *ᵥ x ≤ x ⬝ᵥ x
  exact sum_le_sum fun i _ => by rw [mulVec_diagonal]; /-> i : X;  x✝ : i ∈ univ  ⊢ x i * (s i * x i) ≤ x i * x i -/ nlinarith [e i, mul_self_nonneg (x i)]⟩
theorem OpLe.kronecker {B : Matrix X' Y' ℝ} (h : OpLe A 1) (g : OpLe B 1) : OpLe (A ⊗ₖ B) 1 := by
  classical
  convert (h.spectator (W := X')).comp ((g.spectator (W := Y)).reindex (.prodComm ..) (.prodComm ..))
  --> ⊢ kroneckerMap (fun x1 x2 => x1 * x2) A B = A.kronecker 1 * (B.kronecker 1).submatrix ⇑(Equiv.prodComm Y X') ⇑(Equiv.prodComm Y Y')
  ext
  --> i✝ : X × X';  j✝ : Y × Y'
  --> ⊢ kroneckerMap (fun x1 x2 => x1 * x2) A B i✝ j✝ = (A.kronecker 1 * …) i✝ j✝
  simp [mul_apply, Fintype.sum_prod_type, one_apply]

open Classical in
structure SVD (A : Matrix X Y ℝ) (x : Matrix X X ℝ) (s : X → ℝ) (y : Matrix X Y ℝ) : Prop where
  hx : OpLe x 1
  hy : OpLe y 1
  eq : A = xᵀ * diagonal s * y
  left : ∀ i, x i ᵥ* A = s i • y i
  right : ∀ i, y i ᵥ* Aᵀ = s i • x i
  diag : ∀ i, x i ᵥ* A ⬝ᵥ y i = s i

theorem svd (A : Matrix X Y ℝ) : ∃ x s y, SVD A x s y := by
  classical
  obtain ⟨x, t, a, b, e⟩ : ∃ (x : Matrix X X ℝ) (t : X → ℝ), x * xᵀ = 1 ∧ xᵀ * x = 1 ∧ x * (A * Aᵀ) * xᵀ = diagonal t :=
    have h := isHermitian_mul_conjTranspose_self A
    ⟨_, _, h.eigenvectorUnitary.2.1, h.eigenvectorUnitary.2.2, h.conjStarAlgAut_star_eigenvectorUnitary⟩
  have r : x * A * Aᵀ = diagonal t * x := by simp [← e, Matrix.mul_assoc, b]
  have g i j : x i ᵥ* A ⬝ᵥ x j ᵥ* A = diagonal t i j := congrFun₂ (show x * A * (x * A)ᵀ = _ by simp [← e, Matrix.mul_assoc]) i j
  obtain ⟨s, hs⟩ : ∃ s : X → ℝ, ∀ i, t i = s i * s i := ⟨fun i => nrm (x i ᵥ* A), fun i => by rw [← sq, ← dot_self, g, diagonal_apply_eq]⟩
  obtain ⟨y, hy⟩ : ∃ y : Matrix X Y ℝ, ∀ i, y i = (s i)⁻¹ • (x i ᵥ* A) := ⟨_, fun _ => rfl⟩
  have l i : x i ᵥ* A = s i • y i := by
    by_cases z : s i = 0
    --> z : s i = 0
    exacts [by simpa [z, hs] using g i i, by simp [hy, z]]
  refine ⟨x, s, y, opLe_of_gram a fun _ => le_rfl, opLe_of_gram (s := fun i => s i / s i) (Matrix.ext fun i j => ?_) fun _ => div_self_le_one _, ?_, l, fun i => ?_, by simp [hy, g, hs, ← mul_assoc]⟩
  --> i j : X  ⊢ (y * yᵀ) i j = diagonal (fun i => s i / s i) i j
  · show y i ⬝ᵥ y j = _
    --> ⊢ y i ⬝ᵥ y j = diagonal (fun i => s i / s i) i j
    by_cases h : i = j <;> simp [hy, g, h, hs, ← mul_assoc, div_eq_inv_mul]
  --> ⊢ A = xᵀ * diagonal s * y
  · rw [Matrix.mul_assoc, show diagonal s * y = x * A from Matrix.ext fun i j => (diagonal_mul ..).trans (congrFun (l i) j).symm, ← Matrix.mul_assoc, b, Matrix.one_mul]
  --> i : X  ⊢ y i ᵥ* Aᵀ = s i • x i
  · rw [hy, smul_vecMul, show x i ᵥ* A ᵥ* Aᵀ = _ from congrFun r i]
    --> ⊢ (s i)⁻¹ • (diagonal t * x) i = s i • x i
    ext
    --> ⊢ ((s i)⁻¹ • (diagonal t * x) i) x✝ = (s i • x i) x✝
    simp [hs, ← mul_assoc]

structure Sch (k : ℕ) (A : Matrix X Y ℝ) (c : ℝ) : Prop where
  le : k ≤ 12
  seq : ∀ {I : Type} [Fintype I] {x : Matrix I X ℝ} {y : Matrix I Y ℝ}, OpLe x 1 → OpLe y 1 → Seq k (fun i => x i ᵥ* A ⬝ᵥ y i) c

theorem Seq.rows [DecidableEq I] {P : Matrix X I ℝ} {y : Matrix I Y ℝ} (h : Seq k a c) (hk : k ≤ 12) (p : OpLe P 1) (q : OpLe y 1) : Seq k (fun i => nrm (P i ᵥ* diagonal a ᵥ* y)) c := by
  refine (pow_iff h.1 two_ne_zero).1 (((h.pow 2).avg (P := fun i j => P i j ^ 2) (by omega) (fun _ _ => sq_nonneg _)
    (fun i => by simpa [nrm_le] using p.nrm_row i) fun i => by simpa [nrm_le] using p.transpose.nrm_row i).le fun i => ?_)
  --> i : X  ⊢ |((fun i => nrm (P i ᵥ* diagonal a ᵥ* y)) ^ 2) i| ≤ |∑ i_1, P i i_1 ^ 2 * (a ^ 2) i_1|
  rw [Pi.pow_apply, abs_sq]
  --> ⊢ nrm (P i ᵥ* diagonal a ᵥ* y) ^ 2 ≤ |∑ i_1, P i i_1 ^ 2 * (a ^ 2) i_1|
  simpa [nrm_sq, vecMul_diagonal, mul_pow] using (nrm_le.1 (q.2 (P i ᵥ* diagonal a))).2.trans (le_abs_self _)

namespace Sch

theorem of_rows (hk : k ≤ 12) (h : ∀ {I : Type} [Fintype I] {x : Matrix I X ℝ}, OpLe x 1 → Seq k (fun i => nrm (x i ᵥ* A)) c) : Sch k A c :=
  ⟨hk, fun x y => (h x).le fun i => by simpa using dot_le_of_le le_rfl (y.nrm_row i)⟩
theorem of_fac {_ : DecidableEq I} {x : Matrix X I ℝ} {y : Matrix I Y ℝ} (h : Seq k a c) (hk : k ≤ 12) (p : OpLe x 1) (q : OpLe y 1) (e : A = x * diagonal a * y) : Sch k A c :=
  of_rows hk fun z => by simp only [e, ← vecMul_vecMul]; /-> ⊢ Seq k (fun i => nrm (x✝ i ᵥ* x ᵥ* diagonal a ᵥ* y)) c -/ exact h.rows hk (z.comp p) q
theorem sing {x s y} (h : Sch k A c) (v : SVD A x s y) : Seq k s c := by simpa only [v.diag] using h.seq v.hx v.hy
theorem nonneg (h : Sch k A c) : 0 ≤ c := have ⟨_, _, _, v⟩ := svd A; (h.sing v).1
theorem rows {z : Matrix I X ℝ} (h : Sch k A c) (p : OpLe z 1) : Seq k (fun i => nrm (z i ᵥ* A)) c := by
  classical
  obtain ⟨x, s, y, v⟩ := svd A
  --> x : Matrix X X ℝ;  s : X → ℝ;  y : Matrix X Y ℝ;  v : SVD A x s y
  simp only [v.eq, ← vecMul_vecMul]
  --> ⊢ Seq k (fun i => nrm (z i ᵥ* xᵀ ᵥ* diagonal s ᵥ* y)) c
  exact (h.sing v).rows h.le (p.comp v.hx.transpose) v.hy

theorem mono (h : Sch k A c) (hk : l ≤ k) (e : c ≤ d) : Sch l A d := ⟨hk.trans h.le, fun x y => (h.seq x y).mono hk e⟩
theorem congr (h : Sch k A c) (e : ∀ i j, B i j = A i j) : Sch k B c := Matrix.ext e ▸ h
theorem transpose (h : Sch k A c) : Sch k Aᵀ c := ⟨h.le, fun x y => (h.seq y x).le fun i => by rw [← dotProduct_mulVec, mulVec_transpose, dotProduct_comm]⟩
theorem neg (h : Sch k A c) : Sch k (-A) c := ⟨h.le, fun x y => (h.seq x y).le (by simp [vecMul_neg])⟩
theorem add (h : Sch k A c) (g : Sch k B d) : Sch k (A + B) (c + d) := ⟨h.le, fun x y => ((h.seq x y).add (g.seq x y) (by have := h.le; omega)).le (by simp [vecMul_add])⟩
theorem mul {B : Matrix Y W ℝ} (h : Sch k A c) (g : Sch l B d) (hk : k + l ≤ 12) : Sch (k + l) (A * B) (c * d) :=
  ⟨hk, fun x y => ((h.rows x).mul (g.transpose.rows y)).le fun i => by rw [← vecMul_vecMul, ← dotProduct_mulVec]; /-> ⊢ |x✝ i ᵥ* A ⬝ᵥ B *ᵥ y✝ i| ≤ |((fun i => nrm (x✝ i ᵥ* A)) * fun i => nrm (y✝ i ᵥ* Bᵀ)) i| -/ simp [vecMul_transpose, abs_dot_le]⟩

theorem op_iff : Sch 0 A c ↔ OpLe A c := by
  refine ⟨fun h => ⟨h.nonneg, fun x => ?_⟩, fun h => of_rows (by omega) fun x => Seq.zero_iff.2 ⟨h.1, fun i => by simpa using h.apply (x.nrm_row i)⟩⟩
  --> h : Sch 0 A c;  x : X → ℝ  ⊢ nrm (x ᵥ* A) ≤ c * nrm x
  rcases (nrm_nonneg x).eq_or_lt' with z | z
  --> z : nrm x = 0
  · simp [show x = 0 by simpa [nrm_eq] using z]
  --> z : 0 < nrm x
  obtain ⟨y, hy⟩ : ∃ y : Matrix Unit X ℝ, ∀ i, y i = (nrm x)⁻¹ • x := ⟨_, fun _ => rfl⟩
  have : OpLe y 1 := opLe_of_gram (s := 1) (Matrix.ext fun i j => show y i ⬝ᵥ y j = _ by simp [hy, dot_self, sq, z.ne']) fun _ => le_rfl
  simpa [hy, smul_vecMul, nrm_smul, inv_mul_le_iff₀' z] using (Seq.zero_iff.1 (h.rows this)).2 ()

theorem hs_iff : Sch 12 A c ↔ 0 ≤ c ∧ ∑ i, ∑ j, A i j ^ 2 ≤ c ^ 2 := by
  classical
  refine ⟨fun h => by simpa [nrm_le, nrm_sq, ← mul_apply_eq_vecMul] using Seq.two_iff.1 (h.rows .one), fun h => of_rows le_rfl fun x => Seq.two_iff.2 (nrm_le.2 ⟨h.1, le_trans ?_ h.2⟩)⟩
  --> h : 0 ≤ c ∧ ∑ i, ∑ j, A i j ^ 2 ≤ c ^ 2;  x✝ : Matrix I✝ X ℝ;  x : OpLe x✝ 1
  --> ⊢ ∑ i, nrm (x✝ i ᵥ* A) ^ 2 ≤ ∑ i, ∑ j, A i j ^ 2
  simp only [nrm_sq, sum_comm (t := (univ : Finset Y))]
  --> ⊢ ∑ y, ∑ x, (x✝ x ᵥ* A) y ^ 2 ≤ ∑ y, ∑ x, A x y ^ 2
  exact sum_le_sum fun j _ => by simpa [vecMul, dotProduct, mul_comm] using (opLe_iff.1 x.transpose).2 (A · j)

theorem vector [Subsingleton X] (h : Sch k A c) : Sch 12 A c := by
  refine hs_iff.2 ⟨h.nonneg, ?_⟩
  --> ⊢ ∑ i, ∑ j, A i j ^ 2 ≤ c ^ 2
  obtain _ | ⟨⟨i⟩⟩ := isEmpty_or_nonempty X
  --> h✝ : IsEmpty X
  · simp [sq_nonneg]
  --> i : X
  · exact (Fintype.sum_subsingleton _ i).trans_le (nrm_le.1 ((op_iff.1 (h.mono k.zero_le le_rfl)).nrm_row i)).2

theorem one [DecidableEq X] (hk : k ≤ 12) (h : k = 0 ∨ Subsingleton X) : Sch k (1 : Matrix X X ℝ) 1 := by
  rcases h with rfl | _
  --> hk : 0 ≤ 12  ⊢ Sch 0 1 1
  exacts [op_iff.2 .one, (op_iff.2 .one).vector.mono hk le_rfl]

theorem reindex (h : Sch k A c) (e : X' ≃ X) (f : Y' ≃ Y) : Sch k (A.submatrix e f) c := ⟨h.le, fun x y =>
  (h.seq (x.reindex (.refl _) e.symm) (y.reindex (.refl _) f.symm)).le fun i => by rw [submatrix_vecMul_equiv, ← dotProduct_comp_equiv_symm]; /-> ⊢ |x✝ i ∘ ⇑e.symm ᵥ* A ⬝ᵥ y✝ i ∘ ⇑f.symm| ≤ |x✝.submatrix (⇑(Equiv.refl I✝)) (⇑e.symm) i ᵥ* A ⬝ᵥ y✝.submatrix (⇑(Equiv.refl I✝)) (⇑f.symm) i| -/ rfl⟩

theorem kron {B : Matrix X' Y' ℝ} (h : Sch k A c) (g : Sch k B d) : Sch k (A ⊗ₖ B) (c * d) := by
  obtain ⟨⟨x, s, y, v⟩, x', s', y', w⟩ := And.intro (svd A) (svd B)
  --> x : Matrix X X ℝ;  s : X → ℝ;  y : Matrix X Y ℝ;  v : SVD A x s y;  x' : Matrix X' X' ℝ;  s' : X' → ℝ
  --> y' : Matrix X' Y' ℝ;  w : SVD B x' s' y'
  classical
  exact of_fac ((h.sing v).kron (g.sing w)) h.le (v.hx.transpose.kronecker w.hx.transpose) (v.hy.kronecker w.hy)
    (by rw [← diagonal_kronecker_diagonal, ← mul_kronecker_mul, ← mul_kronecker_mul, ← v.eq, ← w.eq] : _ = xᵀ ⊗ₖ x'ᵀ * diagonal (fun p : X × X' => s p.1 * s' p.2) * y ⊗ₖ y')

theorem chain {A : Matrix X (W × Y) ℝ} {B : Matrix (W × X') Y' ℝ} (h : Sch k A c) (g : Sch l B d) (hk : k + l ≤ 12) (x : k = 0 ∨ Subsingleton X') (y : l = 0 ∨ Subsingleton Y) :
    Sch (k + l) (of fun (i : X × X') (j : Y × Y') => ∑ m, A i.1 (m, j.1) * B (m, i.2) j.2) (c * d) := by
  classical
  refine (((h.kron (one h.le x)).mul ((g.kron (one g.le y)).reindex ⟨fun ((a, b), c) => ((a, c), b), fun ((a, b), c) => ((a, c), b), fun _ => rfl, fun _ => rfl⟩ (.prodComm ..)) hk).mono
    le_rfl (by simp)).congr fun i j => ?_
  --> i : X × X';  j : Y × Y'
  --> ⊢ of (fun i j => …) i j = (kroneckerMap (fun x1 x2 => x1 * x2) A 1 * (kroneckerMap (fun x1 x2 => x1 * x2) B 1).submatrix ⇑{ toFun := fun x => match x with | ((a, b), c) => ((a, c), b), invFun := fun x => match x with | ((a, b), c) => ((a, c), b), left_inv := ⋯, right_inv := ⋯ } ⇑(Equiv.prodComm Y Y')) i j
  simp [mul_apply, Fintype.sum_prod_type, one_apply]

theorem mask (h : Sch k A c) (p : X → Prop) [DecidablePred p] : Sch k (of fun i j => if p i then A i j else 0) c := by
  classical
  have : OpLe (diagonal fun i => if p i then 1 else 0) 1 := opLe_of_gram (by rw [diagonal_transpose, diagonal_mul_diagonal]) fun i => by split_ifs <;> simp
  exact (((op_iff.2 this).mul h (by simp [h.le])).mono (by simp) (by simp)).congr (by simp)

theorem split (h : Sch k A c) (g : Sch k B d) (z : ∀ i i' j, A i j * B i' j = 0) : Sch k (A + B) √(c ^ 2 + d ^ 2) := of_rows h.le fun x => by
  --> ⊢ Seq k (fun i => nrm (x✝ i ᵥ* (A + B))) √(c ^ 2 + d ^ 2)
  rw [← Seq.pow_iff (Real.sqrt_nonneg _) two_ne_zero, Real.sq_sqrt (by positivity)]
  --> ⊢ Seq (k * 2) ((fun i => nrm (x✝ i ᵥ* (A + B))) ^ 2) (c ^ 2 + d ^ 2)
  refine (((h.rows x).pow 2).add ((g.rows x).pow 2) (by have := h.le; omega)).le fun i => ?_
  --> i : I✝  ⊢ |… i| ≤ |((fun i => nrm (x✝ i ᵥ* A)) ^ 2 + (fun i => nrm (x✝ i ᵥ* B)) ^ 2) i|
  have this v : v ᵥ* A ⬝ᵥ v ᵥ* B = 0 := by simp [← dotProduct_mulVec, mulVec_vecMul, show A * Bᵀ = 0 from Matrix.ext fun _ _ => sum_eq_zero fun _ _ => z ..]
  simp [← dot_self, vecMul_add, this, dotProduct_comm (_ ᵥ* B) (_ ᵥ* A)]

theorem cstar {G : Matrix X X ℝ} (h : Sch (2 * k) G c) (e : ∀ v, nrm (v ᵥ* A) ^ 2 ≤ v ᵥ* G ⬝ᵥ v) : Sch k A √c := of_rows (by have := h.le; omega) fun x => by
  --> ⊢ Seq k (fun i => nrm (x✝ i ᵥ* A)) √c
  rw [← Seq.pow_iff (Real.sqrt_nonneg _) two_ne_zero, Real.sq_sqrt h.nonneg, mul_comm]
  --> ⊢ Seq (2 * k) ((fun i => nrm (x✝ i ᵥ* A)) ^ 2) c
  exact (h.seq x x).le fun i => by simpa using (e _).trans (le_abs_self _)

theorem interp {m j : ℕ} {r : ℝ} (h : Sch k A c) (g : Sch l A d) (hj : j ≤ 12) (le : j * (n + m) ≤ k * n + l * m) (n0 : n + m ≠ 0) (r0 : 0 ≤ r) (e : r ^ (n + m) = c ^ n * d ^ m) : Sch j A r :=
  ⟨hj, fun x y => by rw [← Seq.pow_iff r0 n0, pow_add]; /-> ⊢ Seq (j * (n + m)) ((fun i => x✝ i ᵥ* A ⬝ᵥ y✝ i) ^ n * (fun i => x✝ i ᵥ* A ⬝ᵥ y✝ i) ^ m) (r ^ (n + m)) -/ exact (((h.seq x y).pow n).mul ((g.seq x y).pow m)).mono le e.ge⟩

theorem factor {B : Matrix Y W ℝ} {r : ℝ} (h : Sch 12 ((A * B)ᵀ * A) c) (g : Sch 12 (A * B * Bᵀ) d) (r0 : 0 ≤ r) (e : r ^ 3 = c * d) : Sch 8 (A * B) r := by
  obtain ⟨x, s, y, v⟩ := svd (A * B)
  --> x : Matrix X X ℝ;  s : X → ℝ;  y : Matrix X W ℝ;  v : SVD (A * B) x s y
  refine of_fac ((Seq.pow_iff r0 three_ne_zero).1 (e ▸ ((h.rows v.hy).mul (g.rows v.hx)).le fun i => ?_)) (by omega) v.hx.transpose v.hy v.eq
  --> i : X
  --> ⊢ |(s ^ 3) i| ≤ |((fun i => nrm (y i ᵥ* ((A * B)ᵀ * A))) * fun i => nrm (x i ᵥ* (A * B * Bᵀ))) i|
  grw [Pi.mul_apply, ← le_abs_self (nrm _ * _), ← abs_dot_le, ← vecMul_vecMul, ← vecMul_vecMul, v.left, v.right, vecMul_transpose, dotProduct_mulVec, vecMul_vecMul]
  --> ⊢ |(s ^ 3) i| ≤ |(s i • x i) ᵥ* (A * B) ⬝ᵥ s i • y i|
  simp [smul_vecMul, v.diag, pow_three]

end Sch

theorem schur_test {n m : ℕ} {e : ℕ → ℕ → ℝ} {x : ℕ → ℝ} (e0 : ∀ i < n, ∀ j < m, 0 ≤ e i j) (x0 : ∀ i, 0 < x i)
    (h : ∀ i < n, (∑ j ∈ range m, e i j * ∑ k ∈ range n, e k j * x k) / x i ≤ c) (u : ℕ → ℝ) : ∑ j ∈ range m, (∑ i ∈ range n, e i j * u i) ^ 2 ≤ c * ∑ i ∈ range n, u i ^ 2 := by
  simp only [← mem_range] at e0 h
  --> e0 : ∀ i ∈ range n, ∀ j ∈ range m, 0 ≤ e i j
  --> h : ∀ i ∈ range n, (∑ j ∈ range m, e i j * ∑ k ∈ range n, e k j * x k) / x i ≤ c
  refine (sum_le_sum fun j hj => sum_sq_le_sum_mul_sum_of_sq_le_mul _ (f := fun i => e i j * x i) (g := fun i => e i j * u i ^ 2 / x i)
    (fun i hi => mul_nonneg (e0 i hi j hj) (x0 i).le) (fun i hi => by have := e0 i hi j hj; have := x0 i; positivity) fun i _ => by have := x0 i; field_simp; rfl).trans ?_
  --> ⊢ ∑ i ∈ range m, (∑ i_1 ∈ range n, e i_1 i * x i_1) * ∑ i_1 ∈ range n, e i_1 i * u i_1 ^ 2 / x i_1 ≤ c * ∑ i ∈ range n, u i ^ 2
  simp only [mul_sum (range n)]
  --> ⊢ ∑ x_1 ∈ range m, ∑ i ∈ range n, (∑ i ∈ range n, e i x_1 * x i) * (e i x_1 * u i ^ 2 / x i) ≤ ∑ i ∈ range n, c * u i ^ 2
  rw [sum_comm]
  --> ⊢ ∑ y ∈ range n, ∑ x_1 ∈ range m, (∑ i ∈ range n, e i x_1 * x i) * (e y x_1 * u y ^ 2 / x y) ≤ ∑ i ∈ range n, c * u i ^ 2
  refine sum_le_sum fun i hi => ?_
  --> i : ℕ;  hi : i ∈ range n
  --> ⊢ ∑ x_1 ∈ range m, (∑ i ∈ range n, e i x_1 * x i) * (e i x_1 * u i ^ 2 / x i) ≤ c * u i ^ 2
  grw [← h i hi, sum_div, sum_mul]
  --> ⊢ … ≤ ∑ i_1 ∈ range m, (e i i_1 * ∑ k ∈ range n, e k i_1 * x k) / x i * u i ^ 2
  exact (sum_congr rfl fun j _ => by ring).le

theorem OpLe.blocks {n m : ℕ} {e : ℕ → ℕ → ℝ} (φ : X → ℕ) (ψ : Y → ℕ) (c0 : 0 ≤ c) (s : ∀ x y, A x y ≠ 0 → φ x < n ∧ ψ y < m)
    (h : ∀ i < n, ∀ j < m, OpLe (of fun x y => if φ x = i ∧ ψ y = j then A x y else 0) (e i j))
    (t : ∀ u : ℕ → ℝ, ∑ j ∈ range m, (∑ i ∈ range n, e i j * u i) ^ 2 ≤ c * ∑ i ∈ range n, u i ^ 2) : OpLe A √c := by
  refine opLe_iff.2 ⟨by positivity, fun v => ?_⟩
  --> v : X → ℝ  ⊢ ∑ j, (∑ i, v i * A i j) ^ 2 ≤ √c ^ 2 * ∑ i, v i ^ 2
  calc _ = ∑ j ∈ range m, nrm (∑ i ∈ range n, (fun x => if φ x = i then v x else 0) ᵥ* of fun x y => if φ x = i ∧ ψ y = j then A x y else 0) ^ 2 := by
        have this j y : (∑ i ∈ range n, (fun x => if φ x = i then v x else 0) ᵥ* of fun x y => if φ x = i ∧ ψ y = j then A x y else 0) y = if ψ y = j then ∑ x, v x * A x y else 0 := by
          rw [Finset.sum_apply]
          --> ⊢ ∑ c ∈ range n, ((fun x => if φ x = c then v x else 0) ᵥ* of fun x y => if φ x = c ∧ ψ y = j then A x y else 0) y = …
          refine sum_comm.trans ?_
          --> ⊢ ∑ y_1, ∑ x ∈ range n, (fun x_1 => if φ x_1 = x then v x_1 else 0) y_1 * (fun i => of (fun x_1 y => if φ x_1 = x ∧ ψ y = j then A x_1 y else 0) i y) y_1 = …
          split_ifs with z
          --> z : ψ y = j  ⊢ … = ∑ x, v x * A x y
          exacts [sum_congr rfl fun x _ => by simp +contextual [z]; grind, by simp [z]]
        simp only [nrm_sq, this]
        --> ⊢ ∑ j, (∑ i, v i * A i j) ^ 2 = ∑ x ∈ range m, ∑ x_1, (if ψ x_1 = x then ∑ x, v x * A x x_1 else 0) ^ 2
        rw [sum_comm]
        --> ⊢ ∑ j, (∑ i, v i * A i j) ^ 2 = ∑ y, ∑ x ∈ range m, (if ψ y = x then ∑ x, v x * A x y else 0) ^ 2
        refine sum_congr rfl fun y _ => ?_
        --> y : Y;  x✝ : y ∈ univ
        --> ⊢ (∑ i, v i * A i y) ^ 2 = ∑ x ∈ range m, (if ψ y = x then ∑ x, v x * A x y else 0) ^ 2
        by_cases z : ψ y < m
        --> z : ψ y < m
        exacts [by simp [z], by simp [fun x => not_imp_comm.1 (s x y) (by tauto)]]
    _ ≤ ∑ j ∈ range m, (∑ i ∈ range n, e i j * nrm fun x => if φ x = i then v x else 0) ^ 2 := sum_le_sum fun j hj => pow_le_pow_left₀ (nrm_nonneg _)
        ((le_sum_of_subadditive nrm nrm_zero.le nrm_add ..).trans (sum_le_sum fun i hi => (h i (mem_range.1 hi) j (mem_range.1 hj)).2 _)) _
    _ ≤ _ := by
        grw [t, Real.sq_sqrt c0, sum_congr rfl fun _ _ => nrm_sq _, sum_comm]
        --> ⊢ c * ∑ y, ∑ x ∈ range n, (if φ y = x then v y else 0) ^ 2 ≤ c * ∑ i, v i ^ 2
        gcongr with x
        --> x : X;  a✝ : x ∈ univ  ⊢ ∑ x_1 ∈ range n, (if φ x = x_1 then v x else 0) ^ 2 ≤ v x ^ 2
        by_cases z : φ x < n <;> simp [z, sq_nonneg]

def neumann [DecidableEq X] (E : Matrix X X ℝ) : Matrix X X ℝ := (1 - E)⁻¹ - 1

theorem OpLe.neumann [DecidableEq X] {E : Matrix X X ℝ} (h : OpLe E c) (c1 : c < 1) : neumann E = E + E * neumann E ∧ OpLe (neumann E) (c / (1 - c)) := by
  have low v : nrm v * (1 - c) ≤ nrm (v ᵥ* (1 - E)) := by
    have := nrm_add (v ᵥ* (1 - E)) (v ᵥ* E)
    --> this : nrm (v ᵥ* (1 - E) + v ᵥ* E) ≤ nrm (v ᵥ* (1 - E)) + nrm (v ᵥ* E)
    rw [← vecMul_add, sub_add_cancel, vecMul_one] at this
    --> this : nrm v ≤ nrm (v ᵥ* (1 - E)) + nrm (v ᵥ* E)
    linarith [h.2 v]
  rw [← sub_pos] at c1
  --> c1 : 0 < 1 - c
  have u : IsUnit (1 - E).det := Ne.isUnit fun z => by
    --> z : (1 - E).det = 0  ⊢ False
    obtain ⟨v, ne, z⟩ := exists_vecMul_eq_zero_iff.2 z
    --> v : X → ℝ;  ne : v ≠ 0;  z : v ᵥ* (1 - E) = 0
    simpa [z, ← le_div_iff₀ c1, nrm_eq, ne] using low v
  have a := mul_nonsing_inv _ u
  --> a : (1 - E) * (1 - E)⁻¹ = 1
  have b := nonsing_inv_mul _ u
  --> b : (1 - E)⁻¹ * (1 - E) = 1
  unfold Kag.neumann
  --> ⊢ (1 - E)⁻¹ - 1 = E + E * ((1 - E)⁻¹ - 1) ∧ OpLe ((1 - E)⁻¹ - 1) (c / (1 - c))
  generalize (1 - E)⁻¹ = N at *
  --> N : Matrix X X ℝ;  a : (1 - E) * N = 1;  b : N * (1 - E) = 1
  --> ⊢ N - 1 = E + E * (N - 1) ∧ OpLe (N - 1) (c / (1 - c))
  refine ⟨by linear_combination (norm := noncomm_ring) a, div_nonneg h.1 c1.le, fun v => ?_⟩
  --> v : X → ℝ  ⊢ nrm (v ᵥ* (N - 1)) ≤ c / (1 - c) * nrm v
  grw [show N - 1 = N * E by linear_combination (norm := noncomm_ring) b, ← vecMul_vecMul, h.apply ((le_div_iff₀ c1).2 (low _)), vecMul_vecMul, b, vecMul_one]
  --> ⊢ nrm v / (1 - c) * c ≤ c / (1 - c) * nrm v
  exact le_of_eq (by ring)

end
end Kag

end

section -- K.Tensor

/-! Tensors with labelled legs, their products, and their norms for a set `R` of row labels. -/
namespace Kag
open Finset Matrix Function
open scoped symmDiff Classical
noncomputable section
variable {U X Y X' Y' : Type} [Fintype U] [Inhabited U] [Fintype X] [Fintype Y] [Fintype X'] [Fintype Y']

abbrev Ten (U : Type) := (ℕ → U) → ℝ
def Dep (L : Finset ℕ) (T : Ten U) : Prop := ∀ ⦃σ τ⦄, (∀ v ∈ L, σ v = τ v) → T σ = T τ
def ov (S : Finset ℕ) (σ τ : ℕ → U) (v : ℕ) : U := if v ∈ S then σ v else τ v
def vals (S : Finset ℕ) (i : S → U) (v : ℕ) : U := if h : v ∈ S then i ⟨v, h⟩ else default
def Enum (S : Finset ℕ) (f : X → ℕ → U) : Prop := ∀ σ : ℕ → U, ∃ i, ∀ j, (∀ v ∈ S, f j v = σ v) ↔ j = i
def tmul (A B : Finset ℕ) (a b : Ten U) : Ten U := fun σ => ∑ i, (a * b) (ov (A ∩ B) (vals (A ∩ B) i) σ)
def perm (π : ℕ → ℕ) (T : Ten U) : Ten U := fun σ => T fun v => σ (π v)
def Maps (π : ℕ → ℕ) (L L' : Finset ℕ) : Prop := ∀ v, π v ∈ L' ↔ v ∈ L

open Lean Meta Elab Tactic in
/-- Applies the hypotheses about all numbers to the last one, and forgets those that aren't elementary. -/
elab "at_label" : tactic => liftMetaTactic1 fun g => do
  let ds ← (← getLocalHyps).mapM fun h => return (h, (← instantiateMVars (← inferType h)).cleanupAnnotations)
  let some (v, _) := ds.findRev? (·.2.isConstOf ``Nat) | return g
  some <$> ds.foldlM (init := g) fun g (h, t) => do
    unless ← isProp t do return g
    match ← if t.isAppOf ``Maps then whnf t else pure t with
    | .forallE _ (.const ``Nat _) b _ => (← g.assert `h (b.instantiate1 v) (h.app v)).tryClear h.fvarId!
    | _ => if [``Eq, ``Ne, ``Not, ``Iff, ``And, ``Or, ``LE.le, ``LT.lt, ``Membership.mem].any t.isAppOf then (← g.assert `h t h).tryClear h.fvarId! else g.tryClear h.fvarId!

/-- Proves equalities of sets of labels, and of values at a label. -/
macro "labels" : tactic => `(tactic| ((try unfold Maps); intros; at_label; simp -failIfUnchanged only [ov, Equiv.symm_apply_apply, Equiv.apply_symm_apply,
  mem_symmDiff, mem_inter, mem_sdiff, mem_union, mem_range, mem_singleton, notMem_empty] <;> grind only))

variable {A B C A' B' L L' R R' S : Finset ℕ} {a b T T' : Ten U} {f : X → ℕ → U} {g : Y → ℕ → U} {σ τ : ℕ → U} {π : ℕ ≃ ℕ} {k l v : ℕ} {c d : ℝ}

theorem enum (S : Finset ℕ) : Enum S (vals (U := U) S) := fun σ => ⟨(σ ·), fun j => by simp +contextual [vals, funext_iff]⟩
theorem Enum.of (e : Enum A f) (h : ∀ v, v ∈ B ↔ v ∈ A := by labels) : Enum B f := Finset.ext h ▸ e
theorem Enum.cast (e : Enum A f) (h : B = A) : Enum B f := h ▸ e
theorem Enum.empty : Enum ∅ fun _ : Unit => σ := fun _ => ⟨(), by simp⟩
theorem Enum.single (v : ℕ) : Enum {v} fun (x : U) _ => x := fun σ => ⟨σ v, by simp⟩
theorem Enum.prod (e : Enum A f) (e' : Enum B g) (h : ∀ v, (v ∈ S ↔ v ∈ A ∨ v ∈ B) ∧ (v ∈ A → v ∉ B) := by labels) : Enum S fun p : X × Y => ov A (f p.1) (g p.2) := fun σ => by
  --> ⊢ ∃ i, ∀ (j : X × Y), (∀ v ∈ S, (fun p => ov A (f p.1) (g p.2)) j v = σ v) ↔ j = i
  obtain ⟨⟨i, x⟩, j, y⟩ := And.intro (e σ) (e' σ)
  --> i : X;  x : ∀ (j : X), (∀ v ∈ A, f j v = σ v) ↔ j = i;  j : Y
  --> y : ∀ (j_1 : Y), (∀ v ∈ B, g j_1 v = σ v) ↔ j_1 = j
  refine ⟨(i, j), fun p => ?_⟩
  --> p : X × Y  ⊢ (∀ v ∈ S, (fun p => ov A (f p.1) (g p.2)) p v = σ v) ↔ p = (i, j)
  rw [Prod.ext_iff, ← x, ← y, ← forall_and]
  --> ⊢ … ↔ ∀ (x : ℕ), (x ∈ A → f p.1 x = σ x) ∧ (x ∈ B → g p.2 x = σ x)
  exact forall_congr' fun v => by clear x y; /-> v : ℕ  ⊢ v ∈ S → (fun p => ov A (f p.1) (g p.2)) p v = σ v ↔ (v ∈ A → f p.1 v = σ v) ∧ (v ∈ B → g p.2 v = σ v) -/ labels
theorem Enum.perm (e : Enum A f) (π : ℕ ≃ ℕ) (h : Maps π A B := by labels) : Enum B fun i v => f i (π.symm v) := fun σ =>
  (e (σ ∘ π)).imp fun i x j => by rw [← x, π.surjective.forall]; /-> ⊢ (∀ (x : ℕ), π x ∈ B → (fun i v => f i (π.symm v)) j (π x) = σ (π x)) ↔ ∀ v ∈ A, f j v = (σ ∘ ⇑π) v -/ simp [h _]
theorem Enum.equiv (e : Enum S f) (e' : Enum S g) : ∃ p : X ≃ Y, ∀ i, ∀ v ∈ S, g (p i) v = f i v := by
  choose p x using e
  --> p : (ℕ → U) → X;  x : ∀ (σ : ℕ → U) (j : X), (∀ v ∈ S, f j v = σ v) ↔ j = p σ
  choose q y using e'
  --> q : (ℕ → U) → Y;  y : ∀ (σ : ℕ → U) (j : Y), (∀ v ∈ S, g j v = σ v) ↔ j = q σ
  exact ⟨⟨q ∘ f, p ∘ g, fun i => ((x ..).1 fun v h => ((y ..).2 rfl v h).symm).symm, fun i => ((y ..).1 fun v h => ((x ..).2 rfl v h).symm).symm⟩, fun i => (y ..).2 rfl⟩

theorem Enum.tmul (e : Enum (A ∩ B) f) : tmul A B a b σ = ∑ i, (a * b) (ov (A ∩ B) (f i) σ) :=
  have ⟨p, h⟩ := (enum _).equiv e
  Fintype.sum_equiv p _ _ fun i => congrArg _ (funext (by specialize h i; /-> h : ∀ v ∈ A ∩ B, f (p i) v = vals (A ∩ B) i v  ⊢ ∀ (x : ℕ), ov (A ∩ B) (vals (A ∩ B) i) σ x = ov (A ∩ B) (f (p i)) σ x -/ labels))
theorem tmul_eq {α β : X → ℕ → U} (da : Dep A a) (db : Dep B b) (e : Enum (A ∩ B) f) (x : ∀ m, ∀ v ∈ A, α m v = ov B (f m) σ v := by labels)
    (y : ∀ m, ∀ v ∈ B, β m v = ov A (f m) σ v := by labels) : tmul A B a b σ = ∑ m, a (α m) * b (β m) :=
  e.tmul.trans (sum_congr rfl fun m _ => congrArg₂ _ (da (by simp +contextual [x, ov])) (db (by simp +contextual [y, ov])))
theorem tmul_empty (h : A ∩ B = ∅) : tmul A B a b = a * b := funext fun σ => by rw [((Enum.empty (σ := σ)).cast h).tmul, Fintype.sum_unique, h]; /-> ⊢ (a * b) (ov ∅ σ σ) = (a * b) σ -/ rfl
theorem tmul_single (h : A ∩ B = {v}) : tmul A B a b σ = ∑ x, a (update σ v x) * b (update σ v x) := by
  rw [((Enum.single v).cast h).tmul, h]
  --> ⊢ ∑ i, (a * b) (ov {v} (fun x => i) σ) = ∑ x, a (update σ v x) * b (update σ v x)
  exact sum_congr rfl fun _ _ => congrArg (a * b) (funext (by simp [ov, update_apply]))
theorem tmul_ne (h : tmul A B a b σ ≠ 0) : ∃ τ, a τ ≠ 0 ∧ b τ ≠ 0 ∧ ∀ v ∉ A ∩ B, τ v = σ v :=
  have ⟨_, _, h⟩ := exists_ne_zero_of_sum_ne_zero h
  ⟨_, left_ne_zero_of_mul h, right_ne_zero_of_mul h, fun _ => (if_neg ·)⟩
theorem tmul_comm : tmul A B a b = tmul B A b a := by unfold tmul; /-> ⊢ (fun σ => ∑ i, (a * b) (ov (A ∩ B) (vals (A ∩ B) i) σ)) = fun σ => ∑ i, (b * a) (ov (B ∩ A) (vals (B ∩ A) i) σ) -/ rw [inter_comm, mul_comm]
theorem tmul_add : tmul A B a (b + T) = tmul A B a b + tmul A B a T := by ext; /-> x✝ : ℕ → U  ⊢ tmul A B a (b + T) x✝ = (tmul A B a b + tmul A B a T) x✝ -/ simp [tmul, mul_add, sum_add_distrib]
theorem tmul_sub : tmul A B a (b - T) = tmul A B a b - tmul A B a T := by ext; /-> x✝ : ℕ → U  ⊢ tmul A B a (b - T) x✝ = (tmul A B a b - tmul A B a T) x✝ -/ simp [tmul, mul_sub]

theorem Dep.zero : Dep L (0 : Ten U) := fun _ _ _ => rfl
theorem Dep.add (x : Dep L a) (y : Dep L b) : Dep L (a + b) := fun _ _ h => congrArg₂ (· + ·) (x h) (y h)
theorem Dep.sub (x : Dep L a) (y : Dep L b) : Dep L (a - b) := fun _ _ h => congrArg₂ (· - ·) (x h) (y h)
theorem Dep.perm {π : ℕ → ℕ} (x : Dep L a) (m : Maps π L L') : Dep L' (perm π a) := fun _ _ h => x fun v hv => h _ ((m v).2 hv)
theorem Dep.tmul (x : Dep A a) (y : Dep B b) : Dep (A ∆ B) (tmul A B a b) := fun _ _ h => sum_congr rfl fun _ _ => congrArg₂ (· * ·) (x (by labels)) (y (by labels))

theorem perm_tmul (x : Maps π A A') (y : Maps π B B') : tmul A' B' (perm π a) (perm π b) = perm π (tmul A B a b) := funext fun σ =>
  ((enum (A ∩ B)).perm π fun v => by simp [x v, y v]).tmul.trans (sum_congr rfl fun _ _ => congrArg (a * b) (funext fun v => by simp [ov, x v, y v]))

theorem tmul_assoc (da : Dep A a) (db : Dep B b) (dc : Dep C T) (h : ∀ v ∈ A, v ∈ B → v ∉ C) : tmul (A ∆ B) C (tmul A B a b) T = tmul A (B ∆ C) a (tmul B C b T) := by
  ext σ
  --> σ : ℕ → U  ⊢ tmul (A ∆ B) C (tmul A B a b) T σ = tmul A (B ∆ C) a (tmul B C b T) σ
  rw [((enum (A ∩ C)).prod (enum (B ∩ C))).tmul (B := C) (A := A ∆ B), ((enum (A ∩ C)).prod (enum (A ∩ B))).tmul (A := A) (B := B ∆ C)]
  --> ⊢ ∑ i, (tmul A B a b * T) (ov (A ∆ B ∩ C) (ov (A ∩ C) (vals (A ∩ C) i.1) (vals (B ∩ C) i.2)) σ) = ∑ i, (a * tmul B C b T) (ov (A ∩ B ∆ C) (ov (A ∩ C) (vals (A ∩ C) i.1) (vals (A ∩ B) i.2)) σ)
  simp only [Fintype.sum_prod_type, Pi.mul_apply, tmul, mul_sum, sum_mul, mul_assoc]
  exact sum_congr rfl fun _ _ => sum_comm.trans (sum_congr rfl fun _ _ => sum_congr rfl fun _ _ => congrArg₂ _ (da (by labels)) (congrArg₂ _ (db (by labels)) (dc (by labels))))

def mat (R : Finset ℕ) (T : Ten U) (f : X → ℕ → U) (g : Y → ℕ → U) : Matrix X Y ℝ := .of fun i j => T (ov R (f i) (g j))

structure Nm (k : ℕ) (L R : Finset ℕ) (T : Ten U) (c : ℝ) : Prop where
  dep : Dep L T
  sch : Sch k (mat R T (vals (L ∩ R)) (vals (L \ R))) c

theorem Dep.change {f' : X' → ℕ → U} {g' : Y' → ℕ → U} (dp : Dep L T) (h : Sch k (mat R T f g) c) (x : Enum (L ∩ R) f) (y : Enum (L \ R) g) (x' : Enum (L ∩ R) f') (y' : Enum (L \ R) g') :
    Sch k (mat R T f' g') c := by
  obtain ⟨⟨p, hp⟩, q, hq⟩ := And.intro (x'.equiv x) (y'.equiv y)
  --> p : X' ≃ X;  hp : ∀ (i : X'), ∀ v ∈ L ∩ R, f (p i) v = f' i v;  q : Y' ≃ Y
  --> hq : ∀ (i : Y'), ∀ v ∈ L \ R, g (q i) v = g' i v
  exact (h.reindex p q).congr fun i j => dp (by specialize hp i; specialize hq j; /-> i : X';  hp : ∀ v ∈ L ∩ R, f (p i) v = f' i v;  j : Y';  hq : ∀ v ∈ L \ R, g (q j) v = g' j v  ⊢ ∀ v ∈ L, ov R (f' i) (g' j) v = ov R (f (p i)) (g (q j)) v -/ labels)
theorem Dep.put {M : Matrix X Y ℝ} (dp : Dep L T) (x : Enum (L ∩ R) f) (y : Enum (L \ R) g) (h : Sch k M c) (e : ∀ i j, T (ov R (f i) (g j)) = M i j) : Nm k L R T c :=
  ⟨dp, dp.change (h.congr e) x y (enum _) (enum _)⟩

def mask (p : (ℕ → U) → Prop) (T : Ten U) : Ten U := fun σ => if p σ then T σ else 0
theorem mask_ne {p} : mask p T σ ≠ 0 ↔ p σ ∧ T σ ≠ 0 := by simp [mask]
theorem mask_mask {p q} : mask p (mask q T) = mask (fun σ => q σ ∧ p σ) T := by unfold mask; /-> ⊢ (fun σ => if p σ then if q σ then T σ else 0 else 0) = fun σ => if (fun σ => q σ ∧ p σ) σ then T σ else 0 -/ grind
theorem mask_all {p : (ℕ → U) → Prop} (h : ∀ σ, T σ ≠ 0 → p σ) : mask p T = T := by unfold mask; /-> ⊢ (fun σ => if p σ then T σ else 0) = T -/ grind

def mat2 (T : Ten U) : Matrix U U ℝ := mat {0} T (fun x _ => x) fun x _ => x
theorem Dep.mat2 (dp : Dep (range 2) T) : T σ = mat2 T (σ 0) (σ 1) := dp (by labels)

/-- The labels `R` of `L` are copied. -/
def Copy (π : ℕ → ℕ) (L R : Finset ℕ) : Prop := ∀ v, (v ∈ R → v ∈ L ∧ π v ∉ L) ∧ (v ∉ R → v ∈ L → π v = v)
def gmat (π : ℕ ≃ ℕ) (R : Finset ℕ) (T : Ten U) := mat R T (vals R) fun i v => vals R i (π.symm v)
def Psd (π : ℕ ≃ ℕ) (R : Finset ℕ) (T : Ten U) : Prop := ∀ v, 0 ≤ v ᵥ* gmat π R T ⬝ᵥ v

theorem Copy.mem (h : Copy π L R) (m : Maps π L L') (v : ℕ) : (v ∈ L' ↔ v ∈ L ∧ v ∉ R ∨ π.symm v ∈ R) ∧ (π.symm v ∈ R → v ∉ L) ∧ (v ∈ R → v ∈ L) := by
  have := h v; have := m v; have := h (π.symm v); have := m (π.symm v); have := π.symm_apply_apply v
  --> this✝³ : (v ∈ R → v ∈ L ∧ π v ∉ L) ∧ (v ∉ R → v ∈ L → π v = v);  this✝² : π v ∈ L' ↔ v ∈ L
  --> this✝¹ : (π.symm v ∈ R → π.symm v ∈ L ∧ π (π.symm v) ∉ L) ∧ (π.symm v ∉ R → π.symm v ∈ L → π (π.symm v) = π.symm v)
  --> this✝ : π (π.symm v) ∈ L' ↔ π.symm v ∈ L;  this : π.symm (π v) = v
  grind
theorem Copy.gram (h : Copy π L R) (m : Maps π L L') (dp : Dep L T) (x) : x ᵥ* gmat π R (tmul L L' T (perm π T)) ⬝ᵥ x = nrm (x ᵥ* mat R T (vals R) (vals (L \ R))) ^ 2 := by
  have := h.mem m
  --> this : ∀ (v : ℕ), (v ∈ L' ↔ v ∈ L ∧ v ∉ R ∨ π.symm v ∈ R) ∧ (π.symm v ∈ R → v ∉ L) ∧ (v ∈ R → v ∈ L)
  rw [← dot_self, ← dotProduct_mulVec, ← dotProduct_mulVec, mulVec_vecMul]
  --> ⊢ x ⬝ᵥ … *ᵥ x = x ⬝ᵥ (mat R T (vals R) (vals (L \ R)) * (mat R T (vals R) (vals (L \ R)))ᵀ) *ᵥ x
  congr 2 with i j
  --> i j : ↥R → U  ⊢ gmat π R (tmul L L' T (perm (⇑π) T)) i j = … i j
  exact (enum (L \ R)).of.tmul.trans (sum_congr rfl fun _ _ => congrArg₂ (· * ·) (dp (by labels)) (dp fun v => by
    --> x✝¹ : ↥(L \ R) → U;  x✝ : x✝¹ ∈ univ;  v : ℕ
    --> ⊢ v ∈ L → ov (L ∩ L') (vals (L \ R) x✝¹) (ov R (vals R i) ((fun i v => vals R i (π.symm v)) j)) (π v) = ov R (vals R j) (vals (L \ R) x✝¹) v
    have := h v; have := h (π v); have := m v; simp only [ov, π.symm_apply_apply]; /-> this✝¹ : (v ∈ R → v ∈ L ∧ π v ∉ L) ∧ (v ∉ R → v ∈ L → π v = v);  this✝ : (π v ∈ R → π v ∈ L ∧ π (π v) ∉ L) ∧ (π v ∉ R → π v ∈ L → π (π v) = π v);  this : π v ∈ L' ↔ v ∈ L  ⊢ v ∈ L → (if π v ∈ L ∩ L' then vals (L \ R) x✝¹ (π v) else if π v ∈ R then vals R i (π v) else vals R j v) = if v ∈ R then vals R j v else vals (L \ R) x✝¹ v -/ grind))
theorem Copy.psd (h : Copy π L R) (m : Maps π L L') (dp : Dep L T) : Psd π R (tmul L L' T (perm π T)) := fun x => h.gram m dp x ▸ sq_nonneg _
theorem Psd.add (x : Psd π R a) (y : Psd π R b) : Psd π R (a + b) := fun v => by simpa only [← add_dotProduct, ← vecMul_add] using! add_nonneg (x v) (y v)

namespace Nm

theorem get (h : Nm k L R T c) (x : Enum (L ∩ R) f) (y : Enum (L \ R) g) : Sch k (mat R T f g) c := h.dep.change h.sch (enum _) (enum _) x y
theorem nonneg (h : Nm k L R T c) : 0 ≤ c := h.sch.nonneg
theorem mono (h : Nm k L R T c) (hk : l ≤ k) : Nm l L R T c := ⟨h.dep, h.sch.mono hk le_rfl⟩
theorem le (h : Nm k L R T c) (e : c ≤ d) : Nm k L R T d := ⟨h.dep, h.sch.mono le_rfl e⟩
theorem congr (h : Nm k L R T c) (e : T' = T) : Nm k L R T' c := e ▸ h
theorem rows (h : Nm k L R T c) (e : ∀ v ∈ L, v ∈ R ↔ v ∈ R') : Nm k L R' T c := h.dep.put (enum (L ∩ R)).of (enum (L \ R)).of h.sch fun _ _ => h.dep (by labels)
theorem swap (h : Nm k L R T c) (e : ∀ v ∈ L, v ∈ R ↔ v ∉ R') : Nm k L R' T c := h.dep.put (enum (L \ R)).of (enum (L ∩ R)).of h.sch.transpose fun _ _ => h.dep (by labels)
theorem add (x : Nm k L R a c) (y : Nm k L R b d) : Nm k L R (a + b) (c + d) := ⟨x.dep.add y.dep, x.sch.add y.sch⟩
theorem sub (x : Nm k L R a c) (y : Nm k L R b d) : Nm k L R (a - b) (c + d) := ⟨x.dep.sub y.dep, x.sch.add y.sch.neg⟩

theorem hs_iff (dp : Dep L T) : Nm 12 L R T c ↔ 0 ≤ c ∧ ∑ i, T (vals L i) ^ 2 ≤ c ^ 2 := by
  obtain ⟨p, h⟩ := ((enum (U := U) (L ∩ R)).prod (enum (L \ R))).equiv (enum L)
  --> p : (↥(L ∩ R) → U) × (↥(L \ R) → U) ≃ (↥L → U)
  --> h : ∀ (i : (↥(L ∩ R) → U) × (↥(L \ R) → U)), ∀ v ∈ L, vals L (p i) v = ov (L ∩ R) (vals (L ∩ R) i.1) (vals (L \ R) i.2) v
  rw [← Fintype.sum_equiv p (fun p => mat R T (vals _) (vals _) p.1 p.2 ^ 2) _ fun _ => congrArg (· ^ 2) (dp (by simp only [ov] at *; grind)), Fintype.sum_prod_type]
  --> ⊢ Nm 12 L R T c ↔ 0 ≤ c ∧ ∑ x, ∑ y, mat R T (vals (L ∩ R)) (vals (L \ R)) (x, y).1 (x, y).2 ^ 2 ≤ c ^ 2
  exact .trans ⟨sch, mk dp⟩ Sch.hs_iff
theorem hs (h : Nm 12 L R T c) (R' : Finset ℕ) : Nm 12 L R' T c := (hs_iff h.dep).2 ((hs_iff h.dep).1 h)
theorem zero (hk : k ≤ 12) : Nm k L R (0 : Ten U) 0 := ((hs_iff .zero).2 (by simp)).mono hk
theorem sum {n : ℕ} {T : ℕ → Ten U} {c : ℕ → ℝ} (hk : k ≤ 12) (h : ∀ i < n, Nm k L R (T i) (c i)) : Nm k L R (∑ i ∈ range n, T i) (∑ i ∈ range n, c i) := by
  induction n with
  --> h : ∀ i < 0, Nm k L R (T i) (c i)  ⊢ Nm k L R (∑ i ∈ range 0, T i) (∑ i ∈ range 0, c i)
  | zero => exact zero hk
  --> ih : (∀ i < n, Nm k L R (T i) (c i)) → Nm k L R (∑ i ∈ range n, T i) (∑ i ∈ range n, c i)
  --> h : ∀ i < n + 1, Nm k L R (T i) (c i)
  --> ⊢ Nm k L R (∑ i ∈ range (n + 1), T i) (∑ i ∈ range (n + 1), c i)
  | succ n ih => simpa only [sum_range_succ] using (ih fun i l => h i (by omega)).add (h n (by omega))
theorem none (h : ∀ v, v ∉ S) : Subsingleton (S → U) := ⟨fun _ _ => funext fun v => (h _ v.2).elim⟩
theorem vector (h : Nm k L ∅ T c) : Nm 12 L ∅ T c := have := none (U := U) (S := L ∩ ∅) (by simp); ⟨h.dep, h.sch.vector⟩
theorem op (h : Nm k L R T c) : OpLe (mat R T (vals (L ∩ R)) (vals (L \ R))) c := Sch.op_iff.1 (h.mono k.zero_le).sch
theorem entry (h : Nm k L R T c) (σ : ℕ → U) : |T σ| ≤ c := le_of_eq_of_le (congrArg _ (h.dep (by simp +contextual [ov, vals]))) (h.op.entry (σ ·) (σ ·))
theorem big (h : Nm k L R T c) (l : L ⊆ range 48) (e : Fintype.card U ≤ d) : Nm 12 L R T (c * d ^ 48) := by
  have d1 : 1 ≤ d := le_trans (mod_cast Fintype.card_pos) e
  have := h.nonneg
  --> this : 0 ≤ c
  refine ⟨h.dep, Sch.hs_iff.2 ⟨by positivity, (sum_le_sum fun i _ => (nrm_le.1 (h.op.nrm_row i)).2).trans ?_⟩⟩
  --> ⊢ ∑ i, c ^ 2 ≤ (c * d ^ 48) ^ 2
  rw [sum_const, nsmul_eq_mul', card_univ, Fintype.card_fun, Fintype.card_coe, Nat.cast_pow, mul_pow, ← pow_mul]
  --> ⊢ c ^ 2 * ↑(Fintype.card U) ^ #(L ∩ R) ≤ c ^ 2 * d ^ (48 * 2)
  grw [e]
  --> ⊢ c ^ 2 * d ^ #(L ∩ R) ≤ c ^ 2 * d ^ (48 * 2)
  gcongr
  --> ⊢ #(L ∩ R) ≤ 48 * 2
  exact (card_le_card (inter_subset_left.trans l)).trans (by decide)
theorem perm (h : Nm k L R T c) (m : Maps π L L') (r : ∀ v ∈ L, π v ∈ R' ↔ v ∈ R) : Nm k L' R' (perm π T) c :=
  have m : ∀ v, _ := m
  (h.dep.perm m).put ((enum (L ∩ R)).perm π) ((enum (L \ R)).perm π) h.sch fun _ _ => h.dep (by simp +contextual [ov, r])

theorem mul {m : ℕ} (x : Nm k A A' a c) (y : Nm l B B' b d) (hm : m ≤ 12) (mode : m = k + l ∨ k = m ∧ l = m) (h : ∀ v, (v ∈ A → v ∈ B → v ∉ A' ∧ v ∈ B' ∧ m = k + l) ∧
    (v ∈ A → v ∉ B → (v ∈ A' ↔ v ∈ R) ∧ (m = k + l → l = 0 ∨ v ∈ R)) ∧ (v ∈ B → v ∉ A → (v ∈ B' ↔ v ∈ R) ∧ (m = k + l → k = 0 ∨ v ∉ R))) : Nm m (A ∆ B) R (tmul A B a b) (c * d) := by
  have dp := x.dep.tmul y.dep
  --> dp : Dep (A ∆ B) (tmul A B a b)
  by_cases e : m = k + l
  --> e : m = k + l
  · subst e
    --> hm : k + l ≤ 12;  mode : k + l = k + l ∨ k = k + l ∧ l = k + l
    --> h : ∀ (v : ℕ), (v ∈ A → v ∈ B → v ∉ A' ∧ v ∈ B' ∧ k + l = k + l) ∧ (v ∈ A → v ∉ B → (v ∈ A' ↔ v ∈ R) ∧ (k + l = k + l → l = 0 ∨ v ∈ R)) ∧ (v ∈ B → v ∉ A → (v ∈ B' ↔ v ∈ R) ∧ (k + l = k + l → k = 0 ∨ v ∉ R))
    --> ⊢ Nm (k + l) (A ∆ B) R (tmul A B a b) (c * d)
    exact dp.put ((enum (A ∩ A')).prod (enum ((B \ A) ∩ B'))) ((enum ((A \ B) \ A')).prod (enum (B \ B')))
      ((x.get (enum _) ((enum (A ∩ B)).prod (enum _))).chain (y.get ((enum (A ∩ B)).prod (enum _)) (enum _)) hm ((em _).imp_right fun _ => none (by labels)) ((em _).imp_right fun _ => none (by labels)))
      fun _ _ => tmul_eq x.dep y.dep (enum _)
  --> e : ¬m = k + l
  · obtain ⟨rfl, rfl⟩ := mode.resolve_left e
    --> x : Nm l A A' a c;  hm : l ≤ 12;  mode : l = l + l ∨ l = l ∧ l = l
    --> h : ∀ (v : ℕ), (v ∈ A → v ∈ B → v ∉ A' ∧ v ∈ B' ∧ l = l + l) ∧ (v ∈ A → v ∉ B → (v ∈ A' ↔ v ∈ R) ∧ (l = l + l → l = 0 ∨ v ∈ R)) ∧ (v ∈ B → v ∉ A → (v ∈ B' ↔ v ∈ R) ∧ (l = l + l → l = 0 ∨ v ∉ R))
    --> e : ¬l = l + l  ⊢ Nm l (A ∆ B) R (tmul A B a b) (c * d)
    refine dp.put ((enum (A ∩ A')).prod (enum (B ∩ B'))) ((enum (A \ A')).prod (enum (B \ B'))) (x.sch.kron y.sch) fun _ _ => ?_
    --> x✝¹ : (↥(A ∩ A') → U) × (↥(B ∩ B') → U);  x✝ : (↥(A \ A') → U) × (↥(B \ B') → U)
    --> ⊢ tmul A B a b (ov R (ov (A ∩ A') (vals (A ∩ A') x✝¹.1) (vals (B ∩ B') x✝¹.2)) (ov (A \ A') (vals (A \ A') x✝.1) (vals (B \ B') x✝.2))) = kroneckerMap (fun x1 x2 => x1 * x2) (mat A' a (vals (A ∩ A')) (vals (A \ A'))) (mat B' b (vals (B ∩ B')) (vals (B \ B'))) x✝¹ x✝
    rw [tmul_empty (Finset.ext (by labels))]
    --> ⊢ (a * b) (ov R (ov (A ∩ A') (vals (A ∩ A') x✝¹.1) (vals (B ∩ B') x✝¹.2)) (ov (A \ A') (vals (A \ A') x✝.1) (vals (B \ B') x✝.2))) = kroneckerMap (fun x1 x2 => x1 * x2) (mat A' a (vals (A ∩ A')) (vals (A \ A'))) (mat B' b (vals (B ∩ B')) (vals (B \ B'))) x✝¹ x✝
    exact congrArg₂ (· * ·) (x.dep (by labels)) (y.dep (by labels))

theorem hs_mul (x : Nm 12 A ∅ a c) (y : Nm 12 B ∅ b d) : Nm 12 (A ∆ B) ∅ (tmul A B a b) (c * d) :=
  ((x.hs (A \ B)).mul ((y.hs A).mono (Nat.zero_le _)) (R := A) le_rfl (.inl rfl) (by labels)).hs _

theorem factor {r : ℝ} (da : Dep A a) (db : Dep B b) (x : Nm 12 B ∅ (tmul (A ∆ B) A (tmul A B a b) a) c) (y : Nm 12 A ∅ (tmul (A ∆ B) B (tmul A B a b) b) d)
    (r0 : 0 ≤ r) (e : r ^ 3 = c * d) : Nm 8 (A ∆ B) A (tmul A B a b) r := by
  have dp := da.tmul db
  --> dp : Dep (A ∆ B) (tmul A B a b)
  have m : mat A (tmul A B a b) (vals (A \ B)) (vals (B \ A)) = mat (A \ B) a (vals (A \ B)) (vals (A ∩ B)) * mat A b (vals (A ∩ B)) (vals (B \ A)) :=
    Matrix.ext fun _ _ => tmul_eq da db (enum _)
  refine dp.put (enum (A \ B)).of (enum (B \ A)).of (.factor (((x.hs (B \ A)).get (enum _).of (enum _).of).congr fun _ _ => ?_)
    (((y.hs (A \ B)).get (enum _).of (enum _).of).congr fun _ _ => ?_) r0 e) (congrFun₂ m) <;> rw [← m] <;> simp only [mul_apply, transpose_apply, mat, of_apply]
  --> x✝¹ : ↥(B \ A) → U;  x✝ : ↥(A ∩ B) → U
  --> ⊢ ∑ j, tmul A B a b (ov A (vals (A \ B) j) (vals (B \ A) x✝¹)) * a (ov (A \ B) (vals (A \ B) j) (vals (A ∩ B) x✝)) = tmul (A ∆ B) A (tmul A B a b) a (ov (B \ A) (vals (B \ A) x✝¹) (vals (A ∩ B) x✝))
  exacts [.symm (tmul_eq dp da (enum (A \ B)).of), .symm (tmul_eq dp db (enum (B \ A)).of)]

theorem mat2_iff (dp : Dep (range 2) T) : Nm 0 (range 2) {0} T c ↔ OpLe (mat2 T) c :=
  ⟨fun h => Sch.op_iff.1 (h.get (Enum.single 0).of (Enum.single 1).of), fun h => dp.put (Enum.single 0).of (Enum.single 1).of (Sch.op_iff.2 h) fun _ _ => rfl⟩

theorem mask (h : Nm k L R T c) (hv : v ∈ L) (p : U → Prop) : Nm k L R (mask (fun σ => p (σ v)) T) c := by
  wlog r : v ∈ R generalizing R
  --> this : ∀ {R : Finset ℕ}, Nm k L R T c → v ∈ R → Nm k L R (Kag.mask (fun σ => p (σ v)) T) c;  r : v ∉ R
  · exact (this (h.swap (R' := L \ R) (by labels)) (by labels)).swap (by labels)
  --> r : v ∈ R
  exact ⟨fun _ _ e => by simp [Kag.mask, e v hv, h.dep e], (h.sch.mask fun i => p (vals _ i v)).congr (by simp [mat, Kag.mask, ov, r])⟩

theorem split (x : Nm k L R a c) (y : Nm k L R b d) (hv : v ∈ L) (z : ∀ σ τ, σ v = τ v → a σ * b τ = 0) : Nm k L R (a + b) √(c ^ 2 + d ^ 2) := by
  wlog r : v ∉ R generalizing R
  --> this : ∀ {R : Finset ℕ}, Nm k L R a c → Nm k L R b d → v ∉ R → Nm k L R (a + b) √(c ^ 2 + d ^ 2)
  --> r : ¬v ∉ R
  · exact (this (x.swap (R' := L \ R) (by labels)) (y.swap (by labels)) (by labels)).swap (by labels)
  --> r : v ∉ R
  exact ⟨x.dep.add y.dep, x.sch.split y.sch fun _ _ _ => z _ _ (by simp [ov, r])⟩

theorem cstar {p : (ℕ → U) → Prop} (cp : Copy π L R) (m : Maps π L L') (dp : Dep L T) (hp : ∀ {σ τ}, (∀ v ∈ R, σ v = τ v) → p σ = p τ) (pos : Psd π R (T' - tmul L L' T (Kag.perm π T)))
    (h : Nm (2 * k) (L ∆ L') R (Kag.mask (fun σ => p σ ∧ p fun v => σ (π v)) T') c) : Nm k L R (Kag.mask p T) √c := by
  have := cp.mem m
  --> this : ∀ (v : ℕ), (v ∈ L' ↔ v ∈ L ∧ v ∉ R ∨ π.symm v ∈ R) ∧ (π.symm v ∈ R → v ∉ L) ∧ (v ∈ R → v ∈ L)
  refine Dep.put (fun _ _ e => by simp [Kag.mask, dp e, hp fun v h => e v ((cp v).1 h).1]) (enum R).of (enum _) ((h.get (enum R).of ((enum R).perm π fun v => ?_)).cstar
    (A := mat R (Kag.mask p T) (vals R) (vals (L \ R))) fun x => ?_) fun _ _ => rfl
  --> v : ℕ  ⊢ π v ∈ L ∆ L' \ R ↔ v ∈ R
  · have := this (π v)
    --> this : (π v ∈ L' ↔ π v ∈ L ∧ π v ∉ R ∨ π.symm (π v) ∈ R) ∧ (π.symm (π v) ∈ R → π v ∉ L) ∧ (π v ∈ R → π v ∈ L)
    rw [π.symm_apply_apply] at this
    --> this : (π v ∈ L' ↔ π v ∈ L ∧ π v ∉ R ∨ v ∈ R) ∧ (v ∈ R → π v ∉ L) ∧ (π v ∈ R → π v ∈ L)
    labels
  --> x : (↥R → U) → ℝ
  --> ⊢ nrm (x ᵥ* mat R (Kag.mask p T) (vals R) (vals (L \ R))) ^ 2 ≤ (x ᵥ* mat R (Kag.mask (fun σ => p σ ∧ p fun v => σ (π v)) T') (vals R) fun i v => vals R i (π.symm v)) ⬝ᵥ x
  have a i σ : p (ov R (vals R i) σ) = p (vals R i) := hp fun _ => (if_pos ·)
  have b i σ : p (fun v => ov R σ (fun v => vals R i (π.symm v)) (π v)) = p (vals R i) := hp fun v h => by simp [ov, mt (this _).2.2 ((cp v).1 h).2]
  have q : 0 ≤ _ ᵥ* (gmat π R T' - gmat π R (tmul L L' T _)) ⬝ᵥ _ := pos fun i => if p (vals R i) then x i else 0
  --> q : 0 ≤ (fun i => if p (vals R i) then x i else 0) ᵥ* (gmat π R T' - gmat π R (tmul L L' T (Kag.perm (⇑π) T))) ⬝ᵥ fun i => if p (vals R i) then x i else 0
  rw [vecMul_sub, sub_dotProduct, cp.gram m dp, sub_nonneg] at q
  --> q : nrm (… ᵥ* mat R T (vals R) (vals (L \ R))) ^ 2 ≤ (fun i => if p (vals R i) then x i else 0) ᵥ* gmat π R T' ⬝ᵥ …
  convert q using 1
  --> ⊢ … = nrm ((fun i => if p (vals R i) then x i else 0) ᵥ* mat R T (vals R) (vals (L \ R))) ^ 2
  · congr 2 with j
    --> j : ↥(L \ R) → U
    --> ⊢ (x ᵥ* mat R (Kag.mask p T) (vals R) (vals (L \ R))) j = ((fun i => if p (vals R i) then x i else 0) ᵥ* mat R T (vals R) (vals (L \ R))) j
    simp [vecMul, dotProduct, mat, Kag.mask, a]
  --> ⊢ … = (fun i => if p (vals R i) then x i else 0) ᵥ* gmat π R T' ⬝ᵥ fun i => if p (vals R i) then x i else 0
  · exact sum_congr rfl fun j _ => by by_cases z : p (vals R j) <;> simp [vecMul, dotProduct, gmat, mat, Kag.mask, a, b, z]

end Nm

/-- The values at a label fall into the classes `off + i` for `i < num`. -/
structure Axis (U : Type) where
  (lab off num : ℕ)
  φ : U → ℕ

def vol : List (Axis U) → ℕ | [] => 1 | a :: s => a.num * vol s
def Block : List (Axis U) → ℕ → (ℕ → U) → Prop | [], _, _ => True | a :: s, B, σ => a.φ (σ a.lab) = a.off + B % a.num ∧ Block s (B / a.num) σ
def Inside (s : List (Axis U)) (σ : ℕ → U) : Prop := ∀ a ∈ s, a.off ≤ a.φ (σ a.lab) ∧ a.φ (σ a.lab) < a.off + a.num
def blockOf (σ : ℕ → U) : List (Axis U) → ℕ | [] => 0 | a :: s => a.φ (σ a.lab) - a.off + a.num * blockOf σ s
def Fits (s : List (Axis U)) (L : Finset ℕ) (T : Ten U) : Prop := (∀ a ∈ s, a.lab ∈ L) ∧ ∀ σ, T σ ≠ 0 → Inside s σ
def Tab (k : ℕ) (L R : Finset ℕ) (s : List (Axis U)) (T : Ten U) (h : ℕ → ℝ) : Prop := ∀ B < vol s, Nm k L R (mask (Block s B) T) (h B)
def Axis.perm (π : ℕ → ℕ) (a : Axis U) : Axis U := {a with lab := π a.lab}

variable {s t u : List (Axis U)} {i j n m : ℕ} {e e' : ℕ → ℝ}

theorem pair_div (h : i < n) : (i + n * j) / n = j ∧ (i + n * j) % n = i := (Nat.div_mod_unique (by omega)).2 ⟨rfl, h⟩
theorem pair_lt (x : i < n) (y : j < m) : i + n * j < n * m := by nlinarith
theorem sum_pair {M : Type} [AddCommMonoid M] (f : ℕ → M) : ∑ i ∈ range (n * m), f i = ∑ j ∈ range m, ∑ i ∈ range n, f (i + n * j) := by
  induction m with
  --> ⊢ ∑ i ∈ range (n * 0), f i = ∑ j ∈ range 0, ∑ i ∈ range n, f (i + n * j)
  | zero => rfl
  --> ih : ∑ i ∈ range (n * m), f i = ∑ j ∈ range m, ∑ i ∈ range n, f (i + n * j)
  --> ⊢ ∑ i ∈ range (n * (m + 1)), f i = ∑ j ∈ range (m + 1), ∑ i ∈ range n, f (i + n * j)
  | succ m ih => rw [Nat.mul_succ, sum_range_add, ih, sum_range_succ]; /-> ⊢ ∑ j ∈ range m, ∑ i ∈ range n, f (i + n * j) + ∑ x ∈ range n, f (n * m + x) = ∑ x ∈ range m, ∑ i ∈ range n, f (i + n * x) + ∑ i ∈ range n, f (i + n * m) -/ simp only [Nat.add_comm]

theorem vol_append : vol (s ++ t) = vol s * vol t := by induction s <;> simp [vol, mul_assoc, *]
theorem vol_range {a : ℕ → Axis U} : vol ((List.range n).map a) = ∏ i ∈ range n, (a i).num := by induction n <;> simp [vol, List.range_succ, vol_append, prod_range_succ, *]
theorem vol_perm {π : ℕ → ℕ} : vol (s.map (.perm π)) = vol s := by induction s <;> simp [vol, Axis.perm, *]
theorem block_append : Block (s ++ t) i σ ↔ Block s (i % vol s) σ ∧ Block t (i / vol s) σ := by
  induction s generalizing i <;> simp [Block, vol, Nat.mod_mul_right_div_self, Nat.div_div_eq_div_mul, and_assoc, *]
theorem block_pair (h : i < vol s) : Block (s ++ t) (i + vol s * j) = fun σ => Block s i σ ∧ Block t j σ := by simp only [funext_iff, block_append, pair_div h, implies_true]
theorem block_range {a : ℕ → Axis U} : Block ((List.range n).map a) j σ ↔ ∀ i < n, (a i).φ (σ (a i).lab) = (a i).off + j / (∏ k ∈ range i, (a k).num) % (a i).num := by
  induction n generalizing a j with
  --> ⊢ Block (List.map a (List.range 0)) j σ ↔ ∀ i < 0, …
  | zero => simp [Block]
  --> ih : ∀ {j : ℕ} {a : ℕ → Axis U}, Block (List.map a (List.range n)) j σ ↔ ∀ i < n, (a i).φ (σ (a i).lab) = (a i).off + (j / ∏ k ∈ range i, (a k).num) % (a i).num
  --> ⊢ Block (List.map a (List.range (n + 1))) j σ ↔ ∀ i < n + 1, …
  | succ n ih => simp [List.range_succ_eq_map, Block, ih, Nat.forall_lt_succ_left, prod_range_succ', Nat.div_div_eq_div_mul, mul_comm, -Order.lt_add_one_iff]
theorem block_perm {π : ℕ → ℕ} : Block (s.map (.perm π)) i = fun σ => Block s i fun v => σ (π v) := by induction s generalizing i <;> ext <;> simp [Block, Axis.perm, *]
theorem block_congr (h : ∀ a ∈ s, σ a.lab = τ a.lab) : Block s i σ = Block s i τ := by induction s generalizing i <;> simp_all [Block]
theorem blockOf_congr (h : ∀ a ∈ s, σ a.lab = τ a.lab) : blockOf σ s = blockOf τ s := by induction s <;> simp_all [blockOf]
theorem Inside.block (h : Inside s σ) : blockOf σ s < vol s ∧ ∀ i < vol s, Block s i σ ↔ blockOf σ s = i := by
  induction s with
  --> h : Inside [] σ  ⊢ blockOf σ [] < vol [] ∧ ∀ i < vol [], Block [] i σ ↔ blockOf σ [] = i
  | nil => simp [blockOf, vol, Block]
  | cons a s ih =>
    --> a : Axis U;  ih : Inside s σ → blockOf σ s < vol s ∧ ∀ i < vol s, Block s i σ ↔ blockOf σ s = i
    --> h : Inside (a :: s) σ
    --> ⊢ blockOf σ (a :: s) < vol (a :: s) ∧ ∀ i < vol (a :: s), Block (a :: s) i σ ↔ blockOf σ (a :: s) = i
    obtain ⟨x, y⟩ := List.forall_mem_cons.1 h
    --> x : a.off ≤ a.φ (σ a.lab) ∧ a.φ (σ a.lab) < a.off + a.num
    --> y : ∀ x ∈ s, x.off ≤ x.φ (σ x.lab) ∧ x.φ (σ x.lab) < x.off + x.num
    refine ⟨pair_lt (by omega) (ih y).1, fun i hi => ?_⟩
    --> i : ℕ;  hi : i < vol (a :: s)
    have := Nat.div_mod_unique (a := i) (b := a.num) (c := a.φ (σ a.lab) - a.off) (d := blockOf σ s) (by omega)
    --> this : i / a.num = blockOf σ s ∧ i % a.num = a.φ (σ a.lab) - a.off ↔ a.φ (σ a.lab) - a.off + a.num * blockOf σ s = i ∧ a.φ (σ a.lab) - a.off < a.num
    rw [Block, blockOf, (ih y).2 _ (Nat.div_lt_of_lt_mul hi)]
    --> ⊢ a.φ (σ a.lab) = a.off + i % a.num ∧ blockOf σ s = i / a.num ↔ a.φ (σ a.lab) - a.off + a.num * blockOf σ s = i
    omega
theorem fits_append : Fits (s ++ t) L T ↔ Fits s L T ∧ Fits t L T := by
  have e σ : Inside (s ++ t) σ ↔ Inside s σ ∧ Inside t σ := List.forall_mem_append
  simpa only [Fits, e, List.forall_mem_append, forall_and] using and_and_and_comm

theorem Nm.block (h : Nm k L R T c) (l : ∀ a ∈ s, a.lab ∈ L) (i : ℕ) : Nm k L R (Kag.mask (Block s i) T) c := by
  induction s generalizing i T with
  --> l : ∀ a ∈ [], a.lab ∈ L  ⊢ Nm k L R (Kag.mask (Block [] i) T) c
  | nil => exact h.congr (mask_all fun _ _ => trivial)
  | cons a s ih =>
    --> a : Axis U
    --> ih : ∀ {T : Ten U}, Nm k L R T c → (∀ a ∈ s, a.lab ∈ L) → ∀ (i : ℕ), Nm k L R (Kag.mask (Block s i) T) c
    --> l : ∀ a_1 ∈ a :: s, a_1.lab ∈ L  ⊢ Nm k L R (Kag.mask (Block (a :: s) i) T) c
    rw [List.forall_mem_cons] at l
    --> l : a.lab ∈ L ∧ ∀ x ∈ s, x.lab ∈ L
    exact (ih (h.mask l.1 (a.φ · = _)) l.2 _).congr mask_mask.symm

theorem Tab.total (h : Tab k L R s T e) (ft : Fits s L T) (hk : k ≤ 12) : Nm k L R T √(∑ i ∈ range (vol s), e i ^ 2) := by
  induction s generalizing T e with
  --> h : Tab k L R [] T e;  ft : Fits [] L T  ⊢ Nm k L R T √(∑ i ∈ range (vol []), e i ^ 2)
  | nil => exact ((h 0 one_pos).congr (mask_all fun _ _ => trivial).symm).le (Real.le_sqrt_of_sq_le (by simp [vol]))
  | cons a s ih =>
    --> a : Axis U
    --> ih : ∀ {T : Ten U} {e : ℕ → ℝ}, Tab k L R s T e → Fits s L T → Nm k L R T √(∑ i ∈ range (vol s), e i ^ 2)
    --> h : Tab k L R (a :: s) T e;  ft : Fits (a :: s) L T
    --> ⊢ Nm k L R T √(∑ i ∈ range (vol (a :: s)), e i ^ 2)
    simp only [Fits, Inside, List.forall_mem_cons] at ft
    --> ft : (a.lab ∈ L ∧ ∀ x ∈ s, x.lab ∈ L) ∧ ∀ (σ : ℕ → U), T σ ≠ 0 → (a.off ≤ a.φ (σ a.lab) ∧ a.φ (σ a.lab) < a.off + a.num) ∧ ∀ x ∈ s, x.off ≤ x.φ (σ x.lab) ∧ x.φ (σ x.lab) < x.off + x.num
    suffices ∀ n ≤ a.num, Nm k L R (mask (fun σ => a.φ (σ a.lab) < a.off + n) T) √(∑ i ∈ range n, ∑ j ∈ range (vol s), e (i + a.num * j) ^ 2) by
      --> this : ∀ n ≤ a.num, Nm k L R (mask (fun σ => a.φ (σ a.lab) < a.off + n) T) √(∑ i ∈ range n, ∑ j ∈ range (vol s), e (i + a.num * j) ^ 2)
      rw [vol, sum_pair, sum_comm]
      --> ⊢ Nm k L R T √(∑ y ∈ range a.num, ∑ x ∈ range (vol s), e (y + a.num * x) ^ 2)
      exact (this _ le_rfl).congr (mask_all fun σ z => (ft.2 σ z).1.2).symm
    intro n hn
    --> n : ℕ;  hn : n ≤ a.num
    have lo σ z := (ft.2 σ z).1.1
    --> lo : ∀ (σ : ℕ → U), T σ ≠ 0 → a.off ≤ a.φ (σ a.lab)
    induction n with
    --> hn : 0 ≤ a.num  ⊢ Nm k L R (mask (fun σ => a.φ (σ a.lab) < a.off + 0) T) √(∑ i ∈ range 0, …)
    | zero => exact ((Nm.zero hk).congr (funext fun σ => by simp only [mask, Pi.zero_apply]; grind)).le (by simp)
    | succ n x =>
      --> x : n ≤ a.num → Nm k L R (mask (fun σ => a.φ (σ a.lab) < a.off + n) T) √(∑ i ∈ range n, ∑ j ∈ range (vol s), e (i + a.num * j) ^ 2)
      --> hn : n + 1 ≤ a.num
      --> ⊢ Nm k L R (mask (fun σ => a.φ (σ a.lab) < a.off + (n + 1)) T) √(∑ i ∈ range (n + 1), …)
      have y := @ih (mask (fun σ => a.φ (σ a.lab) = a.off + n) T) (fun j => e (n + a.num * j)) (fun j hj => (h _ (pair_lt hn hj)).congr (by
        --> j : ℕ;  hj : j < vol s
        --> ⊢ mask (Block s j) (mask (fun σ => a.φ (σ a.lab) = a.off + n) T) = mask (Block (a :: s) (n + a.num * j)) T
        rw [mask_mask]; congr 1 with σ; simp only [Block, pair_div hn])) ⟨ft.1.2, fun σ z => (ft.2 σ (mask_ne.1 z).2).2⟩
      --> y : Nm k L R (mask (fun σ => a.φ (σ a.lab) = a.off + n) T) √(∑ i ∈ range (vol s), e (n + a.num * i) ^ 2)
      refine (((x (by omega)).split y ft.1.1 fun σ τ e => by unfold mask; clear * - e; grind).congr (funext fun σ => by simp only [mask, Pi.add_apply]; clear * - lo; grind)).le ?_
      --> ⊢ √(√(∑ i ∈ range n, …) ^ 2 + √(∑ i ∈ range (vol s), e (n + a.num * i) ^ 2) ^ 2) ≤ √(∑ i ∈ range (n + 1), ∑ j ∈ range (vol s), e (i + a.num * j) ^ 2)
      rw [Real.sq_sqrt (by positivity), Real.sq_sqrt (by positivity), sum_range_succ]

theorem Tab.schur (h : Tab 0 L R (s ++ t) T e) (ft : Fits (s ++ t) L T) (x : ∀ a ∈ s, a.lab ∈ R) (y : ∀ a ∈ t, a.lab ∉ R) (c0 : 0 ≤ c)
    (b : ∀ u : ℕ → ℝ, ∑ j ∈ range (vol t), (∑ i ∈ range (vol s), e (i + vol s * j) * u i) ^ 2 ≤ c * ∑ i ∈ range (vol s), u i ^ 2) : Nm 0 L R T √c := by
  obtain ⟨p, q⟩ := fits_append.1 ft
  --> p : Fits s L T;  q : Fits t L T
  have a σ τ : blockOf (ov R σ τ) s = blockOf σ s := blockOf_congr fun a h => if_pos (x a h)
  have a' σ τ : blockOf (ov R σ τ) t = blockOf τ t := blockOf_congr fun a h => if_neg (y a h)
  replace p {σ τ} z := a σ τ ▸ (p.2 _ z).block
  --> p : ∀ {σ τ : ℕ → U}, T (ov R σ τ) ≠ 0 → blockOf σ s < vol s ∧ ∀ i < vol s, Block s i (ov R σ τ) ↔ blockOf σ s = i
  replace q {σ τ} z := a' σ τ ▸ (q.2 _ z).block
  --> q : ∀ {σ τ : ℕ → U}, T (ov R σ τ) ≠ 0 → blockOf τ t < vol t ∧ ∀ i < vol t, Block t i (ov R σ τ) ↔ blockOf τ t = i
  refine ⟨(h.total ft (by omega)).dep, Sch.op_iff.2 (.blocks (fun i => blockOf (vals (U := U) (L ∩ R) i) s) (fun i => blockOf (vals (U := U) (L \ R) i) t) c0 (fun _ _ z => ⟨(p z).1, (q z).1⟩)
    (fun i hi j hj => Sch.op_iff.1 ((h _ ((pair_lt hi hj).trans_eq vol_append.symm)).sch.congr fun a b => ?_)) b)⟩
  --> i : ℕ;  hi : i < vol s;  j : ℕ;  hj : j < vol t;  a : ↥(L ∩ R) → U;  b : ↥(L \ R) → U
  --> ⊢ of (fun x y => if blockOf (vals (L ∩ R) x) s = i ∧ blockOf (vals (L \ R) y) t = j then mat R T (vals (L ∩ R)) (vals (L \ R)) x y else 0) a b = mat R (mask (Block (s ++ t) (i + vol s * j)) T) (vals (L ∩ R)) (vals (L \ R)) a b
  simp only [mat, of_apply, block_pair hi, mask]
  --> ⊢ (if blockOf (vals (L ∩ R) a) s = i ∧ blockOf (vals (L \ R) b) t = j then T (ov R (vals (L ∩ R) a) (vals (L \ R) b)) else 0) = if Block s i (ov R (vals (L ∩ R) a) (vals (L \ R) b)) ∧ Block t j (ov R (vals (L ∩ R) a) (vals (L \ R) b)) then T (ov R (vals (L ∩ R) a) (vals (L \ R) b)) else 0
  by_cases z : T (ov R (vals _ a) (vals _ b)) = 0
  --> z : T (ov R (vals (L ∩ R) a) (vals (L \ R) b)) = 0
  exacts [by simp [z], by simp only [(p z).2 i hi, (q z).2 j hj]]

theorem block_tmul (ft : Fits u A a) (out : ∀ a ∈ s ++ t, a.lab ∉ A ∩ B) : mask (Block (s ++ t) i) (tmul A B a b)
    = ∑ j ∈ range (vol u), tmul A B (mask (Block (u ++ s) (j + vol u * (i % vol s))) a) (mask (Block (u ++ t) (j + vol u * (i / vol s))) b) := by
  have this σ : mask (Block (s ++ t) i) (a * b) σ = ∑ j ∈ range (vol u), (mask (Block (u ++ s) (j + vol u * (i % vol s))) a * mask (Block (u ++ t) (j + vol u * (i / vol s))) b) σ := by
    by_cases z : a σ = 0
    --> z : a σ = 0
    · simp [mask, z]
    --> z : ¬a σ = 0
    obtain ⟨l, e⟩ := (ft.2 σ z).block
    --> l : blockOf σ u < vol u;  e : ∀ i < vol u, Block u i σ ↔ blockOf σ u = i
    rw [sum_eq_single_of_mem _ (mem_range.2 l) fun j hj ne => by rw [mem_range] at hj; /-> j : ℕ;  hj : j < vol u;  ne : j ≠ blockOf σ u  ⊢ (mask (Block (u ++ s) (j + vol u * (i % vol s))) a * mask (Block (u ++ t) (j + vol u * (i / vol s))) b) σ = 0 -/ simp [mask, block_pair hj, e j hj, ne.symm]]
    --> ⊢ mask (Block (s ++ t) i) (a * b) σ = (mask (Block (u ++ s) (blockOf σ u + vol u * (i % vol s))) a * mask (Block (u ++ t) (blockOf σ u + vol u * (i / vol s))) b) σ
    simp only [block_pair l, Pi.mul_apply, mask, e _ l, block_append, true_and]
    --> ⊢ (if Block s (i % vol s) σ ∧ Block t (i / vol s) σ then a σ * b σ else 0) = (if Block s (i % vol s) σ then a σ else 0) * if Block t (i / vol s) σ then b σ else 0
    split_ifs <;> first | tauto | simp
  ext σ
  --> σ : ℕ → U  ⊢ mask (Block (s ++ t) i) (tmul A B a b) σ = (∑ j ∈ range (vol u), …) σ
  rw [Finset.sum_apply]
  --> ⊢ … = ∑ c ∈ range (vol u), tmul A B (mask (Block (u ++ s) (c + vol u * (i % vol s))) a) (mask (Block (u ++ t) (c + vol u * (i / vol s))) b) σ
  refine Eq.trans ?_ sum_comm
  --> ⊢ … = ∑ x, ∑ y ∈ range (vol u), (mask (Block (u ++ s) (y + vol u * (i % vol s))) a * mask (Block (u ++ t) (y + vol u * (i / vol s))) b) (ov (A ∩ B) (vals (A ∩ B) x) σ)
  simp only [← this]
  --> ⊢ … = ∑ x, mask (Block (s ++ t) i) (a * b) (ov (A ∩ B) (vals (A ∩ B) x) σ)
  have e τ : Block (s ++ t) i (ov (A ∩ B) τ σ) = Block (s ++ t) i σ := block_congr fun a h => if_neg (out a h)
  simp [mask, tmul, e]

end
end Kag

end

section -- K.Space


/-! A space is an orthonormal family of multiplets on `n` legs. An atom joins the multiplets of two spaces by a matrix for each spin. -/
namespace Kag
open Finset Function Numerics
noncomputable section
variable {U I : Type} [Fintype U] [Inhabited U] {j m z n q : ℕ} {σ τ : ℕ → U}

def Codes (s : Finset I) (n : ℕ) (e : I → ℕ) : Prop := ∀ f : ℕ → ℝ, ∑ i ∈ range n, f i = ∑ p ∈ s, f (e p)

theorem Codes.count {s : Finset I} {e} (h : Codes s n e) (m : ℕ) : #{p ∈ s | e p = m} = if m < n then 1 else 0 :=
  Nat.cast_injective (R := ℝ) (by simpa using (h fun i => if i = m then 1 else 0).symm)
theorem Codes.right [Nonempty I] {s : Finset I} {e} (h : Codes s n e) (l : m < n) : invFunOn e s m ∈ s ∧ e (invFunOn e s m) = m :=
  invFunOn_pos (filter_nonempty_iff.1 (card_pos.1 (by simp [h.count, l] : 0 < #{p ∈ s | e p = m})))
theorem Codes.left [Nonempty I] {s : Finset I} {e p} (h : Codes s n e) (l : p ∈ s) : e p < n ∧ invFunOn e s (e p) = p := by
  have c := h.count (e p)
  --> c : #({p_1 ∈ s | e p_1 = e p}) = if e p < n then 1 else 0
  have x : p ∈ ({q ∈ s | e q = e p} : Finset I) := by simpa
  have lt := (ite_ne_right_iff.1 (c ▸ card_ne_zero_of_mem x)).1
  --> lt : e p < n
  exact ⟨lt, card_le_one.1 (c.trans (if_pos lt)).le _ (mem_filter.2 (h.right lt)) _ x⟩

theorem sum_blocks (c : ℕ → ℕ) (f : ℕ → ℝ) : ∑ m ∈ range (∑ i ∈ range n, c i), f m = ∑ i ∈ range n, ∑ k ∈ range (c i), f (∑ i ∈ range i, c i + k) := by
  induction n <;> simp [sum_range_succ, sum_range_add, *]
theorem sum_inward [Fintype I] (f : I → ℕ → ℝ) : ∑ i, ∑ k ∈ range n, f i k = ∑ k ∈ range n, ∑ i, f i k := sum_comm
theorem sum_pi4 (s : Fin 4 → Finset I) (f : (Fin 4 → I) → ℝ) : ∑ p ∈ Fintype.piFinset s, f p = ∑ c ∈ s 2, ∑ d ∈ s 3, ∑ a ∈ s 0, ∑ b ∈ s 1, f ![a, b, c, d] := by
  simp only [← sum_product']
  --> ⊢ ∑ p ∈ Fintype.piFinset s, f p = ∑ x ∈ s 2 ×ˢ s 3 ×ˢ s 0 ×ˢ s 1, f ![x.2.2.1, x.2.2.2, x.1, x.2.1]
  symm
  --> ⊢ ∑ x ∈ s 2 ×ˢ s 3 ×ˢ s 0 ×ˢ s 1, f ![x.2.2.1, x.2.2.2, x.1, x.2.1] = ∑ p ∈ Fintype.piFinset s, f p
  exact sum_nbij' (fun p => ![p.2.2.1, p.2.2.2, p.1, p.2.1]) (fun p => (p 2, p 3, p 0, p 1)) (by simp +contextual [Fin.forall_fin_succ]) (by simp +contextual)
    (fun _ _ => rfl) (fun p _ => FinVec.etaExpand_eq p) fun _ _ => rfl
theorem sum_pi_perm (π : Equiv.Perm (Fin 4)) (s : Fin 4 → Finset I) (f : (Fin 4 → I) → ℝ) : ∑ p ∈ Fintype.piFinset (s ∘ π), f p = ∑ p ∈ Fintype.piFinset s, f (p ∘ π) :=
  (sum_bijective _ π.bijective.comp_right (fun p => by simp only [Fintype.mem_piFinset]; exact π.surjective.forall) fun _ _ => rfl).symm

def shift (n : ℕ) (σ : ℕ → U) (v : ℕ) : U := σ (n + v)

theorem sum_append (T : (ℕ → U) → Ten U) (x : ∀ τ, Dep (range n) (T · τ)) (y : ∀ σ, Dep (range m) (T σ)) :
    ∑ i, T (vals (range (n + m)) i) (shift n (vals (range (n + m)) i)) = ∑ i, ∑ k, T (vals (range n) i) (vals (range m) k) := by
  have e : Enum (Ico n (n + m)) fun i v => vals (U := U) (range m) i (v - n) := fun σ => (enum _ (shift n σ)).imp fun i h k => by
    --> σ : ℕ → U;  i : ↥(range m) → U
    --> h : ∀ (j : ↥(range m) → U), (∀ v ∈ range m, vals (range m) j v = shift n σ v) ↔ j = i
    --> k : ↥(range m) → U  ⊢ (∀ v ∈ Ico n (n + m), (fun i v => vals (range m) i (v - n)) k v = σ v) ↔ k = i
    rw [← h, show Ico n (n + m) = (range m).image (n + ·) by simp [range_eq_Ico, -Nat.Ico_zero_eq_range], forall_mem_image]
    --> ⊢ (∀ ⦃x : ℕ⦄, x ∈ range m → … k (n + x) = σ (n + x)) ↔ ∀ v ∈ range m, vals (range m) k v = shift n σ v
    simp [shift]
  obtain ⟨p, h⟩ := ((enum (range n)).prod e (by simp; omega)).equiv (enum (range (n + m)))
  --> p : (↥(range n) → U) × (↥(range m) → U) ≃ (↥(range (n + m)) → U)
  --> h : ∀ (i : (↥(range n) → U) × (↥(range m) → U)), ∀ v ∈ range (n + m), vals (range (n + m)) (p i) v = ov (range n) (vals (range n) i.1) (fun v => vals (range m) i.2 (v - n)) v
  rw [← Fintype.sum_prod_type', ← p.sum_comp]
  --> ⊢ ∑ i, T (vals (range (n + m)) (p i)) (shift n (vals (range (n + m)) (p i))) = ∑ x, T (vals (range n) x.1) (vals (range m) x.2)
  simp only [ov, mem_range] at h
  --> h : ∀ (i : (↥(range n) → U) × (↥(range m) → U)), ∀ v < n + m, vals (range (n + m)) (p i) v = if v < n then vals (range n) i.1 v else vals (range m) i.2 (v - n)
  exact sum_congr rfl fun i _ => (x _ (by grind)).trans (y _ (by simp +contextual [shift, h]))

structure Space (U : Type) [Fintype U] [Inhabited U] where
  n : ℕ
  mu : ℕ → ℕ
  emb : ℕ → ℕ → ℕ → Ten U
  top : ∀ {j m}, m < mu j → j < 16
  dep : ∀ j m z, Dep (range n) (emb j m z)
  ortho : ∀ j m z j' m' z', ∑ i, emb j m z (vals (range n) i) * emb j' m' z' (vals (range n) i) = if z = z' ∧ m = m' ∧ j = j' ∧ m < mu j ∧ z ≤ 2 * j then 1 else 0

namespace Space
variable (X Y : Space U) {p : (ℕ × ℕ) × ℕ × ℕ}

def all : Finset (ℕ × ℕ) := ((range 16).sigma fun j => range (X.mu j)).map (Equiv.sigmaEquivProd ..).toEmbedding
@[simp] theorem mem_all {p} : p ∈ X.all ↔ p.2 < X.mu p.1 := by simpa [all] using X.top
theorem sum_all (f : ℕ × ℕ → ℝ) : ∑ p ∈ X.all, f p = ∑ j ∈ range 16, ∑ m ∈ range (X.mu j), f (j, m) := by rw [all, sum_map, sum_sigma]; /-> ⊢ ∑ a ∈ range 16, ∑ s ∈ range (X.mu a), f ((Equiv.sigmaEquivProd ℕ ℕ).toEmbedding ⟨a, s⟩) = … -/ rfl
def pairs (j : ℕ) : Finset ((ℕ × ℕ) × ℕ × ℕ) := {p ∈ X.all ×ˢ Y.all | Tri p.1.1 p.2.1 j}
theorem mem_pairs : p ∈ X.pairs Y j ↔ p.1.2 < X.mu p.1.1 ∧ p.2.2 < Y.mu p.2.1 ∧ Tri p.1.1 p.2.1 j := by rw [pairs, mem_filter, mem_product, mem_all, mem_all, and_assoc]

def win (j b n : ℕ) : ℕ := ∑ a ∈ range n, if Tri a b j then X.mu a else 0
def before (j n : ℕ) : ℕ := ∑ b ∈ range n, X.win j b 16 * Y.mu b
def pos (j : ℕ) (p : (ℕ × ℕ) × ℕ × ℕ) : ℕ := X.before Y j p.2.1 + (X.win j p.2.1 p.1.1 + p.1.2 + X.win j p.2.1 16 * p.2.2)
def dec (j : ℕ) := invFunOn (X.pos Y j) (X.pairs Y j)

theorem codes (j : ℕ) : Codes (X.pairs Y j) (X.before Y j 16) (X.pos Y j) := fun f => by
  --> ⊢ ∑ i ∈ range (X.before Y j 16), f i = ∑ p ∈ X.pairs Y j, f (X.pos Y j p)
  rw [pairs, sum_filter, sum_product_right, sum_all, before, sum_blocks]
  --> ⊢ ∑ i ∈ range 16, ∑ k ∈ range (X.win j i 16 * Y.mu i), f (∑ i ∈ range i, X.win j i 16 * Y.mu i + k) = ∑ j_1 ∈ range 16, ∑ m ∈ range (Y.mu j_1), ∑ x ∈ X.all, if Tri (x, j_1, m).1.1 (x, j_1, m).2.1 j then f (X.pos Y j (x, j_1, m)) else 0
  refine sum_lt fun b _ => (sum_pair _).trans (sum_lt fun y _ => ?_)
  --> b : ℕ;  x✝¹ : b < 16;  y : ℕ;  x✝ : y < Y.mu b
  --> ⊢ ∑ i ∈ range (X.win j b 16), f (∑ i ∈ range b, X.win j i 16 * Y.mu i + (i + X.win j b 16 * y)) = ∑ x ∈ X.all, if Tri (x, b, y).1.1 (x, b, y).2.1 j then f (X.pos Y j (x, b, y)) else 0
  rw [sum_all]
  --> ⊢ … = ∑ j_1 ∈ range 16, ∑ m ∈ range (X.mu j_1), if Tri ((j_1, m), b, y).1.1 ((j_1, m), b, y).2.1 j then f (X.pos Y j ((j_1, m), b, y)) else 0
  exact (sum_blocks ..).trans (sum_lt fun a _ => by dsimp only; split_ifs; /-> a : ℕ;  x✝ : a < 16;  h✝ : Tri a b j  ⊢ ∑ x ∈ range (X.mu a), f (… + ((∑ i ∈ range a, if Tri i b j then X.mu i else 0) + x + X.win j b 16 * y)) = ∑ x ∈ range (X.mu a), f (X.pos Y j ((a, x), b, y)) -/ exacts [rfl, by simp])

theorem emb_zero (h : ¬(m < X.mu j ∧ z ≤ 2 * j)) : X.emb j m z = 0 := funext fun σ =>
  (X.dep j m z (by simp +contextual [vals])).trans ((sum_mul_self_eq_zero_iff ..).1 ((X.ortho j m z j m z).trans (if_neg (by tauto))) (σ ·) (mem_univ _))

def fuse (p : (ℕ × ℕ) × ℕ × ℕ) (j z : ℕ) (σ τ : ℕ → U) : ℝ :=
  ∑ x ∈ range (2 * p.1.1 + 1), ∑ y ∈ range (2 * p.2.1 + 1), cg p.1.1 p.2.1 j x y z * (X.emb p.1.1 p.1.2 x σ * Y.emb p.2.1 p.2.2 y τ)

theorem emb_dep (h : ∀ v ∈ range X.n, σ v = τ v) (j m z : ℕ) : X.emb j m z σ = X.emb j m z τ := X.dep _ _ _ h
theorem emb_dep₂ (h : ∀ v ∈ range (X.n + Y.n), σ v = τ v) (j m z : ℕ) : X.emb j m z σ = X.emb j m z τ ∧ Y.emb j m z (shift X.n σ) = Y.emb j m z (shift X.n τ) :=
  ⟨X.dep _ _ _ (by labels), Y.dep _ _ _ fun _ l => h _ (by simpa using l)⟩

theorem fuse_ortho {p' j' z'} (h : p ∈ X.pairs Y j) (h' : p' ∈ X.pairs Y j') (hz : z ≤ 2 * j) (hz' : z' ≤ 2 * j') :
    ∑ i, ∑ k, X.fuse Y p j z (vals (range X.n) i) (vals (range Y.n) k) * X.fuse Y p' j' z' (vals (range X.n) i) (vals (range Y.n) k) = if p = p' ∧ j = j' ∧ z = z' then 1 else 0 := by
  rw [mem_pairs] at h h'
  --> h : p.1.2 < X.mu p.1.1 ∧ p.2.2 < Y.mu p.2.1 ∧ Tri p.1.1 p.2.1 j
  --> h' : p'.1.2 < X.mu p'.1.1 ∧ p'.2.2 < Y.mu p'.2.1 ∧ Tri p'.1.1 p'.2.1 j'
  have r (a b c d e f : ℝ) : a * (b * c) * (d * (e * f)) = a * d * (b * e) * (c * f) := by ring
  simp only [fuse, sum_mul_sum, r, sum_inward]
  --> ⊢ ∑ x ∈ range (2 * p.1.1 + 1), ∑ x_1 ∈ range (2 * p'.1.1 + 1), ∑ x_2 ∈ range (2 * p.2.1 + 1), ∑ k ∈ range (2 * p'.2.1 + 1), ∑ i, ∑ i_1, cg p.1.1 p.2.1 j x x_2 z * cg p'.1.1 p'.2.1 j' x_1 k z' * (X.emb p.1.1 p.1.2 x (vals (range X.n) i) * X.emb p'.1.1 p'.1.2 x_1 (vals (range X.n) i)) * (Y.emb p.2.1 p.2.2 x_2 (vals (range Y.n) i_1) * Y.emb p'.2.1 p'.2.2 k (vals (range Y.n) i_1)) = …
  simp only [← mul_sum univ, ← sum_mul univ, ortho]
  --> ⊢ (∑ x ∈ range (2 * p.1.1 + 1), ∑ x_1 ∈ range (2 * p'.1.1 + 1), ∑ x_2 ∈ range (2 * p.2.1 + 1), ∑ x_3 ∈ range (2 * p'.2.1 + 1), (cg p.1.1 p.2.1 j x x_2 z * cg p'.1.1 p'.2.1 j' x_1 x_3 z' * if x = x_1 ∧ p.1.2 = p'.1.2 ∧ p.1.1 = p'.1.1 ∧ p.1.2 < X.mu p.1.1 ∧ x ≤ 2 * p.1.1 then 1 else 0) * if x_2 = x_3 ∧ p.2.2 = p'.2.2 ∧ p.2.1 = p'.2.1 ∧ p.2.2 < Y.mu p.2.1 ∧ x_2 ≤ 2 * p.2.1 then 1 else 0) = …
  by_cases e : p = p'
  --> e : p = p'
  · subst e
    --> h' : p.1.2 < X.mu p.1.1 ∧ p.2.2 < Y.mu p.2.1 ∧ Tri p.1.1 p.2.1 j'
    --> ⊢ (∑ x ∈ range (2 * p.1.1 + 1), ∑ x_1 ∈ range (2 * p.1.1 + 1), ∑ x_2 ∈ range (2 * p.2.1 + 1), ∑ x_3 ∈ range (2 * p.2.1 + 1), (cg p.1.1 p.2.1 j x x_2 z * cg p.1.1 p.2.1 j' x_1 x_3 z' * if x = x_1 ∧ p.1.2 = p.1.2 ∧ p.1.1 = p.1.1 ∧ p.1.2 < X.mu p.1.1 ∧ x ≤ 2 * p.1.1 then 1 else 0) * if x_2 = x_3 ∧ p.2.2 = p.2.2 ∧ p.2.1 = p.2.1 ∧ … then 1 else 0) = if p = p ∧ j = j' ∧ z = z' then 1 else 0
    rw [ite_and, if_pos rfl, ← cg_ortho h.2.2 h'.2.2 hz hz']
    --> ⊢ … = ∑ x ∈ range (2 * p.1.1 + 1), ∑ y ∈ range (2 * p.2.1 + 1), cg p.1.1 p.2.1 j x y z * cg p.1.1 p.2.1 j' x y z'
    simp +contextual [ite_and, h, ← mem_range_succ_iff, -mem_range]
  --> e : ¬p = p'
  · rw [if_neg (by tauto)]
    --> ⊢ (∑ x ∈ range (2 * p.1.1 + 1), ∑ x_1 ∈ range (2 * p'.1.1 + 1), ∑ x_2 ∈ range (2 * p.2.1 + 1), ∑ x_3 ∈ range (2 * p'.2.1 + 1), (cg p.1.1 p.2.1 j x x_2 z * cg p'.1.1 p'.2.1 j' x_1 x_3 z' * if x = x_1 ∧ p.1.2 = p'.1.2 ∧ p.1.1 = p'.1.1 ∧ p.1.2 < X.mu p.1.1 ∧ x ≤ 2 * p.1.1 then 1 else 0) * if x_2 = x_3 ∧ p.2.2 = p'.2.2 ∧ p.2.1 = p'.2.1 ∧ p.2.2 < Y.mu p.2.1 ∧ x_2 ≤ 2 * p.2.1 then 1 else 0) = 0
    iterate 4 refine sum_eq_zero fun _ _ => ?_
    --> x✝⁶ : x✝⁷ ∈ range (2 * p.1.1 + 1);  x✝⁴ : x✝⁵ ∈ range (2 * p'.1.1 + 1)
    --> x✝² : x✝³ ∈ range (2 * p.2.1 + 1);  x✝ : x✝¹ ∈ range (2 * p'.2.1 + 1)
    --> ⊢ ((cg p.1.1 p.2.1 j x✝⁷ x✝³ z * cg p'.1.1 p'.2.1 j' x✝⁵ x✝¹ z' * if x✝⁷ = x✝⁵ ∧ p.1.2 = p'.1.2 ∧ p.1.1 = p'.1.1 ∧ p.1.2 < X.mu p.1.1 ∧ x✝⁷ ≤ 2 * p.1.1 then 1 else 0) * if x✝³ = x✝¹ ∧ p.2.2 = p'.2.2 ∧ p.2.1 = p'.2.1 ∧ p.2.2 < Y.mu p.2.1 ∧ x✝³ ≤ 2 * p.2.1 then 1 else 0) = 0
    simp only [Prod.ext_iff] at e
    --> e : ¬((p.1.1 = p'.1.1 ∧ p.1.2 = p'.1.2) ∧ p.2.1 = p'.2.1 ∧ p.2.2 = p'.2.2)
    split_ifs <;> first | omega | simp

def fused (j m z : ℕ) : Ten U := fun σ => if j < 16 ∧ m < X.before Y j 16 ∧ z ≤ 2 * j then X.fuse Y (X.dec Y j m) j z σ (shift X.n σ) else 0

theorem fused_ortho (j m z j' m' z' : ℕ) : ∑ i, X.fused Y j m z (vals (range (X.n + Y.n)) i) * X.fused Y j' m' z' (vals (range (X.n + Y.n)) i)
    = if z = z' ∧ m = m' ∧ j = j' ∧ m < (if j < 16 then X.before Y j 16 else 0) ∧ z ≤ 2 * j then 1 else 0 := by
  simp only [fused, ite_zero_mul_ite_zero, sum_ite_irrel, sum_const_zero]
  --> ⊢ (if (j < 16 ∧ m < X.before Y j 16 ∧ z ≤ 2 * j) ∧ j' < 16 ∧ m' < X.before Y j' 16 ∧ z' ≤ 2 * j' then ∑ x, X.fuse Y (X.dec Y j m) j z (vals (range (X.n + Y.n)) x) (shift X.n (vals (range (X.n + Y.n)) x)) * X.fuse Y (X.dec Y j' m') j' z' (vals (range (X.n + Y.n)) x) (shift X.n (vals (range (X.n + Y.n)) x)) else 0) = …
  refine ite_eq_iff'.2 ⟨fun ⟨⟨a, b, c⟩, _, b', c'⟩ => ?_, fun h => (if_neg (by grind)).symm⟩
  --> x✝ : (j < 16 ∧ m < X.before Y j 16 ∧ z ≤ 2 * j) ∧ j' < 16 ∧ m' < X.before Y j' 16 ∧ z' ≤ 2 * j'
  --> a : j < 16;  b : m < X.before Y j 16;  c : z ≤ 2 * j;  left✝ : j' < 16;  b' : m' < X.before Y j' 16
  --> c' : z' ≤ 2 * j'
  --> ⊢ ∑ x, X.fuse Y (X.dec Y j m) j z (vals (range (X.n + Y.n)) x) (shift X.n (vals (range (X.n + Y.n)) x)) * X.fuse Y (X.dec Y j' m') j' z' (vals (range (X.n + Y.n)) x) (shift X.n (vals (range (X.n + Y.n)) x)) = if z = z' ∧ m = m' ∧ j = j' ∧ (m < if j < 16 then X.before Y j 16 else 0) ∧ z ≤ 2 * j then 1 else 0
  have x := (X.codes Y j).right b
  --> x : invFunOn (X.pos Y j) (↑(X.pairs Y j)) m ∈ X.pairs Y j ∧ X.pos Y j (invFunOn (X.pos Y j) (↑(X.pairs Y j)) m) = m
  have y := (X.codes Y j').right b'
  --> y : invFunOn (X.pos Y j') (↑(X.pairs Y j')) m' ∈ X.pairs Y j' ∧ X.pos Y j' (invFunOn (X.pos Y j') (↑(X.pairs Y j')) m') = m'
  rw [sum_append (fun σ τ => X.fuse Y _ j z σ τ * X.fuse Y _ j' z' σ τ) (fun _ _ _ h => by simp only [fuse, X.emb_dep h]) fun _ _ _ h => by simp only [fuse, Y.emb_dep h]]
  --> ⊢ ∑ i, ∑ k, X.fuse Y (X.dec Y j m) j z (vals (range X.n) i) (vals (range Y.n) k) * X.fuse Y (X.dec Y j' m') j' z' (vals (range X.n) i) (vals (range Y.n) k) = …
  exact (X.fuse_ortho Y x.1 y.1 c c').trans (if_congr (by grind) rfl rfl)

def node : Space U := ⟨_, _, _, fun h => (ite_ne_right_iff.1 h.ne_bot).1, fun j m z σ τ h => by simp only [fused, fuse, X.emb_dep₂ Y h], X.fused_ortho Y⟩

theorem node_mu (h : j < 16) : (X.node Y).mu j = X.before Y j 16 := if_pos h
theorem node_emb (hj : j < 16) (h : p ∈ X.pairs Y j) (hz : z ≤ 2 * j) : (X.node Y).emb j (X.pos Y j p) z σ = X.fuse Y p j z σ (shift X.n σ) :=
  have ⟨a, b⟩ := (X.codes Y j).left h
  (if_pos ⟨hj, a, hz⟩).trans (by rw [dec, b])

def unit : Space U where
  n := 0
  mu j := if j = 0 then 1 else 0
  emb j m z _ := if j = 0 ∧ m = 0 ∧ z = 0 then 1 else 0
  top h := by split_ifs at h <;> omega
  dep _ _ _ _ _ _ := rfl
  ortho j m z j' m' z' := by
    --> ⊢ (∑ i, (if j = 0 ∧ m = 0 ∧ z = 0 then 1 else 0) * if j' = 0 ∧ m' = 0 ∧ z' = 0 then 1 else 0) = if z = z' ∧ m = m' ∧ j = j' ∧ (m < if j = 0 then 1 else 0) ∧ z ≤ 2 * j then 1 else 0
    have := Nm.none (U := U) (S := range 0) (by simp)
    --> this : Subsingleton (↥(range 0) → U)
    rw [Fintype.sum_subsingleton _ default, ite_zero_mul_ite_zero, mul_one]
    --> ⊢ (if (j = 0 ∧ m = 0 ∧ z = 0) ∧ j' = 0 ∧ m' = 0 ∧ z' = 0 then 1 else 0) = …
    exact if_congr (by split_ifs <;> omega) rfl rfl

theorem node_unit : X.node unit = X := by
  have w j n : X.win j 0 n = if j < n then X.mu j else 0 := by simp [win, show ∀ a, Tri a 0 j ↔ a = j by unfold Tri; /-> ⊢ ∀ (a : ℕ), a ≤ 0 + j ∧ 0 ≤ j + a ∧ j ≤ a + 0 ↔ a = j -/ omega]
  have b j : X.before unit j 16 = X.mu j := by have := @X.top j 0; simp [before, unit, w]; /-> this : 0 < X.mu j → j < 16  ⊢ 16 ≤ j → 0 = X.mu j -/ omega
  have e : (X.node unit).mu = X.mu := funext fun j => by have := @X.top j 0; simp [node, b]; /-> j : ℕ;  this : 0 < X.mu j → j < 16  ⊢ 16 ≤ j → 0 = X.mu j -/ omega
  suffices (X.node unit).emb = X.emb by cases X; unfold node; congr
  ext j m z σ
  --> j m z : ℕ;  σ : ℕ → U  ⊢ (X.node unit).emb j m z σ = X.emb j m z σ
  by_cases h : m < X.mu j ∧ z ≤ 2 * j
  --> h : m < X.mu j ∧ z ≤ 2 * j
  · convert X.node_emb unit (p := ((j, m), 0, 0)) (σ := σ) (X.top h.1) (by simp [mem_pairs, unit, Tri, h]) h.2
    --> ⊢ m = X.pos unit j ((j, m), 0, 0)
    · simp [pos, before, w]
    --> ⊢ X.emb j m z σ = X.fuse unit ((j, m), 0, 0) j z σ (shift X.n σ)
    · simp only [fuse, Nat.mul_zero, Nat.zero_add, sum_range_one]
      --> ⊢ X.emb j m z σ = ∑ x ∈ range (2 * j + 1), cg j 0 j x 0 z * (X.emb j m x σ * unit.emb 0 0 0 (shift X.n σ))
      rw [sum_lt fun x hx => by rw [cg_unit (by omega)]]
      --> ⊢ X.emb j m z σ = ∑ i ∈ range (2 * j + 1), (if i = z then 1 else 0) * (X.emb j m i σ * unit.emb 0 0 0 (shift X.n σ))
      simp [unit, h]
  --> h : ¬(m < X.mu j ∧ z ≤ 2 * j)
  · rw [X.emb_zero h, emb_zero _ (by rwa [e])]

def Supp (σ : ℕ → U) : Prop := ∃ j m z, X.emb j m z σ ≠ 0
theorem Supp.node {X Y : Space U} (h : (X.node Y).Supp σ) : X.Supp σ ∧ Y.Supp (shift X.n σ) := by
  unfold Supp at *
  --> h : ∃ j m z, (X.node Y).emb j m z σ ≠ 0
  --> ⊢ (∃ j m z, X.emb j m z σ ≠ 0) ∧ ∃ j m z, Y.emb j m z (shift X.n σ) ≠ 0
  constructor <;> contrapose! h <;> simp [Space.node, fused, fuse, h]

def bond (j c r : ℕ) (σ τ : ℕ → U) : ℝ := ∑ z ∈ range (2 * j + 1), X.emb j c z σ * Y.emb j r z τ
def bil (d : ℕ → ℕ → ℝ) (σ τ : ℕ → U) : ℝ := ∑ j ∈ range 16, ∑ r ∈ range (Y.mu j), ∑ c ∈ range (X.mu j), d j (c + X.mu j * r) * X.bond Y j c r σ τ
def atom (d : ℕ → ℕ → ℝ) : Ten U := fun σ => X.bil Y d σ (shift X.n σ)
def norm (d : ℕ → ℕ → ℝ) : ℝ := √(∑ j ∈ range 16, (2 * j + 1) * ∑ i ∈ range (X.mu j * Y.mu j), d j i ^ 2)
def times (a b : ℕ → ℕ → ℝ) (j i : ℕ) : ℝ := ∑ k ∈ range (X.mu j), a j (k + X.mu j * (i / Y.mu j)) * b j (k + X.mu j * (i % Y.mu j))

variable {X Y} {K : Space U} {a b : ℕ → ℕ → ℝ} {u v : ℝ}

theorem atom_ne (h : X.atom Y a σ ≠ 0) : X.Supp σ ∧ Y.Supp (shift X.n σ) := by
  unfold Supp
  --> ⊢ (∃ j m z, X.emb j m z σ ≠ 0) ∧ ∃ j m z, Y.emb j m z (shift X.n σ) ≠ 0
  constructor <;> contrapose! h <;> simp [atom, bil, bond, h]
theorem atom_dep : Dep (range (X.n + Y.n)) (X.atom Y a) := fun _ _ h => by simp only [atom, bil, bond, X.emb_dep₂ Y h]
theorem bil_dep {σ' τ'} (x : ∀ v ∈ range X.n, σ v = σ' v) (y : ∀ v ∈ range Y.n, τ v = τ' v) : X.bil Y a σ τ = X.bil Y a σ' τ' :=
  sum_lt fun _ _ => sum_lt fun _ _ => sum_lt fun _ _ => congrArg _ (sum_lt fun _ _ => congrArg₂ _ (X.emb_dep x ..) (Y.emb_dep y ..))
theorem atom_congr (h : ∀ j < 16, ∀ i < X.mu j * Y.mu j, a j i = b j i) : X.atom Y a = X.atom Y b := by
  unfold atom bil
  --> ⊢ (fun σ => ∑ j ∈ range 16, ∑ r ∈ range (Y.mu j), ∑ c ∈ range (X.mu j), a j (c + X.mu j * r) * X.bond Y j c r σ (shift X.n σ)) = fun σ => ∑ j ∈ range 16, ∑ r ∈ range (Y.mu j), ∑ c ∈ range (X.mu j), b j (c + X.mu j * r) * X.bond Y j c r σ (shift X.n σ)
  exact funext fun _ => sum_lt fun j hj => sum_lt fun _ r => sum_lt fun _ c => by rw [h j hj _ (pair_lt c r)]
theorem atom_add : X.atom Y (a + b) = X.atom Y a + X.atom Y b := by ext; /-> x✝ : ℕ → U  ⊢ X.atom Y (a + b) x✝ = (X.atom Y a + X.atom Y b) x✝ -/ simp only [atom, bil, Pi.add_apply, add_mul, sum_add_distrib]
theorem atom_sub : X.atom Y (a - b) = X.atom Y a - X.atom Y b := by rw [eq_sub_iff_add_eq, ← atom_add, sub_add_cancel]

theorem bil_times : ∑ i, K.bil Y a (vals (range K.n) i) τ * K.bil X b (vals (range K.n) i) σ = X.bil Y (K.times X a b) σ τ := by
  have e j k r j' k' c (h : k ∈ range (K.mu j)) :
      ∑ i, K.bond Y j k r (vals (range K.n) i) τ * K.bond X j' k' c (vals (range K.n) i) σ = if j = j' then if k = k' then X.bond Y j c r σ τ else 0 else 0 := by
    simp only [bond, sum_mul_sum, sum_inward, mul_mul_mul_comm _ (Y.emb _ _ _ τ), ← sum_mul univ, ortho]
    --> ⊢ ∑ x ∈ range (2 * j + 1), ∑ x_1 ∈ range (2 * j' + 1), (if x = x_1 ∧ k = k' ∧ j = j' ∧ k < K.mu j ∧ x ≤ 2 * j then 1 else 0) * (Y.emb j r x τ * X.emb j' c x_1 σ) = if j = j' then if k = k' then ∑ z ∈ range (2 * j + 1), X.emb j c z σ * Y.emb j r z τ else 0 else 0
    split_ifs <;> simp +contextual [ite_and, ← mem_range_succ_iff, -mem_range, *]
    --> h✝¹ : j = j';  h✝ : k = k'
    --> ⊢ (if k' < K.mu j' then ∑ x ∈ range (2 * j' + 1), Y.emb j' r x τ * X.emb j' c x σ else 0) = ∑ x ∈ range (2 * j' + 1), X.emb j' c x σ * Y.emb j' r x τ
    simp_all [mul_comm]
  have r {I : Type} [Fintype I] (a b : ℝ) (f g : I → ℝ) : ∑ i, a * f i * (b * g i) = a * b * ∑ i, f i * g i := by simp only [mul_sum, mul_mul_mul_comm]
  have s {I : Type} [Fintype I] n m (f g : I → ℕ → ℝ) : ∑ i, (∑ k ∈ range n, f i k) * ∑ l ∈ range m, g i l = ∑ k ∈ range n, ∑ l ∈ range m, ∑ i, f i k * g i l := by
    simp only [sum_mul_sum, sum_inward]
  unfold bil
  --> ⊢ ∑ i, (∑ j ∈ range 16, ∑ r ∈ range (Y.mu j), ∑ c ∈ range (K.mu j), a j (c + K.mu j * r) * K.bond Y j c r (vals (range K.n) i) τ) * ∑ j ∈ range 16, ∑ r ∈ range (X.mu j), ∑ c ∈ range (K.mu j), b j (c + K.mu j * r) * K.bond X j c r (vals (range K.n) i) σ = ∑ j ∈ range 16, ∑ r ∈ range (Y.mu j), ∑ c ∈ range (X.mu j), K.times X a b j (c + X.mu j * r) * X.bond Y j c r σ τ
  simp only [↓s, ↓r]
  --> ⊢ ∑ x ∈ range 16, ∑ x_1 ∈ range 16, ∑ x_2 ∈ range (Y.mu x), ∑ x_3 ∈ range (X.mu x_1), ∑ x_4 ∈ range (K.mu x), ∑ x_5 ∈ range (K.mu x_1), a x (x_4 + K.mu x * x_2) * b x_1 (x_5 + K.mu x_1 * x_3) * ∑ i, K.bond Y x x_4 x_2 (vals (range K.n) i) τ * K.bond X x_1 x_5 x_3 (vals (range K.n) i) σ = …
  simp +contextual only [e, mul_ite, mul_zero, sum_ite_irrel, sum_const_zero, sum_ite_eq, if_true]
  --> ⊢ ∑ x ∈ range 16, ∑ x_1 ∈ range (Y.mu x), ∑ x_2 ∈ range (X.mu x), ∑ x_3 ∈ range (K.mu x), a x (x_3 + K.mu x * x_1) * b x (x_3 + K.mu x * x_2) * X.bond Y x x_2 x_1 σ τ = …
  exact sum_lt fun j _ => sum_lt fun r _ => sum_lt fun c h => by simp only [times, pair_div h, sum_mul]

theorem atom_hs {R} : Nm 12 (range (X.n + Y.n)) R (X.atom Y a) u ↔ X.norm Y a ≤ u := by
  rw [Nm.hs_iff atom_dep, norm, Real.sqrt_le_iff]
  --> ⊢ 0 ≤ u ∧ ∑ i, X.atom Y a (vals (range (X.n + Y.n)) i) ^ 2 ≤ u ^ 2 ↔ 0 ≤ u ∧ ∑ j ∈ range 16, (2 * ↑j + 1) * ∑ i ∈ range (X.mu j * Y.mu j), a j i ^ 2 ≤ u ^ 2
  congr! 2
  --> ⊢ ∑ i, X.atom Y a (vals (range (X.n + Y.n)) i) ^ 2 = ∑ j ∈ range 16, (2 * ↑j + 1) * ∑ i ∈ range (X.mu j * Y.mu j), a j i ^ 2
  refine (sum_append (X.bil Y a · · ^ 2) (fun _ _ _ h => congrArg (· ^ 2) (bil_dep h (by simp))) fun _ _ _ h => congrArg (· ^ 2) (bil_dep (by simp) h)).trans (sum_comm.trans ?_)
  --> ⊢ ∑ y, ∑ x, X.bil Y a (vals (range X.n) x) (vals (range Y.n) y) ^ 2 = …
  simp only [sq, bil_times]
  --> ⊢ ∑ x, Y.bil Y (X.times Y a a) (vals (range Y.n) x) (vals (range Y.n) x) = ∑ x ∈ range 16, (2 * ↑x + 1) * ∑ x_1 ∈ range (X.mu x * Y.mu x), a x x_1 * a x x_1
  simp only [bil, bond, sum_inward, ← mul_sum univ, ortho, sum_pair, mul_sum _ _ (2 * _ + 1 : ℝ)]
  --> ⊢ (∑ x ∈ range 16, ∑ x_1 ∈ range (Y.mu x), ∑ x_2 ∈ range (Y.mu x), X.times Y a a x (x_2 + Y.mu x * x_1) * ∑ x_3 ∈ range (2 * x + 1), if True ∧ x_2 = x_1 ∧ True ∧ x_2 < Y.mu x ∧ x_3 ≤ 2 * x then 1 else 0) = ∑ x ∈ range 16, ∑ x_1 ∈ range (Y.mu x), ∑ i ∈ range (X.mu x), (2 * ↑x + 1) * (a x (i + X.mu x * x_1) * a x (i + X.mu x * x_1))
  refine sum_lt fun j _ => sum_lt fun r h => ?_
  --> j : ℕ;  x✝ : j < 16;  r : ℕ;  h : r < Y.mu j
  --> ⊢ (∑ x ∈ range (Y.mu j), X.times Y a a j (x + Y.mu j * r) * ∑ x_1 ∈ range (2 * j + 1), if True ∧ x = r ∧ True ∧ x < Y.mu j ∧ x_1 ≤ 2 * j then 1 else 0) = ∑ i ∈ range (X.mu j), (2 * ↑j + 1) * (a j (i + X.mu j * r) * a j (i + X.mu j * r))
  simp +contextual [ite_and, ← mem_range_succ_iff, -mem_range, mem_range.2 h, h, times, pair_div h, ← mul_sum, Nat.mod_eq_of_lt h]
  --> ⊢ (∑ x ∈ range (X.mu j), a j (x + X.mu j * r) * a j (x + X.mu j * r)) * (2 * ↑j + 1) = (2 * ↑j + 1) * ∑ i ∈ range (X.mu j), a j (i + X.mu j * r) * a j (i + X.mu j * r)
  exact mul_comm _ (2 * j + 1 : ℝ)

theorem norm_le (u0 : 0 ≤ u) (h : ∀ j < 16, ∀ i < X.mu j * Y.mu j, |a j i| ≤ u * b j i) : X.norm Y a ≤ u * X.norm Y b := by
  rw [norm, norm, ← Real.sqrt_sq u0, ← Real.sqrt_mul (sq_nonneg u), mul_sum]
  --> ⊢ √(∑ j ∈ range 16, (2 * ↑j + 1) * ∑ i ∈ range (X.mu j * Y.mu j), a j i ^ 2) ≤ √(∑ i ∈ range 16, u ^ 2 * ((2 * ↑i + 1) * ∑ i_1 ∈ range (X.mu i * Y.mu i), b i i_1 ^ 2))
  refine Real.sqrt_le_sqrt (sum_le_sum fun j hj => ?_)
  --> j : ℕ;  hj : j ∈ range 16  ⊢ … ≤ u ^ 2 * ((2 * ↑j + 1) * ∑ i ∈ range (X.mu j * Y.mu j), b j i ^ 2)
  rw [mul_left_comm, mul_sum _ _ (u ^ 2)]
  --> ⊢ … ≤ (2 * ↑j + 1) * ∑ i ∈ range (X.mu j * Y.mu j), u ^ 2 * b j i ^ 2
  gcongr _ * ∑ i ∈ _, ?_ with i hi
  --> i : ℕ;  hi : i ∈ range (X.mu j * Y.mu j)  ⊢ a j i ^ 2 ≤ u ^ 2 * b j i ^ 2
  grw [← mul_pow, ← sq_abs, h j (mem_range.1 hj) i (mem_range.1 hi)]
theorem norm_add : X.norm Y (a + b) ≤ X.norm Y a + X.norm Y b := (atom_hs (R := ∅)).1 (((atom_hs.2 le_rfl).add (atom_hs.2 le_rfl)).congr atom_add)

theorem atom_times {α β γ : ℕ ≃ ℕ} {A B : Finset ℕ} (x : Maps α (range (K.n + Y.n)) A) (y : Maps β (range (K.n + X.n)) B)
    (k : ∀ i < K.n, β i = α i) (r : ∀ i < Y.n, α (K.n + i) = γ (X.n + i)) (c : ∀ i < X.n, β (K.n + i) = γ i) :
    tmul A B (perm α (K.atom Y a)) (perm β (K.atom X b)) = perm γ (X.atom Y (K.times X a b)) := by
  have m : Maps α (range K.n) (A ∩ B) := fun v => by
    --> v : ℕ  ⊢ α v ∈ A ∩ B ↔ v ∈ range K.n
    obtain ⟨w, e⟩ := β.surjective (α v)
    --> w : ℕ;  e : β w = α v
    rw [mem_inter, x, ← e, y]
    --> ⊢ v ∈ range (K.n + Y.n) ∧ w ∈ range (K.n + X.n) ↔ v ∈ range K.n
    have p (h : v < K.n) := β.injective (e.trans (k v h).symm)
    --> p : v < K.n → w = v
    have q (h : w < K.n) := α.injective (e.symm.trans (k w h))
    --> q : w < K.n → v = w
    have s (a : K.n ≤ v) (b : K.n ≤ w) (h : v - K.n < Y.n) (h' : w - K.n < X.n) : w - K.n = X.n + (v - K.n) :=
      γ.injective (by rw [← r _ h, ← c _ h', Nat.add_sub_of_le a, Nat.add_sub_of_le b, e])
    simp only [mem_range]
    --> ⊢ v < K.n + Y.n ∧ w < K.n + X.n ↔ v < K.n
    omega
  have m' i : β (K.n + i) ∉ A ∩ B := fun h => by
    --> i : ℕ;  h : β (K.n + i) ∈ A ∩ B  ⊢ False
    obtain ⟨w, e⟩ := α.surjective (β (K.n + i))
    --> w : ℕ;  e : α w = β (K.n + i)
    rw [← e, m, mem_range] at h
    --> h : w < K.n
    have := β.injective ((k w h).trans e)
    --> this : w = K.n + i
    omega
  ext σ
  --> σ : ℕ → U
  --> ⊢ tmul A B (perm (⇑α) (K.atom Y a)) (perm (⇑β) (K.atom X b)) σ = perm (⇑γ) (X.atom Y (K.times X a b)) σ
  rw [((enum _).perm α m).tmul, perm, atom, ← bil_times]
  --> ⊢ ∑ i, (perm (⇑α) (K.atom Y a) * perm (⇑β) (K.atom X b)) (ov (A ∩ B) (fun v => vals (range K.n) i (α.symm v)) σ) = ∑ i, K.bil Y a (vals (range K.n) i) (shift X.n fun v => σ (γ v)) * K.bil X b (vals (range K.n) i) fun v => σ (γ v)
  generalize A ∩ B = S at *
  --> S : Finset ℕ;  m : Maps (⇑α) (range K.n) S;  m' : ∀ (i : ℕ), β (K.n + i) ∉ S  ⊢ ∑ i, … (ov S … σ) = …
  refine sum_congr rfl fun i _ => congrArg₂ (· * ·) (bil_dep ?_ fun v h => (if_neg (by simp [m _])).trans ?_) (bil_dep ?_ fun v h => (if_neg (m' v)).trans ?_)
  --> i : ↥(range K.n) → U;  x✝ : i ∈ univ
  --> ⊢ ∀ v ∈ range K.n, ov S (fun v => vals (range K.n) i (α.symm v)) σ (α v) = vals (range K.n) i v
  exacts [by simp +contextual [ov, m _], congrArg σ (r v (mem_range.1 h)), by simp +contextual [ov, m _, k], congrArg σ (c v (mem_range.1 h))]

end Space

abbrev Quad (U : Type) [Fintype U] [Inhabited U] := Fin 4 → Space U
abbrev Joins (p : Fin 4 → ℕ × ℕ) (j : ℕ) : Prop := Tri (p 0).1 (p 1).1 j ∧ Tri (p 2).1 (p 3).1 j

namespace Quad
variable (X : Quad U) (π : Equiv.Perm (Fin 4))

def col := (X 0).node (X 1)
def row := (X 2).node (X 3)
def all := Fintype.piFinset fun i => (X i).all
def pos (j : ℕ) (p : Fin 4 → ℕ × ℕ) : ℕ := (X 0).pos (X 1) j (p 0, p 1) + X.col.mu j * (X 2).pos (X 3) j (p 2, p 3)
def dec (j : ℕ) := invFunOn (X.pos j) (X.all.filter (Joins · j))
def off : Fin 4 → ℕ := ![0, (X 0).n, X.col.n, X.col.n + (X 2).n]
def Small : Prop := ∀ p ∈ X.all, (p 0).1 + (p 1).1 < 16

theorem codes (h : j < 16) : Codes (X.all.filter (Joins · j)) (X.col.mu j * X.row.mu j) (X.pos j) := fun f => by
  --> ⊢ ∑ i ∈ range (X.col.mu j * X.row.mu j), f i = ∑ p ∈ X.all with Joins p j, f (X.pos j p)
  have c (X Y : Space U) := X.node_mu Y h ▸ X.codes Y j
  --> c : ∀ (X Y : Space U), Codes (X.pairs Y j) ((X.node Y).mu j) (X.pos Y j)
  rw [sum_pair, sum_filter, all, sum_pi4]
  --> ⊢ ∑ j_1 ∈ range (X.row.mu j), ∑ i ∈ range (X.col.mu j), f (i + X.col.mu j * j_1) = ∑ c ∈ (X 2).all, ∑ d ∈ (X 3).all, ∑ a ∈ (X 0).all, ∑ b ∈ (X 1).all, if Joins ![a, b, c, d] j then f (X.pos j ![a, b, c, d]) else 0
  simp only [col, row, c _ _ _, Space.pairs, sum_filter, sum_product, ite_sum_zero, ← ite_and]
  --> ⊢ (∑ x ∈ (X 2).all, ∑ x_1 ∈ (X 3).all, ∑ x_2 ∈ (X 0).all, ∑ x_3 ∈ (X 1).all, if Tri x.1 x_1.1 j ∧ Tri x_2.1 x_3.1 j then f ((X 0).pos (X 1) j (x_2, x_3) + ((X 0).node (X 1)).mu j * (X 2).pos (X 3) j (x, x_1)) else 0) = …
  iterate 4 refine sum_congr rfl fun _ _ => ?_
  --> x✝⁷ : ℕ × ℕ;  x✝⁶ : x✝⁷ ∈ (X 2).all;  x✝⁵ : ℕ × ℕ;  x✝⁴ : x✝⁵ ∈ (X 3).all;  x✝³ : ℕ × ℕ
  --> x✝² : x✝³ ∈ (X 0).all;  x✝¹ : ℕ × ℕ;  x✝ : x✝¹ ∈ (X 1).all
  --> ⊢ (if Tri x✝⁷.1 x✝⁵.1 j ∧ Tri x✝³.1 x✝¹.1 j then f ((X 0).pos (X 1) j (x✝³, x✝¹) + ((X 0).node (X 1)).mu j * (X 2).pos (X 3) j (x✝⁷, x✝⁵)) else 0) = if Joins ![x✝³, x✝¹, x✝⁷, x✝⁵] j then f (X.pos j ![x✝³, x✝¹, x✝⁷, x✝⁵]) else 0
  exact if_congr and_comm rfl rfl

def basis (τ : Fin 4 → ℕ → U) (p : Fin 4 → ℕ × ℕ) (j : ℕ) : ℝ :=
  ∑ x ∈ Fintype.piFinset fun i => range (2 * (p i).1 + 1), four (Prod.fst ∘ p) j x * ∏ i, (X i).emb (p i).1 (p i).2 (x i) (τ i)

theorem sum_entries (f : ℕ → ℕ → ℝ) : ∑ j ∈ range 16, ∑ i ∈ range (X.col.mu j * X.row.mu j), f j i = ∑ p ∈ X.all, ∑ j ∈ range 16 with Joins p j, f j (X.pos j p) :=
  (sum_lt fun _ h => X.codes h _).trans (sum_comm' (by simp only [mem_filter]; /-> ⊢ ∀ (x : ℕ) (y : Fin 4 → ℕ × ℕ), x ∈ range 16 ∧ y ∈ X.all ∧ Joins y x ↔ (x ∈ range 16 ∧ Joins y x) ∧ y ∈ X.all -/ tauto))

theorem atom_eq (d : ℕ → ℕ → ℝ) : X.col.atom X.row d σ = ∑ p ∈ X.all, ∑ j ∈ range 16 with Joins p j, d j (X.pos j p) * X.basis (fun i => shift (X.off i) σ) p j := by
  refine Eq.trans (sum_lt fun j _ => ?_) ((X.sum_entries fun j i => d j i * X.col.bond X.row j (i % X.col.mu j) (i / X.col.mu j) σ (shift X.col.n σ)).trans
    (sum_congr rfl fun p hp => sum_congr rfl fun j hj => congrArg _ ?_))
  --> j : ℕ;  x✝ : j < 16
  --> ⊢ ∑ r ∈ range (X.row.mu j), ∑ c ∈ range (X.col.mu j), d j (c + X.col.mu j * r) * X.col.bond X.row j c r σ (shift X.col.n σ) = ∑ i ∈ range (X.col.mu j * X.row.mu j), d j i * X.col.bond X.row j (i % X.col.mu j) (i / X.col.mu j) σ (shift X.col.n σ)
  · rw [sum_pair]
    --> ⊢ … = ∑ j_1 ∈ range (X.row.mu j), ∑ i ∈ range (X.col.mu j), d j (i + X.col.mu j * j_1) * X.col.bond X.row j ((i + X.col.mu j * j_1) % X.col.mu j) ((i + X.col.mu j * j_1) / X.col.mu j) σ (shift X.col.n σ)
    exact sum_lt fun _ _ => sum_lt fun _ h => by simp only [pair_div h]
  --> p : Fin 4 → ℕ × ℕ;  hp : p ∈ X.all;  j : ℕ;  hj : j ∈ {j ∈ range 16 | Joins p j}
  --> ⊢ X.col.bond X.row j (X.pos j p % X.col.mu j) (X.pos j p / X.col.mu j) σ (shift X.col.n σ) = …
  simp only [all, Fintype.mem_piFinset, Space.mem_all, mem_filter, mem_range] at hp hj
  --> hp : ∀ (a : Fin 4), (p a).2 < (X a).mu (p a).1;  hj : j < 16 ∧ Joins p j
  have a : (p 0, p 1) ∈ (X 0).pairs (X 1) j := (Space.mem_pairs ..).2 ⟨hp 0, hp 1, hj.2.1⟩
  have b : (p 2, p 3) ∈ (X 2).pairs (X 3) j := (Space.mem_pairs ..).2 ⟨hp 2, hp 3, hj.2.2⟩
  have l : _ < X.col.mu j := ((Space.codes _ _ _).left a).1.trans_eq (Space.node_mu _ _ hj.1).symm
  --> l : (X 0).pos (X 1) j (p 0, p 1) < X.col.mu j
  simp only [pos, pair_div l, basis, four, sum_mul]
  --> ⊢ X.col.bond X.row j ((X 0).pos (X 1) j (p 0, p 1)) ((X 2).pos (X 3) j (p 2, p 3)) σ (shift X.col.n σ) = ∑ x ∈ Fintype.piFinset fun i => range (2 * (p i).1 + 1), ∑ i ∈ range (2 * j + 1), cg ((Prod.fst ∘ p) 0) ((Prod.fst ∘ p) 1) j (x 0) (x 1) i * cg ((Prod.fst ∘ p) 2) ((Prod.fst ∘ p) 3) j (x 2) (x 3) i * ∏ x_1, (X x_1).emb (p x_1).1 (p x_1).2 (x x_1) (shift (X.off x_1) σ)
  rw [sum_comm]
  --> ⊢ … = ∑ y ∈ range (2 * j + 1), ∑ x ∈ …, cg ((Prod.fst ∘ p) 0) ((Prod.fst ∘ p) 1) j (x 0) (x 1) y * cg ((Prod.fst ∘ p) 2) ((Prod.fst ∘ p) 3) j (x 2) (x 3) y * …
  refine sum_lt fun z _ => ?_
  --> z : ℕ;  x✝ : z < 2 * j + 1
  --> ⊢ X.col.emb j ((X 0).pos (X 1) j (p 0, p 1)) z σ * X.row.emb j ((X 2).pos (X 3) j (p 2, p 3)) z (shift X.col.n σ) = ∑ x ∈ …, cg ((Prod.fst ∘ p) 0) ((Prod.fst ∘ p) 1) j (x 0) (x 1) z * cg ((Prod.fst ∘ p) 2) ((Prod.fst ∘ p) 3) j (x 2) (x 3) z * …
  rw [col, row, Space.node_emb _ _ hj.1 a (by omega), Space.node_emb _ _ hj.1 b (by omega), sum_pi4, mul_comm, Space.fuse]
  simp only [sum_mul]
  simp only [Space.fuse, mul_sum]
  iterate 4 refine sum_lt fun _ _ => ?_
  --> x✝⁶ : x✝⁷ < 2 * (p 2).1 + 1;  x✝⁴ : x✝⁵ < 2 * (p 3).1 + 1;  x✝² : x✝³ < 2 * (p 0).1 + 1
  --> x✝ : x✝¹ < 2 * (p 1).1 + 1  ⊢ (long)
  unfold shift
  simp [Fin.prod_univ_four, off, col, add_assoc]
  ring

def gather (c : (Fin 4 → ℕ × ℕ) → ℕ → ℕ → ℝ) (a : ℕ → ℕ → ℝ) (j i : ℕ) : ℝ :=
  ∑ e ∈ range 16 with Joins (X.dec j i ∘ π) e, c (X.dec j i) j e * a e (pos (X ∘ π) e (X.dec j i ∘ π))

variable {X π} {a : ℕ → ℕ → ℝ}

theorem dec_pos {p} (hp : p ∈ X.all) (hj : j ∈ (range 16).filter (Joins p)) : X.dec j (X.pos j p) = p := by
  rw [mem_filter, mem_range] at hj
  --> hj : j < 16 ∧ Joins p j
  exact ((X.codes hj.1).left (mem_filter.2 ⟨hp, hj.2⟩)).2

theorem atom_gather (s : X.Small) (hq : ∀ i : Fin 4, pd q i = π i) (h : ∀ i, ∀ v < (X (π i)).n, σ (off (X ∘ π) i + v) = τ (X.off (π i) + v)) :
    (col (X ∘ π)).atom (row (X ∘ π)) a σ = X.col.atom X.row (X.gather π (fun p => coef q (p 0).1 (p 1).1 (p 2).1 (p 3).1) a) τ := by
  rw [atom_eq, atom_eq]
  --> ⊢ ∑ p ∈ all (X ∘ ⇑π), ∑ j ∈ range 16 with Joins p j, a j (pos (X ∘ ⇑π) j p) * basis (X ∘ ⇑π) (fun i => shift (off (X ∘ ⇑π) i) σ) p j = ∑ p ∈ X.all, ∑ j ∈ range 16 with Joins p j, X.gather π … a j (X.pos j p) * X.basis (fun i => shift (X.off i) τ) p j
  refine (sum_pi_perm π (fun i => (X i).all) _).trans (sum_congr rfl fun p hp => ?_)
  --> p : Fin 4 → ℕ × ℕ;  hp : p ∈ X.all
  --> ⊢ ∑ j ∈ range 16 with Joins (p ∘ ⇑π) j, a j (pos (X ∘ ⇑π) j (p ∘ ⇑π)) * basis (X ∘ ⇑π) (fun i => shift (off (X ∘ ⇑π) i) σ) (p ∘ ⇑π) j = …
  simp +contextual only [gather, dec_pos hp, sum_mul]
  --> ⊢ … = ∑ x ∈ range 16 with Joins p x, ∑ i ∈ range 16 with Joins (p ∘ ⇑π) i, coef q (p 0).1 (p 1).1 (p 2).1 (p 3).1 x i * a i (pos (X ∘ ⇑π) i (p ∘ ⇑π)) * X.basis (fun i => shift (X.off i) τ) p x
  rw [sum_comm]
  --> ⊢ … = ∑ y ∈ range 16 with Joins (p ∘ ⇑π) y, ∑ x ∈ range 16 with Joins p x, coef q (p 0).1 (p 1).1 (p 2).1 (p 3).1 x y * a y (pos (X ∘ ⇑π) y (p ∘ ⇑π)) * …
  refine sum_congr rfl fun e _ => ?_
  --> e : ℕ;  x✝ : e ∈ {x ∈ range 16 | Joins (p ∘ ⇑π) x}
  --> ⊢ a e (pos (X ∘ ⇑π) e (p ∘ ⇑π)) * basis (X ∘ ⇑π) (fun i => shift (off (X ∘ ⇑π) i) σ) (p ∘ ⇑π) e = ∑ x ∈ range 16 with Joins p x, coef q (p 0).1 (p 1).1 (p 2).1 (p 3).1 x e * a e (pos (X ∘ ⇑π) e (p ∘ ⇑π)) * …
  simp only [basis, mul_sum]
  --> ⊢ ∑ i ∈ Fintype.piFinset fun i => range (2 * ((p ∘ ⇑π) i).1 + 1), a e (pos (X ∘ ⇑π) e (p ∘ ⇑π)) * (four (Prod.fst ∘ p ∘ ⇑π) e i * ∏ x, ((X ∘ ⇑π) x).emb ((p ∘ ⇑π) x).1 ((p ∘ ⇑π) x).2 (i x) (shift (off (X ∘ ⇑π) x) σ)) = ∑ x ∈ range 16 with Joins p x, ∑ i ∈ Fintype.piFinset fun i => range (2 * (p i).1 + 1), … * (four (Prod.fst ∘ p) x i * ∏ x, (X x).emb (p x).1 (p x).2 (i x) (shift (X.off x) τ))
  rw [sum_comm]
  --> ⊢ … = ∑ y ∈ …, ∑ x ∈ range 16 with Joins p x, … * (four (Prod.fst ∘ p) x y * ∏ x, (X x).emb (p x).1 (p x).2 (y x) (shift (X.off x) τ))
  refine (sum_pi_perm π (fun i => range (2 * (p i).1 + 1)) _).trans (sum_congr rfl fun x hx => ?_)
  --> x : Fin 4 → ℕ;  hx : x ∈ Fintype.piFinset fun i => range (2 * (p i).1 + 1)
  --> ⊢ a e (pos (X ∘ ⇑π) e (p ∘ ⇑π)) * (four (Prod.fst ∘ p ∘ ⇑π) e (x ∘ ⇑π) * ∏ x_1, ((X ∘ ⇑π) x_1).emb ((p ∘ ⇑π) x_1).1 ((p ∘ ⇑π) x_1).2 ((x ∘ ⇑π) x_1) (shift (off (X ∘ ⇑π) x_1) σ)) = ∑ x_1 ∈ range 16 with Joins p x_1, coef q (p 0).1 (p 1).1 (p 2).1 (p 3).1 x_1 e * a e (pos (X ∘ ⇑π) e (p ∘ ⇑π)) * (four (Prod.fst ∘ p) x_1 x * ∏ x_2, (X x_2).emb (p x_2).1 (p x_2).2 (x x_2) (shift (X.off x_2) τ))
  rw [← comp_assoc, recouple hq (by simpa using hx), ← Equiv.prod_comp π fun i => (X i).emb .., sum_mul, mul_sum, eq_comm]
  have := s p hp
  --> this : (p 0).1 + (p 1).1 < 16  ⊢ (long)
  refine sum_subset_zero_on_sdiff (fun j => by simp [Joins, Tri]; omega) (fun j hj => ?_) fun j _ => ?_
  --> j : ℕ
  --> hj : j ∈ Icc ((Prod.fst ∘ p) 0 - (Prod.fst ∘ p) 1 + ((Prod.fst ∘ p) 1 - (Prod.fst ∘ p) 0)) ((Prod.fst ∘ p) 0 + (Prod.fst ∘ p) 1) \ {j ∈ range 16 | Joins p j}
  --> ⊢ a e (pos (X ∘ ⇑π) e (p ∘ ⇑π)) * (coef q ((Prod.fst ∘ p) 0) ((Prod.fst ∘ p) 1) ((Prod.fst ∘ p) 2) ((Prod.fst ∘ p) 3) j e * four (Prod.fst ∘ p) j x * …) = 0
  · simp [four, cg_zero (show ¬Tri (p 2).1 (p 3).1 j by simp [Joins, Tri] at hj; /-> hj : ((p 0).1 - (p 1).1 + ((p 1).1 - (p 0).1) ≤ j ∧ j ≤ (p 0).1 + (p 1).1) ∧ (j < 16 → (p 0).1 ≤ (p 1).1 + j → (p 1).1 ≤ j + (p 0).1 → j ≤ (p 0).1 + (p 1).1 → (p 2).1 ≤ (p 3).1 + j → (p 3).1 ≤ j + (p 2).1 → (p 2).1 + (p 3).1 < j) -/ omega)]
  --> j : ℕ;  x✝ : j ∈ {j ∈ range 16 | Joins p j}
  --> ⊢ coef q (p 0).1 (p 1).1 (p 2).1 (p 3).1 j e * a e (pos (X ∘ ⇑π) e (p ∘ ⇑π)) * (four (Prod.fst ∘ p) j x * ∏ i, (X (π i)).emb (p (π i)).1 (p (π i)).2 (x (π i)) (shift (X.off (π i)) τ)) = a e (pos (X ∘ ⇑π) e (p ∘ ⇑π)) * (coef q ((Prod.fst ∘ p) 0) ((Prod.fst ∘ p) 1) ((Prod.fst ∘ p) 2) ((Prod.fst ∘ p) 3) j e * four (Prod.fst ∘ p) j x * …)
  · rw [← mul_assoc, ← mul_assoc, ← mul_assoc, mul_comm (a ..)]
    --> ⊢ … * four (Prod.fst ∘ p) j x * … = … * a e (pos (X ∘ ⇑π) e (p ∘ ⇑π)) * four (Prod.fst ∘ p) j x * …
    exact congrArg _ (prod_congr rfl fun i _ => .symm (Space.dep _ _ _ _ fun v l => h i v (mem_range.1 l)))

theorem norm_gather (h : ∀ j, 0 < X.col.mu j * X.row.mu j → j < n) : X.col.norm X.row (X.gather π 1 (|a · ·|)) ≤ 4 * n * (col (X ∘ π)).norm (row (X ∘ π)) a := by
  rw [Space.norm, Space.norm, ← Real.sqrt_sq (by positivity : (0 : ℝ) ≤ 4 * n), ← Real.sqrt_mul (sq_nonneg _)]
  --> ⊢ √(∑ j ∈ range 16, (2 * ↑j + 1) * ∑ i ∈ range (X.col.mu j * X.row.mu j), X.gather π 1 (fun x1 x2 => |a x1 x2|) j i ^ 2) ≤ √((4 * ↑n) ^ 2 * ∑ j ∈ range 16, (2 * ↑j + 1) * ∑ i ∈ range ((col (X ∘ ⇑π)).mu j * (row (X ∘ ⇑π)).mu j), a j i ^ 2)
  simp only [mul_sum (range _), sum_entries, mul_sum (all _)]
  --> ⊢ √(∑ p ∈ X.all, ∑ j ∈ range 16 with Joins p j, (2 * ↑j + 1) * X.gather π 1 (fun x1 x2 => |a x1 x2|) j (X.pos j p) ^ 2) ≤ √(∑ i ∈ all (X ∘ ⇑π), (4 * ↑n) ^ 2 * ∑ j ∈ range 16 with Joins i j, (2 * ↑j + 1) * a j (pos (X ∘ ⇑π) j i) ^ 2)
  refine Real.sqrt_le_sqrt (le_of_le_of_eq (sum_le_sum fun p hp => ?_) (sum_pi_perm π (fun i => (X i).all) _).symm)
  --> p : Fin 4 → ℕ × ℕ;  hp : p ∈ X.all
  --> ⊢ … ≤ (4 * ↑n) ^ 2 * ∑ j ∈ range 16 with Joins (p ∘ ⇑π) j, (2 * ↑j + 1) * a j (pos (X ∘ ⇑π) j (p ∘ ⇑π)) ^ 2
  simp +contextual only [gather, dec_pos hp, ← sum_mul, ← mul_sum, Pi.one_apply, one_mul]
  --> ⊢ (∑ i ∈ range 16 with Joins p i, (2 * ↑i + 1)) * (∑ x ∈ range 16 with Joins (p ∘ ⇑π) x, |a x (pos (X ∘ ⇑π) x (p ∘ ⇑π))|) ^ 2 ≤ …
  have odd n : ∑ j ∈ range n, (2 * j + 1 : ℝ) = n ^ 2 := by induction n <;> simp [sum_range_succ, *]; /-> h : ∀ (j : ℕ), 0 < X.col.mu j * X.row.mu j → j < n;  a✝ : ∑ j ∈ range n✝, (2 * ↑j + 1) = ↑n✝ ^ 2  ⊢ ↑n✝ ^ 2 + (2 * ↑n✝ + 1) = (↑n✝ + 1) ^ 2 -/ ring
  grw [sq_sum_le_card_mul_sum_sq, card_filter_le, ← mul_assoc, mul_pow, mul_comm (4 ^ 2), ← odd]
  --> ⊢ … * ↑(#(range 16)) * ∑ i ∈ range 16 with Joins (p ∘ ⇑π) i, |a i (pos (X ∘ ⇑π) i (p ∘ ⇑π))| ^ 2 ≤ (∑ j ∈ range n, (2 * ↑j + 1)) * 4 ^ 2 * …
  gcongr ?_ * ?_ * ∑ e ∈ _, ?_ with e
  --> ⊢ ∑ i ∈ range 16 with Joins p i, (2 * ↑i + 1) ≤ ∑ j ∈ range n, (2 * ↑j + 1)
  · refine sum_le_sum_of_subset_of_nonneg (fun j hj => ?_) fun _ _ _ => by positivity
    --> j : ℕ;  hj : j ∈ {j ∈ range 16 | Joins p j}  ⊢ j ∈ range n
    simp only [mem_filter, mem_range] at hj ⊢
    --> hj : j < 16 ∧ Joins p j  ⊢ j < n
    exact h j (Nat.zero_lt_of_lt ((X.codes hj.1).left (mem_filter.2 ⟨hp, hj.2⟩)).1)
  --> ⊢ ↑(#(range 16)) ≤ 4 ^ 2
  · norm_num
  --> e : ℕ;  a✝ : e ∈ {x ∈ range 16 | Joins (p ∘ ⇑π) x}
  --> ⊢ |a e (pos (X ∘ ⇑π) e (p ∘ ⇑π))| ^ 2 ≤ (2 * ↑e + 1) * a e (pos (X ∘ ⇑π) e (p ∘ ⇑π)) ^ 2
  · rw [sq_abs]
    --> ⊢ a e (pos (X ∘ ⇑π) e (p ∘ ⇑π)) ^ 2 ≤ (2 * ↑e + 1) * a e (pos (X ∘ ⇑π) e (p ∘ ⇑π)) ^ 2
    exact le_mul_of_one_le_left (sq_nonneg _) (by simp)

end Quad
end
end Kag

end

section -- K.Word

/-! Arithmetic on numbers of several words. A result that isn't huge is correct. -/
namespace Numerics
open Finset Kag
noncomputable section
variable {a b c e i k l m n r s t w : ℕ} {x y : ℝ}

def rho : ℝ := 1 / 2 ^ 50
theorem rho_pos : 0 < rho := by norm_num [rho]
theorem rho_pow (k : ℕ) : rho ^ k ≤ 1 := pow_le_one₀ rho_pos.le (by norm_num [rho])
theorem ulp_eq : ulp k = rho ^ k / 2 ^ 57 := by rw [ulp, pow_add, pow_mul, rho, one_div_pow, div_div, mul_comm]
theorem ulp_pos : 0 < ulp k := by unfold ulp; /-> ⊢ 0 < 1 / 2 ^ (57 + 50 * k) -/ positivity
theorem wv_zero : wv a 0 = a / 2 ^ 57 - 8 := by rw [wv, ulp]; /-> ⊢ (↑a - 1152921504606846976) * (1 / 2 ^ (57 + 50 * 0)) = ↑a / 2 ^ 57 - 8 -/ ring
theorem wv_eq (a k : ℕ) : wv a k = rho ^ k * wv a 0 := by simp only [wv, ulp_eq]; /-> ⊢ (↑a - 1152921504606846976) * (rho ^ k / 2 ^ 57) = rho ^ k * ((↑a - 1152921504606846976) * (rho ^ 0 / 2 ^ 57)) -/ ring
theorem wv_le (h : a < 2 ^ 61) : |wv a 0| ≤ 8 := by
  rify at h
  --> h : ↑a < 2 ^ 61
  rw [wv_zero, abs_le]
  --> ⊢ -8 ≤ ↑a / 2 ^ 57 - 8 ∧ ↑a / 2 ^ 57 - 8 ≤ 8
  constructor <;> linarith [a.cast_nonneg (α := ℝ)]
theorem cast_mod (a b : ℕ) : (↑(a % b) : ℝ) = a - b * ↑(a / b) := eq_sub_of_add_eq (mod_cast a.mod_add_div b)

def num (w : ℕ) (x : ℕ → ℕ) : ℝ := ∑ k ∈ range w, wv (x k) k
def Words (w : ℕ) (x : ℕ → ℕ) : Prop := ∀ k < w, x k < 2 ^ 61
def Val (l a : ℕ) (x : ℝ) : Prop := a + 2 ^ 64 * l < 2 ^ 126 → wv a 0 = x

theorem Val.get (h : Val 20 a x) (s : a < 2 ^ 61) : wv a 0 = x := h (by omega)
theorem Val.mono (h : Val l a x) (s : l ≤ k := by omega) : Val k a x := fun _ => h (by omega)
theorem Val.bad : Val l (9223372036854775808 * 9223372036854775808) x := fun _ => by omega
theorem Val.net {f : ℕ → ℕ} {x : ℕ → ℝ} (h : ∀ t < r + 1, Val l (f t) (x t)) : Val (l + 1) (net (∑ t ∈ range (r + 1), f t) r) (∑ t ∈ range (r + 1), x t) := by
  unfold Numerics.net csub
  --> ⊢ Val (l + 1) (if r < 16 then if r % 16 * 1152921504606846976 ≤ ∑ t ∈ range (r + 1), f t then ∑ t ∈ range (r + 1), f t - r % 16 * 1152921504606846976 else 9223372036854775808 * 9223372036854775808 else 9223372036854775808 * 9223372036854775808) (∑ t ∈ range (r + 1), x t)
  split_ifs with a b <;> intro s <;> try omega
  --> a : r < 16;  b : r % 16 * 1152921504606846976 ≤ ∑ t ∈ range (r + 1), f t
  --> s : ∑ t ∈ range (r + 1), f t - r % 16 * 1152921504606846976 + 2 ^ 64 * (l + 1) < 2 ^ 126
  --> ⊢ wv (∑ t ∈ range (r + 1), f t - r % 16 * 1152921504606846976) 0 = ∑ t ∈ range (r + 1), x t
  rw [← sum_lt fun t m => h t m (by have := single_le_sum (f := f) (by simp) (mem_range.2 m); omega), wv_zero, Nat.cast_sub b, Nat.mod_eq_of_lt a]
  --> ⊢ (↑(∑ t ∈ range (r + 1), f t) - ↑(r * 1152921504606846976)) / 2 ^ 57 - 8 = ∑ i ∈ range (r + 1), wv (f i) 0
  simp [wv_zero, ← sum_div]
  --> ⊢ (∑ x ∈ range (r + 1), ↑(f x) - ↑r * 1152921504606846976) / 2 ^ 57 - 8 = (∑ i ∈ range (r + 1), ↑(f i)) / 2 ^ 57 - (↑r + 1) * 8
  ring
theorem net_one : net (a + b) 1 = plus a b := by simp [net, plus]
theorem Val.plus (h : Val l a x) (g : Val l b y) : Val (l + 1) (plus a b) (x + y) := by
  simpa [sum_range_succ, net_one] using Val.net (r := 1) (l := l) (f := (if · = 0 then a else b)) (x := (if · = 0 then x else y)) fun t _ => by split_ifs <;> assumption

def Digits (d : ℕ → ℝ) (x : ℝ) (e : ℕ) : Prop := |d 0 - x| ≤ e * (257 / 2 ^ 66) ∧ |d 2| ≤ e * (1 / 128) ∧ d 0 + rho * d 1 + rho ^ 2 * d 2 = x
def Calc (l : ℕ) (f : ℕ → ℕ → ℕ) (x : ℝ) (e : ℕ) : Prop := ∃ d, Digits d x e ∧ ∀ p m, Val l (f p m) (d m)

namespace Calc
variable {f g : ℕ → ℕ → ℕ}

theorem zero : Calc l (fun _ _ => 1152921504606846976) 0 0 := ⟨0, by simp [Digits], by simp [Val, wv]⟩
theorem bad : Calc l (fun _ _ => 9223372036854775808 * 9223372036854775808) x e := ⟨Pi.single 0 x, by simp [Digits], fun _ _ => .bad⟩
theorem mono (h : Calc l f x e) (v : x = y := by rfl) (s : l ≤ k ∧ e = n := by omega) : Calc k f y n := h.imp fun _ h => ⟨v ▸ s.2 ▸ h.1, fun p m => (h.2 p m).mono s.1⟩
theorem guard (h : Calc l g x e) (s : ∀ p m, f p m = g p m ∨ 2 ^ 126 ≤ f p m) : Calc l f x e :=
  h.imp fun _ h => ⟨h.1, fun p m => (s p m).elim (· ▸ h.2 p m) fun _ _ => by omega⟩
theorem ite {p : Prop} {_ : Decidable p} (a : p → Calc l f x e) (b : ¬p → Calc l g x e) : Calc l (fun q m => if p then f q m else g q m) x e := by
  split_ifs with h
  --> h : p  ⊢ Calc l (fun q m => f q m) x e
  exacts [a h, b h]

theorem net {f : ℕ → ℕ → ℕ → ℕ} {x : ℕ → ℝ} {e : ℕ → ℕ} (h : r < 16 → ∀ t < r + 1, Calc l (f t) (x t) (e t)) :
    Calc (l + 1) (fun p m => net (∑ t ∈ range (r + 1), f t p m) r) (∑ t ∈ range (r + 1), x t) (∑ t ∈ range (r + 1), e t) := by
  obtain s | s := (em (r < 16)).symm
  --> s : ¬r < 16
  · exact bad.guard fun _ _ => .inl (if_neg s)
  --> s : r < 16
  choose! d a b using h s
  --> d : ℕ → ℕ → ℝ;  a : ∀ t < r + 1, Digits (d t) (x t) (e t)
  --> b : ∀ t < r + 1, ∀ (p m : ℕ), Val l (f t p m) (d t m)
  simp only [← mem_range] at a
  --> a : ∀ t ∈ range (r + 1), Digits (d t) (x t) (e t)
  refine ⟨_, ?_, fun p m => .net fun t l => b t l p m⟩
  --> ⊢ Digits (fun m => ∑ t ∈ range (r + 1), d t m) (∑ t ∈ range (r + 1), x t) (∑ t ∈ range (r + 1), e t)
  simp only [Digits, ← sum_sub_distrib, Nat.cast_sum, sum_mul, mul_sum, ← sum_add_distrib]
  --> ⊢ |∑ x_1 ∈ range (r + 1), (d x_1 0 - x x_1)| ≤ ∑ i ∈ range (r + 1), ↑(e i) * (257 / 2 ^ 66) ∧ |∑ t ∈ range (r + 1), d t 2| ≤ ∑ i ∈ range (r + 1), ↑(e i) * (1 / 128) ∧ ∑ x ∈ range (r + 1), (d x 0 + rho * d x 1 + rho ^ 2 * d x 2) = ∑ t ∈ range (r + 1), x t
  exact ⟨norm_sum_le_of_le (E := ℝ) _ (a · · |>.1), norm_sum_le_of_le (E := ℝ) _ (a · · |>.2.1), sum_congr rfl (a · · |>.2.2)⟩
theorem plus (a : Calc l f x e) (b : Calc l g y n) : Calc (l + 1) (fun p m => plus (f p m) (g p m)) (x + y) (e + n) := by
  simpa [sum_range_succ, net_one] using net (r := 1) (l := l) (f := (if · = 0 then f else g)) (x := (if · = 0 then x else y)) (e := (if · = 0 then e else n)) fun _ t _ => by split_ifs <;> assumption

theorem fold {f : ℕ → ℕ → ℕ → ℕ} {x : ℕ → ℝ} (a : ∀ t < n, Calc 0 (f t) (x (t + 1) - x t) 1) (b : Calc 0 g (y - x n) e) (h : t ≤ n) :
    Calc l (fun p m => foldFrom n (g p m) (f · p m) l t) (y - x t) (n - t + e) := by
  induction l generalizing t with
  --> ⊢ Calc 0 (fun p m => foldFrom n (g p m) (fun x => f x p m) 0 t) (y - x t) (n - t + e)
  | zero => exact ite (fun e => b.mono (e ▸ rfl)) fun _ => bad
  --> ih : ∀ {t : ℕ}, t ≤ n → Calc l (fun p m => foldFrom n (g p m) (fun x => f x p m) l t) (y - x t) (n - t + e)
  --> ⊢ Calc (l + 1) (fun p m => foldFrom n (g p m) (fun x => f x p m) (l + 1) t) (y - x t) (n - t + e)
  | succ l ih => exact ite (fun e => b.mono (e ▸ rfl)) fun _ => (plus (e := 1) (a t (by omega)).mono (ih (t := t + 1) (by omega))).mono (by ring)

theorem fin (h : l < 2 ^ 48) (v : 2 ^ 60 * (a - s) + 2 ^ 32 * c + l - 2 ^ 117 - 2 ^ 56 = x * 2 ^ 114) : Calc k (fun _ m => fin a c l s m) x 1 := by
  refine ⟨fun m => if m = 0 then (8 * (a - s) + ↑(c / 33554432)) / 2 ^ 57 - 8 else wv (Numerics.fin a c l s m) 0, ?_, fun _ m z => ?_⟩
  --> ⊢ Digits (fun m => if m = 0 then (8 * (↑a - ↑s) + ↑(c / 33554432)) / 2 ^ 57 - 8 else wv (Numerics.fin a c l s m) 0) x 1
  · have b (a n : ℕ) (h : 0 < n) : (0 : ℝ) ≤ a - n * ↑(a / n : ℕ) ∧ (a - n * ↑(a / n : ℕ) : ℝ) < n := cast_mod a n ▸ ⟨Nat.cast_nonneg _, Nat.cast_lt.2 (Nat.mod_lt a h)⟩
    have ⟨p, q⟩ := b c 33554432 (by simp)
    --> p : 0 ≤ ↑c - ↑33554432 * ↑(c / 33554432);  q : ↑c - ↑33554432 * ↑(c / 33554432) < ↑33554432
    have ⟨u, w⟩ := b (c % 33554432 * 4294967296 + l) 128 (by simp)
    --> u : 0 ≤ ↑(c % 33554432 * 4294967296 + l) - ↑128 * ↑((c % 33554432 * 4294967296 + l) / 128)
    --> w : ↑(c % 33554432 * 4294967296 + l) - ↑128 * ↑((c % 33554432 * 4294967296 + l) / 128) < ↑128
    simp +decide only [Digits, Numerics.fin, low, wv_zero, rho, abs_le, if_true, if_false]
    rify [cast_mod] at h p q u w ⊢
    --> p : 0 ≤ ↑c - 33554432 * ↑(c / 33554432);  q : ↑c - 33554432 * ↑(c / 33554432) < 33554432
    --> h : ↑l < 2 ^ 48
    --> u : 0 ≤ (↑c - 33554432 * ↑(c / 33554432)) * 4294967296 + ↑l - 128 * ↑((c % 33554432 * 4294967296 + l) / 128)
    --> w : (↑c - 33554432 * ↑(c / 33554432)) * 4294967296 + ↑l - 128 * ↑((c % 33554432 * 4294967296 + l) / 128) < 128
    --> ⊢ (long)
    have := l.cast_nonneg (α := ℝ)
    --> this : 0 ≤ ↑l  ⊢ (long)
    and_intros <;> linarith
  --> m : ℕ;  z : (fun x m => Numerics.fin a c l s m) x✝ m + 2 ^ 64 * k < 2 ^ 126
  --> ⊢ wv ((fun x m => Numerics.fin a c l s m) x✝ m) 0 = (fun m => if m = 0 then (8 * (↑a - ↑s) + ↑(c / 33554432)) / 2 ^ 57 - 8 else wv (Numerics.fin a c l s m) 0) m
  · refine (ite_eq_right_iff.2 fun e => ?_).symm
    --> e : m = 0
    --> ⊢ (8 * (↑a - ↑s) + ↑(c / 33554432)) / 2 ^ 57 - 8 = wv ((fun x m => Numerics.fin a c l s m) x✝ m) 0
    simp only [Numerics.fin, if_pos e, csub, wv_zero] at z ⊢
    --> z : (8 * if s ≤ a then a - s else 9223372036854775808 * 9223372036854775808) + c / 33554432 + 2 ^ 64 * k < 2 ^ 126
    --> ⊢ … = ↑((8 * if s ≤ a then a - s else 9223372036854775808 * 9223372036854775808) + c / 33554432) / 2 ^ 57 - 8
    split_ifs at z ⊢ with b
    --> b : s ≤ a;  z : 8 * (a - s) + c / 33554432 + 2 ^ 64 * k < 2 ^ 126
    --> ⊢ (8 * (↑a - ↑s) + ↑(c / 33554432)) / 2 ^ 57 - 8 = ↑(8 * (a - s) + c / 33554432) / 2 ^ 57 - 8
    exacts [by push_cast [b]; rfl, by omega]

theorem chunks {f : ℕ → ℕ → ℕ → ℕ} {x : ℕ → ℝ} (c0 : 0 < c) (n0 : 0 < n) (h : ∀ t < 16, c * t < n → Calc l (f t) (x (c * t + min c (n - c * t)) - x (c * t)) (min c (n - c * t))) :
    Calc (l + 1) (fun p m => Numerics.net (∑ t ∈ range ((n - 1) / c + 1), f t p m) ((n - 1) / c)) (x n - x 0) n := by
  have lt t (h : t < (n - 1) / c + 1) : c * t < n := by grw [Nat.le_of_lt_succ h, Nat.mul_div_le]; /-> ⊢ n - 1 < n -/ omega
  have k (x : ℕ → ℝ) : ∑ t ∈ range ((n - 1) / c + 1), (x (c * t + min c (n - c * t)) - x (c * t)) = x n - x 0 := by
    refine (sum_lt fun t m => ?_).trans ((sum_range_sub (fun t => x (min (c * t) n)) _).trans ?_)
    --> t : ℕ;  m : t < (n - 1) / c + 1
    --> ⊢ x (c * t + min c (n - c * t)) - x (c * t) = x (min (c * (t + 1)) n) - x (min (c * t) n)
    · have := lt t m; rw [mul_add]; /-> this : c * t < n  ⊢ x (c * t + min c (n - c * t)) - x (c * t) = x (min (c * t + c * 1) n) - x (min (c * t) n) -/ congr 2 <;> omega
    --> ⊢ x (min (c * ((n - 1) / c + 1)) n) - x (min (c * 0) n) = x n - x 0
    · have := Nat.lt_mul_div_succ (n - 1) c0; /-> this : n - 1 < c * ((n - 1) / c + 1) -/ congr 2 <;> omega
  exact (net fun _ t m => h t (by omega) (lt t m)).mono (k x) ⟨le_rfl, Nat.cast_injective (R := ℝ) (by simpa using k (↑))⟩

end Calc

theorem Digits.part {d} (h : Digits d x e) (le : e ≤ n) (b : |x| ≤ n * 64) : |rho ^ s * (∑ m ∈ range (min (w + 1 - s) 3), rho ^ m * d m - x)|
    ≤ ↑(if s = w then e else n * if s = w + 1 then 16384 else 2) * ulp w * 0.501953125 := by
  rw [abs_mul, abs_of_pos (pow_pos rho_pos _), ulp_eq, mul_div_left_comm, mul_assoc]
  --> ⊢ rho ^ s * |… - x| ≤ rho ^ w * (… / 2 ^ 57 * 0.501953125)
  have n0 := n.cast_nonneg (α := ℝ)
  --> n0 : 0 ≤ ↑n
  obtain ⟨r, rfl⟩ | ⟨r, rfl⟩ := (le_or_gt s w).imp Nat.exists_eq_add_of_le Nat.exists_eq_add_of_lt <;>
    simp only [add_assoc, pow_add, mul_assoc, mul_le_mul_iff_right₀ (pow_pos rho_pos _), Nat.add_sub_cancel_left, Nat.sub_self_add]
  --> r : ℕ
  --> ⊢ |∑ x ∈ range (min (r + 1) 3), rho ^ x * d x - x| ≤ rho ^ r * (↑(if s = s + r then e else n * if s = s + (r + 1) then 16384 else 2) / 2 ^ 57 * 0.501953125)
  · rcases r with _ | _ | r
    --> ⊢ |∑ x ∈ range (min (0 + 1) 3), rho ^ x * d x - x| ≤ rho ^ 0 * (↑(if s = s + 0 then e else n * if s = s + (0 + 1) then 16384 else 2) / 2 ^ 57 * 0.501953125)
    · norm_num; /-> ⊢ |d 0 - x| ≤ ↑e / 144115188075855872 * (257 / 512) -/ linarith [h.1]
    --> ⊢ |∑ x ∈ range (min (0 + 1 + 1) 3), rho ^ x * d x - x| ≤ rho ^ (0 + 1) * (↑(if s = s + (0 + 1) then e else n * if s = s + (0 + 1 + 1) then 16384 else 2) / 2 ^ 57 * 0.501953125)
    · rify at le
      --> le : ↑e ≤ ↑n
      norm_num [sum_range_succ, ← h.2.2, rho]
      --> ⊢ 1 / 1267650600228229401496703205376 * |d 2| ≤ 1 / 1125899906842624 * (↑n * 2 / 144115188075855872 * (257 / 512))
      linarith [h.2.1]
    --> ⊢ |∑ x ∈ range (min (r + 1 + 1 + 1) 3), rho ^ x * d x - x| ≤ rho ^ (r + 1 + 1) * (↑(if s = s + (r + 1 + 1) then e else n * if s = s + (r + 1 + 1 + 1) then 16384 else 2) / 2 ^ 57 * 0.501953125)
    · rw [min_eq_right (by omega)]
      --> ⊢ |∑ x ∈ range 3, rho ^ x * d x - x| ≤ …
      norm_num [sum_range_succ, h.2.2]
      --> ⊢ 0 ≤ rho ^ (r + 1 + 1) * (↑n * 2 / 144115188075855872 * (257 / 512))
      unfold rho; /-> ⊢ 0 ≤ (1 / 2 ^ 50) ^ (r + 1 + 1) * (↑n * 2 / 144115188075855872 * (257 / 512)) -/ positivity
  --> r : ℕ
  --> ⊢ rho ^ r * (rho ^ 1 * |∑ x ∈ range (min (w + 1 - (w + (r + 1))) 3), rho ^ x * d x - x|) ≤ ↑(if w + (r + 1) = w then e else n * if w + (r + 1) = w + 1 then 16384 else 2) / 2 ^ 57 * 0.501953125
  · rcases r with _ | r
    --> ⊢ rho ^ 0 * (rho ^ 1 * |∑ x ∈ range (min (w + 1 - (w + (0 + 1))) 3), rho ^ x * d x - x|) ≤ ↑(if w + (0 + 1) = w then e else n * if w + (0 + 1) = w + 1 then 16384 else 2) / 2 ^ 57 * 0.501953125
    · norm_num [rho]; /-> ⊢ 1 / 1125899906842624 * |x| ≤ ↑n * 16384 / 144115188075855872 * (257 / 512) -/ linarith
    --> ⊢ rho ^ (r + 1) * (rho ^ 1 * |∑ x ∈ range (min (w + 1 - (w + (r + 1 + 1))) 3), rho ^ x * d x - x|) ≤ ↑(if w + (r + 1 + 1) = w then e else n * if w + (r + 1 + 1) = w + 1 then 16384 else 2) / 2 ^ 57 * 0.501953125
    · have := rho_pos
      --> this : 0 < rho
      grw [pow_succ, rho_pow r]
      --> ⊢ 1 * rho * … ≤ …
      norm_num [rho]; /-> ⊢ 1 / 1125899906842624 * (1 / 1125899906842624 * |x|) ≤ ↑n * 2 / 144115188075855872 * (257 / 512) -/ linarith

def deep (f : ℕ → ℕ → ℕ → ℕ) (k : ℕ) : ℕ := if k = 0 then f 0 0 0 else net (∑ m ∈ range (min k 2 + 1), net (∑ t ∈ range (k - m + 1), f t (k - m - t) m) (k - m)) (min k 2)

theorem deep_sound {f : ℕ → ℕ → ℕ → ℕ → ℕ} {x y : ℕ → ℕ → ℕ} {z : ℕ → ℕ} (hw : 0 < w ∧ w ≤ 8) (c : ∀ i < w, ∀ j < w, Calc 10 (f i j) (∑ t ∈ range n, wv (x t i) 0 * wv (y t j) 0) e) (le : e ≤ n)
    (hx : ∀ t < n, Words w (x t)) (hy : ∀ t < n, Words w (y t)) (hz : ∀ k < w, z k < 2 ^ 61 ∧ ∃ p, z k = deep (f · · p) k) :
    |num w z - ∑ t ∈ range n, num w (x t) * num w (y t)| ≤ ↑(e + 32768 * (w - 1) * n) * ulp (w - 1) * 0.501953125 := by
  choose! d dg dv using c
  --> d : ℕ → ℕ → ℕ → ℝ
  --> dg : ∀ i < w, ∀ j < w, Digits (d i j) (∑ t ∈ range n, wv (x t i) 0 * wv (y t j) 0) e
  --> dv : ∀ i < w, ∀ j < w, ∀ (p m : ℕ), Val 10 (f i j p m) (d i j m)
  have out k (l : k < w) : wv (z k) 0 = ∑ m ∈ range (min k 2 + 1), ∑ t ∈ range (k - m + 1), d t (k - m - t) m := by
    obtain ⟨a, p, b⟩ := hz k l
    --> a : z k < 2 ^ 61;  p : ℕ;  b : z k = deep (fun x1 x2 => f x1 x2 p) k
    refine Val.get ?_ a
    --> ⊢ Val 20 (z k) (∑ m ∈ range (min k 2 + 1), ∑ t ∈ range (k - m + 1), d t (k - m - t) m)
    rw [b, deep]
    --> ⊢ Val 20 (if k = 0 then f 0 0 p 0 else net (∑ m ∈ range (min k 2 + 1), net (∑ t ∈ range (k - m + 1), f t (k - m - t) p m) (k - m)) (min k 2)) …
    split_ifs with e
    --> le : e✝ ≤ n;  dg : ∀ i < w, ∀ j < w, Digits (d i j) (∑ t ∈ range n, wv (x t i) 0 * wv (y t j) 0) e✝
    --> e : k = 0
    --> ⊢ Val 20 (f 0 0 p 0) (∑ m ∈ range (min k 2 + 1), ∑ t ∈ range (k - m + 1), d t (k - m - t) m)
    · simpa [e] using (dv 0 hw.1 0 hw.1 p 0).mono (k := 20)
    --> le : e✝ ≤ n;  dg : ∀ i < w, ∀ j < w, Digits (d i j) (∑ t ∈ range n, wv (x t i) 0 * wv (y t j) 0) e✝
    --> e : ¬k = 0  ⊢ Val 20 (net … (min k 2)) …
    · exact (Val.net fun m _ => .net fun t _ => dv _ (by omega) _ (by omega) p m).mono
  have a : num w z = ∑ i ∈ range w, ∑ j ∈ range w, rho ^ (i + j) * ∑ m ∈ range (min (w - (i + j)) 3), rho ^ m * d i j m := by
    rw [num, sum_lt fun k l => by rw [wv_eq, out k l]]
    --> ⊢ ∑ i ∈ range w, rho ^ i * ∑ m ∈ range (min i 2 + 1), ∑ t ∈ range (i - m + 1), d t (i - m - t) m = …
    simp only [mul_sum, sum_sigma']
    --> ⊢ ∑ x ∈ (range w).sigma fun a => (range (min a 2 + 1)).sigma fun a_1 => range (a - a_1 + 1), rho ^ x.fst * d x.snd.snd (x.fst - x.snd.fst - x.snd.snd) x.snd.fst = ∑ x ∈ (range w).sigma fun a => (range w).sigma fun a_1 => range (min (w - (a + a_1)) 3), rho ^ (x.fst + x.snd.fst) * (rho ^ x.snd.snd * d x.fst x.snd.fst x.snd.snd)
    clear * -
    refine .symm (sum_nbij' (fun p => ⟨p.1 + p.2.1 + p.2.2, p.2.2, p.1⟩) (fun p => ⟨p.2.2, p.1 - p.2.1 - p.2.2, p.2.1⟩) ?_ ?_ ?_ ?_ ?_) <;> rintro ⟨a, b, c⟩ <;> simp [pow_add, mul_assoc] <;> omega
  have b : ∑ t ∈ range n, num w (x t) * num w (y t) = ∑ i ∈ range w, ∑ j ∈ range w, rho ^ (i + j) * ∑ t ∈ range n, wv (x t i) 0 * wv (y t j) 0 := by
    simp only [num, sum_mul_sum]
    --> ⊢ ∑ t ∈ range n, ∑ i ∈ range w, ∑ j ∈ range w, wv (x t i) i * wv (y t j) j = …
    refine sum_comm.trans (sum_lt fun i _ => sum_comm.trans (sum_lt fun j _ => (sum_lt fun t _ => ?_).trans (mul_sum ..).symm))
    --> i : ℕ;  x✝² : i < w;  j : ℕ;  x✝¹ : j < w;  t : ℕ;  x✝ : t < n
    --> ⊢ wv (x t i) i * wv (y t j) j = rho ^ (i + j) * (wv (x t i) 0 * wv (y t j) 0)
    rw [wv_eq _ i, wv_eq _ j]; /-> ⊢ rho ^ i * wv (x t i) 0 * (rho ^ j * wv (y t j) 0) = rho ^ (i + j) * (wv (x t i) 0 * wv (y t j) 0) -/ ring
  obtain ⟨w, rfl⟩ := Nat.exists_eq_add_one.2 hw.1
  --> hw : 0 < w + 1 ∧ w + 1 ≤ 8;  hx : ∀ t < n, Words (w + 1) (x t);  hy : ∀ t < n, Words (w + 1) (y t)
  --> hz : ∀ k < w + 1, z k < 2 ^ 61 ∧ ∃ p, z k = deep (fun x1 x2 => f x1 x2 p) k
  --> dg : ∀ i < w + 1, ∀ j < w + 1, Digits (d i j) (∑ t ∈ range n, wv (x t i) 0 * wv (y t j) 0) e
  --> dv : ∀ i < w + 1, ∀ j < w + 1, ∀ (p m : ℕ), Val 10 (f i j p m) (d i j m)
  --> out : ∀ k < w + 1, wv (z k) 0 = ∑ m ∈ range (min k 2 + 1), ∑ t ∈ range (k - m + 1), d t (k - m - t) m
  --> a : num (w + 1) z = ∑ i ∈ range (w + 1), ∑ j ∈ range (w + 1), rho ^ (i + j) * ∑ m ∈ range (min (w + 1 - (i + j)) 3), rho ^ m * d i j m
  --> b : ∑ t ∈ range n, num (w + 1) (x t) * num (w + 1) (y t) = ∑ i ∈ range (w + 1), ∑ j ∈ range (w + 1), …
  --> ⊢ |num (w + 1) z - ∑ t ∈ range n, num (w + 1) (x t) * num (w + 1) (y t)| ≤ ↑(e + 32768 * (w + 1 - 1) * n) * ulp (w + 1 - 1) * 0.501953125
  simp only [a, b, ← sum_sub_distrib, ← mul_sub]
  --> ⊢ |∑ x_1 ∈ range (w + 1), ∑ x_2 ∈ range (w + 1), rho ^ (x_1 + x_2) * (∑ m ∈ range (min (w + 1 - (x_1 + x_2)) 3), rho ^ m * d x_1 x_2 m - ∑ t ∈ range n, wv (x t x_1) 0 * wv (y t x_2) 0)| ≤ …
  refine (norm_sum_le_of_le (E := ℝ) _ fun i p => norm_sum_le_of_le _ fun j q => (dg i (mem_range.1 p) j (mem_range.1 q)).part le ?_).trans ?_
  --> i : ℕ;  p : i ∈ range (w + 1);  j : ℕ;  q : j ∈ range (w + 1)
  --> ⊢ |∑ t ∈ range n, wv (x t i) 0 * wv (y t j) 0| ≤ ↑n * 64
  · rw [mem_range] at p q
    --> p : i < w + 1;  q : j < w + 1
    exact (norm_sum_le_of_le (E := ℝ) _ fun t m => norm_mul_le_of_le (wv_le (hx t (mem_range.1 m) i p)) (wv_le (hy t (mem_range.1 m) j q))).trans (by norm_num)
  --> ⊢ ∑ b ∈ range (w + 1), ∑ b_1 ∈ range (w + 1), ↑(if b + b_1 = w then e else n * if b + b_1 = w + 1 then 16384 else 2) * ulp w * 0.501953125 ≤ …
  simp only [← sum_mul, ← Nat.cast_sum, Nat.add_sub_cancel]
  --> ⊢ ↑(∑ x ∈ range (w + 1), ∑ x_1 ∈ range (w + 1), if x + x_1 = w then e else n * if x + x_1 = w + 1 then 16384 else 2) * ulp w * 0.501953125 ≤ ↑(e + 32768 * w * n) * ulp w * 0.501953125
  have := @ulp_pos w
  --> this : 0 < ulp w
  gcongr
  --> ⊢ … ≤ e + 32768 * w * n
  obtain rfl | l := w.eq_zero_or_pos
  --> hw : 0 < 0 + 1 ∧ 0 + 1 ≤ 8;  hx : ∀ t < n, Words (0 + 1) (x t);  hy : ∀ t < n, Words (0 + 1) (y t)
  --> hz : ∀ k < 0 + 1, z k < 2 ^ 61 ∧ ∃ p, z k = deep (fun x1 x2 => f x1 x2 p) k
  --> dg : ∀ i < 0 + 1, ∀ j < 0 + 1, Digits (d i j) (∑ t ∈ range n, wv (x t i) 0 * wv (y t j) 0) e
  --> dv : ∀ i < 0 + 1, ∀ j < 0 + 1, ∀ (p m : ℕ), Val 10 (f i j p m) (d i j m)
  --> out : ∀ k < 0 + 1, wv (z k) 0 = ∑ m ∈ range (min k 2 + 1), ∑ t ∈ range (k - m + 1), d t (k - m - t) m
  --> a : num (0 + 1) z = ∑ i ∈ range (0 + 1), ∑ j ∈ range (0 + 1), rho ^ (i + j) * ∑ m ∈ range (min (0 + 1 - (i + j)) 3), rho ^ m * d i j m
  --> b : ∑ t ∈ range n, num (0 + 1) (x t) * num (0 + 1) (y t) = ∑ i ∈ range (0 + 1), ∑ j ∈ range (0 + 1), …
  --> this : 0 < ulp 0
  --> ⊢ (∑ x ∈ range (0 + 1), ∑ x_1 ∈ range (0 + 1), if x + x_1 = 0 then e else n * if x + x_1 = 0 + 1 then 16384 else 2) ≤ e + 32768 * 0 * n
  · simp
  --> l : w > 0
  have : ∀ w < 8, 0 < w → ∑ i ∈ range (w + 1), ∑ j ∈ range (w + 1), (if i + j = w + 1 then 16384 else 2) ≤ 32768 * w := by decide
  grw [← this w hw.2 l, ← Nat.le_add_left _ e]
  --> ⊢ … ≤ (∑ i ∈ range (w + 1), ∑ j ∈ range (w + 1), if i + j = w + 1 then 16384 else 2) * n
  simp only [sum_mul]
  --> ⊢ … ≤ ∑ x ∈ range (w + 1), ∑ i ∈ range (w + 1), (if x + i = w + 1 then 16384 else 2) * n
  gcongr
  --> hx : ∀ t < n, Words (w + 1) (x✝¹ t)
  --> dg : ∀ i < w + 1, ∀ j < w + 1, Digits (d i j) (∑ t ∈ range n, wv (x✝¹ t i) 0 * wv (y t j) 0) e
  --> b : ∑ t ∈ range n, num (w + 1) (x✝¹ t) * num (w + 1) (y t) = ∑ i ∈ range (w + 1), ∑ j ∈ range (w + 1), rho ^ (i + j) * ∑ t ∈ range n, wv (x✝¹ t i) 0 * wv (y t j) 0
  --> a✝¹ : x✝ ∈ range (w + 1);  x : ℕ;  a✝ : x ∈ range (w + 1)
  --> ⊢ (if x✝ + x = w then e else n * if x✝ + x = w + 1 then 16384 else 2) ≤ (if x✝ + x = w + 1 then 16384 else 2) * n
  split_ifs <;> omega

theorem resid_spec (h : a < 2 ^ 61) (m : ℕ) : (2 ^ m : ℤ) ∣ a - resid a m ∧ |(resid a m : ℝ) - 1152921504606846976| * 2 ≤ 2 ^ m := by
  suffices _ ∧ |(resid a m : ℤ) - 1152921504606846976| * 2 ≤ (2 ^ m : ℕ) from ⟨this.1, mod_cast this.2⟩
  --> ⊢ 2 ^ m ∣ ↑a - ↑(resid a m) ∧ |↑(resid a m) - 1152921504606846976| * 2 ≤ ↑(2 ^ m)
  rw [resid, p2, ← Int.natCast_natAbs]
  --> ⊢ 2 ^ m ∣ ↑a - ↑(if 60 < m then a else (a + 2 ^ m / 2) % 2 ^ m + (1152921504606846976 - 2 ^ m / 2)) ∧ ↑(↑(if 60 < m then a else (a + 2 ^ m / 2) % 2 ^ m + (1152921504606846976 - 2 ^ m / 2)) - 1152921504606846976).natAbs * 2 ≤ ↑(2 ^ m)
  split_ifs with l
  --> l : 60 < m  ⊢ 2 ^ m ∣ ↑a - ↑a ∧ ↑(↑a - 1152921504606846976).natAbs * 2 ≤ ↑(2 ^ m)
  · have := Nat.pow_le_pow_right two_pos (show 61 ≤ m from l)
    --> this : 2 ^ 61 ≤ 2 ^ m
    exact ⟨by simp, by omega⟩
  --> l : ¬60 < m
  --> ⊢ 2 ^ m ∣ ↑a - ↑((a + 2 ^ m / 2) % 2 ^ m + (1152921504606846976 - 2 ^ m / 2)) ∧ ↑(↑((a + 2 ^ m / 2) % 2 ^ m + (1152921504606846976 - 2 ^ m / 2)) - 1152921504606846976).natAbs * 2 ≤ ↑(2 ^ m)
  have := Nat.pow_le_pow_right two_pos (not_lt.1 l)
  --> this : 2 ^ m ≤ 2 ^ 60
  have := Nat.mod_lt (a + 2 ^ m / 2) m.two_pow_pos
  --> this : (a + 2 ^ m / 2) % 2 ^ m < 2 ^ m
  refine ⟨?_, by omega⟩
  --> ⊢ 2 ^ m ∣ ↑a - ↑((a + 2 ^ m / 2) % 2 ^ m + (1152921504606846976 - 2 ^ m / 2))
  refine dvd_trans (by simp) (((Nat.dvd_sub_mod (a + 2 ^ m / 2)).natCast.sub (pow_dvd_pow 2 (not_lt.1 l)).natCast).trans (dvd_of_eq ?_))
  --> ⊢ ↑(a + 2 ^ m / 2 - (a + 2 ^ m / 2) % 2 ^ m) - ↑(2 ^ 60) = …
  have := Nat.mod_le (a + 2 ^ m / 2) (2 ^ m)
  --> this : (a + 2 ^ m / 2) % 2 ^ m ≤ a + 2 ^ m / 2
  generalize (a + 2 ^ m / 2) % 2 ^ m = r at *
  --> r : ℕ;  this✝ : r < 2 ^ m;  this : r ≤ a + 2 ^ m / 2
  --> ⊢ ↑(a + 2 ^ m / 2 - r) - ↑(2 ^ 60) = ↑a - ↑(r + (1152921504606846976 - 2 ^ m / 2))
  omega

theorem digit_val (h : a < 2 ^ 61) : Val 0 (digit a m l k) ((wv (if k = 0 then a else resid a (m + 50 - l)) 0 - wv (resid a (m - l)) 0) * (2 ^ l / 2 ^ m)) := by
  have d : (2 ^ (m - l) : ℤ) ∣ ↑(if k = 0 then a else resid a (m + 50 - l)) - resid a (m - l) := by
    split_ifs
    --> h✝ : k = 0  ⊢ 2 ^ (m - l) ∣ ↑a - ↑(resid a (m - l))
    exacts [(resid_spec h _).1, by simpa using (resid_spec h (m - l)).1.sub ((pow_dvd_pow 2 (by omega)).trans (resid_spec h (m + 50 - l)).1)]
  have p : (2 ^ l / 2 ^ m : ℝ) = 2 ^ (l - m) / 2 ^ (m - l) := by field_simp; simp only [← pow_add]; congr 1; /-> ⊢ l + (m - l) = m + (l - m) -/ omega
  unfold digit csub p2
  --> ⊢ Val 0 (have y := if k = 0 then a else resid a (m + 50 - l); have z := resid a (m - l); if y = z then 1152921504606846976 else if z < y then 1152921504606846976 + (y - z) / 2 ^ (m - l) * 2 ^ (l - m) else if (z - y) / 2 ^ (m - l) * 2 ^ (l - m) ≤ 1152921504606846976 then 1152921504606846976 - (z - y) / 2 ^ (m - l) * 2 ^ (l - m) else 9223372036854775808 * 9223372036854775808) …
  simp only [p]
  generalize (if k = 0 then a else resid a (m + 50 - l)) = y, resid a (m - l) = z at d ⊢
  --> y z : ℕ;  d : 2 ^ (m - l) ∣ ↑y - ↑z
  --> ⊢ Val 0 (if y = z then 1152921504606846976 else …) ((wv y 0 - wv z 0) * (2 ^ (l - m) / 2 ^ (m - l)))
  split_ifs with e l s <;> intro _ <;> simp only [wv_zero]
  --> e : y = z;  a✝ : 1152921504606846976 + 2 ^ 64 * 0 < 2 ^ 126
  --> ⊢ ↑1152921504606846976 / 2 ^ 57 - 8 = (↑y / 2 ^ 57 - 8 - (↑z / 2 ^ 57 - 8)) * (2 ^ (l - m) / 2 ^ (m - l))
  · norm_num [e]
  --> p : 2 ^ l✝ / 2 ^ m = 2 ^ (l✝ - m) / 2 ^ (m - l✝);  d : 2 ^ (m - l✝) ∣ ↑y - ↑z;  e : ¬y = z;  l : z < y
  --> a✝ : 1152921504606846976 + (y - z) / 2 ^ (m - l✝) * 2 ^ (l✝ - m) + 2 ^ 64 * 0 < 2 ^ 126
  --> ⊢ ↑(1152921504606846976 + (y - z) / 2 ^ (m - l✝) * 2 ^ (l✝ - m)) / 2 ^ 57 - 8 = (↑y / 2 ^ 57 - 8 - (↑z / 2 ^ 57 - 8)) * (2 ^ (l✝ - m) / 2 ^ (m - l✝))
  · push_cast [Nat.cast_div_charZero (Int.natCast_dvd_natCast.1 (Nat.cast_sub (R := ℤ) l.le ▸ d) : 2 ^ _ ∣ y - z), l.le]
    --> ⊢ (1152921504606846976 + (↑y - ↑z) / 2 ^ (m - l✝) * 2 ^ (l✝ - m)) / 2 ^ 57 - 8 = …
    ring
  --> p : 2 ^ l✝ / 2 ^ m = 2 ^ (l✝ - m) / 2 ^ (m - l✝);  d : 2 ^ (m - l✝) ∣ ↑y - ↑z;  e : ¬y = z
  --> l : ¬z < y;  s : (z - y) / 2 ^ (m - l✝) * 2 ^ (l✝ - m) ≤ 1152921504606846976
  --> a✝ : 1152921504606846976 - (z - y) / 2 ^ (m - l✝) * 2 ^ (l✝ - m) + 2 ^ 64 * 0 < 2 ^ 126
  --> ⊢ ↑(1152921504606846976 - (z - y) / 2 ^ (m - l✝) * 2 ^ (l✝ - m)) / 2 ^ 57 - 8 = (↑y / 2 ^ 57 - 8 - (↑z / 2 ^ 57 - 8)) * (2 ^ (l✝ - m) / 2 ^ (m - l✝))
  · rw [not_lt] at l
    --> l : y ≤ z
    push_cast [Nat.cast_div_charZero (Int.natCast_dvd_natCast.1 (Nat.cast_sub (R := ℤ) l ▸ dvd_sub_comm.1 d) : 2 ^ _ ∣ z - y), l, s]
    --> ⊢ (1152921504606846976 - (↑z - ↑y) / 2 ^ (m - l✝) * 2 ^ (l✝ - m)) / 2 ^ 57 - 8 = …
    ring
  --> p : 2 ^ l✝ / 2 ^ m = 2 ^ (l✝ - m) / 2 ^ (m - l✝);  d : 2 ^ (m - l✝) ∣ ↑y - ↑z;  e : ¬y = z
  --> l : ¬z < y;  s : ¬(z - y) / 2 ^ (m - l✝) * 2 ^ (l✝ - m) ≤ 1152921504606846976
  --> a✝ : 9223372036854775808 * 9223372036854775808 + 2 ^ 64 * 0 < 2 ^ 126
  --> ⊢ ↑(9223372036854775808 * 9223372036854775808) / 2 ^ 57 - 8 = (↑y / 2 ^ 57 - 8 - (↑z / 2 ^ 57 - 8)) * (2 ^ (l✝ - m) / 2 ^ (m - l✝))
  · omega

theorem conv_word (h : a < 2 ^ 61) (m c : ℕ) : ∃ d : ℕ → ℝ, (∀ k, Val 0 (digit a m (c + 50 * k) k) (d k)) ∧ |∑ k ∈ range (w + 1), rho ^ k * d k - wv a 0 * (2 ^ c / 2 ^ m)| ≤ ulp w / 2 := by
  refine ⟨_, fun k => digit_val h, ?_⟩
  --> ⊢ |∑ k ∈ range (w + 1), rho ^ k * ((wv (if k = 0 then a else resid a (m + 50 - (c + 50 * k))) 0 - wv (resid a (m - (c + 50 * k))) 0) * (2 ^ (c + 50 * k) / 2 ^ m)) - wv a 0 * (2 ^ c / 2 ^ m)| ≤ ulp w / 2
  have p k : rho ^ k * 2 ^ (c + 50 * k) = 2 ^ c := by rw [pow_add, pow_mul, mul_left_comm, ← mul_pow, rho]; /-> ⊢ 2 ^ c * (1 / 2 ^ 50 * 2 ^ 50) ^ k = 2 ^ c -/ simp
  simp only [mul_left_comm (rho ^ _), mul_div (rho ^ _), p, ← sum_mul, ← sub_mul]
  --> ⊢ |(∑ i ∈ range (w + 1), (wv (if i = 0 then a else resid a (m + 50 - (c + 50 * i))) 0 - wv (resid a (m - (c + 50 * i))) 0) - wv a 0) * (2 ^ c / 2 ^ m)| ≤ ulp w / 2
  rw [sum_range_succ', if_pos rfl]
  --> ⊢ |(∑ k ∈ range w, (wv (if k + 1 = 0 then a else resid a (m + 50 - (c + 50 * (k + 1)))) 0 - wv (resid a (m - (c + 50 * (k + 1)))) 0) + (wv a 0 - wv (resid a (m - (c + 50 * 0))) 0) - wv a 0) * (2 ^ c / 2 ^ m)| ≤ ulp w / 2
  simp only [Nat.succ_ne_zero, if_false, show ∀ k, m + 50 - (c + 50 * (k + 1)) = m - (c + 50 * k) by omega]
  --> ⊢ |(∑ x ∈ range w, (wv (resid a (m - (c + 50 * x))) 0 - wv (resid a (m - (c + 50 * (x + 1)))) 0) + … - wv a 0) * (2 ^ c / 2 ^ m)| ≤ ulp w / 2
  rw [sum_range_sub' fun k => wv (resid a (m - (c + 50 * k))) 0, sub_add_sub_cancel', sub_sub_cancel_left, ← p w, wv]
  --> ⊢ |-((↑(resid a (m - (c + 50 * w))) - 1152921504606846976) * ulp 0) * (rho ^ w * 2 ^ (c + 50 * w) / 2 ^ m)| ≤ ulp w / 2
  generalize c + 50 * w = l
  --> l : ℕ
  --> ⊢ |-((↑(resid a (m - l)) - 1152921504606846976) * ulp 0) * (rho ^ w * 2 ^ l / 2 ^ m)| ≤ ulp w / 2
  have := rho_pos
  --> this : 0 < rho
  simp only [ulp_eq]
  --> ⊢ |-(… * (rho ^ 0 / 2 ^ 57)) * (rho ^ w * 2 ^ l / 2 ^ m)| ≤ rho ^ w / 2 ^ 57 / 2
  obtain s | s := le_total m l
  --> s : m ≤ l
  · simp [Nat.sub_eq_zero_of_le s, resid, p2, Nat.mod_one]; /-> ⊢ 0 ≤ rho ^ w / 2 ^ 57 / 2 -/ positivity
  --> s : l ≤ m
  grw [abs_mul, abs_neg, abs_mul, (le_div_iff₀ two_pos).2 (resid_spec h _).2, abs_of_pos (by positivity), abs_of_pos (by positivity), pow_sub₀ _ two_ne_zero s]
  --> ⊢ 2 ^ m * (2 ^ l)⁻¹ / 2 * (rho ^ 0 / 2 ^ 57) * (rho ^ w * 2 ^ l / 2 ^ m) ≤ rho ^ w / 2 ^ 57 / 2
  field_simp
  --> ⊢ 1 ≤ 1
  simp

theorem num_sq {x : ℕ → ℕ} (hw : 0 < w ∧ w ≤ 8) (h : Words w x) : num w x ^ 2 ≤ ((↑(x 0 / 137438953472) - 2 ^ 23) ^ 2 + 1026) * 131200 * ulp 0 := by
  obtain ⟨w, rfl⟩ := Nat.exists_eq_add_one.2 hw.1
  --> hw : 0 < w + 1 ∧ w + 1 ≤ 8;  h : Words (w + 1) x
  --> ⊢ num (w + 1) x ^ 2 ≤ ((↑(x 0 / 137438953472) - 2 ^ 23) ^ 2 + 1026) * 131200 * ulp 0
  have := rho_pos
  --> this : 0 < rho
  have a : |∑ k ∈ range w, wv (x (k + 1)) (k + 1)| ≤ ∑ k ∈ range w, 1 * rho * 8 := norm_sum_le_of_le (E := ℝ) _ fun k m => by
    --> k : ℕ;  m : k ∈ range w  ⊢ ‖wv (x (k + 1)) (k + 1)‖ ≤ 1 * rho * 8
    grw [Real.norm_eq_abs, wv_eq, abs_mul, wv_le (h _ (by simpa using m)), abs_of_pos (by positivity), pow_succ, rho_pow]
  grw [sum_const, card_range, nsmul_eq_mul, show w ≤ 8 by omega, abs_le, rho] at a
  --> a : -(↑8 * (1 * (1 / 2 ^ 50) * 8)) ≤ … ∧ ∑ k ∈ range w, wv (x (k + 1)) (k + 1) ≤ ↑8 * (1 * (1 / 2 ^ 50) * 8)
  have b := Nat.mul_div_le (x 0) 137438953472
  --> b : 137438953472 * (x 0 / 137438953472) ≤ x 0
  have c := Nat.lt_mul_div_succ (x 0) (b := 137438953472) (by simp)
  --> c : x 0 < 137438953472 * (x 0 / 137438953472 + 1)
  generalize x 0 / 137438953472 = q at *
  --> q : ℕ;  b : 137438953472 * q ≤ x 0;  c : x 0 < 137438953472 * (q + 1)
  --> ⊢ num (w + 1) x ^ 2 ≤ ((↑q - 2 ^ 23) ^ 2 + 1026) * 131200 * ulp 0
  rify at a b c
  --> a : -(8 * (1 * (1 / 2 ^ 50) * 8)) ≤ … ∧ … ≤ 8 * (1 * (1 / 2 ^ 50) * 8)
  --> b : 137438953472 * ↑q ≤ ↑(x 0);  c : ↑(x 0) < 137438953472 * (↑q + 1)
  have : |num (w + 1) x * 2 ^ 20 - (q - 2 ^ 23)| ≤ 1.0001 := by rw [num, sum_range_succ', wv_zero, abs_le]; /-> ⊢ -1.0001 ≤ (∑ k ∈ range w, wv (x (k + 1)) (k + 1) + (↑(x 0) / 2 ^ 57 - 8)) * 2 ^ 20 - (↑q - 2 ^ 23) ∧ (∑ k ∈ range w, wv (x (k + 1)) (k + 1) + (↑(x 0) / 2 ^ 57 - 8)) * 2 ^ 20 - (↑q - 2 ^ 23) ≤ 1.0001 -/ constructor <;> linarith
  rw [ulp]
  --> ⊢ num (w + 1) x ^ 2 ≤ ((↑q - 2 ^ 23) ^ 2 + 1026) * 131200 * (1 / 2 ^ (57 + 50 * 0))
  linarith only [sq_le_sq' (abs_le.1 this).1 (abs_le.1 this).2, sq_nonneg (num (w + 1) x * 2 ^ 30 - 1025 * (q - 2 ^ 23))]

end
end Numerics

end

section -- K.Kernel

/-! The inner loops. -/
namespace Numerics.Job
open Finset Kag
noncomputable section
variable {Z : Job} {a b c e i j k l m n o p q r s t u v w A B S V : ℕ}

attribute [local irreducible] net plus fin
theorem rd_lt (h : a < p) : Z.rd p a = Z.mem a := if_pos (.inl h)
theorem cast_lo : (lo a : ℝ) = a - 4294967296 * hi a := by rw [lo, cast_mod, hi, Nat.cast_ofNat]

def sumOf (Z : Job) (a b n : ℕ) : ℝ := ∑ t ∈ range n, wv (Z.mem (a + t)) 0 * wv (Z.mem (b + t)) 0
theorem sumOf_add : Z.sumOf a b (k + n) = Z.sumOf a b k + Z.sumOf (a + k) (b + k) n := by simp only [sumOf, sum_range_add, add_assoc]

theorem run0_calc (h : 0 < n) (l : n ≤ 4) : Calc 0 (Z.run0 · a b n) (Z.sumOf a b n) 1 := by
  refine .guard (g := fun _ m => Z.run0 (a + b + 4) a b n m) ?_ fun p m => (em (a + n ≤ p ∧ b + n ≤ p)).imp (fun s => ?_) fun s => ?_
  --> ⊢ Calc 0 (fun x m => Z.run0 (a + b + 4) a b n m) (Z.sumOf a b n) 1
  all_goals unfold run0; interval_cases n <;> simp only [↓reduceIte, Nat.reduceEqDiff] <;> simp (disch := omega) only [mac1, mac2, mac3, mac4, rd_lt, if_pos, if_neg, add_zero]
  --> h : 0 < 1;  l : 1 ≤ 4
  --> ⊢ Calc 0 (fun x m => fin (16 * (hi (Z.mem (a - 0)) * hi (Z.mem (b - 0))) + 1297036692682702848) (hi (lo (Z.mem (a - 0)) * lo (Z.mem (b - 0))) + hi (Z.mem (a - 0)) * lo (Z.mem (b - 0)) + lo (Z.mem (a - 0)) * hi (Z.mem (b - 0)) + 16777216) (lo (lo (Z.mem (a - 0)) * lo (Z.mem (b - 0)))) (Z.mem (a - 0) + Z.mem (b - 0)) m) (Z.sumOf a b 1) 1
  iterate 4 exact .fin (by unfold lo; omega) (by push_cast [sumOf, sum_range_succ, sum_range_zero, cast_lo, wv_zero, add_zero, Nat.sub_zero]; ring)
  --> p m : ℕ;  h : 0 < 1;  l : 1 ≤ 4;  s : ¬(a + 1 ≤ p ∧ b + 1 ≤ p)
  --> ⊢ 2 ^ 126 ≤ fin (16 * (hi (Z.rd p (a - 0)) * hi (Z.rd p (b - 0))) + 1297036692682702848) (hi (lo (Z.rd p (a - 0)) * lo (Z.rd p (b - 0))) + hi (Z.rd p (a - 0)) * lo (Z.rd p (b - 0)) + lo (Z.rd p (a - 0)) * hi (Z.rd p (b - 0)) + 16777216) (lo (lo (Z.rd p (a - 0)) * lo (Z.rd p (b - 0)))) (Z.rd p (a - 0) + Z.rd p (b - 0)) m + 9223372036854775808 * 9223372036854775808
  all_goals exact le_add_left (by norm_num)

def Runs (Z : Job) (l : ℕ) (f : ℕ → ℕ → ℕ → ℕ → ℕ → ℕ) : Prop := ∀ a b n, 0 < n → Calc l (f · a b n) (Z.sumOf a b (4 * n)) n

theorem Runs.next {f} (h : Z.Runs l f) (c k : ℕ) (e : 0 < c ∧ k = 4 * c := by simp) :
    Z.Runs (l + 1) fun p a b n m => net (∑ t ∈ range ((n - 1) / c + 1), f p (a + k * t) (b + k * t) (min c (n - c * t)) m) ((n - 1) / c) := fun a b n z =>
  (Calc.chunks (l := l) (x := fun n => Z.sumOf a b (4 * n)) e.1 z fun t _ _ => (h _ _ _ (by omega)).mono (by simp only [mul_add, sumOf_add, e, mul_assoc, add_sub_cancel_left])).mono (sub_zero _)

theorem run1_calc : Z.Runs 1 Z.run1 := fun a b n z => by
  --> ⊢ Calc 1 (fun x => Z.run1 x a b n) (Z.sumOf a b (4 * n)) n
  have := Calc.chunks (l := 0) (f := fun t p => Z.run0 p (a + t % 16 * 4) (b + t % 16 * 4) 4) (x := fun n => Z.sumOf a b (n * 4)) one_pos z fun t l _ =>
    (run0_calc four_pos le_rfl).mono (by rw [min_eq_left (by omega), Nat.mod_eq_of_lt l, add_mul, sumOf_add, add_sub_cancel_left, one_mul t, one_mul])
  --> this : Calc (0 + 1) (fun p m => net (∑ t ∈ range ((n - 1) / 1 + 1), Z.run0 p (a + t % 16 * 4) (b + t % 16 * 4) 4 m) ((n - 1) / 1)) (Z.sumOf a b (n * 4) - Z.sumOf a b (0 * 4)) n
  rw [Nat.div_one, Nat.sub_add_cancel z, mul_comm] at this
  --> this : Calc (0 + 1) (fun p m => net (∑ t ∈ range n, …) (n - 1)) (Z.sumOf a b (4 * n) - Z.sumOf a b (0 * 4)) n
  exact this.mono (sub_zero _)

theorem dot_calc : Calc 10 (Z.dot · a b n) (Z.sumOf a b n) ((n + 3) / 4) := by
  obtain rfl | z := n.eq_zero_or_pos
  --> ⊢ Calc 10 (fun x => Z.dot x a b 0) (Z.sumOf a b 0) ((0 + 3) / 4)
  · exact .zero
  --> z : n > 0
  have r : Z.Runs 2 Z.run2 := run1_calc.next 15 60
  have s : Z.Runs 5 Z.run5 := ((r.next 225 900).next 3375 13500).next 50625 202500
  have x := @run0_calc Z (a + 4 * ((n - 1) / 4)) (b + 4 * ((n - 1) / 4)) (n - 4 * ((n - 1) / 4)) (by omega) (by omega)
  --> x : Calc 0 (fun x => Z.run0 x (a + 4 * ((n - 1) / 4)) (b + 4 * ((n - 1) / 4)) (n - 4 * ((n - 1) / 4))) (Z.sumOf (a + 4 * ((n - 1) / 4)) (b + 4 * ((n - 1) / 4)) (n - 4 * ((n - 1) / 4))) 1
  refine .ite (fun e => x.mono (by rw [e]; rfl)) fun e => ?_
  --> e : ¬(n - 1) / 4 = 0
  --> ⊢ Calc 10 (fun x m => plus (if (n - 1) / 4 ≤ 15 then Z.run1 x a b ((n - 1) / 4) m else if (n - 1) / 4 ≤ 225 then Z.run2 x a b ((n - 1) / 4) m else Z.run5 x a b ((n - 1) / 4) m) (Z.run0 x (a + 4 * ((n - 1) / 4)) (b + 4 * ((n - 1) / 4)) (n - 4 * ((n - 1) / 4)) m)) (Z.sumOf a b n) ((n + 3) / 4)
  replace e := Nat.pos_of_ne_zero e
  --> e : 0 < (n - 1) / 4
  refine (Calc.plus (l := 5) (n := 1) (e := (n - 1) / 4) (x := Z.sumOf a b (4 * ((n - 1) / 4))) ?_ (x.mono rfl)).mono (by rw [← sumOf_add, Nat.add_sub_of_le (by omega)])
  --> ⊢ Calc 5 (fun x m => if (n - 1) / 4 ≤ 15 then Z.run1 x a b ((n - 1) / 4) m else …) (Z.sumOf a b (4 * ((n - 1) / 4))) ((n - 1) / 4)
  exact .ite (fun _ => (run1_calc _ _ _ e).mono) fun _ => .ite (fun _ => (r _ _ _ e).mono) fun _ => (s _ _ _ e).mono

def addr (Z : Job) (u v c r : ℕ) : ℕ := pos (Z.pof v) (lo r) (hi r) * pmu (Z.pof u) + pos (Z.pof u) (lo c) (hi c)

theorem gmac1_calc (x : s + Z.addr u v c r = a) : Calc 0 (Z.gmac1 · u v w s c r) (wv (cnat w) 0 * wv (Z.mem a) 0) 1 := by
  refine .guard (g := fun _ m => Z.gmac1 (a + 1) u v w s c r m) ?_ fun p m => (em (a < p)).imp (fun s => ?_) fun s => ?_
  --> ⊢ Calc 0 (fun x m => Z.gmac1 (a + 1) u v w s c r m) (wv (cnat w) 0 * wv (Z.mem a) 0) 1
  all_goals rw [addr] at x; simp (disch := omega) only [gmac1, x, rd_lt, if_pos, if_neg, add_zero]
  --> x : s + (pos (Z.pof v) (lo r) (hi r) * pmu (Z.pof u) + pos (Z.pof u) (lo c) (hi c)) = a
  --> ⊢ Calc 0 (fun x m => fin (16 * (hi (cnat w) * hi (Z.mem a)) + 1297036692682702848) (hi (lo (cnat w) * lo (Z.mem a)) + hi (cnat w) * lo (Z.mem a) + lo (cnat w) * hi (Z.mem a) + 16777216) (lo (lo (cnat w) * lo (Z.mem a))) (cnat w + Z.mem a) m) (wv (cnat w) 0 * wv (Z.mem a) 0) 1
  exacts [.fin (by unfold lo; omega) (by push_cast [cast_lo, wv_zero]; ring), le_add_left (by norm_num)]

theorem gmac2_calc (x : s + Z.addr u v c r = a) (y : s + (pmu (Z.pof v) * pmu (Z.pof u) + 15) / 16 * 16 + Z.addr (u + 1) (v + 1) c r = b) :
    Calc 0 (Z.gmac2 · u v w s c r) (wv (cnat w) 0 * wv (Z.mem a) 0 + wv (cnat (w + 1)) 0 * wv (Z.mem b) 0) 1 := by
  rw [addr] at x y
  --> x : s + (pos (Z.pof v) (lo r) (hi r) * pmu (Z.pof u) + pos (Z.pof u) (lo c) (hi c)) = a
  --> y : … + (pos (Z.pof (v + 1)) (lo r) (hi r) * pmu (Z.pof (u + 1)) + pos (Z.pof (u + 1)) (lo c) (hi c)) = b
  refine .guard (g := fun _ m => Z.gmac2 (a + b + 1) u v w s c r m) ?_ fun p m => (em (a < p ∧ b < p)).imp (fun s => ?_) fun s => ?_
  --> ⊢ Calc 0 (fun x m => Z.gmac2 (a + b + 1) u v w s c r m) … 1
  all_goals simp (disch := omega) only [gmac2, x, y, rd_lt, if_pos, add_zero]
  exacts [.fin (by unfold lo; omega) (by push_cast [cast_lo, wv_zero]; ring), le_add_left (by split_ifs <;> omega)]

theorem grun_calc (h : ∀ t, t + 1 < n → Z.sad (S + (t + 1)) = Z.sad (S + t) + (pmu (Z.pof (v + t)) * pmu (Z.pof (u + t)) + 15) / 16 * 16) :
    Calc 10 (Z.grun · u v w S o c r n) (∑ t ∈ range n, wv (cnat (w + t)) 0 * wv (Z.mem (Z.sad (S + t) + o + Z.addr (u + t) (v + t) c r)) 0) ((n + 1) / 2) := by
  let x n := ∑ t ∈ range n, wv (cnat (w + t)) 0 * wv (Z.mem (Z.sad (S + t) + o + Z.addr (u + t) (v + t) c r)) 0
  refine (Calc.fold (f := fun t p => Z.gmac2 p (u + 2 * t) (v + 2 * t) (w + 2 * t) (Z.sad (S + 2 * t) + o) c r) (l := 8) (x := fun t => x (2 * t)) (y := x n) (e := n % 2) (fun t l => ?_) (.ite (fun e => ?_) fun e => ?_) (n / 2).zero_le).mono (sub_zero _) ?z
  case z => omega
  --> t : ℕ;  l : t < n / 2
  --> ⊢ Calc 0 (fun p => Z.gmac2 p (u + 2 * t) (v + 2 * t) (w + 2 * t) (Z.sad (S + 2 * t) + o) c r) (x (2 * (t + 1)) - x (2 * t)) 1
  · exact (gmac2_calc rfl (by rw [add_right_comm _ o, ← h _ (by omega)])).mono (by simp only [x, Nat.mul_succ, sum_range_succ, add_assoc, add_sub_cancel_left])
  --> e : n % 2 = 0  ⊢ Calc 0 (fun x m => 1152921504606846976) (x n - x (2 * (n / 2))) (n % 2)
  · exact (Calc.zero (l := 0)).mono (sub_eq_zero.2 (congrArg x (by omega))).symm
  --> e : ¬n % 2 = 0
  --> ⊢ Calc 0 (fun x => Z.gmac1 x (u + 2 * (n / 2)) (v + 2 * (n / 2)) (w + 2 * (n / 2)) (Z.sad (S + 2 * (n / 2)) + o) c r) (x n - x (2 * (n / 2))) (n % 2)
  · exact (gmac1_calc rfl).mono (eq_sub_of_add_eq' ((congrArg x (by omega : n = 2 * (n / 2) + 1)).trans (sum_range_succ ..)).symm)

def square (a : ℕ) : ℝ := (↑(a / 137438953472) - 2 ^ 23) ^ 2 + 1026

theorem sq8_sound (h : Z.sq8 u < 2 ^ 60) : (∀ i < 8, Z.mem (u + i) / 137438953472 < 16777216) ∧ ∑ i ∈ range 8, square (Z.mem (u + i)) = Z.sq8 u + 8208 := by
  obtain ⟨x, e⟩ : ∃ x : ℕ → ℕ, ∀ i, Z.mem (u + i) / 137438953472 = x i := ⟨_, fun _ => rfl⟩
  simp only [sq8, square, e, max_lt_iff] at h ⊢
  --> h : (if ((x 0 < 16777216 ∧ x 1 < 16777216) ∧ x 2 < 16777216 ∧ x 3 < 16777216) ∧ (x 4 < 16777216 ∧ x 5 < 16777216) ∧ x 6 < 16777216 ∧ x 7 < 16777216 then x 0 * x 0 + x 1 * x 1 + (x 2 * x 2 + x 3 * x 3) + (x 4 * x 4 + x 5 * x 5 + (x 6 * x 6 + x 7 * x 7)) + 562949953421312 - 16777216 * (x 0 + x 1 + (x 2 + x 3) + (x 4 + x 5 + (x 6 + x 7))) else 1152921504606846976) < 2 ^ 60
  --> ⊢ (long)
  split_ifs at h ⊢ with l <;> [skip; omega]
  --> l : ((x 0 < 16777216 ∧ x 1 < 16777216) ∧ x 2 < 16777216 ∧ x 3 < 16777216) ∧ (x 4 < 16777216 ∧ x 5 < 16777216) ∧ x 6 < 16777216 ∧ x 7 < 16777216
  --> h : x 0 * x 0 + x 1 * x 1 + (x 2 * x 2 + x 3 * x 3) + (x 4 * x 4 + x 5 * x 5 + (x 6 * x 6 + x 7 * x 7)) + 562949953421312 - 16777216 * (x 0 + x 1 + (x 2 + x 3) + (x 4 + x 5 + (x 6 + x 7))) < 2 ^ 60
  --> ⊢ (∀ i < 8, x i < 16777216) ∧ ∑ i ∈ range 8, ((↑(x i) - 2 ^ 23) ^ 2 + 1026) = ↑(x 0 * x 0 + x 1 * x 1 + (x 2 * x 2 + x 3 * x 3) + (x 4 * x 4 + x 5 * x 5 + (x 6 * x 6 + x 7 * x 7)) + 562949953421312 - 16777216 * (x 0 + x 1 + (x 2 + x 3) + (x 4 + x 5 + (x 6 + x 7)))) + 8208
  have k {a b : ℕ} (h : a - b = ∑ i ∈ range 8, (x i - 2 ^ 23 : ℝ) ^ 2) := (Nat.cast_sub (Nat.cast_le.1 (sub_nonneg.1 (h.ge.trans' (by positivity))))).trans h
  --> k : ∀ {a b : ℕ}, ↑a - ↑b = ∑ i ∈ range 8, (↑(x i) - 2 ^ 23) ^ 2 → ↑(a - b) = ∑ i ∈ range 8, (↑(x i) - 2 ^ 23) ^ 2
  refine ⟨fun i _ => by interval_cases i <;> simp only [l], ?_⟩
  --> ⊢ ∑ i ∈ range 8, ((↑(x i) - 2 ^ 23) ^ 2 + 1026) = ↑(x 0 * x 0 + x 1 * x 1 + (x 2 * x 2 + x 3 * x 3) + (x 4 * x 4 + x 5 * x 5 + (x 6 * x 6 + x 7 * x 7)) + 562949953421312 - 16777216 * (x 0 + x 1 + (x 2 + x 3) + (x 4 + x 5 + (x 6 + x 7)))) + 8208
  rw [k, sum_add_distrib]
  --> ⊢ ∑ x_1 ∈ range 8, (↑(x x_1) - 2 ^ 23) ^ 2 + ∑ x ∈ range 8, 1026 = ∑ i ∈ range 8, (↑(x i) - 2 ^ 23) ^ 2 + 8208
  · norm_num
  --> ⊢ ↑(… + 562949953421312) - ↑(16777216 * …) = ∑ i ∈ range 8, (↑(x i) - 2 ^ 23) ^ 2
  · push_cast [sum_range_succ, sum_range_zero]; ring

theorem Run.chunk (z : Z.Run) (h : q < Z.nch 0) : (∀ i < 16, Z.mem (16 * q + i) < 2 ^ 61) ∧ ∑ i ∈ range 16, square (Z.mem (16 * q + i)) = Z.csq q := by
  have l := z.ok.range q h
  --> l : Z.csq q < 1152921504606846976
  rw [csq] at l ⊢
  --> l : Z.sq8 (16 * q) + Z.sq8 (16 * q + 8) + 16416 < 1152921504606846976
  --> ⊢ … ∧ … = ↑(Z.sq8 (16 * q) + Z.sq8 (16 * q + 8) + 16416)
  have ⟨a, b⟩ := @sq8_sound Z (16 * q) (by omega)
  --> a : ∀ i < 8, Z.mem (16 * q + i) / 137438953472 < 16777216
  --> b : ∑ i ∈ range 8, square (Z.mem (16 * q + i)) = ↑(Z.sq8 (16 * q)) + 8208
  have ⟨c, d⟩ := @sq8_sound Z (16 * q + 8) (by omega)
  --> c : ∀ i < 8, Z.mem (16 * q + 8 + i) / 137438953472 < 16777216
  --> d : ∑ i ∈ range 8, square (Z.mem (16 * q + 8 + i)) = ↑(Z.sq8 (16 * q + 8)) + 8208
  simp only [add_assoc] at c d
  --> c : ∀ i < 8, Z.mem (16 * q + (8 + i)) / 137438953472 < 16777216
  --> d : ∑ x ∈ range 8, square (Z.mem (16 * q + (8 + x))) = ↑(Z.sq8 (16 * q + 8)) + 8208
  refine ⟨fun i _ => ?_, by push_cast [sum_range_add _ 8 8, b, d]; /-> ⊢ ↑(Z.sq8 (16 * q)) + 8208 + (↑(Z.sq8 (16 * q + 8)) + 8208) = ↑(Z.sq8 (16 * q)) + ↑(Z.sq8 (16 * q + 8)) + 16416 -/ ring⟩
  --> i : ℕ;  x✝ : i < 16  ⊢ Z.mem (16 * q + i) < 2 ^ 61
  obtain l | ⟨i, rfl⟩ := (lt_or_ge i 8).imp_right Nat.exists_eq_add_of_le <;> have := a i <;> have := c i <;> omega

def word (Z : Job) (V j i k : ℕ) : ℕ := Z.mem (Z.sad (Z.vseg V + j) + k * Z.sst (Z.vseg V) + i)
def cen (Z : Job) (V j i : ℕ) : ℝ := num (Z.vw V) (Z.word V j i) * sc (Z.ve V)
def slack (Z : Job) (V : ℕ) : ℝ := Z.vu V * ulp (Z.vw V - 1) * 0.501953125 * sc (Z.ve V)
def Stored (Z : Job) (V : ℕ) : Prop := ∀ j, ∀ i < Z.vsz V j, Words (Z.vw V) (Z.word V j i)
structure Made (Z : Job) (V o j i : ℕ) : Prop where
  words : 0 < Z.vw V ∧ Z.vw V ≤ 8
  lt : j < Z.vn V
  eq : ∀ k < Z.vw V, Z.word V j i k < 2 ^ 61 ∧ ∃ p, Z.word V j i k = Z.entry p (4 * (Z.vseg V + j)) o k i (Z.mu (Z.vc V) j)

theorem sc_pos : 0 < sc e := div_pos (pow_pos two_pos _) (pow_pos two_pos _)
theorem lt_nj (h : i < Z.mu A j) : j < Z.nj A := (ite_ne_right_iff.1 h.ne_bot).1
theorem lt_vn (h : i < Z.vsz V j) : j < Z.vn V := lt_min (lt_nj (Nat.pos_of_lt_mul_left h)) (lt_nj (Nat.pos_of_lt_mul_right h))

theorem SegOK.made (s : Z.SegOK V o j) (z : Z.Run) (ho : o < 6) (hw : 0 < Z.vw V ∧ Z.vw V ≤ 8) (l : i < Z.vsz V j) : Z.Made V o j i := by
  refine ⟨hw, lt_vn l, fun k hk => ?_⟩
  --> k : ℕ;  hk : k < Z.vw V
  --> ⊢ Z.word V j i k < 2 ^ 61 ∧ ∃ p, Z.word V j i k = Z.entry p (4 * (Z.vseg V + j)) o k i (Z.mu (Z.vc V) j)
  have ⟨x, y, e⟩ := s.planes k hk
  --> x : (Z.sad (Z.vseg V + j) + k * Z.sst (Z.vseg V)) % 16 = 0
  --> y : Z.sad (Z.vseg V + j) + k * Z.sst (Z.vseg V) + Z.vsz V j ≤ 16 * Z.nch 0
  --> e : ∀ q < (Z.vsz V j + 15) / 16, Z.nd ((Z.sad (Z.vseg V + j) + k * Z.sst (Z.vseg V)) / 16 + q) = Z.sad (Z.vseg V + j) + k * Z.sst (Z.vseg V) + 4294967296 * (k + 8 * o + 256 * (Z.vseg V + j))
  obtain ⟨s, c, -⟩ := s
  --> s : lo (Z.sd (4 * (Z.vseg V + j))) = Z.vsz V j;  c : hi (Z.sd (4 * (Z.vseg V + j))) = Z.mu (Z.vc V) j
  have := z.ok.size
  --> this : Z.nch 0 < 268435456
  specialize e (i / 16) (by omega)
  --> e : Z.nd (… + i / 16) = …
  rw [word]
  --> ⊢ Z.mem (Z.sad (Z.vseg V + j) + k * Z.sst (Z.vseg V) + i) < 2 ^ 61 ∧ ∃ p, Z.mem (Z.sad (Z.vseg V + j) + k * Z.sst (Z.vseg V) + i) = …
  generalize Z.vseg V + j = S at *
  --> S : ℕ;  x : (Z.sad S + k * Z.sst (Z.vseg V)) % 16 = 0
  --> y : Z.sad S + k * Z.sst (Z.vseg V) + Z.vsz V j ≤ 16 * Z.nch 0
  --> e : Z.nd ((Z.sad S + k * Z.sst (Z.vseg V)) / 16 + i / 16) = Z.sad S + k * Z.sst (Z.vseg V) + 4294967296 * (k + 8 * o + 256 * S)
  --> s : lo (Z.sd (4 * S)) = Z.vsz V j;  c : hi (Z.sd (4 * S)) = Z.mu (Z.vc V) j
  --> ⊢ Z.mem (Z.sad S + k * Z.sst (Z.vseg V) + i) < 2 ^ 61 ∧ ∃ p, Z.mem (Z.sad S + k * Z.sst (Z.vseg V) + i) = Z.entry p (4 * S) o k i (Z.mu (Z.vc V) j)
  generalize Z.sad S + k * Z.sst (Z.vseg V) = a at *
  --> a : ℕ;  x : a % 16 = 0;  y : a + Z.vsz V j ≤ 16 * Z.nch 0
  --> e : Z.nd (a / 16 + i / 16) = a + 4294967296 * (k + 8 * o + 256 * S)
  --> ⊢ Z.mem (a + i) < 2 ^ 61 ∧ ∃ p, Z.mem (a + i) = Z.entry p (4 * S) o k i (Z.mu (Z.vc V) j)
  refine ⟨Nat.div_add_mod (a + i) 16 ▸ (z.chunk (by omega)).1 _ (by omega), a + i, ?_⟩
  --> ⊢ Z.mem (a + i) = Z.entry (a + i) (4 * S) o k i (Z.mu (Z.vc V) j)
  rw [show a / 16 + i / 16 = (a + i) / 16 by omega, ← ndA] at e
  --> e : Z.ndA ((a + i) / 16) = a + 4294967296 * (k + 8 * o + 256 * S)
  rw [z.mem_eq, memB]
  --> ⊢ (if lo (Z.sd (Z.ndA ((a + i) / 16) / 274877906944)) ≤ lo (a + i) - lo (Z.ndA ((a + i) / 16)) then 1152921504606846976 else Z.entry (a + i) (Z.ndA ((a + i) / 16) / 274877906944) (Z.ndA ((a + i) / 16) / 34359738368 % 8) (hi (Z.ndA ((a + i) / 16)) % 8) (lo (a + i) - lo (Z.ndA ((a + i) / 16))) (hi (Z.sd (Z.ndA ((a + i) / 16) / 274877906944)))) = …
  generalize Z.ndA _ = w at e
  --> w : ℕ;  e : w = a + 4294967296 * (k + 8 * o + 256 * S)
  --> ⊢ (if lo (Z.sd (w / 274877906944)) ≤ lo (a + i) - lo w then 1152921504606846976 else Z.entry (a + i) (w / 274877906944) (w / 34359738368 % 8) (hi w % 8) (lo (a + i) - lo w) (hi (Z.sd (w / 274877906944)))) = …
  have : w / 274877906944 = 4 * S ∧ lo (a + i) - lo w = i ∧ w / 34359738368 % 8 = o ∧ hi w % 8 = k := by unfold lo hi; /-> ⊢ w / 274877906944 = 4 * S ∧ (a + i) % 4294967296 - w % 4294967296 = i ∧ w / 34359738368 % 8 = o ∧ w / 4294967296 % 8 = k -/ omega
  simp only [this, s, c, l.not_ge, if_false]

theorem SegOK.norm (s : Z.SegOK V o j) (z : Z.Run) (hw : 0 < Z.vw V ∧ Z.vw V ≤ 8) (st : Z.Stored V) :
    ∑ i ∈ range (Z.vsz V j), num (Z.vw V) (Z.word V j i) ^ 2 ≤ ↑(∑ q ∈ range ((Z.vsz V j + 15) / 16), Z.csq (Z.sad (Z.vseg V + j) / 16 + q)) * 131200 * ulp 0 := by
  obtain ⟨x, y, -⟩ := s.planes 0 hw.1
  --> x : (Z.sad (Z.vseg V + j) + 0 * Z.sst (Z.vseg V)) % 16 = 0
  --> y : Z.sad (Z.vseg V + j) + 0 * Z.sst (Z.vseg V) + Z.vsz V j ≤ 16 * Z.nch 0
  refine (sum_le_sum fun i m => num_sq hw (st j i (mem_range.1 m))).trans ?_
  --> ⊢ ∑ i ∈ range (Z.vsz V j), ((↑(Z.word V j i 0 / 137438953472) - 2 ^ 23) ^ 2 + 1026) * 131200 * ulp 0 ≤ …
  rw [← sum_mul, ← sum_mul, Nat.cast_sum]
  --> ⊢ (∑ i ∈ range (Z.vsz V j), …) * 131200 * ulp 0 ≤ (∑ x ∈ range ((Z.vsz V j + 15) / 16), ↑(Z.csq (Z.sad (Z.vseg V + j) / 16 + x))) * 131200 * ulp 0
  have := @ulp_pos 0
  --> this : 0 < ulp 0
  gcongr ?_ * _ * _
  --> ⊢ ∑ i ∈ range (Z.vsz V j), … ≤ ∑ x ∈ range ((Z.vsz V j + 15) / 16), …
  refine (sum_le_sum_of_subset_of_nonneg (range_mono (show _ ≤ 16 * ((Z.vsz V j + 15) / 16) by omega)) fun _ _ _ => by positivity).trans_eq ((Kag.sum_pair _).trans (sum_lt fun q _ => ?_))
  --> q : ℕ;  x✝ : q < (Z.vsz V j + 15) / 16
  --> ⊢ ∑ i ∈ range 16, ((↑(Z.word V j (i + 16 * q) 0 / 137438953472) - 2 ^ 23) ^ 2 + 1026) = ↑(Z.csq (Z.sad (Z.vseg V + j) / 16 + q))
  exact (sum_lt fun i _ => congrArg (square <| Z.mem ·) (by omega)).trans (z.chunk (by omega)).2

theorem rounded {x y : ℝ} (h : |num (Z.vw V) (Z.word V j i) - x| ≤ n * ulp (Z.vw V - 1) * 0.501953125) (l : n ≤ Z.vu V) (e : x * sc (Z.ve V) = y) : |Z.cen V j i - y| ≤ Z.slack V := by
  have := @sc_pos (Z.ve V); have := @ulp_pos (Z.vw V - 1)
  --> this✝ : 0 < sc (Z.ve V);  this : 0 < ulp (Z.vw V - 1)
  grw [← e, cen, ← sub_mul, abs_mul, h, abs_of_pos sc_pos, l, slack]

theorem Made.gemm (m : Z.Made V 0 j i) (x : Z.BinOK V A B 0) (hn : Z.mu (Z.vc A) j = n) (hc : Z.mu (Z.vc V) j = c)
    (a : ∀ t < n, Words (Z.vw A) (Z.word A j (t + n * (i / c)))) (b : ∀ t < n, Words (Z.vw B) (Z.word B j (t + n * (i % c)))) :
    |Z.cen V j i - ∑ t ∈ range n, Z.cen A j (t + n * (i / c)) * Z.cen B j (t + n * (i % c))| ≤ Z.slack V := by
  have l := hn ▸ x.len rfl j m.lt
  --> l : lo (Z.sd (4 * (Z.vseg V + j) + 2)) = n ∧ ulps n 4 (Z.vw V) ≤ Z.vu V
  have s := x.src j m.lt
  --> s : Z.SrcOK (4 * (Z.vseg V + j)) A B j
  refine rounded (deep_sound (f := fun k l p => Z.dot p (Z.sad (Z.vseg A + j) + i / c * n + k * Z.sst (Z.vseg A)) (Z.sad (Z.vseg B + j) + i % c * n + l * Z.sst (Z.vseg B)) n)
    (e := (n + 3) / 4) m.words (fun _ _ _ _ => dot_calc.mono (sum_lt fun _ _ => by simp only [word]; ring_nf)) (by omega) (x.wa ▸ a) (x.wb ▸ b) ?_) l.2 ?_
  --> ⊢ ∀ k < Z.vw V, Z.word V j i k < 2 ^ 61 ∧ ∃ p, Z.word V j i k = deep (fun x1 x2 => Z.dot p (Z.sad (Z.vseg A + j) + i / c * n + x1 * Z.sst (Z.vseg A)) (Z.sad (Z.vseg B + j) + i % c * n + x2 * Z.sst (Z.vseg B)) n) k
  · simpa only [entry, Job.gemm, ddeep, deep, hc, l, s.a, s.b, s.sa, s.sb, if_true, zero_mul, add_zero] using m.eq
  --> ⊢ (∑ t ∈ range n, num (Z.vw V) (Z.word A j (t + n * (i / c))) * num (Z.vw V) (Z.word B j (t + n * (i % c)))) * sc (Z.ve V) = …
  have : sc (Z.ve A) * sc (Z.ve B) = sc (Z.ve V) := by
    rw [sc, sc, div_mul_div_comm, ← pow_add, ← x.emul rfl, pow_add, show 16384 = p2 14 from rfl, mul_div_mul_right _ _ (pow_ne_zero _ two_ne_zero), sc]
  simp only [sum_mul, cen, x.wa, x.wb, mul_mul_mul_comm _ (sc _), this]

theorem Made.lin (m : Z.Made V o j i) (x : Z.BinOK V A B o) (ho : o = 1 ∨ o = 2) (b : Words (Z.vw B) (Z.word B j i)) : Z.cen V j i = Z.cen A j i + (3 - 2 * o) * Z.cen B j i := by
  have s := x.src j m.lt
  --> s : Z.SrcOK (4 * (Z.vseg V + j)) A B j
  simp only [cen, x.elin (by omega), x.wa, x.wb, num, ← mul_assoc, ← add_mul, mul_sum, ← sum_add_distrib]
  --> ⊢ (∑ k ∈ range (Z.vw V), wv (Z.word V j i k) k) * sc (Z.ve V) = (∑ x ∈ range (Z.vw V), (wv (Z.word A j i x) x + (3 - 2 * ↑o) * wv (Z.word B j i x) x)) * sc (Z.ve V)
  refine congrArg (· * _) (sum_lt fun k l => ?_)
  --> k : ℕ;  l : k < Z.vw V
  --> ⊢ wv (Z.word V j i k) k = wv (Z.word A j i k) k + (3 - 2 * ↑o) * wv (Z.word B j i k) k
  obtain ⟨z, p, e⟩ := m.eq k l
  --> z : Z.word V j i k < 2 ^ 61;  p : ℕ
  --> e : Z.word V j i k = Z.entry p (4 * (Z.vseg V + j)) o k i (Z.mu (Z.vc V) j)
  simp only [wv_eq _ k, mul_left_comm _ (rho ^ k), ← mul_add]
  --> ⊢ rho ^ k * wv (Z.word V j i k) 0 = rho ^ k * (wv (Z.word A j i k) 0 + (3 - 2 * ↑o) * wv (Z.word B j i k) 0)
  refine congrArg _ (Val.get ?_ z)
  --> ⊢ Val 20 (Z.word V j i k) (wv (Z.word A j i k) 0 + (3 - 2 * ↑o) * wv (Z.word B j i k) 0)
  rw [e, entry, if_neg (by omega), if_neg (by omega), other, if_pos (by omega), Job.lin, s.a, s.b, s.sa, s.sb]
  --> ⊢ Val 20 (if Z.sad (Z.vseg A + j) + k * Z.sst (Z.vseg A) + i < p ∧ Z.sad (Z.vseg B + j) + k * Z.sst (Z.vseg B) + i < p then plus (Z.rd p (Z.sad (Z.vseg A + j) + k * Z.sst (Z.vseg A) + i)) (if o = 1 then Z.rd p (Z.sad (Z.vseg B + j) + k * Z.sst (Z.vseg B) + i) else 2305843009213693952 - Z.rd p (Z.sad (Z.vseg B + j) + k * Z.sst (Z.vseg B) + i)) else 9223372036854775808 * 9223372036854775808) …
  split <;> [rename_i h; exact .bad]
  --> h : Z.sad (Z.vseg A + j) + k * Z.sst (Z.vseg A) + i < p ∧ Z.sad (Z.vseg B + j) + k * Z.sst (Z.vseg B) + i < p
  --> ⊢ Val 20 (plus … …) …
  rw [rd_lt h.1, rd_lt h.2, ← word, ← word]
  --> ⊢ Val 20 (plus (Z.word A j i k) (if o = 1 then Z.word B j i k else 2305843009213693952 - Z.word B j i k)) …
  refine .plus (fun _ => rfl) fun _ => ?_
  --> x✝ : (if o = 1 then Z.word B j i k else 2305843009213693952 - Z.word B j i k) + 2 ^ 64 * 19 < 2 ^ 126
  --> ⊢ wv (if o = 1 then Z.word B j i k else 2305843009213693952 - Z.word B j i k) 0 = (3 - 2 * ↑o) * wv (Z.word B j i k) 0
  rcases ho with rfl | rfl <;> norm_num [wv_zero, show _ ≤ 2305843009213693952 from (b k (x.wb ▸ l)).le]
  --> m : Z.Made V 2 j i;  x : Z.BinOK V A B 2
  --> e : Z.word V j i k = Z.entry p (4 * (Z.vseg V + j)) 2 k i (Z.mu (Z.vc V) j)
  --> x✝ : (if 2 = 1 then Z.word B j i k else 2305843009213693952 - Z.word B j i k) + 2 ^ 64 * 19 < 2 ^ 126
  --> ⊢ (2305843009213693952 - ↑(Z.word B j i k)) / 144115188075855872 - 8 = 8 - ↑(Z.word B j i k) / 144115188075855872
  ring

theorem Made.load (m : Z.Made V 4 j i) (x : Numerics.dn a ≤ Z.vw V) (y : de a = Z.ve V) (s : lo (Z.sd (4 * (Z.vseg V + j) + 1)) = a ∧ hi (Z.sd (4 * (Z.vseg V + j) + 1)) = j) : Z.cen V j i = dval a j i := by
  rw [dval, y, ← min_eq_right x, ← range_inter_range, ← sum_ite_mem, cen, num]
  --> ⊢ (∑ k ∈ range (Z.vw V), wv (Z.word V j i k) k) * sc (Z.ve V) = (∑ i_1 ∈ range (Z.vw V), if i_1 ∈ range (dn a) then wv (dword a j i i_1) i_1 else 0) * sc (Z.ve V)
  refine congrArg (· * _) (sum_lt fun k l => ?_)
  --> k : ℕ;  l : k < Z.vw V
  --> ⊢ wv (Z.word V j i k) k = if k ∈ range (dn a) then wv (dword a j i k) k else 0
  obtain ⟨-, p, e⟩ := m.eq k l
  --> p : ℕ;  e : Z.word V j i k = Z.entry p (4 * (Z.vseg V + j)) 4 k i (Z.mu (Z.vc V) j)
  by_cases h : k < Numerics.dn a <;> simp [e, entry, other, s, h, wv]

theorem Made.conv (m : Z.Made V 5 j i) (x : Z.ConvOK V A) (hw : 0 < Z.vw A ∧ Z.vw A ≤ 8) (a : Words (Z.vw A) (Z.word A j i)) : |Z.cen V j i - Z.cen A j i| ≤ Z.slack V := by
  obtain ⟨s, e⟩ := x.src j m.lt
  --> s : Z.SrcOK (4 * (Z.vseg V + j)) A A j
  --> e : Z.sd (4 * (Z.vseg V + j) + 2) = Z.vw A + 4294967296 * (Z.ve V + 32768 - Z.ve A)
  replace e : lo (Z.sd (4 * (Z.vseg V + j) + 2)) = Z.vw A ∧ hi (Z.sd (4 * (Z.vseg V + j) + 2)) = Z.ve V + 32768 - Z.ve A := by unfold lo hi; /-> ⊢ Z.sd (4 * (Z.vseg V + j) + 2) % 4294967296 = Z.vw A ∧ Z.sd (4 * (Z.vseg V + j) + 2) / 4294967296 = Z.ve V + 32768 - Z.ve A -/ omega
  choose! d v b using fun t l => conv_word (w := Z.vw V - 1) (a t l) (Z.ve V + 32768 - Z.ve A + 50 * t) 32768
  --> d : ℕ → ℕ → ℝ
  --> v : ∀ t < Z.vw A, ∀ (k : ℕ), Val 0 (digit (Z.word A j i t) (Z.ve V + 32768 - Z.ve A + 50 * t) (32768 + 50 * k) k) (d t k)
  --> b : ∀ t < Z.vw A, |∑ k ∈ range (Z.vw V - 1 + 1), rho ^ k * d t k - wv (Z.word A j i t) 0 * (2 ^ 32768 / 2 ^ (Z.ve V + 32768 - Z.ve A + 50 * t))| ≤ ulp (Z.vw V - 1) / 2
  have out k (l : k < Z.vw V) : wv (Z.word V j i k) 0 = ∑ t ∈ range (Z.vw A), d t k := by
    obtain ⟨z, p, h⟩ := m.eq k l
    --> z : Z.word V j i k < 2 ^ 61;  p : ℕ
    --> h : Z.word V j i k = Z.entry p (4 * (Z.vseg V + j)) 5 k i (Z.mu (Z.vc V) j)
    refine Val.get ?_ z
    --> ⊢ Val 20 (Z.word V j i k) (∑ t ∈ range (Z.vw A), d t k)
    simp +decide only [h, entry, other, Job.conv, e, s.a, s.sa, ↓reduceIte]
    --> ⊢ Val 20 (if p ≤ Z.sad (Z.vseg A + j) + i + (Z.vw A - 1) * Z.sst (Z.vseg A) then 9223372036854775808 * 9223372036854775808 else net (∑ x ∈ range (Z.vw A), digit (Z.rd p (Z.sad (Z.vseg A + j) + i + x * Z.sst (Z.vseg A))) (Z.ve V + 32768 - Z.ve A + 50 * x) (32768 + 50 * k) k) (Z.vw A - 1)) (∑ t ∈ range (Z.vw A), d t k)
    obtain ⟨w, e⟩ := Nat.exists_eq_add_one.2 hw.1
    --> w : ℕ;  e : Z.vw A = w + 1
    rw [e, Nat.add_sub_cancel]
    --> ⊢ Val 20 (if p ≤ Z.sad (Z.vseg A + j) + i + w * Z.sst (Z.vseg A) then … else net (∑ x ∈ range (w + 1), …) w) (∑ t ∈ range (w + 1), d t k)
    split_ifs
    --> h✝ : p ≤ Z.sad (Z.vseg A + j) + i + w * Z.sst (Z.vseg A)
    --> ⊢ Val 20 (9223372036854775808 * 9223372036854775808) (∑ t ∈ range (w + 1), d t k)
    · exact .bad
    --> h✝ : ¬p ≤ Z.sad (Z.vseg A + j) + i + w * Z.sst (Z.vseg A)
    --> ⊢ Val 20 (net … w) (∑ t ∈ range (w + 1), d t k)
    refine .net fun t l => ?_
    --> t : ℕ;  l : t < w + 1
    --> ⊢ Val 19 (digit (Z.rd p (Z.sad (Z.vseg A + j) + i + t * Z.sst (Z.vseg A))) (Z.ve V + 32768 - Z.ve A + 50 * t) (32768 + 50 * k) k) (d t k)
    rw [rd_lt (by grw [Nat.le_of_lt_succ l]; omega), add_right_comm]
    --> ⊢ Val 19 (digit (Z.mem (Z.sad (Z.vseg A + j) + t * Z.sst (Z.vseg A) + i)) (Z.ve V + 32768 - Z.ve A + 50 * t) (32768 + 50 * k) k) (d t k)
    exact (v t (e ▸ l) k).mono
  have k c (h : Z.ve A ≤ c) : 2 ^ c / 2 ^ (Z.ve V + c - Z.ve A) * sc (Z.ve V) = sc (Z.ve A) := by
    rw [pow_sub₀ _ two_ne_zero (by omega), sc, sc, pow_add]
    --> ⊢ 2 ^ c / (2 ^ Z.ve V * 2 ^ c * (2 ^ Z.ve A)⁻¹) * (2 ^ Z.ve V / 2 ^ p2 14) = 2 ^ Z.ve A / 2 ^ p2 14
    generalize p2 14 = n
    --> n : ℕ  ⊢ 2 ^ c / (2 ^ Z.ve V * 2 ^ c * (2 ^ Z.ve A)⁻¹) * (2 ^ Z.ve V / 2 ^ n) = 2 ^ Z.ve A / 2 ^ n
    field_simp
  generalize hc : 32768 = c at b
  --> c : ℕ;  hc : 32768 = c
  --> b : ∀ t < Z.vw A, |… - wv (Z.word A j i t) 0 * (2 ^ c / 2 ^ (Z.ve V + c - Z.ve A + 50 * t))| ≤ ulp (Z.vw V - 1) / 2
  rw [Nat.sub_add_cancel m.words.1] at b
  --> b : ∀ t < Z.vw A, |∑ k ∈ range (Z.vw V), rho ^ k * d t k - …| ≤ ulp (Z.vw V - 1) / 2
  refine rounded ?_ x.err (by rw [cen, ← k c (hc ▸ x.le), ← mul_assoc])
  --> ⊢ |num (Z.vw V) (Z.word V j i) - num (Z.vw A) (Z.word A j i) * (2 ^ c / 2 ^ (Z.ve V + c - Z.ve A))| ≤ ↑(Z.vw A) * ulp (Z.vw V - 1) * 0.501953125
  rw [num, sum_lt fun k l => by rw [wv_eq, out k l, mul_sum], sum_comm, num, sum_mul, ← sum_sub_distrib]
  --> ⊢ |∑ x ∈ range (Z.vw A), (∑ x_1 ∈ range (Z.vw V), rho ^ x_1 * d x x_1 - wv (Z.word A j i x) x * (2 ^ c / 2 ^ (Z.ve V + c - Z.ve A)))| ≤ …
  refine (norm_sum_le_of_le (E := ℝ) _ fun t l => (b t (mem_range.1 l)).trans_eq' (congrArg (|_ - ·|) ?_)).trans ?_
  --> t : ℕ;  l : t ∈ range (Z.vw A)
  --> ⊢ wv (Z.word A j i t) 0 * (2 ^ c / 2 ^ (Z.ve V + c - Z.ve A + 50 * t)) = wv (Z.word A j i t) t * (2 ^ c / 2 ^ (Z.ve V + c - Z.ve A))
  · rw [wv_eq _ t, pow_add, pow_mul, rho, one_div_pow]; /-> ⊢ wv (Z.word A j i t) 0 * (2 ^ c / (2 ^ (Z.ve V + c - Z.ve A) * (2 ^ 50) ^ t)) = 1 / (2 ^ 50) ^ t * wv (Z.word A j i t) 0 * (2 ^ c / 2 ^ (Z.ve V + c - Z.ve A)) -/ field_simp
  --> ⊢ ∑ b ∈ range (Z.vw A), ulp (Z.vw V - 1) / 2 ≤ ↑(Z.vw A) * ulp (Z.vw V - 1) * 0.501953125
  · rw [sum_const, card_range, nsmul_eq_mul]; /-> ⊢ ↑(Z.vw A) * (ulp (Z.vw V - 1) / 2) ≤ ↑(Z.vw A) * ulp (Z.vw V - 1) * 0.501953125 -/ linarith only [mul_nonneg (Z.vw A).cast_nonneg (@ulp_pos (Z.vw V - 1)).le]

end
end Numerics.Job

end

section -- K.World

/-! The states of a leg. A shell has some multiplets, and a huge shell also has all pairs of states from lower shells. -/
namespace Kag
open Finset Function Numerics
noncomputable section
variable {s u j m z n g p v F G i : ℕ}

class Checked : Prop where facts : Facts
export Checked (facts)

inductive Ix | base (s j m z : ℕ) | pair (s : ℕ) (a b : Ix) deriving DecidableEq
def Ix.shell : Ix → ℕ | base s .. | pair s .. => s
def states (s : ℕ) : Finset Ix := (range (snj s)).biUnion fun j => image₂ (.base s j) (range (smu s j)) (range (2 * j + 1))
def under : ℕ → Finset Ix | 0 => ∅ | s + 1 => under s ∪ states s ∪ if huge s = 0 then ∅ else image₂ (.pair s) (under s) (under s)

theorem base_mem : .base s j m z ∈ under n ↔ s < n ∧ j < snj s ∧ m < smu s j ∧ z ≤ 2 * j := by
  induction n with
  --> ⊢ Ix.base s j m z ∈ under 0 ↔ s < 0 ∧ j < snj s ∧ m < smu s j ∧ z ≤ 2 * j
  | zero => simp [under]
  --> ih : Ix.base s j m z ∈ under n ↔ s < n ∧ j < snj s ∧ m < smu s j ∧ z ≤ 2 * j
  --> ⊢ Ix.base s j m z ∈ under (n + 1) ↔ s < n + 1 ∧ j < snj s ∧ m < smu s j ∧ z ≤ 2 * j
  | succ n ih => rw [under]; /-> ⊢ (Ix.base s j m z ∈ under n ∪ states n ∪ if huge n = 0 then ∅ else image₂ (Ix.pair n) (under n) (under n)) ↔ … -/ split_ifs <;> simp [ih, states] <;> grind
theorem pair_mem {a b : Ix} : .pair s a b ∈ under n ↔ s < n ∧ huge s ≠ 0 ∧ a ∈ under s ∧ b ∈ under s := by
  induction n with
  --> ⊢ Ix.pair s a b ∈ under 0 ↔ s < 0 ∧ huge s ≠ 0 ∧ a ∈ under s ∧ b ∈ under s
  | zero => simp [under]
  --> ih : Ix.pair s a b ∈ under n ↔ s < n ∧ huge s ≠ 0 ∧ a ∈ under s ∧ b ∈ under s
  --> ⊢ Ix.pair s a b ∈ under (n + 1) ↔ s < n + 1 ∧ huge s ≠ 0 ∧ a ∈ under s ∧ b ∈ under s
  | succ n ih => rw [under]; /-> ⊢ (Ix.pair s a b ∈ under n ∪ states n ∪ if huge n = 0 then ∅ else image₂ (Ix.pair n) (under n) (under n)) ↔ … -/ split_ifs <;> simp [ih, states] <;> grind
theorem mem_under {x : Ix} (h : x ∈ under n) : x ∈ under s ↔ x.shell < s := by cases x <;> simp_all [base_mem, pair_mem, Ix.shell]

def St := {x // x ∈ under nsh} deriving DecidableEq
instance : Fintype St := inferInstanceAs (Fintype (under nsh))
def St.ix (x : St) : Ix := x.1
def St.shell (x : St) : ℕ := x.ix.shell
theorem St.mem (x : St) : x.ix ∈ under nsh := x.2
theorem St.lt (x : St) : x.shell < nsh := (mem_under x.mem).1 x.mem
theorem St.inj {x y : St} : x.ix = y.ix ↔ x = y := Subtype.val_inj
theorem St.sum_eq (y : Ix) (r : ℝ) : ∑ x : St, (if x.ix = y then r else 0) = if y ∈ under nsh then r else 0 := (sum_coe_sort _ (if · = y then r else 0)).trans (sum_ite_eq' ..)

def bitSet (m : ℕ) : Finset ℕ := {v ∈ range 48 | bit m v = 1}
abbrev labs (t : ℕ) := bitSet (tm t)
theorem mem_bitSet : v ∈ bitSet m ↔ v < 48 ∧ bit m v = 1 := by rw [bitSet, mem_filter, mem_range]
theorem bitSet_zero : bitSet 0 = ∅ := by decide
theorem bitSet_one : bitSet 1 = {0} := by decide
theorem bit_lt (m v : ℕ) : bit m v < 2 := Nat.mod_lt _ two_pos
theorem _root_.Numerics.Arity.labs {t : ℕ} (h : Arity t n) : labs t = range n := by
  ext v
  --> v : ℕ  ⊢ v ∈ Kag.labs t ↔ v ∈ range n
  have := Nat.testBit_two_pow_sub_one n v
  --> this : (2 ^ n - 1).testBit v = decide (v < n)
  rw [Nat.testBit_eq_decide_div_mod_eq, decide_eq_decide] at this
  --> this : (2 ^ n - 1) / 2 ^ v % 2 = 1 ↔ v < n
  rw [mem_bitSet, Nat.eq_sub_of_add_eq h.eq, bit, p2, p2, this, mem_range]
  --> ⊢ v < 48 ∧ v < n ↔ v < n
  exact and_iff_right_of_imp (·.trans_le h.le)
attribute [irreducible] bitSet

def Gr (g s : ℕ) : Prop := ∃ i < gn g, glo g i ≤ s ∧ s < ghi g i
theorem cov_sound (h : cov g m z n ≠ 0) (a : m ≤ s) (b : s < z) : ∃ i < n, glo g i ≤ s ∧ s < ghi g i := by
  induction n generalizing z <;> rw [cov, if_neg (by omega)] at h
  --> h : (if 0 = 0 then 0 else cov g m (if z ≤ ghi g (0 - 1) then min z (glo g (0 - 1)) else z) (0 - 1)) ≠ 0
  --> ⊢ ∃ i < 0, glo g i ≤ s ∧ s < ghi g i
  · simp at h
  --> a✝ : ∀ {z : ℕ}, cov g m z n✝ ≠ 0 → s < z → ∃ i < n✝, glo g i ≤ s ∧ s < ghi g i
  --> h : (if n✝ + 1 = 0 then 0 else cov g m (if z ≤ ghi g (n✝ + 1 - 1) then min z (glo g (n✝ + 1 - 1)) else z) (n✝ + 1 - 1)) ≠ 0
  --> ⊢ ∃ i < n✝ + 1, glo g i ≤ s ∧ s < ghi g i
  next n ih =>
    --> ih : ∀ {z : ℕ}, cov g m z n ≠ 0 → s < z → ∃ i < n, glo g i ≤ s ∧ s < ghi g i
    --> h : (if n + 1 = 0 then 0 else cov g m (if z ≤ ghi g (n + 1 - 1) then min z (glo g (n + 1 - 1)) else z) (n + 1 - 1)) ≠ 0
    --> ⊢ ∃ i < n + 1, glo g i ≤ s ∧ s < ghi g i
    rw [Nat.exists_lt_succ_right, or_iff_not_imp_right]
    --> ⊢ ¬(glo g n ≤ s ∧ s < ghi g n) → ∃ m < n, glo g m ≤ s ∧ s < ghi g m
    exact fun _ => ih h (by rw [Nat.add_sub_cancel]; /-> x✝ : ¬(glo g n ≤ s ∧ s < ghi g n)  ⊢ s < if z ≤ ghi g n then min z (glo g n) else z -/ split_ifs <;> omega)
theorem gsub_sound (h : gsub u g ≠ 0) : Gr u s → Gr g s := by
  unfold gsub at h
  --> h : (if u = g then 1 else ∏ i ∈ range (gn u), cov g (glo u i) (ghi u i) (gn g)) ≠ 0
  split_ifs at h with e
  --> e : u = g;  h : 1 ≠ 0
  exacts [e ▸ id, fun ⟨i, l, a, b⟩ => cov_sound (prod_ne_zero_iff.1 h i (mem_range.2 l)) a b]
theorem ex_even (h : u % 2 = 0) : ex F u = u / 2 := if_pos h
theorem ind_ne : ind m n ≠ 0 ↔ m = n := by simp [ind]

variable [Checked] {σ : ℕ → St} {d : ℕ → ℕ → ℝ}

theorem gradOK (h : i < gn g) : GradOK g i := facts.grads g (ite_ne_right_iff.1 h.ne_bot).1 i h

def pe (p : ℕ) : ℕ ≃ ℕ where
  toFun := pm p
  invFun := pinv p
  left_inv v := by by_cases h : p < npm ∧ v < 48 <;> simp [pm, pinv, h, facts.perms]
  right_inv v := by by_cases h : p < npm ∧ v < 48 <;> simp [pm, pinv, h, facts.perms]
theorem pm_lt : pm p v < 48 ↔ v < 48 := by by_cases h : p < npm ∧ v < 48 <;> simp [pm, h, facts.perms]
theorem pm_npm : pm npm v = v := by simp [pm]
theorem pm_pinv : pm p (pinv p v) = v := (pe p).right_inv v

theorem card_St : Fintype.card St ≤ big nsh := by
  suffices ∀ s ≤ nsh, #(under s) ≤ big s ∧ 1099511627776 ≤ big s from le_of_eq_of_le (congrArg _ (Fintype.card_coe _)) (this _ le_rfl).1
  --> ⊢ ∀ s ≤ nsh, ↑(#(under s)) ≤ big s ∧ 1099511627776 ≤ big s
  intro s h
  --> s : ℕ;  h : s ≤ nsh
  induction s <;> rw [big, under]
  --> h : 0 ≤ nsh
  --> ⊢ (↑(#∅) ≤ if 0 = 0 then 1099511627776 else if huge (0 - 1) = 0 then 2 * big (0 - 1) else 4 * big (0 - 1) ^ 2) ∧ 1099511627776 ≤ if 0 = 0 then 1099511627776 else if huge (0 - 1) = 0 then 2 * big (0 - 1) else 4 * big (0 - 1) ^ 2
  · simp
  --> a✝ : n✝ ≤ nsh → ↑(#(under n✝)) ≤ big n✝ ∧ 1099511627776 ≤ big n✝;  h : n✝ + 1 ≤ nsh
  --> ⊢ (↑(#(under n✝ ∪ states n✝ ∪ if huge n✝ = 0 then ∅ else image₂ (Ix.pair n✝) (under n✝) (under n✝))) ≤ if n✝ + 1 = 0 then 1099511627776 else if huge (n✝ + 1 - 1) = 0 then 2 * big (n✝ + 1 - 1) else 4 * big (n✝ + 1 - 1) ^ 2) ∧ 1099511627776 ≤ if n✝ + 1 = 0 then 1099511627776 else if huge (n✝ + 1 - 1) = 0 then 2 * big (n✝ + 1 - 1) else 4 * big (n✝ + 1 - 1) ^ 2
  next s ih =>
    --> ih : s ≤ nsh → ↑(#(under s)) ≤ big s ∧ 1099511627776 ≤ big s;  h : s + 1 ≤ nsh
    --> ⊢ (↑(#(under s ∪ states s ∪ if huge s = 0 then ∅ else image₂ (Ix.pair s) (under s) (under s))) ≤ if s + 1 = 0 then 1099511627776 else if huge (s + 1 - 1) = 0 then 2 * big (s + 1 - 1) else 4 * big (s + 1 - 1) ^ 2) ∧ 1099511627776 ≤ if s + 1 = 0 then 1099511627776 else if huge (s + 1 - 1) = 0 then 2 * big (s + 1 - 1) else 4 * big (s + 1 - 1) ^ 2
    obtain ⟨a, b⟩ := ih (by omega)
    --> a : ↑(#(under s)) ≤ big s;  b : 1099511627776 ≤ big s
    have : #(states s) ≤ _ := (card_biUnion_le.trans (sum_le_sum fun j _ => (card_image₂_le ..).trans (by simp))).trans (facts.shells.size s h).2.2
    --> this : #(states s) ≤ 1099511627776
    grw [card_union_le, card_union_le, this, if_neg s.succ_ne_zero, Nat.add_sub_cancel]
    --> ⊢ (↑(#(under s) + 1099511627776 + #(if huge s = 0 then ∅ else …)) ≤ if huge s = 0 then 2 * big s else 4 * big s ^ 2) ∧ 1099511627776 ≤ if huge s = 0 then 2 * big s else 4 * big s ^ 2
    split_ifs <;> [rw [card_empty]; grw [card_image₂_le, ← sq]] <;> push_cast <;> grw [a] <;> constructor <;> nlinarith only [b]

instance : Inhabited St := ⟨.base 0 0 0 0, base_mem.2 (by have := facts.shells.two; have := facts.shells.zero; /-> this✝ : 2 + 0 ≤ nsh;  this : huge 0 = 0 ∧ snj 0 = 1 ∧ smu 0 0 = 1  ⊢ 0 < nsh ∧ 0 < snj 0 ∧ 0 < smu 0 0 ∧ 0 ≤ 2 * 0 -/ omega)⟩

def leaf (s : ℕ) : Space St where
  n := 1
  mu j := if s < nsh ∧ j < snj s then smu s j else 0
  emb j m z σ := if (σ 0).ix = .base s j m z then 1 else 0
  top h := by have a := (ite_ne_right_iff.1 h.ne_bot).1; have := facts.shells.size s a.1; /-> a : s < nsh ∧ j✝ < snj s;  this : 0 < snj s ∧ snj s ≤ 8 ∧ ∑ j ∈ range (snj s), smu s j * (2 * j + 1) ≤ 1099511627776  ⊢ j✝ < 16 -/ omega
  dep j m z σ τ h := by simp only [h 0 (by simp)]
  ortho j m z j' m' z' := by
    --> ⊢ (∑ i, (if (vals (range 1) i 0).ix = Ix.base s j m z then 1 else 0) * if (vals (range 1) i 0).ix = Ix.base s j' m' z' then 1 else 0) = if z = z' ∧ m = m' ∧ j = j' ∧ (m < if s < nsh ∧ j < snj s then smu s j else 0) ∧ z ≤ 2 * j then 1 else 0
    obtain ⟨p, h⟩ := (Enum.single (U := St) 0).equiv (enum (range 1))
    --> p : St ≃ (↥(range 1) → St);  h : ∀ (i : St), ∀ v ∈ {0}, vals (range 1) (p i) v = i
    simp only [← p.sum_comp, h _ 0 (by simp), ite_mul, one_mul, zero_mul]
    --> ⊢ (∑ x, if x.ix = Ix.base s j m z then if x.ix = Ix.base s j' m' z' then 1 else 0 else 0) = …
    simp +contextual only [St.sum_eq]
    --> ⊢ (if Ix.base s j m z ∈ under nsh then if Ix.base s j m z = Ix.base s j' m' z' then 1 else 0 else 0) = …
    rw [← ite_and]
    --> ⊢ (if Ix.base s j m z ∈ under nsh ∧ … then 1 else 0) = …
    exact if_congr (by rw [base_mem, Ix.base.injEq]; split_ifs <;> omega) rfl rfl

def space (F s : ℕ) : Space St := if sk s = 0 then .unit else if sk s = 1 then leaf (ex F (sx s)) else if sx s < s ∧ sy s < s then (space F (sx s)).node (space F (sy s)) else .unit
def atomAt (F s : ℕ) := (space F (sx s)).atom (space F (sy s))

theorem nodeOK (h : s < nsp) (k : sk s = 2) : NodeOK s := (facts.spaces s h).node k
theorem kids_lt (h : s < nsp) (k : sk s = 2) : sx s < nsp ∧ sy s < nsp := ⟨(nodeOK h k).x.trans h, (nodeOK h k).y.trans h⟩
theorem space_unit (k : sk s = 0) : space F s = .unit := by rw [space, if_pos k]
theorem space_leaf (k : sk s = 1) : space F s = leaf (ex F (sx s)) := by rw [space, k]; /-> ⊢ (if 1 = 0 then Space.unit else if 1 = 1 then leaf (ex F (sx s)) else if sx s < s ∧ sy s < s then (space F (sx s)).node (space F (sy s)) else Space.unit) = leaf (ex F (sx s)) -/ rfl
theorem space_node (h : s < nsp) (k : sk s = 2) : space F s = (space F (sx s)).node (space F (sy s)) := by rw [space, k, if_pos (And.intro (nodeOK h k).x (nodeOK h k).y)]; /-> ⊢ (if 2 = 0 then Space.unit else if 2 = 1 then leaf (ex F (sx s)) else …) = (space F (sx s)).node (space F (sy s)) -/ rfl

@[elab_as_elim] theorem space_induction {P : ∀ s, s < nsp → Prop} (unit : ∀ s h, sk s = 0 → nl s = 0 → P s h) (leaf : ∀ s h, sk s = 1 → nl s = 1 ∧ lsh s 0 = sx s → P s h)
    (node : ∀ s h k, NodeOK s → P _ (kids_lt h k).1 → P _ (kids_lt h k).2 → P s h) {s} (h) : P s h := by
  induction s using Nat.strong_induction_on with | _ s ih
  --> ih : ∀ m < s, ∀ (h : m < nsp), P m h
  have ok := facts.spaces s h
  --> ok : SpaceOK s
  obtain k | k | k : sk s = 0 ∨ sk s = 1 ∨ sk s = 2 := by have := ok.kind; /-> this : sk s < 3 -/ omega
  exacts [unit s h k (ok.unit k), leaf s h k (ok.leaf k), node s h k (ok.node k) (ih _ (ok.node k).x _) (ih _ (ok.node k).y _)]

theorem space_n (h : s < nsp) : (space F s).n = nl s := by
  induction h using space_induction with
  --> k : sk s = 0;  e : nl s = 0
  | unit s h k e => rw [space_unit k, e]; /-> ⊢ Space.unit.n = 0 -/ rfl
  --> k : sk s = 1;  e : nl s = 1 ∧ lsh s 0 = sx s
  | leaf s h k e => rw [space_leaf k, e.1]; /-> ⊢ (leaf (ex F (sx s))).n = 1 -/ rfl
  --> k : sk s = 2;  e : NodeOK s;  x : (space F (sx s)).n = nl (sx s);  y : (space F (sy s)).n = nl (sy s)
  | node s h k e x y => rw [space_node h k, e.hnl, ← x, ← y]; /-> ⊢ ((space F (sx s)).node (space F (sy s))).n = (space F (sx s)).n + (space F (sy s)).n -/ rfl
theorem kids_n (h : s < nsp) (k : sk s = 2) : (space F (sx s)).n + (space F (sy s)).n = nl s := by rw [← space_n (F := F) h, space_node h k]; /-> ⊢ (space F (sx s)).n + (space F (sy s)).n = ((space F (sx s)).node (space F (sy s))).n -/ rfl

theorem forall_leaves (e : NodeOK s) (P : ℕ → ℕ → Prop) : (∀ i < nl s, P i (lsh s i)) ↔ (∀ i < nl (sx s), P i (lsh (sx s) i)) ∧ ∀ i < nl (sy s), P (nl (sx s) + i) (lsh (sy s) i) := by
  simp +contextual only [← e.lx, ← e.ly, e.hnl]
  --> ⊢ (∀ i < nl (sx s) + nl (sy s), P i (lsh s i)) ↔ (∀ i < nl (sx s), P i (lsh s i)) ∧ ∀ i < nl (sy s), P (nl (sx s) + i) (lsh s (nl (sx s) + i))
  exact ⟨fun h => ⟨fun _ _ => h _ (by omega), fun _ _ => h _ (by omega)⟩, fun h i l => (lt_or_ge ..).elim (h.1 i) fun g => Nat.add_sub_of_le g ▸ h.2 _ (by omega)⟩

theorem atomAt_ne (h : s < nsp) (k : sk s = 2) (z : atomAt F s d σ ≠ 0) : ∀ i < nl s, (σ i).shell = ex F (lsh s i) := by
  let P s (σ : ℕ → St) := ∀ i < nl s, (σ i).shell = ex F (lsh s i)
  have both {s σ} (h : s < nsp) (k : sk s = 2) (p : P (sx s) σ ∧ P (sy s) (shift (space F (sx s)).n σ)) : P s σ :=
    (forall_leaves (nodeOK h k) fun i w => (σ i).shell = ex F w).2 (by rwa [space_n (kids_lt h k).1] at p)
  suffices ∀ {s σ}, s < nsp → (space F s).Supp σ → P s σ from both h k ((Space.atom_ne z).imp (this (kids_lt h k).1) (this (kids_lt h k).2))
  intro s σ h z
  --> h✝ : s✝ < nsp;  k : sk s✝ = 2;  z✝ : atomAt F s✝ d σ✝ ≠ 0;  z : (space F s).Supp σ
  induction h using space_induction generalizing σ with
  --> h✝ : s✝¹ < nsp;  k✝ : sk s✝¹ = 2;  z✝ : atomAt F s✝¹ d σ✝ ≠ 0;  k : sk s = 0;  e : nl s = 0
  | unit s h k e => omega
  | leaf s h k e =>
    --> h✝ : s✝¹ < nsp;  k✝ : sk s✝¹ = 2;  z✝ : atomAt F s✝¹ d σ✝ ≠ 0;  k : sk s = 1
    --> e : nl s = 1 ∧ lsh s 0 = sx s
    obtain ⟨j, m, x, z⟩ := space_leaf k ▸ z
    --> j m x : ℕ;  z : (leaf (ex F (sx s))).emb j m x σ ≠ 0
    simp [P, e, St.shell, (ite_ne_right_iff.1 z).1, Ix.shell]
  --> h✝ : s✝¹ < nsp;  k✝ : sk s✝¹ = 2;  z✝ : atomAt F s✝¹ d σ✝ ≠ 0;  k : sk s = 2;  e : NodeOK s
  --> x : ∀ {σ : ℕ → St}, (space F (sx s)).Supp σ → P (sx s) σ
  --> y : ∀ {σ : ℕ → St}, (space F (sy s)).Supp σ → P (sy s) σ
  | node s h k e x y => exact both h k ((space_node h k ▸ z).node.imp x y)

theorem space_fixed (h : s < nsp) (z : ∀ i < nl s, lsh s i % 2 = 0) : space F s = space G s := by
  induction h using space_induction with
  --> k : sk s = 0;  e : nl s = 0
  | unit s h k e => simp only [space_unit k]
  --> k : sk s = 1;  e : nl s = 1 ∧ lsh s 0 = sx s
  | leaf s h k e => simp only [space_leaf k, ex_even (e.2 ▸ z 0 (by omega))]
  --> k : sk s = 2;  e : NodeOK s
  --> x : (∀ i < nl (sx s), lsh (sx s) i % 2 = 0) → space F (sx s) = space G (sx s)
  --> y : (∀ i < nl (sy s), lsh (sy s) i % 2 = 0) → space F (sy s) = space G (sy s)
  | node s h k e x y => rw [forall_leaves e fun _ w => w % 2 = 0] at z; /-> z : (∀ i < nl (sx s), lsh (sx s) i % 2 = 0) ∧ ∀ i < nl (sy s), lsh (sy s) i % 2 = 0 -/ simp only [space_node h k, x z.1, y z.2]

theorem samesp_node (k : sk s = 2) (z : samesp F s G u ≠ 0) : sk u = 2 ∧ samesp F (sx s) G (sx u) ≠ 0 ∧ samesp F (sy s) G (sy u) ≠ 0 := by
  rw [samesp] at z
  --> z : (if sk s ≠ sk u then 0 else if sk s = 0 then 1 else if sk s = 1 then ind (ex F (sx s)) (ex G (sx u)) else if s ≤ sx s ∨ s ≤ sy s then 0 else samesp F (sx s) G (sx u) * samesp F (sy s) G (sy u)) ≠ 0
  simp [k] at z
  --> z : 2 = sk u ∧ sx s < s ∧ sy s < s ∧ ¬samesp F (sx s) G (sx u) = 0 ∧ ¬samesp F (sy s) G (sy u) = 0
  tauto
theorem samesp_sound (h : s < nsp) (l : u < nsp) (z : samesp F s G u ≠ 0) : space F s = space G u := by
  induction h using space_induction generalizing u with
  --> k : sk s = 0;  e : nl s = 0
  | unit s h k e => rw [samesp] at z; simp [k] at z; /-> z : 0 = sk u -/ rw [space_unit k, space_unit z.symm]
  --> k : sk s = 1;  e : nl s = 1 ∧ lsh s 0 = sx s
  | leaf s h k e => rw [samesp] at z; simp [k, ind] at z; /-> z : 1 = sk u ∧ ex F (sx s) = ex G (sx u) -/ rw [space_leaf k, space_leaf z.1.symm, z.2]
  | node s h k e x y =>
    --> k : sk s = 2;  e : NodeOK s
    --> x : ∀ {u : ℕ}, u < nsp → samesp F (sx s) G u ≠ 0 → space F (sx s) = space G u
    --> y : ∀ {u : ℕ}, u < nsp → samesp F (sy s) G u ≠ 0 → space F (sy s) = space G u
    obtain ⟨j, a, b⟩ := samesp_node k z
    --> j : sk u = 2;  a : samesp F (sx s) G (sx u) ≠ 0;  b : samesp F (sy s) G (sy u) ≠ 0
    rw [space_node h k, space_node l j, x (kids_lt l j).1 a, y (kids_lt l j).2 b]
theorem samesp_kids (h : s < nsp) (k : sk s = 2) (l : u < nsp) (z : samesp F s G u ≠ 0) : space F (sx s) = space G (sx u) ∧ space F (sy s) = space G (sy u) :=
  have ⟨j, a, b⟩ := samesp_node k z
  ⟨samesp_sound (kids_lt h k).1 (kids_lt l j).1 a, samesp_sound (kids_lt h k).2 (kids_lt l j).2 b⟩

theorem leaf_mu (k : sk s < 2) : (space F s).mu = (leaf (leafsh F s)).mu := by
  unfold leafsh
  --> ⊢ (space F s).mu = (leaf (if sk s = 0 then 0 else ex F (sx s))).mu
  split_ifs with z
  --> z : sk s = 0  ⊢ (space F s).mu = (leaf 0).mu
  · simp +contextual [space_unit z, Space.unit, leaf, facts.shells.zero, Nat.zero_lt_of_lt facts.shells.two]
  --> z : ¬sk s = 0  ⊢ (space F s).mu = (leaf (ex F (sx s))).mu
  · rw [space_leaf (by omega)]

abbrev IsInt (x : ℝ) : Prop := x ∈ (⊥ : Subring ℝ)
theorem IsInt.ite {p : Prop} {_ : Decidable p} : IsInt (if p then 1 else 0) := ite_mem.2 ⟨fun _ => one_mem _, fun _ => zero_mem _⟩

theorem intdat_sound (k : sk s < 2 ∧ sk u < 2) (h : intdat n (leafsh F s) (leafsh F u) ≠ 0) : IsInt ((space F s).atom (space F u) (dent n) σ) := by
  have e {s j m z σ} (k : sk s < 2) : IsInt ((space F s).emb j m z σ) := by rw [space]; /-> ⊢ IsInt ((if sk s = 0 then Space.unit else if sk s = 1 then leaf (ex F (sx s)) else if sx s < s ∧ sy s < s then (space F (sx s)).node (space F (sy s)) else Space.unit).emb j m z σ) -/ split_ifs <;> first | omega | exact .ite
  unfold Space.atom Space.bil Space.bond
  --> ⊢ IsInt (∑ j ∈ range 16, ∑ r ∈ range ((space F u).mu j), ∑ c ∈ range ((space F s).mu j), dent n j (c + (space F s).mu j * r) * ∑ z ∈ range (2 * j + 1), (space F s).emb j c z σ * (space F u).emb j r z (shift (space F s).n σ))
  refine sum_mem fun j _ => sum_mem fun r x => sum_mem fun c y => mul_mem ?_ (sum_mem fun _ _ => mul_mem (e k.1) (e k.2))
  --> j : ℕ;  x✝ : j ∈ range 16;  r : ℕ;  x : r ∈ range ((space F u).mu j);  c : ℕ
  --> y : c ∈ range ((space F s).mu j)  ⊢ dent n j (c + (space F s).mu j * r) ∈ ⊥
  obtain ⟨a, b, e, h⟩ := (ite_ne_right_iff.1 h).1
  --> a : 4 ≤ n;  b : Numerics.dn n = 1;  e : de n = 16384
  --> h : ∑ j ∈ range (snj (leafsh F s)), ∑ i ∈ range (smu (leafsh F u) j * smu (leafsh F s) j), dword n j i 0 % 144115188075855872 = 0
  have l {s} (k : sk s < 2) : (space F s).mu j ≤ smu (leafsh F s) j := by simp only [leaf_mu k, leaf]; /-> ⊢ (if leafsh F s < nsh ∧ j < snj (leafsh F s) then smu (leafsh F s) j else 0) ≤ smu (leafsh F s) j -/ split_ifs <;> omega
  simp only [sum_eq_zero_iff, mem_range] at h x y
  --> h : ∀ i < snj (leafsh F s), ∀ i_1 < smu (leafsh F u) i * smu (leafsh F s) i, dword n i i_1 0 % 144115188075855872 = 0
  --> x : r < (space F u).mu j;  y : c < (space F s).mu j
  obtain ⟨w, hw⟩ := Nat.dvd_of_mod_eq_zero (h j (by rw [leaf_mu k.1] at y; exact (ite_ne_right_iff.1 y.ne_bot).1.2) _ ((pair_lt y x).trans_le (by grw [l k.1, l k.2, mul_comm])))
  --> w : ℕ;  hw : dword n j (c + (space F s).mu j * r) 0 = 144115188075855872 * w
  convert sub_mem (natCast_mem (⊥ : Subring ℝ) w) (natCast_mem _ 8)
  --> ⊢ dent n j (c + (space F s).mu j * r) = ↑w - ↑8
  rw [dent, if_neg (by omega), dval, b, e, sum_range_one, hw, show sc 16384 = 1 from div_self (pow_ne_zero _ two_ne_zero), wv, ulp]
  --> ⊢ (↑(144115188075855872 * w) - 1152921504606846976) * (1 / 2 ^ (57 + 50 * 0)) * 1 = ↑w - ↑8
  push_cast
  --> ⊢ (144115188075855872 * ↑w - 1152921504606846976) * (1 / 2 ^ 57) * 1 = ↑w - 8
  ring

theorem eye_atom (k : huge s = 0) (h : ∀ j < snj s, ∀ r < smu s j, ∀ c < smu s j, d j (r * smu s j + c) = ind r c) :
    (leaf s).atom (leaf s) d σ = if σ 0 = σ 1 ∧ (σ 0).shell = s then 1 else 0 := by
  have e j m z σ : (leaf s).emb j m z σ = if (σ 0).ix = .base s j m z then 1 else 0 := rfl
  have a := (σ 0).mem
  --> a : (σ 0).ix ∈ under nsh
  simp only [Space.atom, Space.bil, Space.bond, e, ← St.inj, St.shell]
  --> ⊢ (∑ x ∈ range 16, ∑ x_1 ∈ range ((leaf s).mu x), ∑ x_2 ∈ range ((leaf s).mu x), d x (x_2 + (leaf s).mu x * x_1) * ∑ x_3 ∈ range (2 * x + 1), (if (σ 0).ix = Ix.base s x x_2 x_3 then 1 else 0) * if (shift (leaf s).n σ 0).ix = Ix.base s x x_1 x_3 then 1 else 0) = if (σ 0).ix = (σ 1).ix ∧ (σ 0).ix.shell = s then 1 else 0
  generalize (σ 0).ix = x at *
  --> x : Ix;  a : x ∈ under nsh
  --> ⊢ (∑ x_1 ∈ range 16, ∑ x_2 ∈ range ((leaf s).mu x_1), ∑ x_3 ∈ range ((leaf s).mu x_1), d x_1 (x_3 + (leaf s).mu x_1 * x_2) * ∑ x_4 ∈ range (2 * x_1 + 1), (if x = Ix.base s x_1 x_3 x_4 then 1 else 0) * if (shift (leaf s).n σ 0).ix = Ix.base s x_1 x_2 x_4 then 1 else 0) = if x = (σ 1).ix ∧ x.shell = s then 1 else 0
  obtain ⟨t, j, m, z⟩ | ⟨t, x, y⟩ := x <;> by_cases ts : t = s <;> try simp [ts, Ix.shell, ite_and, -mul_ite]
  --> t j m z : ℕ;  a : Ix.base t j m z ∈ under nsh;  ts : t = s
  --> ⊢ (∑ x ∈ range 16, ∑ x_1 ∈ range ((leaf s).mu x), ∑ x_2 ∈ range ((leaf s).mu x), d x (x_2 + (leaf s).mu x * x_1) * if j = x then if m = x_2 then if z ≤ 2 * x then if (shift (leaf s).n σ 0).ix = Ix.base s x x_1 z then 1 else 0 else 0 else 0 else 0) = if Ix.base s j m z = (σ 1).ix then 1 else 0
  · rw [base_mem, ts] at a
    --> a : s < nsh ∧ j < snj s ∧ m < smu s j ∧ z ≤ 2 * j
    have l : (leaf s).mu j = smu s j := if_pos ⟨a.1, a.2.1⟩
    simp only [mul_ite, mul_zero, sum_ite_irrel, sum_const_zero, sum_ite_eq, mem_range, l, a, if_true, (leaf s).top (l ▸ a.2.2.1)]
    --> ⊢ (∑ x ∈ range (smu s j), if (shift (leaf s).n σ 0).ix = Ix.base s j x z then d j (m + smu s j * x) * 1 else 0) = …
    rw [sum_lt fun r hr => by rw [add_comm, mul_comm _ r, h j a.2.1 r hr m a.2.2.1], sum_eq_single_of_mem m (by simp [a]) (by simp +contextual [ind])]
    --> ⊢ (if (shift (leaf s).n σ 0).ix = Ix.base s j m z then ↑(ind m m) * 1 else 0) = …
    simp [ind, shift, leaf, eq_comm]
  --> t : ℕ;  y : Ix;  a : Ix.pair t x y ∈ under nsh;  ts : t = s  ⊢ ¬Ix.pair s x y = (σ 1).ix
  · exact ((pair_mem.1 a).2.1 (ts ▸ k)).elim

def qt (i : Fin 4) : St := ⟨.base 1 (min i 1) 0 (i - 1), base_mem.2 (by have : 1 < nsh := facts.shells.two; /-> ⊢ 1 < nsh ∧ min (↑i) 1 < snj 1 ∧ 0 < smu 1 (min (↑i) 1) ∧ ↑i - 1 ≤ 2 * min (↑i) 1 -/ fin_cases i <;> simp [facts.shells.one, this])⟩
def onQ (x : St) (i : Fin 4) : ℝ := if x = qt i then 1 else 0
theorem onQ_eq (x : St) (i : Fin 4) : onQ x i = if x.ix = .base 1 (min i 1) 0 (i - 1) then 1 else 0 := if_congr St.inj.symm rfl rfl

/-- The quaternion `a b̄`, and the pointwise product, paired with `c`. -/
def cubic (d : ℕ) (a b c : Fin 4 → ℝ) : ℝ := (a 0 * b 0 + a 1 * b 1 + a 2 * b 2 + a 3 * b 3) * c 0 + b 0 * (a 1 * c 1 + a 2 * c 2 + a 3 * c 3) + (d + d - 1) * a 0 * (b 1 * c 1 + b 2 * c 2 + b 3 * c 3)
  + (d - 1) * ((a 2 * b 3 - a 3 * b 2) * c 1 + (a 3 * b 1 - a 1 * b 3) * c 2 + (a 1 * b 2 - a 2 * b 1) * c 3)

def ends (a b c x y z : ℕ) : ℕ := a * (x + 1) % 2 + b * (y + 1) % 2 + c * (z + 1) % 2
def rawZ (a b c x y z : ℕ) : ℤ :=
  let s (n : ℕ) (g : ℕ → ℕ → ℤ) := ∑ i ∈ range (n + 1), (-1) ^ i * n.choose i * g i (n - i)
  s (a + b - c) (fun i i' => s (b + c - a) fun j j' => s (c + a - b) fun l l' => ind x (i + l') * ind y (j + i') * ind z (l + j')) * 2 ^ (ends a b c x y z / 2)
def cgZ (a b c x y z : ℕ) : ℤ := (-1) ^ x * rawZ a b c (2 * a - x) y z + (-1) ^ y * rawZ a b c x (2 * b - y) z + (-1) ^ x * (-1) ^ y * rawZ a b c (2 * a - x) (2 * b - y) z - rawZ a b c x y z

theorem cg_int {a b c x y : ℕ} {r : ℤ} (n : ℤ) (e : cgZ a b c x y z = r) (h : ∑ x ∈ range (2 * a + 1), ∑ y ∈ range (2 * b + 1), rawZ a b c x y 0 ^ 2 = n * 2 ^ 2 := by decide)
    (l : a < 2 ∧ b < 2 ∧ c < 2 ∧ Tri a b c ∧ x ≤ 2 * a ∧ y ≤ 2 * b ∧ z ≤ 2 * c := by omega) : cg a b c x y z = r / 2 / 2 / √n := by
  have f {a x} (l : a < 2) (h : x ≤ 2 * a) : fw a x = √2 ^ (a * (x + 1) % 2) := by interval_cases a <;> interval_cases x <;> simp [fw]
  have p {a x} (l : a < 2) (h : x ≤ 2 * a) : a * (x + 1) = a + x := by interval_cases a <;> omega
  have w {x y z} (hx : x ≤ 2 * a) (hy : y ≤ 2 * b) (hz : z ≤ 2 * c) : wraw a b c x y z = rawZ a b c x y z := by
    have e : wraw a b c x y z = _ := wraw_eq l.2.2.2.1
    --> e : wraw a b c x y z = brk (a + b - c) (b + c - a) (c + a - b) x y z * (fw a x * fw b y * fw c z)
    rw [f l.1 hx, f l.2.1 hy, f l.2.2.1 hz, ← pow_add, ← pow_add, ← ends] at e
    --> e : wraw a b c x y z = brk (a + b - c) (b + c - a) (c + a - b) x y z * √2 ^ ends a b c x y z
    rw [e, rawZ, Int.cast_mul, show Int.cast _ = brk (a + b - c) (b + c - a) (c + a - b) x y z by simp only [brk_alt, alt]; push_cast; rfl]
    --> ⊢ brk (a + b - c) (b + c - a) (c + a - b) x y z * √2 ^ ends a b c x y z = brk (a + b - c) (b + c - a) (c + a - b) x y z * ↑(2 ^ (ends a b c x y z / 2))
    refine mul_eq_mul_left_iff.2 (or_iff_not_imp_right.2 fun n => ?_)
    --> h : ∑ x ∈ range (2 * a + 1), ∑ y ∈ range (2 * b + 1), rawZ a b c x y 0 ^ 2 = n✝ * 2 ^ 2
    --> n : ¬brk (a + b - c) (b + c - a) (c + a - b) x y z = 0
    --> ⊢ √2 ^ ends a b c x y z = ↑(2 ^ (ends a b c x y z / 2))
    have := (ite_ne_right_iff.1 (e.trans_ne (by positivity))).1.1
    --> this : x + y + z = a + b + c
    obtain ⟨k, e⟩ : 2 ∣ ends a b c x y z := by rw [ends, p l.1 hx, p l.2.1 hy, p l.2.2.1 hz]; /-> ⊢ 2 ∣ (a + x) % 2 + (b + y) % 2 + (c + z) % 2 -/ omega
    simp [e, pow_mul]
  simp only [cg, realify, wig, wnorm, w, l, Nat.sub_le]
  rw [sum_lt fun x _ => sum_lt fun y _ => by rw [w (by omega) (by omega) (by omega), ← Int.cast_pow]]
  simp only [← Int.cast_sum, h, ← e, cgZ]
  push_cast
  --> ⊢ ((-1) ^ x * (↑(rawZ a b c (2 * a - x) y z) / √(↑n * 4)) + (-1) ^ y * (↑(rawZ a b c x (2 * b - y) z) / √(↑n * 4)) + (-1) ^ x * (-1) ^ y * (↑(rawZ a b c (2 * a - x) (2 * b - y) z) / √(↑n * 4)) - ↑(rawZ a b c x y z) / √(↑n * 4)) / 2 = ((-1) ^ x * ↑(rawZ a b c (2 * a - x) y z) + (-1) ^ y * ↑(rawZ a b c x (2 * b - y) z) + (-1) ^ x * (-1) ^ y * ↑(rawZ a b c (2 * a - x) (2 * b - y) z) - ↑(rawZ a b c x y z)) / 2 / 2 / √↑n
  rw [Real.sqrt_mul' _ (by simp), show √4 = 2 by norm_num]
  --> ⊢ ((-1) ^ x * (↑(rawZ a b c (2 * a - x) y z) / (√↑n * 2)) + (-1) ^ y * (↑(rawZ a b c x (2 * b - y) z) / (√↑n * 2)) + (-1) ^ x * (-1) ^ y * (… / (√↑n * 2)) - ↑(rawZ a b c x y z) / (√↑n * 2)) / 2 = …
  ring

theorem cg_small {x y : ℕ} (a : x < 3) (b : y < 3) : cg 0 1 1 0 x y = ind x y ∧ cg 1 1 0 x y 0 = ind x y / √3 ∧ ∀ z < 3, cg 1 1 1 x y z = (y - x) * (z - y) * (z - x) / 2 / √2 := by
  obtain ⟨p, q, r⟩ : cgZ 0 1 1 0 x y = ind x y * 2 * 2 ∧ cgZ 1 1 0 x y 0 = ind x y * 2 * 2 ∧ ∀ z < 3, cgZ 1 1 1 x y z = (y - x) * (z - y) * (z - x) * 2 := by revert y; revert x; /-> ⊢ ∀ {x : ℕ}, x < 3 → ∀ {y : ℕ}, y < 3 → … -/ decide
  exact ⟨(cg_int 1 p).trans (by simp), (cg_int 3 q).trans (by simp), fun z c => (cg_int 2 (r z c)).trans (by simp)⟩

theorem const_atom (h : n < 2) : ((leaf 1).node (leaf 1)).atom (leaf 1) (dent n) σ = cubic n (onQ (σ 0)) (onQ (σ 1)) (onQ (σ 2)) := by
  have k (X : Space St) d : (X.node X).atom X d σ = ∑ r ∈ X.all, ∑ p ∈ X.pairs X r.1, d r.1 (X.pos X r.1 p + X.before X r.1 16 * r.2)
      * ∑ z ∈ range (2 * r.1 + 1), X.fuse X p r.1 z σ (shift X.n σ) * X.emb r.1 r.2 z (shift (X.n + X.n) σ) := by
    rw [X.sum_all]
    --> ⊢ (X.node X).atom X d σ = ∑ j ∈ range 16, ∑ m ∈ range (X.mu j), ∑ p ∈ X.pairs X (j, m).1, d (j, m).1 (X.pos X (j, m).1 p + X.before X (j, m).1 16 * (j, m).2) * ∑ z ∈ range (2 * (j, m).1 + 1), X.fuse X p (j, m).1 z σ (shift X.n σ) * X.emb (j, m).1 (j, m).2 z (shift (X.n + X.n) σ)
    refine sum_lt fun j h => sum_lt fun r _ => ?_
    --> j : ℕ;  h : j < 16;  r : ℕ;  x✝ : r < X.mu j
    --> ⊢ ∑ c ∈ range ((X.node X).mu j), d j (c + (X.node X).mu j * r) * (X.node X).bond X j c r σ (shift (X.node X).n σ) = ∑ p ∈ X.pairs X (j, r).1, d (j, r).1 (X.pos X (j, r).1 p + X.before X (j, r).1 16 * (j, r).2) * ∑ z ∈ range (2 * (j, r).1 + 1), X.fuse X p (j, r).1 z σ (shift X.n σ) * X.emb (j, r).1 (j, r).2 z (shift (X.n + X.n) σ)
    rw [X.node_mu X h, X.codes X j]
    --> ⊢ ∑ p ∈ X.pairs X j, d j (X.pos X j p + X.before X j 16 * r) * (X.node X).bond X j (X.pos X j p) r σ (shift (X.node X).n σ) = …
    exact sum_congr rfl fun p m => congrArg _ (sum_lt fun z _ => by rw [X.node_emb X h m (by omega)]; /-> p : (ℕ × ℕ) × ℕ × ℕ;  m : p ∈ X.pairs X (j, r).1;  z : ℕ;  x✝ : z < 2 * j + 1  ⊢ X.fuse X p j z σ (shift X.n σ) * X.emb j r z (shift (X.node X).n σ) = … -/ rfl)
  have m j : (leaf 1).mu j = if j < 2 then 1 else 0 := ite_congr (by simp [facts.shells.one, show 1 < nsh from facts.shells.two]) (fun _ => by interval_cases j <;> simp [facts.shells.one]) fun _ => rfl
  have a : (leaf 1).all = {(0, 0), (1, 0)} := by simp only [Space.all, m]; /-> ⊢ map (Equiv.sigmaEquivProd ℕ ℕ).toEmbedding ((range 16).sigma fun j => range (if j < 2 then 1 else 0)) = {(0, 0), (1, 0)} -/ decide
  have p : ∀ j < 2, ∀ a < 2, ∀ b < 2, Tri a b j → (leaf 1).pos (leaf 1) j ((a, 0), b, 0) = b + a * b * j := by simp only [Space.pos, Space.before, Space.win, m]; /-> ⊢ ∀ j < 2, ∀ a < 2, ∀ b < 2, Tri a b j → (∑ x ∈ range b, (∑ x_1 ∈ range 16, if Tri x_1 x j then if x_1 < 2 then 1 else 0 else 0) * if x < 2 then 1 else 0) + ((∑ x ∈ range a, if Tri x b j then if x < 2 then 1 else 0 else 0) + 0 + (∑ x ∈ range 16, if Tri x b j then if x < 2 then 1 else 0 else 0) * 0) = b + a * b * j -/ decide
  have e j m z σ : (leaf 1).emb j m z σ = if (σ 0).ix = .base 1 j m z then 1 else 0 := rfl
  have d : dent n = fun j i => if i = 0 then 1 else if j = 0 then √3 else if i = 1 then n + n - 1 else (n - 1) * √2 := by interval_cases n <;> ext <;> simp [dent, cst]
  simp only [k, Space.pairs, a, sum_filter, sum_product, cubic, onQ_eq]
  simp +decide [p, d, -mul_ite, -ite_mul]
  simp [Space.fuse, sum_range_succ, cg_small, cg_unit, ind, e, shift, show (leaf 1).n = 1 from rfl, -mul_ite, -ite_mul]
  field_simp
  ring

end
end Kag

end

section -- K.Layout


/-! The tables of a job describe the spaces, and so its gathers are correct. -/
namespace Numerics.Job
open Finset Kag
noncomputable section
variable [Checked] {Z : Job} {a b c d e i j k m n q r s x y A B F L V : ℕ} {X Y : Space St}

attribute [local irreducible] net grun
structure Lay (Z : Job) (L : ℕ) (X : Space St) : Prop where
  mu : Z.mu L = X.mu
  le : Z.nj L ≤ 16
  cum : ∀ n, Z.cum L (min n (Z.nj L)) = ∑ a ∈ range n, X.mu a
  small : Z.cum L (Z.nj L) ≤ 268435456
structure Node (Z : Job) (L A B : ℕ) (X Y : Space St) : Prop where
  ok : Z.PairOK L A B
  x : Z.Lay A X
  y : Z.Lay B Y
  le : Z.nj L ≤ 16

theorem sum_upto {M : Type} [AddCommMonoid M] {f : ℕ → M} (l : m ≤ n) (h : ∀ i < n, ¬i < m → f i = 0) : ∑ i ∈ range m, f i = ∑ i ∈ range n, f i :=
  sum_subset (range_mono l) (by simpa only [mem_range] using h)
theorem lo_pair (h : a < 4294967296) : lo (a + 4294967296 * b) = a ∧ hi (a + 4294967296 * b) = b := by unfold lo hi; /-> ⊢ (a + 4294967296 * b) % 4294967296 = a ∧ (a + 4294967296 * b) / 4294967296 = b -/ omega
def code (Z : Job) (L : ℕ) (p : ℕ × ℕ) : ℕ := p.1 + 16 * (Z.cum L p.1 + p.2)

theorem Lay.lt (l : Z.Lay L X) (h : m < X.mu a) : a < Z.nj L := lt_nj (l.mu ▸ h)
theorem Lay.code {p : ℕ × ℕ} (l : Z.Lay L X) (h : p.2 < X.mu p.1) : Z.code L p < 4294967296 ∧ Z.cum L p.1 + p.2 < 4294967296 ∧ Z.code L p % 16 = p.1 ∧ Z.code L p / 16 = Z.cum L p.1 + p.2 := by
  have a := l.lt h
  --> a : p.1 < Z.nj L
  have := sum_le_sum_of_subset (f := X.mu) (range_mono a)
  --> this : ∑ x ∈ range p.1.succ, X.mu x ≤ ∑ x ∈ range (Z.nj L), X.mu x
  rw [sum_range_succ, ← l.cum, ← l.cum, min_self, min_eq_left a.le] at this
  --> this : Z.cum L p.1 + X.mu p.1 ≤ Z.cum L (Z.nj L)
  have := l.small; have := l.le
  --> this✝ : Z.cum L (Z.nj L) ≤ 268435456;  this : Z.nj L ≤ 16
  unfold Job.code; /-> ⊢ p.1 + 16 * (Z.cum L p.1 + p.2) < 4294967296 ∧ Z.cum L p.1 + p.2 < 4294967296 ∧ (p.1 + 16 * (Z.cum L p.1 + p.2)) % 16 = p.1 ∧ (p.1 + 16 * (Z.cum L p.1 + p.2)) / 16 = Z.cum L p.1 + p.2 -/ omega
theorem Lay.win (l : Z.Lay L X) (j b n : ℕ) : Z.cum L (min (j - b + (b - j)) (min n (Z.nj L))) + X.win j b n = Z.cum L (min (j + b + 1) (min n (Z.nj L))) := by
  simp only [← min_assoc, l.cum, min_comm _ n, ← range_inter_range, ← sum_ite_mem, Space.win, ← sum_add_distrib, mem_range]
  --> ⊢ ∑ x ∈ range n, ((if x < j - b + (b - j) then X.mu x else 0) + if Tri x b j then X.mu x else 0) = ∑ x ∈ range n, if x < j + b + 1 then X.mu x else 0
  exact sum_lt fun _ _ => by split_ifs <;> omega
theorem Lay.wid (l : Z.Lay L X) : Z.wid L j b = X.win j b 16 := Nat.sub_eq_of_eq_add' (min_eq_right l.le ▸ l.win j b 16).symm

theorem Node.psum (l : Z.Node L A B X Y) : Z.psum A B j n = X.before Y j n := sum_lt fun _ _ => by rw [l.x.wid, l.y.mu, mul_comm]
theorem Node.lt {p} (l : Z.Node L A B X Y) (h : p ∈ X.pairs Y j) : j < Z.nj L := by
  obtain ⟨a, b, c⟩ := (X.mem_pairs Y).1 h
  --> a : p.1.2 < X.mu p.1.1;  b : p.2.2 < Y.mu p.2.1;  c : Tri p.1.1 p.2.1 j
  have := l.x.lt a; have := l.y.lt b; have := l.ok.hnj
  --> this✝¹ : p.1.1 < Z.nj A;  this✝ : p.2.1 < Z.nj B;  this : Z.nj L = Z.nj A + Z.nj B - 1
  omega
theorem Node.mu (l : Z.Node L A B X Y) : Z.mu L = (X.node Y).mu := funext fun j => by
  --> ⊢ Z.mu L j = (X.node Y).mu j
  by_cases h : j < Z.nj L
  --> h : j < Z.nj L
  · rw [l.ok.hmu j h, X.node_mu Y (h.trans_le l.le), ← l.psum]
    --> ⊢ Z.psum A B j (Z.nj B) = Z.psum A B j 16
    exact sum_upto l.y.le fun _ _ h => by rw [Job.mu, if_neg h, zero_mul]
  --> h : ¬j < Z.nj L
  · exact (if_neg h).trans (ite_eq_right_iff.2 fun _ => Nat.eq_zero_of_not_pos fun z => h (l.lt ((X.codes Y j).right z).1)).symm

theorem Node.pos {u v} (l : Z.Node L A B X Y) (z : Z.lpn L ≠ 0) (a : u.2 < X.mu u.1) (b : v.2 < Y.mu v.1) (t : Tri u.1 v.1 j) :
    X.pos Y j (u, v) < (X.node Y).mu j ∧ pmu (Z.pof (16 * Z.pp L + 16 * v.1 + j)) = (X.node Y).mu j ∧ pos (Z.pof (16 * Z.pp L + 16 * v.1 + j)) (Z.cum A u.1 + u.2) (Z.cum B v.1 + v.2) = X.pos Y j (u, v)
      ∧ (j < Z.lu L → Z.dct (Z.db L j + X.pos Y j (u, v)) = Z.code A u + 4294967296 * Z.code B v) := by
  have h : (u, v) ∈ _ := (X.mem_pairs Y).2 ⟨a, b, t⟩
  --> h : (u, v) ∈ X.pairs Y j
  obtain ⟨m, w, e, d⟩ := l.ok.off z j (l.lt h) _ (l.y.lt b)
  --> m : pmu (Z.pof (16 * (Z.pp L + v.1) + j)) = Z.mu L j
  --> w : pwid (Z.pof (16 * (Z.pp L + v.1) + j)) = Z.wid A j v.1
  --> e : pbase (Z.pof (16 * (Z.pp L + v.1) + j)) + (Z.cum B v.1 * pwid (Z.pof (16 * (Z.pp L + v.1) + j)) + Z.wlo A j v.1) = 8388608 + Z.psum A B j v.1
  --> d : j < Z.lu L → ∀ a < Z.nj A, tri a v.1 j = 1 → Z.DecOK (Z.db L j) (Z.pof (16 * (Z.pp L + v.1) + j)) a v.1 (Z.cum A a) (Z.cum B v.1) (Z.mu A a) (Z.mu B v.1)
  rw [← mul_add]
  --> ⊢ X.pos Y j (u, v) < (X.node Y).mu j ∧ pmu (Z.pof (16 * (Z.pp L + v.1) + j)) = (X.node Y).mu j ∧ Numerics.pos (Z.pof (16 * (Z.pp L + v.1) + j)) (Z.cum A u.1 + u.2) (Z.cum B v.1 + v.2) = X.pos Y j (u, v) ∧ …
  generalize Z.pof _ = k at *
  --> k : ℕ;  m : pmu k = Z.mu L j;  w : pwid k = Z.wid A j v.1
  --> e : pbase k + (Z.cum B v.1 * pwid k + Z.wlo A j v.1) = 8388608 + Z.psum A B j v.1
  --> d : j < Z.lu L → ∀ a < Z.nj A, tri a v.1 j = 1 → Z.DecOK (Z.db L j) k a v.1 (Z.cum A a) (Z.cum B v.1) (Z.mu A a) (Z.mu B v.1)
  --> ⊢ X.pos Y j (u, v) < (X.node Y).mu j ∧ pmu k = (X.node Y).mu j ∧ Numerics.pos k (Z.cum A u.1 + u.2) (Z.cum B v.1 + v.2) = X.pos Y j (u, v) ∧ …
  have p : Numerics.pos k (Z.cum A u.1 + u.2) (Z.cum B v.1 + v.2) = X.pos Y j (u, v) := by
    have := l.x.lt a
    --> this : u.1 < Z.nj A
    have : Z.wlo A j v.1 + X.win j v.1 u.1 = Z.cum A u.1 := by rw [wlo]; /-> ⊢ Z.cum A (min (j - v.1 + (v.1 - j)) (Z.nj A)) + X.win j v.1 u.1 = Z.cum A u.1 -/ convert l.x.win j v.1 u.1 using 3 <;> omega
    rw [w, l.x.wid, l.psum] at e
    --> e : pbase k + (Z.cum B v.1 * X.win j v.1 16 + Z.wlo A j v.1) = 8388608 + X.before Y j v.1
    simp only [Numerics.pos, Space.pos, w, l.x.wid, add_mul, mul_comm v.2]
    --> ⊢ csub (pbase k + (Z.cum A u.1 + u.2) + (Z.cum B v.1 * X.win j v.1 16 + X.win j v.1 16 * v.2)) 8388608 = X.before Y j v.1 + (X.win j v.1 u.1 + u.2 + X.win j v.1 16 * v.2)
    rw [csub, if_pos] <;> omega
  exact ⟨((X.codes Y j).left h).1.trans_eq (X.node_mu Y ((l.lt h).trans_le l.le)).symm, l.mu ▸ m, p, fun s => p ▸ (d s _ (l.x.lt a) (if_pos t)).eq _ (l.y.mu ▸ b) _ (l.x.mu ▸ a)⟩

theorem FrameOK.own (o : Z.FrameOK i F) (m : Mine F s) : Z.LocalOK i F s := Nat.add_sub_of_le m.ge ▸ o.spaces _ (Nat.sub_lt_sub_right m.ge m.lt)
theorem FrameOK.kids (o : Z.FrameOK i F) (m : Mine F s) (k : sk s = 2) : NodeOK s ∧ Mine F (sx s) ∧ Mine F (sy s) :=
  have n := nodeOK (m.lt.trans_le o.lt.2.2) k
  have ⟨a, b, _⟩ := (o.own m).node k
  ⟨n, ⟨a, n.x.trans m.lt⟩, b, n.y.trans m.lt⟩

theorem FrameOK.lay (o : Z.FrameOK i F) (m : Mine F s) : Z.Lay (Z.ls i s) (space F s) := by
  induction s using Nat.strong_induction_on with | _ s ih
  --> ih : ∀ m < s, Mine F m → Z.Lay (Z.ls i m) (space F m)
  have l := o.own m
  --> l : Z.LocalOK i F s
  have lt := m.lt.trans_le o.lt.2.2
  --> lt : s < nsp
  have e : Z.mu (Z.ls i s) = (space F s).mu := by
    obtain k | k := Nat.lt_succ_iff_lt_or_eq.1 (Kag.facts.spaces s lt).kind
    --> k : sk s < 2
    · have ⟨a, b, c⟩ := l.leaf k
      --> a : (if sk s = 0 then 0 else ex F (sx s)) < nsh
      --> b : Z.nj (Z.ls i s) = snj (if sk s = 0 then 0 else ex F (sx s))
      --> c : ∀ j < Z.nj (Z.ls i s), Z.mu (Z.ls i s) j = smu (if sk s = 0 then 0 else ex F (sx s)) j
      exact leaf_mu k ▸ funext fun j => ite_congr (by simp only [b, leafsh, a, true_and]) (fun h => (if_pos (b ▸ h.2)).symm.trans (c j (b ▸ h.2))) fun _ => rfl
    --> k : sk s = 2
    · have ⟨n, x, y⟩ := o.kids m k
      --> n : NodeOK s;  x : Mine F (sx s);  y : Mine F (sy s)
      exact space_node lt k ▸ Node.mu ⟨(l.node k).2.2, ih _ n.x x, ih _ n.y y, l.le⟩
  refine ⟨e, l.le, fun n => e ▸ (sum_range_induction _ _ l.zero _ fun k h => l.succ k (by omega)).symm.trans (sum_upto (min_le_left ..) fun _ _ _ => if_neg (by omega)), l.small⟩

theorem FrameOK.wrap (o : Z.FrameOK i F) (m : Mine F s) (w : Wrap s c) :
    Z.Node (Z.ls i s) (Z.ls i (sx s)) (Z.ls i (sy s)) (space F (sx s)) (space F (sy s)) ∧ space F c = (space F (sx s)).node (space F (sy s)) := by
  have ⟨_, x, y⟩ := o.kids m w.kind
  --> left✝ : NodeOK s;  x : Mine F (sx s);  y : Mine F (sy s)
  refine ⟨⟨((o.own m).node w.kind).2.2, o.lay x, o.lay y, (o.own m).le⟩, ?_⟩
  --> ⊢ space F c = (space F (sx s)).node (space F (sy s))
  obtain rfl | ⟨rfl, k⟩ := w.eq
  --> w : Wrap s s  ⊢ space F s = (space F (sx s)).node (space F (sy s))
  exacts [space_node w.lt w.kind, by rw [space_unit k, Space.node_unit]]

theorem hidx_spec (l : a < 16 ∧ b < 16 ∧ c < 16 ∧ d < 16) (h : hidx q a b c d = n) : n / 65536 = q ∧ n % 16 = a ∧ n / 16 % 16 = b ∧ n / 256 % 16 = c ∧ n / 4096 % 16 = d := by
  unfold hidx at h; /-> h : 65536 * q + a + 16 * b + (256 * c + 4096 * d) = n -/ omega

theorem head_down {a' b' c' d'} (hq : q < npi) (h : chd (hidx q a' b' c' d') ≠ 0) (l : a' < 16 ∧ b' < 16 ∧ c' < 16 ∧ d' < 16) (s : a ≤ a' ∧ b ≤ b' ∧ c ≤ c' ∧ d ≤ d') : HeadOK (hidx q a b c d) a b c d := by
  induction e : hidx q a' b' c' d' using Nat.strong_induction_on generalizing a' b' c' d' with | _ n ih
  --> n : ℕ
  --> ih : ∀ m < n, ∀ {a' b' c' d' : ℕ}, chd (hidx q a' b' c' d') ≠ 0 → a' < 16 ∧ b' < 16 ∧ c' < 16 ∧ d' < 16 → a ≤ a' ∧ b ≤ b' ∧ c ≤ c' ∧ d ≤ d' → hidx q a' b' c' d' = m → HeadOK (hidx q a b c d) a b c d
  --> e : hidx q a' b' c' d' = n
  have x := hidx_spec l e
  --> x : n / 65536 = q ∧ n % 16 = a' ∧ n / 16 % 16 = b' ∧ n / 256 % 16 = c' ∧ n / 4096 % 16 = d'
  have o := facts.heads n (by omega) (e ▸ h)
  --> o : HeadOK n (n % 16) (n / 16 % 16) (n / 256 % 16) (n / 4096 % 16)
  have k := o.down
  --> k : ∀ i < 4, hex n i ≠ 0 → chd (n - p2 (4 * i)) ≠ 0
  simp only [Nat.forall_lt_succ_right, hex, p2, Nat.reduceMul, Nat.reducePow, Nat.div_one, x] at o k
  --> o : HeadOK n a' b' c' d'
  --> k : ((((∀ m < 0, n / 2 ^ (4 * m) % 16 ≠ 0 → chd (n - 2 ^ (4 * m)) ≠ 0) ∧ (a' ≠ 0 → chd (n - 1) ≠ 0)) ∧ (b' ≠ 0 → chd (n - 16) ≠ 0)) ∧ (c' ≠ 0 → chd (n - 256) ≠ 0)) ∧ (d' ≠ 0 → chd (n - 4096) ≠ 0)
  clear x
  by_cases z : a = a' ∧ b = b' ∧ c = c' ∧ d = d'
  --> z : a = a' ∧ b = b' ∧ c = c' ∧ d = d'
  · simpa only [z, e]
  --> z : ¬(a = a' ∧ b = b' ∧ c = c' ∧ d = d')
  have go (x y z w) {m} (h : chd m ≠ 0) (s : hidx q (a' - x) (b' - y) (c' - z) (d' - w) = m ∧ m < n ∧ a ≤ a' - x ∧ b ≤ b' - y ∧ c ≤ c' - z ∧ d ≤ d' - w) := ih m s.2.1 (s.1 ▸ h) (by omega) s.2.2 s.1
  --> go : ∀ (x y z w : ℕ) {m : ℕ}, chd m ≠ 0 → hidx q (a' - x) (b' - y) (c' - z) (d' - w) = m ∧ m < n ∧ a ≤ a' - x ∧ b ≤ b' - y ∧ c ≤ c' - z ∧ d ≤ d' - w → HeadOK (hidx q a b c d) a b c d
  obtain z | z | z | z : a < a' ∨ b < b' ∨ c < c' ∨ d < d' := by omega
  map_tacs [apply go 1 0 0 0 (k.1.1.1.2 z.ne_bot); apply go 0 1 0 0 (k.1.1.2 z.ne_bot); apply go 0 0 1 0 (k.1.2 z.ne_bot); apply go 0 0 0 1 (k.2 z.ne_bot)]
  --> ⊢ hidx q (a' - 1) (b' - 0) (c' - 0) (d' - 0) = n - 1 ∧ n - 1 < n ∧ a ≤ a' - 1 ∧ b ≤ b' - 0 ∧ c ≤ c' - 0 ∧ d ≤ d' - 0
  all_goals clear * - z s e; unfold hidx at *; omega

variable {π : Equiv.Perm (Fin 4)} {p : Fin 4 → ℕ × ℕ}

theorem head_spec (o : HeadOK n (p 0).1 (p 1).1 (p 2).1 (p 3).1) (e : hidx q (p 0).1 (p 1).1 (p 2).1 (p 3).1 = n) (l : ∀ i, (p i).1 < 16) (hq : ∀ i : Fin 4, pd q i = π i) (hj : Joins p j) (w : 0 < m ∧ m ≤ 8) :
    (∀ e, Joins (p ∘ π) e ↔ e ∈ Ico (by0 (chd n)) (by0 (chd n) + by1 (chd n))) ∧ ∀ t < by1 (chd n), (Words m fun k => cnat (lo (chd n) + j * by1 (chd n) + k * ncf + t)) ∧
      |(num m fun k => cnat (lo (chd n) + j * by1 (chd n) + k * ncf + t)) - coef q (p 0).1 (p 1).1 (p 2).1 (p 3).1 j (by0 (chd n) + t)| ≤ ulp (m - 1) := by
  obtain ⟨a, b, c, -⟩ := o
  --> b : by1 (chd n) = min (sel (pd (n / 65536) 0) (p 0).1 (p 1).1 (p 2).1 (p 3).1 + sel (pd (n / 65536) 1) (p 0).1 (p 1).1 (p 2).1 (p 3).1) (sel (pd (n / 65536) 2) (p 0).1 (p 1).1 (p 2).1 (p 3).1 + sel (pd (n / 65536) 3) (p 0).1 (p 1).1 (p 2).1 (p 3).1) + 1 - by0 (chd n)
  --> c : ∀ f < min ((p 0).1 + (p 1).1) ((p 2).1 + (p 3).1) + 1, ∀ t < by1 (chd n), CoefOK n f (by0 (chd n) + t) (lo (chd n) + f * by1 (chd n) + t)
  replace e := hidx_spec (by simp [l]) e
  --> e : n / 65536 = q ∧ n % 16 = (p 0).1 ∧ n / 16 % 16 = (p 1).1 ∧ n / 256 % 16 = (p 2).1 ∧ n / 4096 % 16 = (p 3).1
  refine ⟨fun _ => ?_, fun t h => ?_⟩
  --> ⊢ Joins (p ∘ ⇑π) x✝ ↔ x✝ ∈ Ico (by0 (chd n)) (by0 (chd n) + by1 (chd n))
  · have s i (h : i < 4) := (congrArg (sel · _ _ _ _) (hq ⟨i, h⟩)).trans (sel_vec (p · |>.1) _)
    --> s : ∀ (i : ℕ) (h : i < 4), sel (pd q ↑⟨i, h⟩) (p 0).1 (p 1).1 (p 2).1 (p 3).1 = (p (π ⟨i, h⟩)).1
    dsimp only at s
    --> s : ∀ (i : ℕ) (h : i < 4), sel (pd q i) (p 0).1 (p 1).1 (p 2).1 (p 3).1 = (p (π ⟨i, h⟩)).1
    simp +decide only [e, s, Fin.reduceFinMk] at a b
    --> a : by0 (chd n) = max ((p (π 0)).1 - (p (π 1)).1 + ((p (π 1)).1 - (p (π 0)).1)) ((p (π 2)).1 - (p (π 3)).1 + ((p (π 3)).1 - (p (π 2)).1))
    --> b : by1 (chd n) = min ((p (π 0)).1 + (p (π 1)).1) ((p (π 2)).1 + (p (π 3)).1) + 1 - by0 (chd n)
    simp only [Joins, Tri, Function.comp, mem_Ico]
    --> ⊢ ((p (π 0)).1 ≤ (p (π 1)).1 + x✝ ∧ (p (π 1)).1 ≤ x✝ + (p (π 0)).1 ∧ x✝ ≤ (p (π 0)).1 + (p (π 1)).1) ∧ (p (π 2)).1 ≤ (p (π 3)).1 + x✝ ∧ (p (π 3)).1 ≤ x✝ + (p (π 2)).1 ∧ x✝ ≤ (p (π 2)).1 + (p (π 3)).1 ↔ by0 (chd n) ≤ x✝ ∧ x✝ < by0 (chd n) + by1 (chd n)
    clear * - a b; omega
  --> t : ℕ;  h : t < by1 (chd n)
  have k := c j (by omega) t h
  --> k : CoefOK n j (by0 (chd n) + t) (lo (chd n) + j * by1 (chd n) + t)
  simp only [add_right_comm _ (_ * ncf) t]
  --> ⊢ (Words m fun k => cnat (lo (chd n) + j * by1 (chd n) + t + k * ncf)) ∧ |(num m fun k => cnat (lo (chd n) + j * by1 (chd n) + t + k * ncf)) - …| ≤ ulp (m - 1)
  exact ⟨fun i l => k.lt i (l.trans_le w.2), by simpa only [creal, k.idx, k.hf, k.he, e, Nat.sub_add_cancel w.1, num] using k.near (m - 1) (by omega)⟩

structure Ball (Z : Job) (V : ℕ) (X Y : Space St) : Prop where
  c : Z.mu (Z.vc V) = X.mu
  r : Z.mu (Z.vr V) = Y.mu
  le : Z.vn V ≤ 16
  words : 0 < Z.vw V ∧ Z.vw V ≤ 8
theorem Ball.size (b : Z.Ball V X Y) : Z.vsz V j = X.mu j * Y.mu j := by rw [vsz, b.c, b.r, mul_comm]

theorem Made.gather {X : Quad St} {L : Fin 4 → ℕ} (m : Z.Made V 3 j i) (l : i < X.col.mu j * X.row.mu j) (g : Z.GatherOK V A q c r x y (Z.nj (L 0)) (Z.nj (L 1)) (Z.nj (L 2)) (Z.nj (L 3)))
    (ql : q < npi) (hq : ∀ i : Fin 4, pd q i = π i) (bv : Z.Ball V X.col X.row) (ba : Z.Ball A (Quad.col (X ∘ π)) (Quad.row (X ∘ π))) (st : Z.Stored A)
    (nc : Z.Node c (L 0) (L 1) (X 0) (X 1)) (nr : Z.Node r (L 2) (L 3) (X 2) (X 3)) (nx : Z.Node x (L (π 0)) (L (π 1)) (X (π 0)) (X (π 1))) (ny : Z.Node y (L (π 2)) (L (π 3)) (X (π 2)) (X (π 3))) :
    |Z.cen V j i - X.gather π (fun p => coef q (p 0).1 (p 1).1 (p 2).1 (p 3).1) (Z.cen A) j i| ≤ ulp (Z.vw V - 1) * X.gather π 1 (|Z.cen A · ·|) j i + Z.slack V := by
  obtain ⟨h, e⟩ := (X.codes (X.col.top (Nat.pos_of_lt_mul_right l))).right l
  --> h : Function.invFunOn (X.pos j) (↑({x ∈ X.all | Joins x j})) i ∈ {x ∈ X.all | Joins x j}
  --> e : X.pos j (Function.invFunOn (X.pos j) (↑({x ∈ X.all | Joins x j})) i) = i
  unfold Quad.gather Quad.dec
  generalize Function.invFunOn (X.pos j) _ i = p at *
  --> p : Fin 4 → ℕ × ℕ;  h : p ∈ {x ∈ X.all | Joins x j};  e : X.pos j p = i
  --> ⊢ |Z.cen V j i - ∑ e ∈ range 16 with Joins (p ∘ ⇑π) e, … p j e * Z.cen A e (Quad.pos (X ∘ ⇑π) e (p ∘ ⇑π))| ≤ ulp (Z.vw V - 1) * ∑ e ∈ range 16 with Joins (p ∘ ⇑π) e, 1 p j e * (fun x1 x2 => |Z.cen A x1 x2|) e (Quad.pos (X ∘ ⇑π) e (p ∘ ⇑π)) + Z.slack V
  simp only [mem_filter, Quad.all, Fintype.mem_piFinset, Space.mem_all] at h
  --> h : (∀ (a : Fin 4), (p a).2 < (X a).mu (p a).1) ∧ Joins p j
  obtain ⟨h, hj⟩ := h
  --> h : ∀ (a : Fin 4), (p a).2 < (X a).mu (p a).1;  hj : Joins p j
  have lay i : Z.Lay (L i) (X i) := by fin_cases i; /-> i : ℕ;  m : Z.Made V 3 j i;  l : i < X.col.mu j * X.row.mu j;  e : X.pos j p = i  ⊢ Z.Lay (L ((fun i => i) ⟨0, ⋯⟩)) (X ((fun i => i) ⟨0, ⋯⟩)) -/ exacts [nc.x, nc.y, nr.x, nr.y]
  have lt i : (p i).1 < 16 ∧ (p i).1 ≤ Z.nj (L i) - 1 ∧ Z.nj (L i) - 1 < 16 := by have := (lay i).lt (h i); have := (lay i).le; /-> this✝ : (p i).1 < Z.nj (L i);  this : Z.nj (L i) ≤ 16 -/ omega
  obtain ⟨iv, cf⟩ := head_spec (head_down ql g.head (by simp only [lt, and_self]) (by simp only [lt, and_self])) rfl (lt · |>.1) hq hj m.words
  --> iv : ∀ (e : ℕ), Joins (p ∘ ⇑π) e ↔ e ∈ Ico (by0 (chd (hidx q (p 0).1 (p 1).1 (p 2).1 (p 3).1))) (by0 (chd (hidx q (p 0).1 (p 1).1 (p 2).1 (p 3).1)) + by1 (chd (hidx q (p 0).1 (p 1).1 (p 2).1 (p 3).1)))
  have out := m.eq
  --> out : ∀ k < Z.vw V, Z.word V j i k < 2 ^ 61 ∧ ∃ p, Z.word V j i k = Z.entry p (4 * (Z.vseg V + j)) 3 k i (Z.mu (Z.vc V) j)
  have s := g.segs j m.lt
  --> s : Z.GSegOK (4 * (Z.vseg V + j)) A q c r x y j
  have cd i := (lay i).code (h i)
  --> cd : ∀ (i : Fin 4), Z.code (L i) (p i) < 4294967296 ∧ Z.cum (L i) (p i).1 + (p i).2 < 4294967296 ∧ Z.code (L i) (p i) % 16 = (p i).1 ∧ Z.code (L i) (p i) / 16 = Z.cum (L i) (p i).1 + (p i).2
  have pk i (h : i < 4) n (e : n = p2 (2 * i)) : pick (Z.code (L 0) (p 0) + 4294967296 * Z.code (L 1) (p 1)) (Z.code (L 2) (p 2) + 4294967296 * Z.code (L 3) (p 3)) (pcode q / n % 4)
      = Z.code (L (π ⟨i, h⟩)) (p (π ⟨i, h⟩)) := by
    rw [e, ← pd, hq ⟨i, h⟩]
    --> ⊢ pick … … ↑(π ⟨i, h⟩) = …
    generalize π _ = i
    --> m : Z.Made V 3 j i✝¹;  l : i✝¹ < X.col.mu j * X.row.mu j;  e✝ : X.pos j p = i✝¹
    --> out : ∀ k < Z.vw V, Z.word V j i✝¹ k < 2 ^ 61 ∧ ∃ p, Z.word V j i✝¹ k = Z.entry p (4 * (Z.vseg V + j)) 3 k i✝¹ (Z.mu (Z.vc V) j)
    --> h : i✝ < 4;  e : n = p2 (2 * i✝);  i : Fin 4  ⊢ pick … … ↑i = Z.code (L i) (p i)
    fin_cases i <;> simp [pick, lo_pair, cd]
  obtain ⟨cl, -, -, dc⟩ := nc.pos g.off.1 (h 0) (h 1) hj.1
  --> cl : (X 0).pos (X 1) j (p 0, p 1) < ((X 0).node (X 1)).mu j
  --> dc : j < Z.lu c → Z.dct (Z.db c j + (X 0).pos (X 1) j (p 0, p 1)) = Z.code (L 0) (p 0) + 4294967296 * Z.code (L 1) (p 1)
  obtain ⟨-, -, -, dr⟩ := nr.pos g.off.2.1 (h 2) (h 3) hj.2
  --> dr : j < Z.lu r → Z.dct (Z.db r j + (X 2).pos (X 3) j (p 2, p 3)) = Z.code (L 2) (p 2) + 4294967296 * Z.code (L 3) (p 3)
  replace e : i / X.col.mu j = (X 2).pos (X 3) j (p 2, p 3) ∧ i % X.col.mu j = (X 0).pos (X 1) j (p 0, p 1) := e ▸ pair_div cl
  simp only [entry, Job.gather, gdeep, ↓reduceIte, Nat.reduceEqDiff, s.dc, s.dr, s.pc, s.pr, s.src, s.spin, s.code, s.hq, dctA, dctB, bv.c, e,
    dc (m.lt.trans_le g.dec.1), dr (m.lt.trans_le g.dec.2), pk 0 four_pos 1 rfl, pk 1 (by simp) 4 rfl, pk 2 (by simp) 16 rfl, pk 3 (by simp) 64 rfl, lo_pair, cd, Fin.reduceFinMk] at out
  generalize chd _ = H at *
  --> H : ℕ;  iv : ∀ (e : ℕ), Joins (p ∘ ⇑π) e ↔ e ∈ Ico (by0 H) (by0 H + by1 H)
  --> cf : ∀ t < by1 H, (Words (Z.vw V) fun k => cnat (lo H + j * by1 H + k * ncf + t)) ∧ |(num (Z.vw V) fun k => cnat (lo H + j * by1 H + k * ncf + t)) - coef q (p 0).1 (p 1).1 (p 2).1 (p 3).1 j (by0 H + t)| ≤ ulp (Z.vw V - 1)
  have src t (l : t < by1 H) := have k := (iv (by0 H + t)).2 (by simpa); And.intro (nx.pos g.off.2.2.1 (h _) (h _) k.1) (ny.pos g.off.2.2.2 (h _) (h _) k.2)
  have ins t l : Quad.pos (X ∘ π) (by0 H + t) (p ∘ π) < Z.vsz A (by0 H + t) := (pair_lt (src t l).1.1 (src t l).2.1).trans_eq ba.size.symm
  have le : by1 H = 0 ∨ by0 H + by1 H ≤ Z.vn A := by have h := fun h => lt_vn (ins (by1 H - 1) h); /-> h : by1 H - 1 < by1 H → by0 H + (by1 H - 1) < Z.vn A -/ omega
  rw [show (range 16).filter _ = Ico (by0 H) (by0 H + by1 H) by ext; have := ba.le; simp only [mem_filter, iv, mem_range, mem_Ico]; /-> this : Z.vn A ≤ 16  ⊢ a✝ < 16 ∧ by0 H ≤ a✝ ∧ a✝ < by0 H + by1 H ↔ by0 H ≤ a✝ ∧ a✝ < by0 H + by1 H -/ omega]
  --> ⊢ |Z.cen V j i - ∑ e ∈ Ico (by0 H) (by0 H + by1 H), …| ≤ ulp (Z.vw V - 1) * ∑ e ∈ Ico (by0 H) (by0 H + by1 H), … + Z.slack V
  simp only [← add_assoc] at src
  simp only [sum_Ico_eq_sum_range, Nat.add_sub_cancel_left, mul_sum]
  --> ⊢ |Z.cen V j i - ∑ x ∈ range (by1 H), coef q (p 0).1 (p 1).1 (p 2).1 (p 3).1 j (by0 H + x) * Z.cen A (by0 H + x) (Quad.pos (X ∘ ⇑π) (by0 H + x) (p ∘ ⇑π))| ≤ ∑ i ∈ range (by1 H), ulp (Z.vw V - 1) * (1 p j (by0 H + i) * |Z.cen A (by0 H + i) (Quad.pos (X ∘ ⇑π) (by0 H + i) (p ∘ ⇑π))|) + Z.slack V
  have d := deep_sound (e := (by1 H + 1) / 2) (z := Z.word V j i) (f := fun k l a => Z.grun a (16 * Z.pp x + 16 * (p (π 1)).1 + by0 H) (16 * Z.pp y + 16 * (p (π 3)).1 + by0 H) (lo H + j * by1 H + k * ncf)
    (Z.vseg A + by0 H) (l * Z.sst (Z.vseg A)) _ _ (by1 H)) m.words (fun k _ l _ => (grun_calc ?a).mono (sum_lt ?b)) (by omega) (cf · · |>.1) (g.wa ▸ st _ _ <| ins · ·)
    (by simp only [deep, zero_mul, add_zero]; exact out)
  case a => exact fun t l => by rw [(src t (by omega)).1.2.1, (src t (by omega)).2.2.1, ← add_assoc, add_assoc _ _ t, g.next _ (by omega), vsz, ba.c, ba.r]; /-> k : ℕ;  x✝¹ : k < Z.vw V;  x✝ : l✝ < Z.vw V;  t : ℕ;  l : t + 1 < by1 H  ⊢ Z.sad (Z.vseg A + (by0 H + t)) + ((Quad.row (X ∘ ⇑π)).mu (by0 H + t) * (Quad.col (X ∘ ⇑π)).mu (by0 H + t) + 15) / 16 * 16 = Z.sad (Z.vseg A + (by0 H + t)) + (((X (π 2)).node (X (π 3))).mu (by0 H + t) * ((X (π 0)).node (X (π 1))).mu (by0 H + t) + 15) / 16 * 16 -/ rfl
  case b => exact fun t l => by simp only [addr, lo_pair, cd, src t l, word, Quad.pos, Quad.col, Function.comp]; /-> k : ℕ;  x✝¹ : k < Z.vw V;  x✝ : l✝ < Z.vw V;  t : ℕ;  l : t < by1 H  ⊢ (long) -/ ring_nf
  --> d : |num (Z.vw V) (Z.word V j i) - ∑ t ∈ range (by1 H), (num (Z.vw V) fun k => cnat (lo H + j * by1 H + k * ncf + t)) * num (Z.vw V) (Z.word A (by0 H + t) (Quad.pos (X ∘ ⇑π) (by0 H + t) (p ∘ ⇑π)))| ≤ ↑((by1 H + 1) / 2 + 32768 * (Z.vw V - 1) * by1 H) * ulp (Z.vw V - 1) * 0.501953125
  grw [abs_sub_le, rounded d (by grw [← g.err, ulps, show by1 H ≤ Z.vn A by omega]) (sum_mul ..), add_comm, ← sum_sub_distrib, abs_sum_le_sum_abs]
  --> ⊢ ∑ i ∈ range (by1 H), |(num (Z.vw V) fun k => cnat (lo H + j * by1 H + k * ncf + i)) * num (Z.vw V) (Z.word A (by0 H + i) …) * sc (Z.ve V) - coef q (p 0).1 (p 1).1 (p 2).1 (p 3).1 j (by0 H + i) * Z.cen A (by0 H + i) (Quad.pos (X ∘ ⇑π) (by0 H + i) (p ∘ ⇑π))| + Z.slack V ≤ ∑ i ∈ range (by1 H), ulp (Z.vw V - 1) * (1 p j (by0 H + i) * |Z.cen A (by0 H + i) (Quad.pos (X ∘ ⇑π) (by0 H + i) (p ∘ ⇑π))|) + Z.slack V
  gcongr with t l
  --> t : ℕ;  l : t ∈ range (by1 H)
  --> ⊢ |(num (Z.vw V) fun k => cnat (lo H + j * by1 H + k * ncf + t)) * num (Z.vw V) (Z.word A (by0 H + t) (Quad.pos (X ∘ ⇑π) (by0 H + t) (p ∘ ⇑π))) * sc (Z.ve V) - coef q (p 0).1 (p 1).1 (p 2).1 (p 3).1 j (by0 H + t) * Z.cen A (by0 H + t) (Quad.pos (X ∘ ⇑π) (by0 H + t) (p ∘ ⇑π))| ≤ ulp (Z.vw V - 1) * (1 p j (by0 H + t) * |Z.cen A (by0 H + t) (Quad.pos (X ∘ ⇑π) (by0 H + t) (p ∘ ⇑π))|)
  grw [mul_assoc, ← (cf t (mem_range.1 l)).2, cen, g.wa, g.ea, ← sub_mul] <;> simp

end
end Numerics.Job

end

section -- K.Term

/-! The tensor that a term denotes in a frame `F`, if the balls have the centres `c`. These matter only if `nfr < tk t`. -/
namespace Kag
open Finset Function Numerics
open scoped symmDiff
noncomputable section
abbrev Centres := ℕ → ℕ → ℕ → ℕ → ℝ
variable [Checked] {s t u n g p v F G : ℕ} {σ : ℕ → St} {c c' : Centres}

open Classical in
def ident (g : ℕ) : Ten St := fun σ => if σ 0 = σ 1 ∧ Gr g (σ 0).shell then 1 else 0
def pairing (s : ℕ) : Ten St := fun σ => if (σ 2).ix = .pair s (σ 0).ix (σ 1).ix then 1 else 0

def denote (c : Centres) (F t : ℕ) (x y z : Ten St) : ℕ → Ten St
  | 0 => tmul (labs (tx t)) (labs (ty t)) x y
  | 1 => x + y
  | 2 => x - y
  | 3 => perm (pm (ty t)) x
  | 4 => atomAt F (tx t) (dent (ex F (ty t)))
  | 5 => ident (ex F (tx t))
  | 6 => pairing (ex F (tx t))
  | 7 => z
  | 8 => atomAt F (tx t) (c F (ty t))
  | 9 => fun σ => neumann (mat2 x) (σ 0) (σ 1)
  | _ + 10 => 0

def den (c : Centres) (F t : ℕ) : Ten St := denote c F t (if tx t < t then den c F (tx t) else 0) (if ty t < t then den c F (ty t) else 0)
  (if ex F (tx t) < F ∧ tm (ex F (ty t)) = tm t then den (if tk t ≤ nfr then 0 else c) (ex F (tx t)) (ex F (ty t)) else 0) (top t)
termination_by (F, t)

theorem termOK (t : ℕ) : TermOK t := by
  by_cases h : t < nt
  --> h : t < nt
  · exact facts.terms t h
  --> h : ¬t < nt
  have : top t = 10 := if_neg h
  constructor <;> intro <;> first | omega | constructor <;> omega

theorem den_eq (h : top t = n) : den c F t = denote c F t (den c F (tx t)) (den c F (ty t)) (if ex F (tx t) < F ∧ tm (ex F (ty t)) = tm t then den (if tk t ≤ nfr then 0 else c) (ex F (tx t)) (ex F (ty t)) else 0) n := by
  have ok := termOK t
  --> ok : TermOK t
  rw [den, h]
  --> ⊢ denote c F t (if tx t < t then den c F (tx t) else 0) (if ty t < t then den c F (ty t) else 0) … n = denote c F t (den c F (tx t)) (den c F (ty t)) (if ex F (tx t) < F ∧ tm (ex F (ty t)) = tm t then den (if tk t ≤ nfr then 0 else c) (ex F (tx t)) (ex F (ty t)) else 0) n
  unfold denote
  split <;> simp (disch := omega) only [ok.x, ok.y, if_true]

theorem top_cases (c : Centres) (F t : ℕ) : den c F t = 0 ∨ top t = 0 ∨ top t = 1 ∨ top t = 2 ∨ top t = 3 ∨ top t = 4 ∨ top t = 5 ∨ top t = 6 ∨ top t = 7 ∨ top t = 8 ∨ top t = 9 :=
  (le_or_gt 10 (top t)).imp (fun h => den_eq (Nat.sub_add_cancel h).symm) (by omega)

theorem labs_mul (h : top t = 0) : labs t = labs (tx t) ∆ labs (ty t) := Finset.ext fun v => by
  --> ⊢ v ∈ labs t ↔ v ∈ labs (tx t) ∆ labs (ty t)
  have := (termOK t).mul h v; have := bit_lt (tm (tx t)) v; have := bit_lt (tm (ty t)) v
  --> this✝¹ : v < 48 → has t v = (has (tx t) v + has (ty t) v) % 2;  this✝ : bit (tm (tx t)) v < 2
  --> this : bit (tm (ty t)) v < 2
  simp only [mem_symmDiff, mem_bitSet, has] at *
  --> this✝¹ : v < 48 → bit (tm t) v = (bit (tm (tx t)) v + bit (tm (ty t)) v) % 2
  --> ⊢ v < 48 ∧ bit (tm t) v = 1 ↔ (v < 48 ∧ bit (tm (tx t)) v = 1) ∧ ¬(v < 48 ∧ bit (tm (ty t)) v = 1) ∨ (v < 48 ∧ bit (tm (ty t)) v = 1) ∧ ¬(v < 48 ∧ bit (tm (tx t)) v = 1)
  omega
theorem labs_lin (h : top t = 1 ∨ top t = 2) : labs (tx t) = labs t ∧ labs (ty t) = labs t := by simp only [labs, (termOK t).lin h, and_self]
theorem labs_perm (h : top t = 3) : Maps (pm (ty t)) (labs (tx t)) (labs t) := fun v => by
  --> ⊢ pm (ty t) v ∈ labs t ↔ v ∈ labs (tx t)
  rw [mem_bitSet, mem_bitSet, pm_lt]
  --> ⊢ v < 48 ∧ bit (tm t) (pm (ty t) v) = 1 ↔ v < 48 ∧ bit (tm (tx t)) v = 1
  exact and_congr_right fun l => ((termOK t).perm h v l).congr_left

theorem atomAt_dep {d} (h : s < nsp) (k : sk s = 2) : Dep (range (nl s)) (atomAt F s d) := kids_n h k ▸ Space.atom_dep

theorem den_dep (c : Centres) (F t : ℕ) : Dep (labs t) (den c F t) := by
  induction F using Nat.strong_induction_on generalizing c t with | _ F z
  --> z : ∀ m < F, ∀ (c : Centres) (t : ℕ), Dep (labs t) (den c m t)
  induction t using Nat.strong_induction_on with | _ t ih
  --> ih : ∀ m < t, Dep (labs m) (den c F m)
  have ok := termOK t
  --> ok : TermOK t
  have x h := ih _ (ok.x h).1
  --> x : top t < 4 ∨ top t = 9 → Dep (labs (tx t)) (den c F (tx t))
  have y h := ih _ (ok.y h).1
  --> y : top t < 3 → Dep (labs (ty t)) (den c F (ty t))
  have l (h : top t = 1 ∨ top t = 2) := And.intro ((labs_lin h).1 ▸ x (by omega)) ((labs_lin h).2 ▸ y (by omega))
  --> l : top t = 1 ∨ top t = 2 → Dep (labs t) (den c F (tx t)) ∧ Dep (labs t) (den c F (ty t))
  have a {d} h : Dep (labs t) (atomAt F (tx t) d) := (ok.atom h).2.2.labs ▸ atomAt_dep (ok.atom h).1 (ok.atom h).2.1
  rw [den_eq rfl, denote.eq_def]
  split <;> rename_i h
  --> h : top t = 0  ⊢ Dep (labs t) (tmul (labs (tx t)) (labs (ty t)) (den c F (tx t)) (den c F (ty t)))
  · exact labs_mul h ▸ (x (by omega)).tmul (y (by omega))
  --> h : top t = 1  ⊢ Dep (labs t) (den c F (tx t) + den c F (ty t))
  · exact (l (by omega)).elim .add
  --> h : top t = 2  ⊢ Dep (labs t) (den c F (tx t) - den c F (ty t))
  · exact (l (by omega)).elim .sub
  --> h : top t = 3  ⊢ Dep (labs t) (perm (pm (ty t)) (den c F (tx t)))
  · exact (x (by omega)).perm (labs_perm h)
  --> h : top t = 4  ⊢ Dep (labs t) (atomAt F (tx t) (dent (ex F (ty t))))
  · exact a (by omega)
  --> h : top t = 5  ⊢ Dep (labs t) (ident (ex F (tx t)))
  · classical simp +contextual [(ok.id h).labs, Dep, ident]
  --> h : top t = 6  ⊢ Dep (labs t) (pairing (ex F (tx t)))
  · simp +contextual [(ok.pair h).labs, Dep, pairing]
  --> h : top t = 7
  --> ⊢ Dep (labs t) (if ex F (tx t) < F ∧ tm (ex F (ty t)) = tm t then den (if tk t ≤ nfr then 0 else c) (ex F (tx t)) (ex F (ty t)) else 0)
  · generalize ite (tk t ≤ nfr) 0 c = c
    --> ih : ∀ m < t, Dep (labs m) (den c✝ F m)
    --> x : top t < 4 ∨ top t = 9 → Dep (labs (tx t)) (den c✝ F (tx t))
    --> y : top t < 3 → Dep (labs (ty t)) (den c✝ F (ty t))
    --> l : top t = 1 ∨ top t = 2 → Dep (labs t) (den c✝ F (tx t)) ∧ Dep (labs t) (den c✝ F (ty t))
    --> ⊢ Dep (labs t) (if ex F (tx t) < F ∧ tm (ex F (ty t)) = tm t then den c (ex F (tx t)) (ex F (ty t)) else 0)
    split_ifs with e
    --> e : ex F (tx t) < F ∧ tm (ex F (ty t)) = tm t  ⊢ Dep (labs t) (den c (ex F (tx t)) (ex F (ty t)))
    exacts [by rw [labs, ← e.2]; exact z _ e.1 _ _, .zero]
  --> h : top t = 8  ⊢ Dep (labs t) (atomAt F (tx t) (c F (ty t)))
  · exact a (by omega)
  --> h : top t = 9  ⊢ Dep (labs t) fun σ => neumann (mat2 (den c F (tx t))) (σ 0) (σ 1)
  · simp +contextual [(ok.neu h).1.labs, Dep]
  --> h : top t = n✝.succ.succ.succ.succ.succ.succ.succ.succ.succ.succ  ⊢ Dep (labs t) 0
  · exact .zero

theorem sup_sound (h : sup n F t v g ≠ 0) (m : v ∈ labs t) (z : den c F t σ ≠ 0) : Gr g (σ v).shell := by
  induction n generalizing c F t v σ <;> rw [Numerics.sup] at h
  · exact (h rfl).elim
  --> a✝ : ∀ {t v F : ℕ} {σ : ℕ → St} {c : Centres}, Numerics.sup n✝ F t v g ≠ 0 → v ∈ labs t → den c F t σ ≠ 0 → Gr g (σ v).shell
  rename_i n ih
  --> ih : ∀ {t v F : ℕ} {σ : ℕ → St} {c : Centres}, Numerics.sup n F t v g ≠ 0 → v ∈ labs t → den c F t σ ≠ 0 → Gr g (σ v).shell
  have ok := termOK t
  --> ok : TermOK t
  have a {d} k (z : atomAt F (tx t) d σ ≠ 0) := atomAt_ne (ok.atom k).1 (ok.atom k).2.1 z v (mem_range.1 ((ok.atom k).2.2.labs ▸ m))
  --> a : ∀ {d : ℕ → ℕ → ℝ}, top t = 4 ∨ top t = 8 → atomAt F (tx t) d σ ≠ 0 → (σ v).shell = ex F (lsh (tx t) v)
  have l (k : top t = 1 ∨ top t = 2) (h : sup n F (tx t) v g * sup n F (ty t) v g ≠ 0) (z : ¬(den c F (tx t) σ = 0 ∧ den c F (ty t) σ = 0)) :=
    (not_and_or.1 z).elim (ih (left_ne_zero_of_mul h) ((labs_lin k).1 ▸ m)) (ih (right_ne_zero_of_mul h) ((labs_lin k).2 ▸ m))
  --> l : top t = 1 ∨ top t = 2 → Numerics.sup n F (tx t) v g * Numerics.sup n F (ty t) v g ≠ 0 → ¬(den c F (tx t) σ = 0 ∧ den c F (ty t) σ = 0) → Gr g (σ v).shell
  obtain k | k | k | k | k | k | k | k | k | k := (top_cases c F t).resolve_left fun e => z (congrFun e σ) <;>
    simp +decide only [den_eq k, denote, k, n.succ_ne_zero, if_true, if_false, Nat.add_sub_cancel] at h z
  --> k : top t = 0;  h : Numerics.sup n F (if has (tx t) v = 1 then tx t else ty t) v g ≠ 0
  --> z : tmul (labs (tx t)) (labs (ty t)) (den c F (tx t)) (den c F (ty t)) σ ≠ 0
  · obtain ⟨τ, x, y, e⟩ := tmul_ne z
    --> τ : ℕ → St;  x : den c F (tx t) τ ≠ 0;  y : den c F (ty t) τ ≠ 0
    --> e : ∀ v ∉ labs (tx t) ∩ labs (ty t), τ v = σ v
    have : has (tx t) v = 1 ↔ v ∈ labs (tx t) := by simp [mem_bitSet, mem_bitSet.1 m, has]
    rw [labs_mul k] at m
    --> m : v ∈ labs (tx t) ∆ labs (ty t)
    rw [← e v (by clear * - m; /-> ⊢ v ∉ labs (tx t) ∩ labs (ty t) -/ labels)]
    --> ⊢ Gr g (τ v).shell
    split_ifs at h with w <;> rw [this] at w
    --> w : v ∈ labs (tx t);  h : Numerics.sup n F (tx t) v g ≠ 0
    exacts [ih h w x, ih h (by clear * - m w; labels) y]
  --> k : top t = 1;  h : Numerics.sup n F (tx t) v g * Numerics.sup n F (ty t) v g ≠ 0
  --> z : (den c F (tx t) + den c F (ty t)) σ ≠ 0
  iterate 2 exact l (by omega) h fun e => z (by simp [e])
  --> k : top t = 3;  h : Numerics.sup n F (tx t) (pinv (ty t) v) g ≠ 0
  --> z : perm (pm (ty t)) (den c F (tx t)) σ ≠ 0
  · simpa only [pm_pinv] using ih h ((labs_perm k _).1 (by rwa [pm_pinv])) z
  --> k : top t = 4;  h : cov g (ex F (lsh (tx t) v)) (ex F (lsh (tx t) v) + 1) (gn g) ≠ 0
  --> z : atomAt F (tx t) (dent (ex F (ty t))) σ ≠ 0
  · have := a (by omega) z; /-> this : (σ v).shell = ex F (lsh (tx t) v) -/ exact cov_sound h (by omega) (by omega)
  --> k : top t = 5;  h : gsub (ex F (tx t)) g ≠ 0;  z : ident (ex F (tx t)) σ ≠ 0
  · simp [(ok.id k).labs, ident] at m z
    --> m : v ≤ 1;  z : σ 0 = σ 1 ∧ Gr (ex F (tx t)) (σ 0).shell
    interval_cases v
    --> a : ∀ {d : ℕ → ℕ → ℝ}, top t = 4 ∨ top t = 8 → atomAt F (tx t) d σ ≠ 0 → (σ 0).shell = ex F (lsh (tx t) 0)
    --> l : top t = 1 ∨ top t = 2 → Numerics.sup n F (tx t) 0 g * Numerics.sup n F (ty t) 0 g ≠ 0 → … → Gr g (σ 0).shell
    --> m : 0 ≤ 1  ⊢ Gr g (σ 0).shell
    exacts [gsub_sound h z.2, z.1 ▸ gsub_sound h z.2]
  --> k : top t = 6
  --> h : (if v < 2 then cov g 0 (ex F (tx t)) (gn g) else cov g (ex F (tx t)) (ex F (tx t) + 1) (gn g)) ≠ 0
  --> z : pairing (ex F (tx t)) σ ≠ 0
  · simp [(ok.pair k).labs, pairing] at m z
    --> m : v < 3;  z : (σ 2).ix = Ix.pair (ex F (tx t)) (σ 0).ix (σ 1).ix
    have := pair_mem.1 (z ▸ (σ 2).mem)
    --> this : ex F (tx t) < nsh ∧ huge (ex F (tx t)) ≠ 0 ∧ (σ 0).ix ∈ under (ex F (tx t)) ∧ (σ 1).ix ∈ under (ex F (tx t))
    simp only [mem_under (St.mem _)] at this
    --> this : ex F (tx t) < nsh ∧ huge (ex F (tx t)) ≠ 0 ∧ (σ 0).ix.shell < ex F (tx t) ∧ (σ 1).ix.shell < ex F (tx t)
    interval_cases v <;> apply cov_sound h <;> simp [St.shell, this, z, Ix.shell.eq_2]
  --> k : top t = 7;  h : Numerics.sup n (ex F (tx t)) (ex F (ty t)) v g ≠ 0
  --> z : (if ex F (tx t) < F ∧ tm (ex F (ty t)) = tm t then den (if tk t ≤ nfr then 0 else c) (ex F (tx t)) (ex F (ty t)) else 0) σ ≠ 0
  · generalize ite (tk t ≤ nfr) 0 c = c at z
    --> l : top t = 1 ∨ top t = 2 → … → ¬(den c✝ F (tx t) σ = 0 ∧ den c✝ F (ty t) σ = 0) → Gr g (σ v).shell
    --> z : (if ex F (tx t) < F ∧ tm (ex F (ty t)) = tm t then den c (ex F (tx t)) (ex F (ty t)) else 0) σ ≠ 0
    split_ifs at z with e
    --> e : ex F (tx t) < F ∧ tm (ex F (ty t)) = tm t;  z : den c (ex F (tx t)) (ex F (ty t)) σ ≠ 0
    exacts [ih h (by rwa [labs, e.2]) z, (z rfl).elim]
  --> k : top t = 8;  h : cov g (ex F (lsh (tx t) v)) (ex F (lsh (tx t) v) + 1) (gn g) ≠ 0
  --> z : atomAt F (tx t) (c F (ty t)) σ ≠ 0
  · have := a (by omega) z; exact cov_sound h (by omega) (by omega)
  --> k : top t = 9;  h : cov g 0 nsh (gn g) ≠ 0;  z : neumann (mat2 (den c F (tx t))) (σ 0) (σ 1) ≠ 0
  · exact cov_sound h (Nat.zero_le _) (St.lt _)

theorem den_fixed (l : F < nfr) (h : tk t ≤ min F G ∨ F = G ∧ tk t ≤ nfr) : den c F t = den c' G t := by
  induction t using Nat.strong_induction_on with | _ t ih
  --> ih : ∀ m < t, tk m ≤ min F G ∨ F = G ∧ tk m ≤ nfr → den c F m = den c' G m
  have ok := termOK t
  --> ok : TermOK t
  have x k := ih _ (ok.x k).1 (by have := ok.x k; /-> k : top t < 4 ∨ top t = 9;  this : tx t < t ∧ tk (tx t) ≤ tk t  ⊢ tk (tx t) ≤ min F G ∨ F = G ∧ tk (tx t) ≤ nfr -/ omega)
  --> x : top t < 4 ∨ top t = 9 → den c F (tx t) = den c' G (tx t)
  have y k := ih _ (ok.y k).1 (by have := ok.y k; /-> k : top t < 3;  this : ty t < t ∧ tk (ty t) ≤ tk t  ⊢ tk (ty t) ≤ min F G ∨ F = G ∧ tk (ty t) ≤ nfr -/ omega)
  --> y : top t < 3 → den c F (ty t) = den c' G (ty t)
  have f : F = G ∨ Fixed t ∧ tk t ≤ min F G := h.symm.imp And.left fun h => ⟨ok.fixed (by omega), h⟩
  have g : tk t ≤ nfr := by omega
  rw [den_eq rfl, den_eq (c := c') rfl, if_pos g, if_pos g]
  --> ⊢ denote c F t (den c F (tx t)) (den c F (ty t)) (if ex F (tx t) < F ∧ tm (ex F (ty t)) = tm t then den 0 (ex F (tx t)) (ex F (ty t)) else 0) (top t) = denote c' G t (den c' G (tx t)) (den c' G (ty t)) (if ex G (tx t) < G ∧ tm (ex G (ty t)) = tm t then den 0 (ex G (tx t)) (ex G (ty t)) else 0) (top t)
  unfold denote
  split <;> rename_i k <;> try simp (disch := omega) only [x, y]
  rotate_right
  --> k : top t = 8  ⊢ atomAt F (tx t) (c F (ty t)) = atomAt G (tx t) (c' G (ty t))
  · have := ok.cen k; /-> this : nfr < tk t -/ omega
  --> k : top t = 4  ⊢ atomAt F (tx t) (dent (ex F (ty t))) = atomAt G (tx t) (dent (ex G (ty t)))
  all_goals obtain rfl | ⟨f, _⟩ := f <;> [rfl; skip]
  --> f : Fixed t;  right✝ : tk t ≤ min F G
  · obtain ⟨a, b, -⟩ := ok.atom (.inl k)
    --> a : tx t < nsp;  b : sk (tx t) = 2
    have e := (forall_leaves (nodeOK a b) fun _ w => w % 2 = 0).1 (f.dat k).2
    --> e : (∀ i < nl (sx (tx t)), lsh (sx (tx t)) i % 2 = 0) ∧ ∀ i < nl (sy (tx t)), lsh (sy (tx t)) i % 2 = 0
    simp only [atomAt, ex_even (f.dat k).1, space_fixed (F := F) (G := G) (kids_lt a b).1 e.1, space_fixed (F := F) (G := G) (kids_lt a b).2 e.2]
  --> k : top t = 5;  f : Fixed t;  right✝ : tk t ≤ min F G  ⊢ ident (ex F (tx t)) = ident (ex G (tx t))
  iterate 2 simp only [ex_even (f.id (by omega))]
  --> k : top t = 7;  f : Fixed t;  right✝ : tk t ≤ min F G
  --> ⊢ (if ex F (tx t) < F ∧ tm (ex F (ty t)) = tm t then den 0 (ex F (tx t)) (ex F (ty t)) else 0) = if ex G (tx t) < G ∧ tm (ex G (ty t)) = tm t then den 0 (ex G (tx t)) (ex G (ty t)) else 0
  have := f.var k
  --> this : tx t % 2 = 0 ∧ ty t % 2 = 0 ∧ tx t / 2 < tk t
  simp only [ex_even, this]
  --> ⊢ (if tx t / 2 < F ∧ tm (ty t / 2) = tm t then den 0 (tx t / 2) (ty t / 2) else 0) = if tx t / 2 < G ∧ tm (ty t / 2) = tm t then den 0 (tx t / 2) (ty t / 2) else 0
  exact if_congr (by omega) rfl rfl

theorem den_global (c : Centres) (l : F < nfr) (h : tk t ≤ nfr) : den c' F t = den c F t := den_fixed l (.inr ⟨rfl, h⟩)

theorem same_sound (h : same n F t G u ≠ 0) (a : F < nfr) (b : G < nfr) (c : Centres) : tm t = tm u ∧ den c F t = den c G u := by
  induction n generalizing F G t u <;> rw [same] at h
  · exact (h rfl).elim
  --> a✝ : ∀ {t u F G : ℕ}, same n✝ F t G u ≠ 0 → F < nfr → G < nfr → tm t = tm u ∧ den c F t = den c G u
  rename_i n ih
  --> ih : ∀ {t u F G : ℕ}, same n F t G u ≠ 0 → F < nfr → G < nfr → tm t = tm u ∧ den c F t = den c G u
  have go {p} {_ : Decidable p} {x y : ℕ} {q : Prop} (h : (if p then x else y) ≠ 0) (f : p → x ≠ 0 → q) (g : ¬p → y ≠ 0 → q) : q := by split_ifs at h <;> tauto
  have no {p q : Prop} (_ : p) (h : 0 ≠ 0) : q := (h rfl).elim
  simp only [n.succ_ne_zero, if_false, Nat.add_sub_cancel, ite_not] at h
  refine go h (fun e h => ⟨e, go h (fun k _ => k.1 ▸ k.2.elim (den_fixed a ∘ .inl) (· ▸ rfl)) fun _ h => go h (fun _ h => (ih h b a ..).2.symm) fun _ h => go h (fun k h => go h (fun l h => ?_) no)
    fun _ h => go h (fun o h => ?_) no⟩) no
  --> e : tm t = tm u;  x✝¹ : ¬(t = u ∧ (tk t ≤ min F G ∨ F = G));  x✝ : ¬(top u = 7 ∧ (top t ≠ 7 ∨ F < G))
  --> k : top t = 7
  --> h✝ : (if ex F (tx t) < F ∧ (nfr < tk t ∨ tk (ex F (ty t)) ≤ nfr) then same n (ex F (tx t)) (ex F (ty t)) G u else 0) ≠ 0
  --> l : ex F (tx t) < F ∧ (nfr < tk t ∨ tk (ex F (ty t)) ≤ nfr)
  --> h : same n (ex F (tx t)) (ex F (ty t)) G u ≠ 0  ⊢ den c F t = den c G u
  · have := ih h (l.1.trans a) b
    --> this : tm (ex F (ty t)) = tm u ∧ den c (ex F (tx t)) (ex F (ty t)) = den c G u
    rw [den_eq k, denote, if_pos ⟨l.1, by omega⟩, ← this.2]
    --> ⊢ den (if tk t ≤ nfr then 0 else c) (ex F (tx t)) (ex F (ty t)) = den c (ex F (tx t)) (ex F (ty t))
    split_ifs
    --> h✝ : tk t ≤ nfr  ⊢ den 0 (ex F (tx t)) (ex F (ty t)) = den c (ex F (tx t)) (ex F (ty t))
    exacts [den_global _ (l.1.trans a) (by omega), rfl]
  --> e : tm t = tm u;  x✝² : ¬(t = u ∧ (tk t ≤ min F G ∨ F = G));  x✝¹ : ¬(top u = 7 ∧ (top t ≠ 7 ∨ F < G))
  --> x✝ : ¬top t = 7;  o : top t = top u  ⊢ den c F t = den c G u
  replace ih {t u} h := @ih t u F G h a b
  --> ih : ∀ {t u : ℕ}, same n F t G u ≠ 0 → tm t = tm u ∧ den c F t = den c G u
  rw [den_eq rfl, den_eq o.symm]
  --> ⊢ denote c F t (den c F (tx t)) (den c F (ty t)) (if ex F (tx t) < F ∧ tm (ex F (ty t)) = tm t then den (if tk t ≤ nfr then 0 else c) (ex F (tx t)) (ex F (ty t)) else 0) (top t) = denote c G u (den c G (tx u)) (den c G (ty u)) (if ex G (tx u) < G ∧ tm (ex G (ty u)) = tm u then den (if tk u ≤ nfr then 0 else c) (ex G (tx u)) (ex G (ty u)) else 0) (top t)
  refine go h (fun k h => go h (fun y h => ?_) no) fun _ h => go h (fun k h => ?_) fun _ h => go h (fun k h => ?_) fun _ h => go h no fun k h => go h (fun h _ => ?_) fun _ h => go h (fun k h => ?_) no
  --> k : top t = 3 ∨ top t = 9;  h✝ : (if ty t = ty u then same n F (tx t) G (tx u) else 0) ≠ 0
  --> y : ty t = ty u;  h : same n F (tx t) G (tx u) ≠ 0
  · rcases k with k | k <;> simp only [k, denote, y, ih h]
  --> x✝ : ¬(top t = 3 ∨ top t = 9)
  --> h✝ : (if top t = 4 then ind (ex F (ty t)) (ex G (ty u)) * samesp F (tx t) G (tx u) else if top t = 5 ∨ top t = 6 then ind (ex F (tx t)) (ex G (tx u)) else if 2 < top t then 0 else if same n F (tx t) G (tx u) ≠ 0 ∧ same n F (ty t) G (ty u) ≠ 0 then 1 else if top t = 0 ∧ same n F (tx t) G (ty u) ≠ 0 then same n F (ty t) G (tx u) else 0) ≠ 0
  --> k : top t = 4;  h : ind (ex F (ty t)) (ex G (ty u)) * samesp F (tx t) G (tx u) ≠ 0
  · obtain ⟨x, y, -⟩ := (termOK t).atom (.inl k)
    --> x : tx t < nsp;  y : sk (tx t) = 2
    simp only [k, denote, atomAt, ind_ne.1 (left_ne_zero_of_mul h), samesp_kids x y ((termOK u).atom (.inl (o ▸ k))).1 (right_ne_zero_of_mul h)]
  --> x✝¹ : ¬(top t = 3 ∨ top t = 9)
  --> h✝¹ : (if top t = 4 then ind (ex F (ty t)) (ex G (ty u)) * samesp F (tx t) G (tx u) else if top t = 5 ∨ top t = 6 then ind (ex F (tx t)) (ex G (tx u)) else if 2 < top t then 0 else if same n F (tx t) G (tx u) ≠ 0 ∧ same n F (ty t) G (ty u) ≠ 0 then 1 else if top t = 0 ∧ same n F (tx t) G (ty u) ≠ 0 then same n F (ty t) G (tx u) else 0) ≠ 0
  --> x✝ : ¬top t = 4
  --> h✝ : (if top t = 5 ∨ top t = 6 then ind (ex F (tx t)) (ex G (tx u)) else if 2 < top t then 0 else if same n F (tx t) G (tx u) ≠ 0 ∧ same n F (ty t) G (ty u) ≠ 0 then 1 else if top t = 0 ∧ same n F (tx t) G (ty u) ≠ 0 then same n F (ty t) G (tx u) else 0) ≠ 0
  --> k : top t = 5 ∨ top t = 6;  h : ind (ex F (tx t)) (ex G (tx u)) ≠ 0
  · rcases k with k | k <;> simp only [k, denote, ind_ne.1 h]
  --> x✝³ : ¬(top t = 3 ∨ top t = 9)
  --> h✝³ : (if top t = 4 then ind (ex F (ty t)) (ex G (ty u)) * samesp F (tx t) G (tx u) else if top t = 5 ∨ top t = 6 then ind (ex F (tx t)) (ex G (tx u)) else if 2 < top t then 0 else if same n F (tx t) G (tx u) ≠ 0 ∧ same n F (ty t) G (ty u) ≠ 0 then 1 else if top t = 0 ∧ same n F (tx t) G (ty u) ≠ 0 then same n F (ty t) G (tx u) else 0) ≠ 0
  --> x✝² : ¬top t = 4
  --> h✝² : (if top t = 5 ∨ top t = 6 then ind (ex F (tx t)) (ex G (tx u)) else if 2 < top t then 0 else if same n F (tx t) G (tx u) ≠ 0 ∧ same n F (ty t) G (ty u) ≠ 0 then 1 else if top t = 0 ∧ same n F (tx t) G (ty u) ≠ 0 then same n F (ty t) G (tx u) else 0) ≠ 0
  --> x✝¹ : ¬(top t = 5 ∨ top t = 6)
  --> h✝¹ : (if 2 < top t then 0 else if same n F (tx t) G (tx u) ≠ 0 ∧ same n F (ty t) G (ty u) ≠ 0 then 1 else if top t = 0 ∧ same n F (tx t) G (ty u) ≠ 0 then same n F (ty t) G (tx u) else 0) ≠ 0
  --> k : ¬2 < top t
  --> h✝ : (if same n F (tx t) G (tx u) ≠ 0 ∧ same n F (ty t) G (ty u) ≠ 0 then 1 else if top t = 0 ∧ same n F (tx t) G (ty u) ≠ 0 then same n F (ty t) G (tx u) else 0) ≠ 0
  --> h : same n F (tx t) G (tx u) ≠ 0 ∧ same n F (ty t) G (ty u) ≠ 0;  x✝ : 1 ≠ 0
  · rw [not_lt] at k
    --> k : top t ≤ 2
    have e := h.imp ih ih
    --> e : (tm (tx t) = tm (tx u) ∧ den c F (tx t) = den c G (tx u)) ∧ tm (ty t) = tm (ty u) ∧ den c F (ty t) = den c G (ty u)
    interval_cases top t <;> simp only [denote, labs, e]
  --> x✝³ : ¬(top t = 3 ∨ top t = 9)
  --> h✝⁴ : (if top t = 4 then ind (ex F (ty t)) (ex G (ty u)) * samesp F (tx t) G (tx u) else if top t = 5 ∨ top t = 6 then ind (ex F (tx t)) (ex G (tx u)) else if 2 < top t then 0 else if same n F (tx t) G (tx u) ≠ 0 ∧ same n F (ty t) G (ty u) ≠ 0 then 1 else if top t = 0 ∧ same n F (tx t) G (ty u) ≠ 0 then same n F (ty t) G (tx u) else 0) ≠ 0
  --> x✝² : ¬top t = 4
  --> h✝³ : (if top t = 5 ∨ top t = 6 then ind (ex F (tx t)) (ex G (tx u)) else if 2 < top t then 0 else if same n F (tx t) G (tx u) ≠ 0 ∧ same n F (ty t) G (ty u) ≠ 0 then 1 else if top t = 0 ∧ same n F (tx t) G (ty u) ≠ 0 then same n F (ty t) G (tx u) else 0) ≠ 0
  --> x✝¹ : ¬(top t = 5 ∨ top t = 6)
  --> h✝² : (if 2 < top t then 0 else if same n F (tx t) G (tx u) ≠ 0 ∧ same n F (ty t) G (ty u) ≠ 0 then 1 else if top t = 0 ∧ same n F (tx t) G (ty u) ≠ 0 then same n F (ty t) G (tx u) else 0) ≠ 0
  --> k✝ : ¬2 < top t
  --> h✝¹ : (if same n F (tx t) G (tx u) ≠ 0 ∧ same n F (ty t) G (ty u) ≠ 0 then 1 else if top t = 0 ∧ same n F (tx t) G (ty u) ≠ 0 then same n F (ty t) G (tx u) else 0) ≠ 0
  --> x✝ : ¬(same n F (tx t) G (tx u) ≠ 0 ∧ same n F (ty t) G (ty u) ≠ 0)
  --> h✝ : (if top t = 0 ∧ same n F (tx t) G (ty u) ≠ 0 then same n F (ty t) G (tx u) else 0) ≠ 0
  --> k : top t = 0 ∧ same n F (tx t) G (ty u) ≠ 0;  h : same n F (ty t) G (tx u) ≠ 0
  · simp only [k.1, denote, labs, ih h, ih k.2]
    --> ⊢ tmul (bitSet (tm (ty u))) (bitSet (tm (tx u))) (den c G (ty u)) (den c G (tx u)) = tmul (bitSet (tm (tx u))) (bitSet (tm (ty u))) (den c G (tx u)) (den c G (ty u))
    exact tmul_comm

theorem _root_.Numerics.Single.eq (h : Single s n) : space F s = leaf n := by simp [space_leaf h.kind, h.shell, ex_even]
theorem _root_.Numerics.IsConst.eq (h : IsConst t n) (l : n < 2) : den c F t σ = cubic n (onQ (σ 0)) (onQ (σ 1)) (onQ (σ 2)) := by
  obtain ⟨a, b, -⟩ := (termOK t).atom (.inl h.op)
  --> a : tx t < nsp;  b : sk (tx t) = 2
  simp [den_eq h.op, denote, atomAt, space_node (kids_lt a b).1 h.hc.1, h.hc, h.hr.eq, h.w, ex_even, const_atom l]
theorem _root_.Numerics.IsScalar.eq (h : IsScalar t) : den c F t σ = sval t := by
  simp [den_eq h.op, denote, atomAt, space_unit h.c, space_unit h.r, Space.atom, Space.bil, Space.bond, Space.unit, ex_even h.w, sval, sum_range_succ' _ 15]
theorem _root_.Numerics.IsScalar.labs (h : IsScalar t) : labs t = ∅ := by
  obtain ⟨a, b, c⟩ := (termOK t).atom (.inl h.op)
  --> a : tx t < nsp;  b : sk (tx t) = 2;  c : Arity t (nl (tx t))
  rw [c.labs, ← kids_n (F := 0) a b, space_unit h.c, space_unit h.r]
  --> ⊢ range (Space.unit.n + Space.unit.n) = ∅
  rfl
theorem _root_.Numerics.IsVec.eq (h : IsVec t n) (x : St) (e : x.ix = .base n 0 0 0) (m : smu n 0 = 1) : den c F t σ = if σ 0 = x then 1 else 0 := by
  simp [den_eq h.op, denote, atomAt, h.c.eq, space_unit h.r, Space.atom, Space.bil, Space.bond, Space.unit, ex_even h.w, sum_range_succ' _ 15, leaf,
    base_mem.1 (e ▸ x.mem), m, ← St.inj, e, show dent _ 0 0 = 1 from h.one]

theorem isint_sound (h : isint n F t ≠ 0) : IsInt (den c F t σ) := by
  induction n generalizing c F t σ <;> rw [isint] at h
  --> h : (if 0 = 0 then 0 else if top t = 4 then if sk (sx (tx t)) < 2 ∧ sk (sy (tx t)) < 2 then intdat (ex F (ty t)) (leafsh F (sx (tx t))) (leafsh F (sy (tx t))) else ind t t_Q + ind t t_U else if top t = 7 then isint (0 - 1) (ex F (tx t)) (ex F (ty t)) else if 7 < top t then 0 else if 4 < top t then 1 else if top t = 3 then isint (0 - 1) F (tx t) else isint (0 - 1) F (tx t) * isint (0 - 1) F (ty t)) ≠ 0
  · exact (h rfl).elim
  --> a✝ : ∀ {t F : ℕ} {σ : ℕ → St} {c : Centres}, isint n✝ F t ≠ 0 → IsInt (den c F t σ)
  rename_i n ih
  --> ih : ∀ {t F : ℕ} {σ : ℕ → St} {c : Centres}, isint n F t ≠ 0 → IsInt (den c F t σ)
  --> h : (if n + 1 = 0 then 0 else if top t = 4 then if sk (sx (tx t)) < 2 ∧ sk (sy (tx t)) < 2 then intdat (ex F (ty t)) (leafsh F (sx (tx t))) (leafsh F (sy (tx t))) else ind t t_Q + ind t t_U else if top t = 7 then isint (n + 1 - 1) (ex F (tx t)) (ex F (ty t)) else if 7 < top t then 0 else if 4 < top t then 1 else if top t = 3 then isint (n + 1 - 1) F (tx t) else isint (n + 1 - 1) F (tx t) * isint (n + 1 - 1) F (ty t)) ≠ 0
  have l {σ} (h : isint n F (tx t) * isint n F (ty t) ≠ 0) : IsInt (den c F (tx t) σ) ∧ IsInt (den c F (ty t) σ) := (mul_ne_zero_iff.1 h).imp ih ih
  by_cases q : t = t_Q ∨ t = t_U
  --> q : t = t_Q ∨ t = t_U
  · have o x i : IsInt (onQ x i) := .ite
    rcases q with rfl | rfl <;> [rw [facts.consts.Q.eq two_pos]; rw [facts.consts.U.eq one_lt_two]] <;> unfold cubic IsInt <;>
      repeat' with_reducible first | apply o | apply add_mem | apply sub_mem | apply mul_mem | apply natCast_mem | apply one_mem
  --> q : ¬(t = t_Q ∨ t = t_U)
  obtain k | k | k | k | k | k | k | k | k | k | k := top_cases c F t
  --> k : den c F t = 0
  · exact k ▸ zero_mem _
  --> k : top t = 0
  all_goals simp +decide only [den_eq k, denote, k, n.succ_ne_zero, if_true, if_false, Nat.add_sub_cancel] at h ⊢
  --> h : isint n F (tx t) * isint n F (ty t) ≠ 0
  --> ⊢ IsInt (tmul (labs (tx t)) (labs (ty t)) (den c F (tx t)) (den c F (ty t)) σ)
  · exact sum_mem fun _ _ => (l h).elim mul_mem
  --> k : top t = 1;  h : isint n F (tx t) * isint n F (ty t) ≠ 0
  --> ⊢ IsInt ((den c F (tx t) + den c F (ty t)) σ)
  · exact (l h).elim add_mem
  --> k : top t = 2;  h : isint n F (tx t) * isint n F (ty t) ≠ 0
  --> ⊢ IsInt ((den c F (tx t) - den c F (ty t)) σ)
  · exact (l h).elim sub_mem
  --> k : top t = 3;  h : isint n F (tx t) ≠ 0  ⊢ IsInt (perm (pm (ty t)) (den c F (tx t)) σ)
  · exact ih h
  --> k : top t = 4;  h : (if … then … else ind t t_Q + ind t t_U) ≠ 0
  --> ⊢ IsInt (atomAt F (tx t) (dent (ex F (ty t))) σ)
  · split_ifs at h with e
    --> e : sk (sx (tx t)) < 2 ∧ sk (sy (tx t)) < 2
    --> h : intdat (ex F (ty t)) (leafsh F (sx (tx t))) (leafsh F (sy (tx t))) ≠ 0
    exacts [intdat_sound e h, by simp [ind, not_or.1 q] at h]
  --> k : top t = 5;  h : True  ⊢ IsInt (ident (ex F (tx t)) σ)
  iterate 2 exact .ite
  --> k : top t = 7;  h : isint n (ex F (tx t)) (ex F (ty t)) ≠ 0
  --> ⊢ IsInt ((if ex F (tx t) < F ∧ tm (ex F (ty t)) = tm t then den (if tk t ≤ nfr then 0 else c) (ex F (tx t)) (ex F (ty t)) else 0) σ)
  · split_ifs
    --> h✝¹ : ex F (tx t) < F ∧ tm (ex F (ty t)) = tm t;  h✝ : tk t ≤ nfr
    --> ⊢ IsInt (den 0 (ex F (tx t)) (ex F (ty t)) σ)
    exacts [ih h, ih h, zero_mem _]

end
end Kag

end

section -- K.Equal

/-! What the facts mean, and the rules for equations. -/
namespace Numerics
open Finset Function Kag
open scoped symmDiff
noncomputable section
variable [Checked] {a b d e f g i k l m n o p q r s t v B F R : ℕ} {σ : ℕ → St} {c : Centres} {h : ℕ → ℕ → ℝ} {Z : Job}

theorem ch_cases (t o : ℕ) : o % 2 = 0 ∧ ch t o = tx t ∧ ch t (o + 1) = ty t ∨ o ≠ 0 ∧ ch t o = ty t ∧ ch t (o + 1) = tx t := by unfold ch; /-> ⊢ o % 2 = 0 ∧ (if o % 2 = 0 then tx t else ty t) = tx t ∧ (if (o + 1) % 2 = 0 then tx t else ty t) = ty t ∨ o ≠ 0 ∧ (if o % 2 = 0 then tx t else ty t) = ty t ∧ (if (o + 1) % 2 = 0 then tx t else ty t) = tx t -/ split_ifs <;> omega
theorem den_mul (k : top t = 0) (o : ℕ) : den c F t = tmul (labs (ch t o)) (labs (ch t (o + 1))) (den c F (ch t o)) (den c F (ch t (o + 1))) := by
  obtain ⟨-, x, y⟩ | ⟨-, x, y⟩ := ch_cases t o <;> rw [x, y, den_eq k]
  --> x : ch t o = tx t;  y : ch t (o + 1) = ty t
  --> ⊢ denote c F t (den c F (tx t)) (den c F (ty t)) (if ex F (tx t) < F ∧ tm (ex F (ty t)) = tm t then den (if tk t ≤ nfr then 0 else c) (ex F (tx t)) (ex F (ty t)) else 0) 0 = tmul (labs (tx t)) (labs (ty t)) (den c F (tx t)) (den c F (ty t))
  exacts [rfl, tmul_comm]
theorem labs_ch (k : top t = 0) (o : ℕ) : labs t = labs (ch t o) ∆ labs (ch t (o + 1)) := by
  obtain ⟨-, x, y⟩ | ⟨-, x, y⟩ := ch_cases t o <;> rw [x, y, labs_mul k]
  --> x : ch t o = ty t;  y : ch t (o + 1) = tx t  ⊢ labs (tx t) ∆ labs (ty t) = labs (ty t) ∆ labs (tx t)
  exact symmDiff_comm ..

theorem maps_iff {L L'} : Maps (pm p) L L' ↔ L' = L.image (pm p) := by
  rw [Finset.ext_iff, (pe p).surjective.forall]
  --> ⊢ Maps (pm p) L L' ↔ ∀ (x : ℕ), (pe p) x ∈ L' ↔ (pe p) x ∈ image (pm p) L
  exact forall_congr' fun v => iff_congr .rfl (pe p).injective.mem_finset_image.symm
theorem den_tb (t : ℕ) : den c F t = perm (tl t) (den c F (tb t)) := by
  unfold tl tb tp
  --> ⊢ den c F t = perm (fun i => pm (if top t = 3 then ty t else npm) i) (den c F (if top t = 3 then tx t else t))
  split_ifs with k
  --> k : top t = 3  ⊢ den c F t = perm (fun i => pm (ty t) i) (den c F (tx t))
  exacts [den_eq k, by simp [funext_iff, perm, pm_npm]]
theorem labs_tb (t : ℕ) : labs t = (labs (tb t)).image (tl t) := maps_iff.1 <| by
  --> ⊢ Maps (pm (tp t)) (labs (tb t)) (labs t)
  unfold tb tp
  --> ⊢ Maps (pm (if top t = 3 then ty t else npm)) (labs (if top t = 3 then tx t else t)) (labs t)
  split_ifs with k
  --> k : top t = 3  ⊢ Maps (pm (ty t)) (labs (tx t)) (labs t)
  exacts [labs_perm k, by simp [Maps, pm_npm]]
theorem perm_congr {π π' : ℕ → ℕ} (h : ∀ v ∈ labs t, π v = π' v) : perm π (den c F t) = perm π' (den c F t) := funext fun σ => den_dep c F t fun v m => congrArg σ (h v m)

theorem IsPerm.tl (x : IsPerm t a p) (v) (m : v ∈ labs (tb a)) : tl t v = pm p (tl a v) := by
  rw [mem_bitSet] at m
  --> m : v < 48 ∧ bit (tm (tb a)) v = 1
  simpa [m] using! sum_eq_zero_iff.1 x.eq v (mem_range.2 m.1)
theorem IsPerm.den (x : IsPerm t a p) : den c F t = perm (pe p) (den c F a) := by rw [den_tb t, x.base, perm_congr x.tl, den_tb a]; /-> ⊢ perm (fun v => pm p (Numerics.tl a v)) (Kag.den c F (tb a)) = perm (⇑(pe p)) (perm (Numerics.tl a) (Kag.den c F (tb a))) -/ rfl
theorem IsPerm.labs (x : IsPerm t a p) : Maps (pe p) (labs a) (labs t) := maps_iff.2 (by rw [labs_tb t, x.base, image_congr x.tl, labs_tb a, image_image]; /-> ⊢ image (fun x => pm p (Numerics.tl a x)) (Kag.labs (tb a)) = image (pm p ∘ Numerics.tl a) (Kag.labs (tb a)) -/ rfl)
theorem Arg.den (x : Arg t a p n) : den c F t = Kag.perm (fun i => hex n (i + 1)) (den c F a) := x.perm.den.trans (perm_congr fun v m => x.labs v (mem_range.1 (x.arity.labs ▸ m)))
theorem Arg.set (x : Arg t a p n) : Kag.labs t = (range (n % 16)).image fun i => hex n (i + 1) := by
  rw [maps_iff.1 x.perm.labs, x.arity.labs]
  --> ⊢ image (pm p) (range (n % 16)) = image (fun i => hex n (i + 1)) (range (n % 16))
  exact image_congr fun v m => x.labs v (mem_range.1 m)

open Classical in
def tier (g : ℕ) (x : St) : ℕ := if h : Gr g x.shell then h.choose else gn g
theorem tier_spec {x : St} (h : Gr g x.shell) : tier g x < gn g ∧ glo g (tier g x) ≤ x.shell ∧ x.shell < ghi g (tier g x) := by rw [tier, dif_pos h]; /-> ⊢ Exists.choose h < gn g ∧ glo g (Exists.choose h) ≤ x.shell ∧ x.shell < ghi g (Exists.choose h) -/ exact h.choose_spec
theorem tier_lt {x : St} : tier g x < gn g ↔ Gr g x.shell := ⟨fun h => by_contra fun n => h.ne (dif_neg n), (tier_spec · |>.1)⟩

def axis (f i : ℕ) : Axis St := ⟨flab f i, 0, gn (fgr f i), tier (fgr f i)⟩
def cells (f a n : ℕ) : List (Axis St) := (List.range n).map fun i => axis f (a + i)
def shape (f : ℕ) := cells f 0 (fl f)
theorem cells_zero : cells f 0 n = (List.range n).map (axis f) := by simp only [cells, zero_add]
theorem vol_cells : vol (cells f 0 n) = fsz f n := by rw [cells_zero]; /-> ⊢ vol (List.map (axis f) (List.range n)) = fsz f n -/ exact vol_range
theorem fits_cells {L T} : Fits (cells f 0 n) L T ↔ (∀ i < n, flab f i ∈ L) ∧ ∀ σ, T σ ≠ 0 → ∀ i < n, Gr (fgr f i) (σ (flab f i)).shell := by simp [Fits, Inside, cells, axis, tier_lt]

def Bounded (c : Centres) (F f t R k : ℕ) (h : ℕ → ℝ) : Prop := Fits (shape f) (labs t) (den c F t) ∧ Tab k (labs t) (bitSet R) (shape f) (den c F t) h
def centreOf (F f : ℕ) (d : ℕ → ℕ → ℝ) : Ten St := perm (pm (fpm f)) (atomAt F (flay f) d)
def normOf (F f : ℕ) := (space F (bc f)).norm (space F (br f))

structure Holds (c : Centres) (F f : ℕ) (h : ℕ → ℝ) : Prop where
  eq : rule f / 16 = 0 → labs (fterm f) = labs (fpat f) ∧ den c F (fterm f) = den c F (fpat f)
  norm : rule f / 16 = 1 → Bounded c F f (fterm f) (frows f) (fk f) h
  ball : rule f / 16 = 2 → Nm 12 (labs (fterm f)) ∅ (den c F (fterm f) - centreOf F f (c F f)) (h 0) ∧ normOf F f (c F f) ≤ h 1

def Given (c : Centres) (F f : ℕ) (h : ℕ → ℕ → ℝ) : Prop := ∀ g, fst f ≤ g → g < f → Holds c F g (h g)
def Job.hats (Z : Job) (i f B : ℕ) : ℝ := Z.hat (Z.lh i f + B)

theorem of_ite {p : Prop} {_ : Decidable p} (h : (if p then 1 else 0) = 1) : p := by simpa using h
theorem bit_zero : bit m v = 0 ↔ ¬bit m v = 1 := by have := bit_lt m v; /-> this : bit m v < 2 -/ omega
theorem mdiff_sound (h : mdiff m a b o = 0) (v) (x : v ∈ bitSet m) : (v ∈ bitSet a ↔ v ∈ bitSet b) ↔ o = 0 := by
  rw [mem_bitSet] at x
  --> x : v < 48 ∧ bit m v = 1
  have := sum_eq_zero_iff.1 h v (mem_range.2 x.1)
  --> this : (if bit m v = 1 ∧ (bit a v + bit b v) % 2 ≠ o then 1 else 0) = 0
  simp [x, mem_bitSet] at this ⊢
  --> this : (bit a v + bit b v) % 2 = o  ⊢ (bit a v = 1 ↔ bit b v = 1) ↔ o = 0
  have := bit_lt a v; have := bit_lt b v
  --> this✝ : bit a v < 2;  this : bit b v < 2
  omega

theorem weak_sound {T : Ten St} {x} (w : weak g R k = 1) (h : Nm (fk g) (labs (fterm g)) (bitSet (frows g)) T x) : Nm k (labs (fterm g)) (bitSet R) T x := by
  obtain ⟨l, e | e | ⟨l, e | e⟩⟩ := of_ite w
  --> l : k ≤ 12;  e : fk g = 12
  · exact ((e ▸ h).hs _).mono l
  --> l : k ≤ 12;  e : frows g = 0
  · rw [e, bitSet_zero] at h
    --> h : Nm (fk g) (labs (fterm g)) ∅ T x
    exact (h.vector.hs _).mono l
  --> l✝ : k ≤ 12;  l : k ≤ fk g;  e : mdiff (tm (fterm g)) (frows g) R 0 = 0
  · exact (h.rows fun v m => (mdiff_sound e v m).2 rfl).mono l
  --> l✝ : k ≤ 12;  l : k ≤ fk g;  e : mdiff (tm (fterm g)) (frows g) R 1 = 0
  · exact (h.swap fun v m => by have := mt (mdiff_sound e v m).1 one_ne_zero; clear * - this; tauto).mono l

theorem Bounded.plain {h} (b : Bounded c F f t R k h) (l : fl f = 0) : Nm k (labs t) (bitSet R) (den c F t) (h 0) := by
  rw [Bounded, shape, l] at b
  --> b : Fits (cells f 0 0) (labs t) (den c F t) ∧ Tab k (labs t) (bitSet R) (cells f 0 0) (den c F t) h
  exact (b.2 0 one_pos).congr (mask_all fun _ _ => trivial).symm

namespace Given
variable (gv : Given c F f h)
include gv

theorem get (p : prem f g k = 1) : Holds c F g (h g) := gv g (of_ite p).1 (of_ite p).2.1
theorem eq (p : prem f g 0 = 1) : labs (fterm g) = labs (fpat g) ∧ den c F (fterm g) = den c F (fpat g) := (gv.get p).eq (of_ite p).2.2
theorem ball (p : prem f g 2 = 1) : Nm 12 (labs (fterm g)) ∅ (den c F (fterm g) - centreOf F g (c F g)) (h g 0) ∧ normOf F g (c F g) ≤ h g 1 := (gv.get p).ball (of_ite p).2.2
theorem iseq (p : iseq f e a b = 1) : labs a = labs b ∧ den c F a = den c F b := by
  obtain rfl | ⟨q, ⟨rfl, rfl⟩ | ⟨rfl, rfl⟩⟩ := of_ite p
  --> p : Numerics.iseq f e a a = 1  ⊢ labs a = labs a ∧ den c F a = den c F a
  exacts [⟨rfl, rfl⟩, gv.eq q, (gv.eq q).imp .symm .symm]
theorem uses (p : «use» f g t R k = 1) : Bounded c F g t R k (h g) := by
  obtain ⟨q, rfl, w⟩ := of_ite p
  --> q : prem f g 1 = 1;  w : weak g R k = 1;  p : use f g (fterm g) R k = 1
  --> ⊢ Bounded c F g (fterm g) R k (h g)
  exact ((gv.get q).norm (of_ite q).2.2).imp_right fun b B l => weak_sound w (b B l)
theorem diff (p : IsDiff f g l r) : Nm (fk g) (labs (fterm g)) (bitSet (frows g)) (den c F l - den c F r) (h g 0) := by
  simpa only [den_eq p.sub.1, denote, p.sub] using ((gv.get p.prem).norm (of_ite p.prem).2.2).plain p.len
theorem neu (p : IsNeu f t g) : OpLe (mat2 (den c F (tx t))) (h g 0) := by
  have := (gv.uses p.prem).plain p.len
  --> this : Nm 0 (labs (tx t)) (bitSet 1) (den c F (tx t)) (h g 0)
  rw [((termOK t).neu p.op).2.labs, bitSet_one] at this
  --> this : Nm 0 (range 2) {0} (den c F (tx t)) (h g 0)
  exact (Nm.mat2_iff this.dep).1 this

end Given

theorem RLinc.sound (x : RLinc f) (gv : Given c F f h) : den c F (fterm f) = den c F (fpat f) := by
  have z : den c F nt = 0 := den_eq (n := 10) (if_neg nt.lt_irrefl)
  have item i (l : i < ea f 0) : den c F (litem f i 0) = den c F (litem f i 1) + den c F (litem f i 2) := by
    obtain ⟨k | k, e⟩ | ⟨k, e⟩ := (x.items i l).ok
    --> e : top (ea f (2 * i + 2)) = ea f (2 * i + 1) / 2;  k : ea f (2 * i + 1) / 2 = 1
    iterate 2 simp [litem, lterm, sel, k, den_eq e, denote]
    --> k : ea f (2 * i + 1) / 2 = 0;  e : prem f (ea f (2 * i + 2)) 0 = 1
    simp [litem, lterm, sel, k, gv.eq e, z]
  let S := {fterm f, fpat f} ∪ image₂ (litem f) (range (ea f 0)) (range 3)
  have e : ∑ u ∈ S, (ind u (fterm f) + lcount f 1 u) • den c F u = ∑ u ∈ S, (ind u (fpat f) + lcount f 0 u) • den c F u := sum_congr rfl fun u m => by
    --> u : ℕ;  m : u ∈ S
    --> ⊢ (ind u (fterm f) + lcount f 1 u) • den c F u = (ind u (fpat f) + lcount f 0 u) • den c F u
    have : ∀ u ∈ S, lbal f u = 1 := forall_mem_union.2 ⟨by simp [x.l, x.r], forall_mem_image₂.2 (by simpa only [mem_range] using x.bal)⟩
    obtain e | e := of_ite (this u m) <;> simp only [e, z, smul_zero]
  have one {t} (m : t ∈ S) : ∑ u ∈ S, ind u t • den c F u = den c F t := by simp only [ind, ite_smul, zero_smul, one_smul, sum_ite_eq', m, if_true]
  have k s : ∑ u ∈ S, lcount f s u • den c F u = ∑ i ∈ range (ea f 0), den c F (litem f i 0) := by
    simp only [lcount, sum_smul]
    --> ⊢ ∑ u ∈ S, ∑ i ∈ range (ea f 0), (if ea f (2 * i + 1) % 2 = s then ind u (litem f i 0) else ind u (litem f i 1) + ind u (litem f i 2)) • den c F u = …
    refine sum_comm.trans (sum_lt fun i l => ?_)
    --> i : ℕ;  l : i < ea f 0
    --> ⊢ ∑ x ∈ S, (if ea f (2 * i + 1) % 2 = s then ind x (litem f i 0) else ind x (litem f i 1) + ind x (litem f i 2)) • den c F x = den c F (litem f i 0)
    have o k (h : k < 3) := one (mem_union_right _ (mem_image₂_of_mem (mem_range.2 l) (mem_range.2 h)))
    --> o : ∀ k < 3, ∑ u ∈ S, ind u (litem f i k) • den c F u = den c F (litem f i k)
    split_ifs <;> simp (disch := decide) only [add_smul, sum_add_distrib, o]
    --> h✝ : ¬ea f (2 * i + 1) % 2 = s
    --> ⊢ den c F (litem f i 1) + den c F (litem f i 2) = den c F (litem f i 0)
    exact (item i l).symm
  simp only [add_smul, sum_add_distrib, k, add_left_inj] at e
  --> e : ∑ x ∈ S, ind x (fterm f) • den c F x = ∑ x ∈ S, ind x (fpat f) • den c F x
  rwa [one (by simp [S]), one (by simp [S])] at e

theorem RPnode.sound (x : RPnode l r p a o) : den c F l = den c F r := by
  have e := x.op
  --> e : top r = top a
  rw [x.hl.den]
  --> ⊢ perm (⇑(pe p)) (den c F a) = den c F r
  obtain k | k | ⟨k, rfl⟩ : top a = 0 ∨ top a = 1 ∨ top a = 2 ∧ o = 0 := by have := x.kind; /-> this : top a < 2 ∨ top a = 2 ∧ o = 0 -/ omega
  all_goals rw [k] at e; rw [den_eq k]
  --> e : top r = 0
  --> ⊢ perm (⇑(pe p)) (denote c F a (den c F (tx a)) (den c F (ty a)) (if ex F (tx a) < F ∧ tm (ex F (ty a)) = tm a then den (if tk a ≤ nfr then 0 else c) (ex F (tx a)) (ex F (ty a)) else 0) 0) = den c F r
  · rw [den_mul e o, x.x.den, x.y.den, perm_tmul x.x.labs x.y.labs]; /-> ⊢ … = perm (⇑(pe p)) (tmul (labs (tx a)) (labs (ty a)) (den c F (tx a)) (den c F (ty a))) -/ rfl
  --> e : top r = 1;  k : top a = 1
  --> ⊢ perm (⇑(pe p)) (denote c F a (den c F (tx a)) (den c F (ty a)) (if ex F (tx a) < F ∧ tm (ex F (ty a)) = tm a then den (if tk a ≤ nfr then 0 else c) (ex F (tx a)) (ex F (ty a)) else 0) 1) = den c F r
  · refine (congrArg₂ (· + ·) x.x.den x.y.den).symm.trans ?_
    --> ⊢ den c F (ch r o) + den c F (ch r (o + 1)) = den c F r
    obtain ⟨-, x⟩ | ⟨-, x⟩ := ch_cases r o <;> simp only [x, den_eq e, denote]
    --> x : ch r o = ty r ∧ ch r (o + 1) = tx r
    --> ⊢ den c F (ty r) + den c F (tx r) = den c F (tx r) + den c F (ty r)
    exact add_comm ..
  --> e : top r = 2;  k : top a = 2;  x : RPnode l r p a 0
  --> ⊢ perm (⇑(pe p)) (denote c F a (den c F (tx a)) (den c F (ty a)) (if ex F (tx a) < F ∧ tm (ex F (ty a)) = tm a then den (if tk a ≤ nfr then 0 else c) (ex F (tx a)) (ex F (ty a)) else 0) 2) = den c F r
  · exact ((den_eq e).trans (congrArg₂ (· - ·) x.x.den x.y.den)).symm

theorem RAssoc.sound (x : RAssoc l r o p q s) : den c F l = den c F r := by
  rw [den_mul x.hl o, den_mul x.hr q, den_mul x.hd p, den_mul x.he s, labs_ch x.hd p, labs_ch x.he s, x.a, x.b, x.c]
  refine tmul_assoc (den_dep _ _ _) (den_dep _ _ _) (den_dep _ _ _) fun v => ?_
  --> v : ℕ  ⊢ v ∈ labs (ch (ch l o) p) → v ∈ labs (ch (ch l o) (p + 1)) → v ∉ labs (ch l (o + 1))
  have := x.free v
  --> this : v < 48 → has (ch l (o + 1)) v = 0 ∨ has (ch (ch l o) p) v = 0 ∨ has (ch (ch l o) (p + 1)) v = 0
  simp only [mem_bitSet, has] at *
  --> this : v < 48 → bit (tm (ch l (o + 1))) v = 0 ∨ bit (tm (ch (ch l o) p)) v = 0 ∨ bit (tm (ch (ch l o) (p + 1))) v = 0
  --> ⊢ v < 48 ∧ bit (tm (ch (ch l o) p)) v = 1 → v < 48 ∧ bit (tm (ch (ch l o) (p + 1))) v = 1 → ¬(v < 48 ∧ bit (tm (ch l (o + 1))) v = 1)
  omega

theorem RDistr.sound (x : RDistr l r o p q s) : den c F l = den c F r := by
  have a := den_mul (c := c) (F := F) x.x.1 q
  --> a : den c F (ch r p) = tmul (labs (ch (ch r p) q)) (labs (ch (ch r p) (q + 1))) (den c F (ch (ch r p) q)) (den c F (ch (ch r p) (q + 1)))
  have b := den_mul (c := c) (F := F) x.y.1 s
  --> b : den c F (ch r (p + 1)) = tmul (labs (ch (ch r (p + 1)) s)) (labs (ch (ch r (p + 1)) (s + 1))) (den c F (ch (ch r (p + 1)) s)) (den c F (ch (ch r (p + 1)) (s + 1)))
  simp only [x.x, x.y, labs_lin (x.kind.imp_right And.left)] at a b
  --> a : den c F (ch r p) = tmul (labs (ch l o)) (labs (ch l (o + 1))) (den c F (ch l o)) (den c F (tx (ch l (o + 1))))
  --> b : den c F (ch r (p + 1)) = tmul (labs (ch l o)) (labs (ch l (o + 1))) (den c F (ch l o)) (den c F (ty (ch l (o + 1))))
  obtain k | ⟨k, z⟩ := x.kind <;> simp only [den_mul x.hl o, den_eq k, den_eq (x.op.trans k), denote, Kag.tmul_add, Kag.tmul_sub, ← a, ← b] <;> obtain e | e := ch_cases r p <;> simp only [e]
  --> k : top (ch l (o + 1)) = 1;  e : p ≠ 0 ∧ ch r p = ty r ∧ ch r (p + 1) = tx r
  --> ⊢ den c F (ty r) + den c F (tx r) = den c F (tx r) + den c F (ty r)
  exacts [add_comm .., (e.1 z).elim]

theorem RAbsorb.sound (x : RAbsorb l r o p s) (y : AbsorbDyn F (ch l o) (ch l (o + 1)) s) : den c F l = den c F r := by
  obtain ⟨hl, id, lt, yes, no, hr, map⟩ := x
  --> hl : top l = 0;  id : top (tb (ch l (o + 1))) = 5;  lt : s < 2
  --> yes : has (ch l o) (tl (ch l (o + 1)) s) = 1;  no : has (ch l o) (tl (ch l (o + 1)) (1 - s)) = 0
  --> hr : IsPerm r (ch l o) p
  --> map : ∀ v < 48, has (ch l o) v = 1 → pm p v = if v = tl (ch l (o + 1)) s then tl (ch l (o + 1)) (1 - s) else v
  rw [den_mul hl o, hr.den]
  --> ⊢ tmul (labs (ch l o)) (labs (ch l (o + 1))) (den c F (ch l o)) (den c F (ch l (o + 1))) = perm (⇑(pe p)) (den c F (ch l o))
  generalize ch l o = a, ch l (o + 1) = d at *
  --> a d : ℕ;  y : AbsorbDyn F a d s;  id : top (tb d) = 5;  yes : has a (tl d s) = 1
  --> no : has a (tl d (1 - s)) = 0;  hr : IsPerm r a p
  --> map : ∀ v < 48, has a v = 1 → pm p v = if v = tl d s then tl d (1 - s) else v
  --> ⊢ tmul (labs a) (labs d) (den c F a) (den c F d) = perm (⇑(pe p)) (den c F a)
  have e σ : den c F d σ = open Classical in if σ (tl d s) = σ (tl d (1 - s)) ∧ Gr (ex F (tv d)) (σ (tl d s)).shell then 1 else 0 := by
    rw [den_tb, den_eq id]
    --> ⊢ perm (tl d) (denote c F (tb d) (den c F (tx (tb d))) (den c F (ty (tb d))) (if ex F (tx (tb d)) < F ∧ tm (ex F (ty (tb d))) = tm (tb d) then den (if tk (tb d) ≤ nfr then 0 else c) (ex F (tx (tb d))) (ex F (ty (tb d))) else 0) 5) σ = …
    classical exact if_congr (by interval_cases s <;> simp only [tv] <;> grind only) rfl rfl
  have ls : labs d = {tl d s, tl d (1 - s)} := by rw [labs_tb, ((termOK _).id id).labs]; /-> ⊢ image (tl d) (range 2) = {tl d s, tl d (1 - s)} -/ interval_cases s <;> simp [range_add_one, pair_comm]
  have m : tl d s ∈ labs a := mem_bitSet.2 ⟨pm_lt.2 (by omega), yes⟩
  have n : tl d (1 - s) ∉ labs a := fun m => bit_zero.1 no (mem_bitSet.1 m).2
  have ne := (ne_of_mem_of_not_mem m n).symm
  --> ne : tl d (1 - s) ≠ tl d s
  ext σ
  --> σ : ℕ → St  ⊢ tmul (labs a) (labs d) (den c F a) (den c F d) σ = perm (⇑(pe p)) (den c F a) σ
  rw [tmul_single (v := tl d s) (by simp [ls, m, n]), Fintype.sum_eq_single (σ (tl d (1 - s))) (by simp +contextual [e, ne])]
  --> ⊢ den c F a (update σ (tl d s) (σ (tl d (1 - s)))) * den c F d (update σ (tl d s) (σ (tl d (1 - s)))) = perm (⇑(pe p)) (den c F a) σ
  refine ((mul_eq_mul_left_iff.2 (or_iff_not_imp_right.2 fun z => ?_)).trans (mul_one _)).trans (den_dep _ _ _ fun v m => ?_)
  --> z : ¬den c F a (update σ (tl d s) (σ (tl d (1 - s)))) = 0
  --> ⊢ den c F d (update σ (tl d s) (σ (tl d (1 - s)))) = 1
  · rw [e, if_pos ⟨by simp [ne], sup_sound y.supp m z⟩]
  --> v : ℕ;  m : v ∈ labs a  ⊢ update σ (tl d s) (σ (tl d (1 - s))) v = σ ((pe p) v)
  · rw [update_apply, ← apply_ite σ, ← map v (mem_bitSet.1 m).1 (mem_bitSet.1 m).2]; /-> ⊢ σ (pm p v) = σ ((pe p) v) -/ rfl

theorem Range.gr (x : Range g a b) : Gr g s ↔ a ≤ s ∧ s < b := by simp [Gr, x.n, x.low, x.high]

theorem RPair.sound (x : RPair l r o p) (y : PairDyn (ex F (tx (ch l o))) (ex F (tv (ch r p)))) : den c F l = den c F r := by
  have a := ((termOK _).pair x.a).labs
  --> a : labs (ch l o) = range 3
  have b := ((termOK _).id x.c.1).labs
  --> b : labs (tb (ch r p)) = range 2
  ext σ
  --> σ : ℕ → St  ⊢ den c F l σ = den c F r σ
  rw [den_mul x.hl o, den_mul x.hr p, tmul_single (v := 2) (by simp [labs_tb (ch l (o + 1)), x.b, a, range_add_one]),
    tmul_empty (by simp [labs_tb (ch r _), x.d, x.c, b, range_add_one]), Pi.mul_apply, den_tb (ch l (o + 1)), den_tb (ch r p), den_tb (ch r _)]
  --> ⊢ ∑ x, den c F (ch l o) (update σ 2 x) * perm (tl (ch l (o + 1))) (den c F (tb (ch l (o + 1)))) (update σ 2 x) = perm (tl (ch r p)) (den c F (tb (ch r p))) σ * perm (tl (ch r (p + 1))) (den c F (tb (ch r (p + 1)))) σ
  have g {s} := @Range.gr _ _ _ _ s y.range
  --> g : ∀ {s : ℕ}, Gr (ex F (tv (ch r p))) s ↔ 0 ≤ s ∧ s < ex F (tx (ch l o))
  classical
  simp only [x.b, x.d, x.c, den_eq x.a, den_eq x.c.1, denote, perm, pairing, ident, ite_mul, zero_mul, one_mul]
  --> ⊢ (∑ x, if (update σ 2 x 2).ix = Ix.pair (ex F (tx (ch l o))) (update σ 2 x 0).ix (update σ 2 x 1).ix then if (update σ 2 x 2).ix = Ix.pair (ex F (tx (ch l o))) (update σ 2 x 3).ix (update σ 2 x 4).ix then 1 else 0 else 0) = if σ 0 = σ 3 ∧ Gr (ex F (tx (tb (ch r p)))) (σ 0).shell then if σ 1 = σ 4 ∧ Gr (ex F (tx (tb (ch r p)))) (σ 1).shell then 1 else 0 else 0
  simp +contextual only [update_apply, Nat.reduceEqDiff, if_true, if_false, St.sum_eq]
  --> ⊢ (if Ix.pair (ex F (tx (ch l o))) (σ 0).ix (σ 1).ix ∈ under nsh then if Ix.pair (ex F (tx (ch l o))) (σ 0).ix (σ 1).ix = Ix.pair (ex F (tx (ch l o))) (σ 3).ix (σ 4).ix then 1 else 0 else 0) = …
  simp only [← ite_and]
  --> ⊢ (if … ∧ … then 1 else 0) = if (σ 0 = σ 3 ∧ …) ∧ … then 1 else 0
  exact if_congr (by simp [pair_mem, y.lt, y.big, mem_under (St.mem _), show Gr (ex F (tx _)) _ ↔ _ from g, St.inj, St.shell]; tauto) rfl rfl

theorem RNeu.sound {z} (x : RNeu l r o p q) (k : top l = 9) (h : OpLe (mat2 (den c F (tx l))) z) (lt : z < 1) : den c F l = den c F r := by
  have d := (((termOK l).neu k).2.labs ▸ den_dep c F (tx l))
  --> d : Dep (range 2) (den c F (tx l))
  ext σ
  --> σ : ℕ → St  ⊢ den c F l σ = den c F r σ
  rw [den_eq x.hr.1, x.hr.2.1, den_mul x.hr.2.2 o, x.a.den, x.b.den, x.a.set, x.b.set, den_eq k]
  refine (congrFun₂ (h.neumann lt).1 _ _).trans (congrArg₂ (· + ·) d.mat2 ?_).symm
  rw [tmul_single (v := 2) (by decide)]
  --> ⊢ ∑ x, perm (fun i => hex 514 (i + 1)) (den c F (tx l)) (update σ 2 x) * perm (fun i => hex 290 (i + 1)) (denote c F l (den c F (tx l)) (den c F (ty l)) (if ex F (tx l) < F ∧ tm (ex F (ty l)) = tm l then den (if tk l ≤ nfr then 0 else c) (ex F (tx l)) (ex F (ty l)) else 0) 9) (update σ 2 x) = (mat2 (den c F (tx l)) * neumann (mat2 (den c F (tx l)))) (σ 0) (σ 1)
  exact sum_congr rfl fun _ _ => congrArg₂ (· * ·) d.mat2 rfl

theorem EqOK.sound (ok : EqOK f) (gv : Given c F f (Z.hats i)) (hF : F < nfr) (k : rule f < 16) (dyn : 6 < rule f → Z.EqDyn i F f)
    (old : ∀ {G g}, Z.EImport i F (fterm f) (fpat f) G g → den c G (fterm g) = den c G (fpat g)) : den c F (fterm f) = den c F (fpat f) := by
  generalize e : rule f = r at k dyn
  --> r : ℕ;  e : rule f = r;  k : r < 16;  dyn : 6 < r → Z.EqDyn i F f
  interval_cases r <;> try specialize dyn (by decide)
  --> e : rule f = 0;  k : 0 < 16;  dyn : 6 < 0 → Z.EqDyn i F f
  · exact (ok.linc e).sound gv
  --> e : rule f = 1;  k : 1 < 16;  dyn : 6 < 1 → Z.EqDyn i F f
  · have x := ok.cong e
    --> x : RCong f (fterm f) (fpat f) (ea f 0) (ea f 1) (ea f 2)
    simp only [den_eq x.hl, denote, den_mul x.hr (ea f 0), gv.iseq x.x, gv.iseq x.y]
  --> e : rule f = 2;  k : 2 < 16;  dyn : 6 < 2 → Z.EqDyn i F f
  · have x := ok.pcong e
    --> x : RPcong f (fterm f) (fpat f) (ea f 0) (ea f 1)
    rw [x.hl.den, x.hr.den, (gv.eq x.prem).2]
  --> e : rule f = 3;  k : 3 < 16;  dyn : 6 < 3 → Z.EqDyn i F f
  · exact (ok.pnode e).sound
  --> e : rule f = 4;  k : 4 < 16;  dyn : 6 < 4 → Z.EqDyn i F f
  · exact (ok.assoc e).sound
  --> e : rule f = 5;  k : 5 < 16;  dyn : 6 < 5 → Z.EqDyn i F f
  · exact (ok.distr e).sound
  --> e : rule f = 6;  k : 6 < 16;  dyn : 6 < 6 → Z.EqDyn i F f
  · have x := ok.one e
    --> x : ROne (fterm f) (fpat f) (ea f 0)
    have ⟨s, o⟩ := facts.consts.one
    --> s : IsScalar t_one;  o : sval t_one = 1
    ext
    --> x✝ : ℕ → St  ⊢ den c F (fterm f) x✝ = den c F (fpat f) x✝
    rw [den_mul x.hl (ea f 0), x.x, x.y, s.labs, tmul_empty (inter_empty _), Pi.mul_apply, s.eq, o, mul_one]
  --> e : rule f = 7;  k : 7 < 16;  dyn : Z.EqDyn i F f
  · exact (ok.absorb e).sound (dyn.absorb e)
  --> e : rule f = 8;  k : 8 < 16;  dyn : Z.EqDyn i F f
  · have x := ok.split e
    --> x : RSplit (fterm f) (fpat f)
    have l g σ : ident g σ = if σ 0 = σ 1 then gins g (σ 0).shell else 0 := by
      have s s : gins g s = open Classical in if Gr g s then 1 else 0 := by classical rw [← ite_not]; /-> ⊢ gins g s = if ¬Gr g s then 0 else 1 -/ exact if_congr (by simp [Gr]) rfl rfl
      classical simp [ident, s, ite_and]
    simp [funext_iff, den_eq x.hl, den_eq x.hr, den_eq x.x, den_eq x.y, denote, ex_even, x.fixed, l, x.eq _ (St.lt _), ite_add_ite]
  --> e : rule f = 9;  k : 9 < 16;  dyn : Z.EqDyn i F f
  · exact (ok.pair e).sound (dyn.pair e)
  --> e : rule f = 10;  k : 10 < 16;  dyn : Z.EqDyn i F f
  · have x := ok.zero e
    --> x : IsDiff f (ea f 0) (fterm f) (fpat f)
    refine funext fun σ => sub_eq_zero.1 ?_
    --> σ : ℕ → St  ⊢ den c F (fterm f) σ - den c F (fpat f) σ = 0
    have b := (gv.diff x).entry σ
    --> b : |(den c F (fterm f) - den c F (fpat f)) σ| ≤ Z.hats i (ea f 0) 0
    obtain z | ⟨l, z⟩ := dyn.zero e
    --> z : Z.hat (Z.lh i (ea f 0)) = 0
    · exact abs_nonpos_iff.1 (b.trans_eq z)
    --> l : Z.hat (Z.lh i (ea f 0)) < 1;  z : isint 9999 F (fterm (ea f 0)) ≠ 0
    obtain ⟨n, z⟩ := Subring.mem_bot.1 (isint_sound (c := c) (σ := σ) z)
    --> n : ℤ;  z : ↑n = den c F (fterm (ea f 0)) σ
    simp only [den_eq x.sub.1, denote, x.sub] at z
    --> z : ↑n = (den c F (fterm f) - den c F (fpat f)) σ
    have : |(n : ℝ)| < 1 := z ▸ b.trans_lt l
    exact z.symm.trans (Int.cast_eq_zero.2 (Int.abs_lt_one_iff.1 (mod_cast this)))
  --> e : rule f = 11;  k : 11 < 16;  dyn : Z.EqDyn i F f
  · have x := ok.eye e
    --> x : REye (fterm f) (fpat f)
    have y := dyn.eye e
    --> y : EyeDyn (ex F (ty (fterm f))) (ex F (sx (sx (tx (fterm f))))) (ex F (tx (fpat f)))
    ext
    --> x✝ : ℕ → St  ⊢ den c F (fterm f) x✝ = den c F (fpat f) x✝
    classical simp only [den_eq x.hl, den_eq x.hr, denote, atomAt, x.sp, space_leaf x.sp.2, eye_atom y.small y.eq, ident, y.range.gr]
    --> ⊢ (if x✝ 0 = x✝ 1 ∧ (x✝ 0).shell = ex F (sx (sx (tx (fterm f)))) then 1 else 0) = if x✝ 0 = x✝ 1 ∧ ex F (sx (sx (tx (fterm f)))) ≤ (x✝ 0).shell ∧ (x✝ 0).shell < ex F (sx (sx (tx (fterm f)))) + 1 then 1 else 0
    exact if_congr (and_congr_right' (by omega)) rfl rfl
  --> e : rule f = 12;  k : 12 < 16;  dyn : Z.EqDyn i F f
  · have ⟨x, y⟩ := ok.neu e
    --> x : IsNeu f (fterm f) (ea f 0);  y : RNeu (fterm f) (fpat f) (ea f 1) (ea f 2) (ea f 3)
    exact y.sound x.op (gv.neu x) (dyn.neu e)
  --> e : rule f = 13;  k : 13 < 16;  dyn : Z.EqDyn i F f
  · have x := dyn.imp e
    --> x : Z.EImport i F (fterm f) (fpat f) (ex F (ea f 0)) (ex F (ea f 1))
    have l := x.early.frame.trans hF
    --> l : ex F (ea f 0) < nfr
    rw [(same_sound x.hl hF l c).2, (same_sound x.hr hF l c).2, old x]
  --> e : rule f = 14;  k : 14 < 16;  dyn : Z.EqDyn i F f
  · exact (same_sound (dyn.same e) hF hF ..).2
  --> e : rule f = 15;  k : 15 < 16;  dyn : Z.EqDyn i F f
  · obtain ⟨hl, hr, lab⟩ := ok.vanish e
    --> hl : top (fterm f) = 0;  hr : top (fpat f) = 2 ∧ tx (fpat f) = ty (fpat f)
    --> lab : ea f 0 < 48 ∧ has (tx (fterm f)) (ea f 0) = 1 ∧ has (ty (fterm f)) (ea f 0) = 1
    have y := dyn.vanish e
    --> y : Apart F (fterm f) (ea f 0) (ex F (ea f 1)) (ex F (ea f 2))
    simp only [den_eq hl, den_eq hr.1, denote, hr, sub_self]
    --> ⊢ tmul (labs (tx (fterm f))) (labs (ty (fterm f))) (den c F (tx (fterm f))) (den c F (ty (fterm f))) = 0
    refine funext fun σ => by_contra fun z => ?_
    --> σ : ℕ → St
    --> z : ¬tmul (labs (tx (fterm f))) (labs (ty (fterm f))) (den c F (tx (fterm f))) (den c F (ty (fterm f))) σ = 0 σ
    --> ⊢ False
    obtain ⟨τ, a, b, -⟩ := tmul_ne z
    --> τ : ℕ → St;  a : den c F (tx (fterm f)) τ ≠ 0;  b : den c F (ty (fterm f)) τ ≠ 0
    obtain ⟨i, l, _⟩ := sup_sound y.x (mem_bitSet.2 ⟨lab.1, lab.2.1⟩) a
    --> gv : Given c F f (Z.hats i✝)
    --> old : ∀ {G g : ℕ}, Z.EImport i✝ F (fterm f) (fpat f) G g → den c G (fterm g) = den c G (fpat g)
    --> dyn : Z.EqDyn i✝ F f;  l : i < gn (ex F (ea f 1))
    --> right✝ : glo (ex F (ea f 1)) i ≤ (τ (ea f 0)).shell ∧ (τ (ea f 0)).shell < ghi (ex F (ea f 1)) i
    obtain ⟨j, m, _⟩ := sup_sound y.y (mem_bitSet.2 ⟨lab.1, lab.2.2⟩) b
    --> j : ℕ;  m : j < gn (ex F (ea f 2))
    --> right✝ : glo (ex F (ea f 2)) j ≤ (τ (ea f 0)).shell ∧ (τ (ea f 0)).shell < ghi (ex F (ea f 2)) j
    have := y.apart i l j m
    --> this : ghi (ex F (ea f 1)) i ≤ glo (ex F (ea f 2)) j ∨ ghi (ex F (ea f 2)) j ≤ glo (ex F (ea f 1)) i
    omega

end
end Numerics

end

section -- K.Bounds

/-! The rules for tables of norms. -/
namespace Numerics
open Finset Function Kag
open scoped symmDiff
noncomputable section
variable [Checked] {a b f g g' i k m n o p s t v B F R : ℕ} {σ : ℕ → St} {c : Centres} {h : ℕ → ℕ → ℝ} {Z : Job}

def count (f : ℕ) : ℕ := if rule f / 16 = 0 then 0 else if rule f / 16 = 1 then fsz f (fl f) else 2
theorem vol_shape : vol (shape f) = fsz f (fl f) := vol_cells
theorem Holds.congr {h h' : ℕ → ℝ} (x : Holds c F f h) (e : ∀ B < count f, h' B = h B) : Holds c F f h' :=
  ⟨x.eq, fun k => (x.norm k).imp_right fun b B l => e B (by simpa [count, k, vol_shape] using l) ▸ b B l, fun k => by
    --> ⊢ Nm 12 (labs (fterm f)) ∅ (den c F (fterm f) - centreOf F f (c F f)) (h' 0) ∧ normOf F f (c F f) ≤ h' 1
    rw [e 0 (by simp [count, k]), e 1 (by simp [count, k])]; /-> ⊢ Nm 12 (labs (fterm f)) ∅ (den c F (fterm f) - centreOf F f (c F f)) (h 0) ∧ normOf F f (c F f) ≤ h 1 -/ exact x.ball k⟩

theorem cdiff_sound (h : cdiff f a p g b n = 0) : cells f a n = (cells g b n).map (.perm (pm p)) := by
  simp [cdiff] at h
  --> h : ∀ i < n, flab f (a + i) = pm p (flab g (b + i)) ∧ fgr f (a + i) = fgr g (b + i)
  simp +contextual [cells, axis, Axis.perm, h]
theorem cdiff_same (h : cdiff f a npm g b n = 0) : cells f a n = cells g b n := (cdiff_sound h).trans (List.map_id'' (fun _ => by simp only [Axis.perm, pm_npm]) _)
theorem shape_split (h : fl f = n + m) : shape f = cells f 0 n ++ cells f n m := by simp [shape, h, cells, List.range_add]
theorem shape_eq (l : fl g = fl f) (h : cdiff f 0 npm g 0 (fl f) = 0) : shape f = shape g := by rw [shape, shape, l, cdiff_same h]
theorem Given.like (gv : Given c F f h) (x : Prem f g t R k) : Tab k (labs t) (bitSet R) (shape f) (den c F t) (h g) := shape_eq x.len x.cells ▸ (gv.uses x.prem).2

theorem RMul.sound {Ra Rb ka kb} (x : RMul f t R k g g' n o Ra Rb ka kb) (gv : Given c F f (Z.H p i)) (hk : k ≤ 12) (ls : ∀ a ∈ shape f, a.lab ∈ labs t) :
    Tab k (labs t) (bitSet R) (shape f) (den c F t) (Z.hmul p i g g' (fsz g n) (fsz f (fl g - n))) := fun B l => by
  --> ⊢ Nm k (labs t) (bitSet R) (mask (Block (shape f) B) (den c F t)) (Z.hmul p i g g' (fsz g n) (fsz f (fl g - n)) B)
  obtain ⟨ft, a⟩ := gv.uses x.a
  --> ft : Fits (shape g) (labs (ch t o)) (den c F (ch t o))
  --> a : Tab ka (labs (ch t o)) (bitSet Ra) (shape g) (den c F (ch t o)) (Z.H p i g)
  have b := (gv.uses x.b).2
  --> b : Tab kb (labs (ch t (o + 1))) (bitSet Rb) (shape g') (den c F (ch t (o + 1))) (Z.H p i g')
  rw [shape_split (Nat.add_sub_of_le x.len.1).symm, ← cdiff_same x.cx] at a ft
  --> ft : Fits (cells g 0 n ++ cells f 0 (fl g - n)) (labs (ch t o)) (den c F (ch t o))
  --> a : Tab ka (labs (ch t o)) (bitSet Ra) (cells g 0 n ++ cells f 0 (fl g - n)) (den c F (ch t o)) (Z.H p i g)
  rw [shape_split (Nat.add_sub_of_le x.len.2.1).symm, ← cdiff_same x.cy, ← cdiff_same x.ck] at b
  --> b : Tab kb (labs (ch t (o + 1))) (bitSet Rb) (cells g 0 n ++ cells f (fl g - n) (fl g' - n)) (den c F (ch t (o + 1))) (Z.H p i g')
  simp only [shape_split x.len.2.2, labs_ch x.op o, vol_append, ← vol_cells] at l ls ⊢
  --> l : B < vol (cells f 0 (fl g - n)) * vol (cells f (fl g - n) (fl g' - n))
  --> ls : ∀ a ∈ cells f 0 (fl g - n) ++ cells f (fl g - n) (fl g' - n), a.lab ∈ labs (ch t o) ∆ labs (ch t (o + 1))
  --> ⊢ Nm k (labs (ch t o) ∆ labs (ch t (o + 1))) (bitSet R) (mask (Block (cells f 0 (fl g - n) ++ cells f (fl g - n) (fl g' - n)) B) (den c F t)) (Z.hmul p i g g' (vol (cells g 0 n)) (vol (cells f 0 (fl g - n))) B)
  rw [den_mul x.op o, block_tmul (fits_append.1 ft).1 fun a m => by have := mem_symmDiff.1 (ls a m); rw [mem_inter]; clear * - this; /-> a : Axis St;  this : a.lab ∈ labs (ch t o) ∧ a.lab ∉ labs (ch t (o + 1)) ∨ a.lab ∈ labs (ch t (o + 1)) ∧ a.lab ∉ labs (ch t o)  ⊢ ¬(a.lab ∈ labs (ch t o) ∧ a.lab ∈ labs (ch t (o + 1))) -/ tauto]
  --> ⊢ Nm k … (bitSet R) (∑ j ∈ range (vol (cells g 0 n)), tmul (labs (ch t o)) (labs (ch t (o + 1))) (mask (Block (cells g 0 n ++ cells f 0 (fl g - n)) (j + vol (cells g 0 n) * (B % vol (cells f 0 (fl g - n))))) (den c F (ch t o))) (mask (Block (cells g 0 n ++ cells f (fl g - n) (fl g' - n)) (j + vol (cells g 0 n) * (B / vol (cells f 0 (fl g - n))))) (den c F (ch t (o + 1))))) …
  refine .sum hk fun j hj => (a _ ((pair_lt hj (Nat.mod_lt _ (Nat.pos_of_lt_mul_right l))).trans_eq vol_append.symm)).mul
    (b _ ((pair_lt hj (Nat.div_lt_of_lt_mul l)).trans_eq vol_append.symm)) hk x.mode fun v => ?_
  --> j : ℕ;  hj : j < vol (cells g 0 n);  v : ℕ
  --> ⊢ (v ∈ labs (ch t o) → v ∈ labs (ch t (o + 1)) → v ∉ bitSet Ra ∧ v ∈ bitSet Rb ∧ k = ka + kb) ∧ (v ∈ labs (ch t o) → v ∉ labs (ch t (o + 1)) → (v ∈ bitSet Ra ↔ v ∈ bitSet R) ∧ (k = ka + kb → kb = 0 ∨ v ∈ bitSet R)) ∧ (v ∈ labs (ch t (o + 1)) → v ∉ labs (ch t o) → (v ∈ bitSet Rb ↔ v ∈ bitSet R) ∧ (k = ka + kb → ka = 0 ∨ v ∉ bitSet R))
  by_cases l : v < 48
  --> l : v < 48
  · have := sum_eq_zero_iff.1 x.rows v (mem_range.2 l)
    --> this : (if bit (tm (ch t o)) v = 1 ∧ bit (tm (ch t (o + 1))) v = 1 then if bit Ra v = 1 ∨ bit Rb v = 0 ∨ k ≠ ka + kb then 1 else 0 else if bit (tm (ch t o)) v = 1 then if bit Ra v ≠ bit R v ∨ k = ka + kb ∧ 0 < kb ∧ bit R v = 0 then 1 else 0 else if bit (tm (ch t (o + 1))) v = 1 then if bit Rb v ≠ bit R v ∨ k = ka + kb ∧ 0 < ka ∧ bit R v = 1 then 1 else 0 else 0) = 0
    simp only [bit_zero, mem_bitSet, l, true_and] at this ⊢
    --> this : (if … then if bit Ra v = 1 ∨ ¬bit Rb v = 1 ∨ k ≠ ka + kb then 1 else 0 else if bit (tm (ch t o)) v = 1 then if bit Ra v ≠ bit R v ∨ k = ka + kb ∧ 0 < kb ∧ ¬bit R v = 1 then 1 else 0 else …) = 0
    --> ⊢ (bit (tm (ch t o)) v = 1 → bit (tm (ch t (o + 1))) v = 1 → ¬bit Ra v = 1 ∧ bit Rb v = 1 ∧ k = ka + kb) ∧ (bit (tm (ch t o)) v = 1 → ¬bit (tm (ch t (o + 1))) v = 1 → (bit Ra v = 1 ↔ bit R v = 1) ∧ (k = ka + kb → kb = 0 ∨ bit R v = 1)) ∧ (bit (tm (ch t (o + 1))) v = 1 → ¬bit (tm (ch t o)) v = 1 → (bit Rb v = 1 ↔ bit R v = 1) ∧ (k = ka + kb → ka = 0 ∨ ¬bit R v = 1))
    clear * - this
    grind (splits := 40) only
  --> l : ¬v < 48
  · simp [mem_bitSet, l]

theorem IsGram.sound (x : IsGram t o p R) : Copy (pe p) (labs (ch t o)) (bitSet R) ∧ den c F t = tmul (labs (ch t o)) (labs (ch t (o + 1))) (den c F (ch t o)) (Kag.perm (pe p) (den c F (ch t o))) := by
  refine ⟨fun v => ?_, x.perm.den ▸ den_mul x.op o⟩
  --> v : ℕ
  --> ⊢ (v ∈ bitSet R → v ∈ labs (ch t o) ∧ (pe p) v ∉ labs (ch t o)) ∧ (v ∉ bitSet R → v ∈ labs (ch t o) → (pe p) v = v)
  have a := x.rows v
  --> a : v < 48 → bit R v = 1 → has (ch t o) v = 1 ∧ has (ch t o) (pm p v) = 0
  have b := x.cols v
  --> b : v < 48 → bit R v = 0 ∧ has (ch t o) v = 1 → pm p v = v
  simp only [bit_zero, has, mem_bitSet, show pe p v = pm p v from rfl] at a b ⊢
  --> a : v < 48 → bit R v = 1 → bit (tm (ch t o)) v = 1 ∧ ¬bit (tm (ch t o)) (pm p v) = 1
  --> b : v < 48 → ¬bit R v = 1 ∧ bit (tm (ch t o)) v = 1 → pm p v = v
  --> ⊢ (v < 48 ∧ bit R v = 1 → (v < 48 ∧ bit (tm (ch t o)) v = 1) ∧ ¬(pm p v < 48 ∧ bit (tm (ch t o)) (pm p v) = 1)) ∧ (¬(v < 48 ∧ bit R v = 1) → v < 48 ∧ bit (tm (ch t o)) v = 1 → pm p v = v)
  clear * - a b
  tauto

theorem RCstar.sound (x : RCstar f t R k g p n) (gv : Given c F f h) (ls : ∀ i < fl f, flab f i < 48) :
    Tab k (labs t) (bitSet R) (shape f) (den c F t) fun B => √(h g (B + fsz f (fl f) * B)) := fun B l => by
  --> ⊢ Nm k (labs t) (bitSet R) (mask (Block (shape f) B) (den c F t)) ((fun B => √(h g (B + fsz f (fl f) * B))) B)
  have gr i l := (x.grams i l).sound (c := c) (F := F)
  --> gr : ∀ i < n + 1, Copy (⇑(pe p)) (labs (ch (gram f i) (gori f i))) (bitSet R) ∧ den c F (gram f i) = tmul (labs (ch (gram f i) (gori f i))) (labs (ch (gram f i) (gori f i + 1))) (den c F (ch (gram f i) (gori f i))) (perm (⇑(pe p)) (den c F (ch (gram f i) (gori f i))))
  have s i (l : i ≤ n) : labs (gsum f i) = labs (gram f 0) ∧ Psd (pe p) (bitSet R) (den c F (gsum f i) - den c F (gram f 0)) := by
    induction i with
    --> l : 0 ≤ n
    --> ⊢ labs (gsum f 0) = labs (gram f 0) ∧ Psd (pe p) (bitSet R) (den c F (gsum f 0) - den c F (gram f 0))
    | zero => simp [x.zero, Psd, show gmat _ _ (0 : Ten St) = 0 from rfl]
    | succ i ih =>
      --> ih : i ≤ n → labs (gsum f i) = labs (gram f 0) ∧ Psd (pe p) (bitSet R) (den c F (gsum f i) - den c F (gram f 0))
      --> l : i + 1 ≤ n
      --> ⊢ labs (gsum f (i + 1)) = labs (gram f 0) ∧ Psd (pe p) (bitSet R) (den c F (gsum f (i + 1)) - den c F (gram f 0))
      obtain ⟨a, b⟩ := ih (by omega)
      --> a : labs (gsum f i) = labs (gram f 0)
      --> b : Psd (pe p) (bitSet R) (den c F (gsum f i) - den c F (gram f 0))
      obtain ⟨k, e⟩ := x.succ i l
      --> x : RCstar f t R k✝ g p n;  k : top (gsum f (i + 1)) = 1
      --> e : tx (gsum f (i + 1)) = gsum f i ∧ ty (gsum f (i + 1)) = gram f (i + 1) ∨ tx (gsum f (i + 1)) = gram f (i + 1) ∧ ty (gsum f (i + 1)) = gsum f i
      have l := Nat.succ_lt_succ l
      --> l : i.succ < n.succ
      have := b.add ((gr _ l).2 ▸ (gr _ l).1.psd (x.grams _ l).perm.labs (den_dep _ _ _))
      --> this : Psd (pe p) (bitSet R) (den c F (gsum f i) - den c F (gram f 0) + den c F (gram f i.succ))
      have m := labs_lin (.inl k)
      --> m : labs (tx (gsum f (i + 1))) = labs (gsum f (i + 1)) ∧ labs (ty (gsum f (i + 1))) = labs (gsum f (i + 1))
      rcases e with e | e <;> simp only [den_eq k, denote, e] at m ⊢ <;> exact ⟨by simp only [← a, m], by convert this using 1; ring⟩
  have b := (gv.uses x.prem).2
  --> b : Tab (2 * k) (labs (gsum f n)) (bitSet R) (shape g) (den c F (gsum f n)) (h g)
  rw [shape_split x.len, cdiff_same x.cx, cdiff_sound x.cy, ← shape] at b
  --> b : Tab (2 * k) (labs (gsum f n)) (bitSet R) (shape f ++ List.map (Axis.perm (pm p)) (shape f)) (den c F (gsum f n)) (h g)
  specialize b _ ((pair_lt l l).trans_eq (by rw [vol_append, vol_perm]))
  --> b : Nm (2 * k) (labs (gsum f n)) (bitSet R) (mask (Block … (B + vol (shape f) * B)) (den c F (gsum f n))) (h g (B + vol (shape f) * B))
  obtain ⟨e, ps⟩ := s n le_rfl
  --> e : labs (gsum f n) = labs (gram f 0)
  --> ps : Psd (pe p) (bitSet R) (den c F (gsum f n) - den c F (gram f 0))
  have y := x.grams 0 n.succ_pos
  --> y : IsGram (gram f 0) (gori f 0) p R
  rw [block_pair l, block_perm, e, labs_ch y.op (gori f 0), vol_shape] at b
  --> b : Nm (2 * k) (labs (ch (gram f 0) (gori f 0)) ∆ labs (ch (gram f 0) (gori f 0 + 1))) (bitSet R) (mask (fun σ => Block (shape f) B σ ∧ (fun σ => Block (shape f) B fun v => σ (pm p v)) σ) (den c F (gsum f n))) (h g (B + fsz f (fl f) * B))
  refine x.pat ▸ b.cstar (π := pe p) (gr 0 n.succ_pos).1 y.perm.labs (den_dep _ _ _) (fun e => block_congr ?_) (y.sound.2 ▸ ps)
  --> σ✝ τ✝ : ℕ → St;  e : ∀ v ∈ bitSet R, σ✝ v = τ✝ v  ⊢ ∀ a ∈ shape f, σ✝ a.lab = τ✝ a.lab
  simp +contextual [shape, cells, axis, e, mem_bitSet, ls, x.rows]

theorem mixed_radix {c d : ℕ → ℕ} (h : ∀ i < n, d i < c i) :
    ∑ i ∈ range n, d i * ∏ k ∈ range i, c k < ∏ k ∈ range n, c k ∧ ∀ i < n, (∑ i ∈ range n, d i * ∏ k ∈ range i, c k) / (∏ k ∈ range i, c k) % c i = d i := by
  induction n generalizing c d with
  --> h : ∀ i < 0, d i < c i
  --> ⊢ ∑ i ∈ range 0, d i * ∏ k ∈ range i, c k < ∏ k ∈ range 0, c k ∧ ∀ i < 0, ((∑ i ∈ range 0, d i * ∏ k ∈ range i, c k) / ∏ k ∈ range i, c k) % c i = d i
  | zero => simp
  | succ n ih =>
    --> ih : ∀ {c d : ℕ → ℕ}, (∀ i < n, d i < c i) → ∑ i ∈ range n, d i * ∏ k ∈ range i, c k < ∏ k ∈ range n, c k ∧ ∀ i < n, ((∑ i ∈ range n, d i * ∏ k ∈ range i, c k) / ∏ k ∈ range i, c k) % c i = d i
    --> h : ∀ i < n + 1, d i < c i
    --> ⊢ ∑ i ∈ range (n + 1), d i * ∏ k ∈ range i, c k < ∏ k ∈ range (n + 1), c k ∧ ∀ i < n + 1, ((∑ i ∈ range (n + 1), d i * ∏ k ∈ range i, c k) / ∏ k ∈ range i, c k) % c i = d i
    rw [Nat.forall_lt_succ_left] at h ⊢
    --> h : d 0 < c 0 ∧ ∀ m < n, d (m + 1) < c (m + 1)
    --> ⊢ … ∧ (… / ∏ k ∈ range 0, c k) % c 0 = d 0 ∧ ∀ m < n, ((∑ i ∈ range (n + 1), d i * ∏ k ∈ range i, c k) / ∏ k ∈ range (m + 1), c k) % c (m + 1) = d (m + 1)
    simp only [sum_range_succ', prod_range_succ', ← mul_assoc, ← sum_mul, prod_range_zero, mul_one, add_comm _ (d 0)]
    --> ⊢ d 0 + (∑ i ∈ range n, d (i + 1) * ∏ k ∈ range i, c (k + 1)) * c 0 < (∏ k ∈ range n, c (k + 1)) * c 0 ∧ (d 0 + (∑ i ∈ range n, d (i + 1) * ∏ k ∈ range i, c (k + 1)) * c 0) / 1 % c 0 = d 0 ∧ ∀ m < n, (d 0 + (∑ i ∈ range n, d (i + 1) * ∏ k ∈ range i, c (k + 1)) * c 0) / ((∏ k ∈ range m, c (k + 1)) * c 0) % c (m + 1) = d (m + 1)
    simp only [mul_comm _ (c 0), ← Nat.div_div_eq_div_mul, Nat.div_one, pair_div h.1, true_and]
    --> ⊢ d 0 + c 0 * ∑ i ∈ range n, … < c 0 * ∏ k ∈ range n, c (k + 1) ∧ ∀ m < n, (… / ∏ k ∈ range m, c (k + 1)) % c (m + 1) = d (m + 1)
    exact (ih h.2).imp_left (pair_lt h.1)

theorem tier_range {x : St} (h : Gr g x.shell) (a : m ≤ x.shell) (b : x.shell < n) : «first» g m ≤ tier g x ∧ tier g x < last g n := by
  have t := tier_spec h
  --> t : tier g x < gn g ∧ glo g (tier g x) ≤ x.shell ∧ x.shell < ghi g (tier g x)
  simp only [«first», last, ← card_filter]
  --> ⊢ #({i ∈ range (gn g) | ghi g i ≤ m}) ≤ tier g x ∧ tier g x < #({i ∈ range (gn g) | glo g i < n})
  refine ⟨(card_le_card fun i m => ?_).trans (card_range _).le, (card_range _).ge.trans (card_le_card fun i m => ?_)⟩ <;> simp only [mem_filter, mem_range] at m ⊢
  --> a : m✝ ≤ x.shell;  i : ℕ;  m : i < gn g ∧ ghi g i ≤ m✝  ⊢ i < tier g x
  · have := (gradOK m.1).sorted (tier g x); have := (gradOK m.1).lt; /-> this✝ : tier g x < i → ghi g (tier g x) ≤ glo g i;  this : glo g i < ghi g i -/ grind only
  --> a : m✝ ≤ x.shell;  i : ℕ;  m : i < (tier g x).succ  ⊢ i < gn g ∧ glo g i < n
  · have l : i < gn g := by omega
    have := (gradOK t.1).sorted i; have := (gradOK l).lt; /-> this✝ : i < tier g x → ghi g i ≤ glo g (tier g x);  this : glo g i < ghi g i -/ grind only

theorem rlast_le (l : B < fsz f (fl f)) : rlast f B v g ≤ gn g := by
  dsimp only [rlast]
  --> ⊢ (if fl f ≤ fpos f v ∨ flab f (fpos f v) ≠ v then gn g else if fgr f (fpos f v) = g then fdig f B (fpos f v) + 1 else last g (ghi (fgr f (fpos f v)) (fdig f B (fpos f v)))) ≤ gn g
  split_ifs with a b
  --> a : fl f ≤ fpos f v ∨ flab f (fpos f v) ≠ v  ⊢ gn g ≤ gn g
  · rfl
  --> a : ¬(fl f ≤ fpos f v ∨ flab f (fpos f v) ≠ v);  b : fgr f (fpos f v) = g
  --> ⊢ fdig f B (fpos f v) + 1 ≤ gn g
  · exact b ▸ Nat.mod_lt _ (Nat.pos_of_ne_zero (prod_ne_zero_iff.1 l.ne_bot _ (mem_range.2 (by omega))))
  --> a : ¬(fl f ≤ fpos f v ∨ flab f (fpos f v) ≠ v);  b : ¬fgr f (fpos f v) = g
  --> ⊢ last g (ghi (fgr f (fpos f v)) (fdig f B (fpos f v))) ≤ gn g
  · grw [last, ← card_filter, card_filter_le, card_range]

theorem block_shape : Block (shape f) B σ ↔ ∀ i < fl f, tier (fgr f i) (σ (flab f i)) = fdig f B i := by simp only [shape, cells_zero, block_range, axis, zero_add, fdig, fsz]

theorem rrange (b : Block (shape f) B σ) (s : ∀ i < fl f, Gr (fgr f i) (σ (flab f i)).shell) (h : Gr g (σ v).shell) : rfirst f B v g ≤ tier g (σ v) ∧ tier g (σ v) < rlast f B v g := by
  dsimp only [rlast, rfirst]
  --> ⊢ (if fl f ≤ fpos f v ∨ flab f (fpos f v) ≠ v then 0 else if fgr f (fpos f v) = g then fdig f B (fpos f v) else first g (glo (fgr f (fpos f v)) (fdig f B (fpos f v)))) ≤ tier g (σ v) ∧ tier g (σ v) < if fl f ≤ fpos f v ∨ flab f (fpos f v) ≠ v then gn g else if fgr f (fpos f v) = g then fdig f B (fpos f v) + 1 else last g (ghi (fgr f (fpos f v)) (fdig f B (fpos f v)))
  by_cases a : fl f ≤ fpos f v ∨ flab f (fpos f v) ≠ v <;> simp only [a, if_true, if_false]
  --> a : fl f ≤ fpos f v ∨ flab f (fpos f v) ≠ v  ⊢ 0 ≤ tier g (σ v) ∧ tier g (σ v) < gn g
  · exact ⟨Nat.zero_le _, tier_lt.2 h⟩
  --> a : ¬(fl f ≤ fpos f v ∨ flab f (fpos f v) ≠ v)
  --> ⊢ (if fgr f (fpos f v) = g then fdig f B (fpos f v) else …) ≤ tier g (σ v) ∧ tier g (σ v) < …
  push Not at a
  --> a : fpos f v < fl f ∧ flab f (fpos f v) = v
  have := (tier_spec (s _ a.1)).2
  --> this : glo (fgr f (fpos f v)) (tier (fgr f (fpos f v)) (σ (flab f (fpos f v)))) ≤ (σ (flab f (fpos f v))).shell ∧ (σ (flab f (fpos f v))).shell < ghi (fgr f (fpos f v)) (tier (fgr f (fpos f v)) (σ (flab f (fpos f v))))
  simp only [← block_shape.1 b _ a.1, a.2] at this ⊢
  --> this : glo (fgr f (fpos f v)) (tier (fgr f (fpos f v)) (σ v)) ≤ (σ v).shell ∧ (σ v).shell < ghi (fgr f (fpos f v)) (tier (fgr f (fpos f v)) (σ v))
  --> ⊢ (if fgr f (fpos f v) = g then tier (fgr f (fpos f v)) (σ v) else first g (glo (fgr f (fpos f v)) (tier (fgr f (fpos f v)) (σ v)))) ≤ tier g (σ v) ∧ tier g (σ v) < if fgr f (fpos f v) = g then tier (fgr f (fpos f v)) (σ v) + 1 else last g (ghi (fgr f (fpos f v)) (tier (fgr f (fpos f v)) (σ v)))
  split_ifs with e
  --> e : fgr f (fpos f v) = g
  --> ⊢ tier (fgr f (fpos f v)) (σ v) ≤ tier g (σ v) ∧ tier g (σ v) < tier (fgr f (fpos f v)) (σ v) + 1
  exacts [by simp [e], tier_range h this.1 this.2]

theorem schur_sound {L R s t e} {T : Ten St} (h : Tab 0 L R (s ++ t) T e) (ft : Fits (s ++ t) L T) (x : ∀ a ∈ s, a.lab ∈ R) (y : ∀ a ∈ t, a.lab ∉ R) : Nm 0 L R T (schur e (vol s) (vol t) f B) := by
  have e0 i (a : i < vol s) j (b : j < vol t) := (h _ ((pair_lt a b).trans_eq vol_append.symm)).nonneg
  --> e0 : ∀ i < vol s, ∀ j < vol t, 0 ≤ e (i + vol s * j)
  have k {c} c0 b := h.schur (c := c) ft x y c0 (schur_test e0 (fun i => Real.exp_pos (hint f B (i + 1))) b)
  --> k : ∀ {c : ℝ}, 0 ≤ c → (∀ i < vol s, (∑ j ∈ range (vol t), e (i + vol s * j) * ∑ k ∈ range (vol s), e (k + vol s * j) * Real.exp (hint f B (k + 1))) / Real.exp (hint f B (i + 1)) ≤ c) → Nm 0 L R T √c
  dsimp only [schur]
  --> ⊢ Nm 0 L R T (if ∑ j ∈ range (vol t), ∑ i ∈ range (vol s), e (i + vol s * j) * Real.exp (hint f B (i + 1)) = 0 then 0 else √(Real.exp (hint f B 0) + ∑ i ∈ range (vol s), max 0 ((∑ j ∈ range (vol t), e (i + vol s * j) * ∑ i ∈ range (vol s), e (i + vol s * j) * Real.exp (hint f B (i + 1))) / Real.exp (hint f B (i + 1)) - Real.exp (hint f B 0))))
  split_ifs with z
  --> z : ∑ j ∈ range (vol t), ∑ i ∈ range (vol s), e (i + vol s * j) * Real.exp (hint f B (i + 1)) = 0
  --> ⊢ Nm 0 L R T 0
  · rw [sum_eq_zero_iff_of_nonneg fun j b => sum_nonneg fun i a => mul_nonneg (e0 i (mem_range.1 a) j (mem_range.1 b)) (Real.exp_nonneg _)] at z
    --> z : ∀ i ∈ range (vol t), ∑ i_1 ∈ range (vol s), e (i_1 + vol s * i) * Real.exp (hint f B (i_1 + 1)) = 0
    exact Real.sqrt_zero ▸ k le_rfl fun i _ => by rw [sum_eq_zero fun j m => by rw [z j m, mul_zero], zero_div]
  --> z : ¬∑ j ∈ range (vol t), ∑ i ∈ range (vol s), e (i + vol s * j) * Real.exp (hint f B (i + 1)) = 0
  --> ⊢ Nm 0 L R T …
  · refine k (by positivity) fun i l => ?_
    --> i : ℕ;  l : i < vol s
    --> ⊢ (∑ j ∈ range (vol t), e (i + vol s * j) * ∑ k ∈ range (vol s), e (k + vol s * j) * Real.exp (hint f B (k + 1))) / Real.exp (hint f B (i + 1)) ≤ Real.exp (hint f B 0) + …
    grw [← single_le_sum (fun _ _ => by positivity) (mem_range.2 l), ← le_max_right, add_sub_cancel]

theorem regrade_sound (b : Bounded c F g t R k (Z.H p i g)) (ft : Fits (shape f) (labs t) (den c F t)) (hk : k ≤ 12) (x : rule f = 22 → RSchur R k g (xa f 1)) :
    Tab k (labs t) (bitSet R) (shape f) (den c F t) (Z.regrade p i f · g) := fun B l => by
  --> ⊢ Nm k (labs t) (bitSet R) (mask (Block (shape f) B) (den c F t)) ((fun x => Z.regrade p i f x g) B)
  unfold Job.regrade
  beta_reduce
  --> ⊢ Nm k (labs t) (bitSet R) … (have n := fl g; have a := fun i => rfirst f B (flab g i) (fgr g i); have c := fun i => rlast f B (flab g i) (fgr g i) - a i; have s := fun i => ∏ k ∈ range i, c k; have e := fun t => Z.H p i g (∑ i ∈ range n, (a i + t / s i % c i) * fsz g i); if s n = 1 then e 0 else if rule f = 22 then schur e (s (xa f 1)) (∏ k ∈ range (n - xa f 1), c (xa f 1 + k)) f B else √(∑ t ∈ range (s n), e t ^ 2))
  extract_lets n a w s e
  --> n : ℕ;  a w s : ℕ → ℕ;  e : ℕ → ℝ
  --> ⊢ Nm k (labs t) (bitSet R) … (if s n = 1 then e 0 else if rule f = 22 then schur e (s (xa f 1)) (∏ k ∈ range (n - xa f 1), w (xa f 1 + k)) f B else √(∑ t ∈ range (s n), e t ^ 2))
  let loc i : Axis St := ⟨flab g i, a i, w i, tier (fgr g i)⟩
  obtain ⟨ls, sp⟩ := fits_cells.1 b.1
  --> ls : ∀ i < fl g, flab g i ∈ labs t
  --> sp : ∀ (σ : ℕ → St), den c F t σ ≠ 0 → ∀ i < fl g, Gr (fgr g i) (σ (flab g i)).shell
  have fit : Fits ((List.range n).map loc) (labs t) (mask (Block (shape f) B) (den c F t)) := by
    simp only [Fits, Inside, List.forall_mem_map, List.mem_range, mask_ne]
    --> ⊢ (∀ j < n, (loc j).lab ∈ labs t) ∧ ∀ (σ : ℕ → St), Block (shape f) B σ ∧ den c F t σ ≠ 0 → ∀ j < n, (loc j).off ≤ (loc j).φ (σ (loc j).lab) ∧ (loc j).φ (σ (loc j).lab) < (loc j).off + (loc j).num
    exact ⟨ls, fun σ z i l => (rrange z.1 ((fits_cells.1 ft).2 σ z.2) (sp σ z.2 i l)).imp_right (·.trans_le le_add_tsub)⟩
  have tab : Tab k (labs t) (bitSet R) ((List.range n).map loc) (mask (Block (shape f) B) (den c F t)) e := fun j m => by
    --> j : ℕ;  m : j < vol (List.map loc (List.range n))
    --> ⊢ Nm k (labs t) (bitSet R) (mask (Block (List.map loc (List.range n)) j) …) (e j)
    rw [vol_range] at m
    --> m : j < ∏ i ∈ range n, (loc i).num
    obtain ⟨x, y⟩ := mixed_radix (n := n) (d := fun i => a i + j / s i % w i) (c := fun i => gn (fgr g i)) fun i h =>
      (Nat.add_lt_of_lt_sub' (Nat.mod_lt _ (Nat.pos_of_ne_zero (prod_ne_zero_iff.1 m.ne_bot _ (mem_range.2 h))))).trans_le (rlast_le (l.trans_eq vol_shape))
    --> x : ∑ i ∈ range n, (a i + j / s i % w i) * ∏ k ∈ range i, gn (fgr g k) < ∏ k ∈ range n, gn (fgr g k)
    --> y : ∀ i < n, ((∑ i ∈ range n, (a i + j / s i % w i) * ∏ k ∈ range i, gn (fgr g k)) / ∏ k ∈ range i, gn (fgr g k)) % gn (fgr g i) = a i + j / s i % w i
    refine ((b.2 _ (x.trans_eq vol_shape.symm)).block ft.1 B).congr ?_
    --> ⊢ mask … … = mask (Block (shape f) B) (mask (Block (shape g) (∑ i ∈ range n, (a i + j / s i % w i) * ∏ k ∈ range i, gn (fgr g k))) (den c F t))
    rw [mask_mask, mask_mask]
    --> ⊢ mask (fun σ => Block (shape f) B σ ∧ Block (List.map loc (List.range n)) j σ) (den c F t) = mask (fun σ => Block (shape g) … σ ∧ Block (shape f) B σ) (den c F t)
    congr 1 with σ
    --> σ : ℕ → St
    --> ⊢ Block (shape f) B σ ∧ Block (List.map loc (List.range n)) j σ ↔ Block (shape g) (∑ i ∈ range n, (a i + j / s i % w i) * ∏ k ∈ range i, gn (fgr g k)) σ ∧ Block (shape f) B σ
    rw [and_comm, block_range, block_shape (f := g)]
    --> ⊢ (∀ i < n, (loc i).φ (σ (loc i).lab) = (loc i).off + (j / ∏ k ∈ range i, (loc k).num) % (loc i).num) ∧ Block (shape f) B σ ↔ (∀ i < fl g, tier (fgr g i) (σ (flab g i)) = fdig g … i) ∧ Block (shape f) B σ
    exact and_congr_left' (forall₂_congr fun i l => (y i l).symm.congr_right)
  have tot := tab.total fit hk
  --> tot : Nm k (labs t) (bitSet R) (mask (Block (shape f) B) (den c F t)) √(∑ i ∈ range (vol (List.map loc (List.range n))), e i ^ 2)
  rw [show vol _ = s n from vol_range] at tot
  --> tot : Nm k (labs t) (bitSet R) (mask (Block (shape f) B) (den c F t)) √(∑ i ∈ range (s n), e i ^ 2)
  split_ifs with o r
  --> o : s n = 1  ⊢ Nm k (labs t) (bitSet R) (mask (Block (shape f) B) (den c F t)) (e 0)
  · rwa [o, sum_range_one, Real.sqrt_sq (tab 0 (vol_range.trans o).ge).nonneg] at tot
  --> o : ¬s n = 1;  r : rule f = 22  ⊢ Nm k (labs t) (bitSet R) … (schur e (s (xa f 1)) … f B)
  · obtain ⟨rfl, le, rows⟩ := x r
    --> le : xa f 1 ≤ fl g;  rows : ∀ i < fl g, bit R (flab g i) = if i < xa f 1 then 1 else 0
    --> b : Bounded c F g t R 0 (Z.H p i g);  hk : 0 ≤ 12;  x : rule f = 22 → RSchur R 0 g (xa f 1)
    --> tab : Tab 0 (labs t) (bitSet R) (List.map loc (List.range n)) (mask (Block (shape f) B) (den c F t)) e
    --> tot : Nm 0 (labs t) (bitSet R) (mask (Block (shape f) B) (den c F t)) √(∑ i ∈ range (s n), e i ^ 2)
    --> ⊢ Nm 0 (labs t) (bitSet R) … …
    rw [← Nat.add_sub_of_le (b := n) le, List.range_add, List.map_append, List.map_map] at tab fit
    --> fit : Fits (List.map loc (List.range (xa f 1)) ++ List.map (loc ∘ fun x => xa f 1 + x) (List.range (n - xa f 1))) (labs t) …
    --> tab : Tab 0 (labs t) (bitSet R) (List.map loc (List.range (xa f 1)) ++ List.map (loc ∘ fun x => xa f 1 + x) (List.range (n - xa f 1))) … e
    have := schur_sound (f := f) (B := B) tab fit
    --> this : (∀ a ∈ List.map loc (List.range (xa f 1)), a.lab ∈ bitSet R) → (∀ a ∈ List.map (loc ∘ fun x => xa f 1 + x) (List.range (n - xa f 1)), a.lab ∉ bitSet R) → Nm 0 (labs t) (bitSet R) (mask (Block (shape f) B) (den c F t)) (schur e (vol (List.map loc (List.range (xa f 1)))) (vol (List.map (loc ∘ fun x => xa f 1 + x) (List.range (n - xa f 1)))) f B)
    simp only [vol_range, List.forall_mem_map, List.mem_range] at this
    --> this : (∀ j < xa f 1, (loc j).lab ∈ bitSet R) → (∀ j < n - xa f 1, ((loc ∘ fun x => xa f 1 + x) j).lab ∉ bitSet R) → Nm 0 (labs t) (bitSet R) … (schur e (∏ i ∈ range (xa f 1), (loc i).num) (∏ i ∈ range (n - xa f 1), ((loc ∘ fun x => xa f 1 + x) i).num) f B)
    have m i (l : i < n) : flab g i ∈ bitSet R ↔ i < xa f 1 := by simp [mem_bitSet, mem_bitSet.1 (ls i l), rows i l]
    exact this (fun i l => (m i (by omega)).2 l) fun i l => mt (m (xa f 1 + i) (by omega)).1 (by omega)
  --> o : ¬s n = 1;  r : ¬rule f = 22
  --> ⊢ Nm k (labs t) (bitSet R) (mask (Block (shape f) B) (den c F t)) √(∑ t ∈ range (s n), e t ^ 2)
  · exact tot

theorem IsCen.den (x : IsCen t a) : den c F t = centreOf F a (c F a) := by
  have e := x.labs
  --> e : ldiff (tp t) 0 (fpm a) 0 (nl (flay a)) = 0
  simp [ldiff] at e
  --> e : ∀ i < nl (flay a), pm (tp t) i = pm (fpm a) i
  rw [den_tb, perm_congr (π := tl t) (π' := pm (fpm a)) fun v m => e v (x.lay ▸ mem_range.1 (((termOK _).atom (.inr x.op)).2.2.labs ▸ m)), den_eq x.op, denote, x.val, centreOf, ← x.lay, tv]

theorem RFactor.sound (x : RFactor f t R k g g') (gv : Given c F f h) : Nm k (labs t) (bitSet R) (den c F t) (cbrt (h g 0 * h g' 0)) := by
  have m {g a} (y : HasMul f g t a) : Nm 12 (labs t ∆ labs a) ∅ (tmul (labs t) (labs a) (den c F t) (den c F a)) (h g 0) := by
    have := ((gv.uses y.prem).plain y.len).hs ∅
    --> this : Nm 12 (labs (fterm g)) ∅ (den c F (fterm g)) (h g 0)
    obtain e | e := y.eq <;> simp only [den_eq y.op, labs_mul y.op, denote, e] at this
    --> e : tx (fterm g) = t ∧ ty (fterm g) = a
    --> this : Nm 12 (labs t ∆ labs a) ∅ (tmul (labs t) (labs a) (den c F t) (den c F a)) (h g 0)
    exacts [this, by rwa [symmDiff_comm, tmul_comm]]
  have a := m x.x
  --> a : Nm 12 (labs t ∆ labs (tx t)) ∅ (tmul (labs t) (labs (tx t)) (den c F t) (den c F (tx t))) (h g 0)
  have b := m x.y
  --> b : Nm 12 (labs t ∆ labs (ty t)) ∅ (tmul (labs t) (labs (ty t)) (den c F t) (den c F (ty t))) (h g' 0)
  refine .rows ?_ fun v m => ((mdiff_sound x.rows v m).2 rfl).symm
  --> ⊢ Nm k (labs t) (bitSet (tm (tx t))) (den c F t) (cbrt (h g 0 * h g' 0))
  simp only [x.hk, den_eq x.op, denote, labs_mul x.op, symmDiff_symmDiff_cancel_right, symmDiff_symmDiff_self'] at a b ⊢
  --> a : Nm 12 (labs (ty t)) ∅ (tmul (labs (tx t) ∆ labs (ty t)) (labs (tx t)) (tmul (labs (tx t)) (labs (ty t)) (den c F (tx t)) (den c F (ty t))) (den c F (tx t))) (h g 0)
  --> b : Nm 12 (labs (tx t)) ∅ (tmul (labs (tx t) ∆ labs (ty t)) (labs (ty t)) (tmul (labs (tx t)) (labs (ty t)) (den c F (tx t)) (den c F (ty t))) (den c F (ty t))) (h g' 0)
  --> ⊢ Nm 8 (labs (tx t) ∆ labs (ty t)) (bitSet (tm (tx t))) (tmul (labs (tx t)) (labs (ty t)) (den c F (tx t)) (den c F (ty t))) (cbrt (h g 0 * h g' 0))
  refine .factor (den_dep _ _ _) (den_dep _ _ _) a b (by unfold cbrt; positivity) ?_
  --> ⊢ cbrt (h g 0 * h g' 0) ^ 3 = h g 0 * h g' 0
  unfold cbrt
  --> ⊢ (if h g 0 * h g' 0 = 0 then 0 else Real.exp (Real.log (h g 0 * h g' 0) / 3)) ^ 3 = h g 0 * h g' 0
  split_ifs with z
  --> z : h g 0 * h g' 0 = 0  ⊢ 0 ^ 3 = h g 0 * h g' 0
  exacts [by simp [z], by rw [← Real.exp_nat_mul, Nat.cast_ofNat, mul_div_cancel₀ _ three_ne_zero, Real.exp_log ((mul_nonneg a.nonneg b.nonneg).lt_of_ne' z)]]

theorem NormOK.fits (ok : NormOK f) (dyn : Z.NormDyn i F f) : Fits (Numerics.shape f) (labs (fpat f)) (den c F (fpat f)) :=
  have m i l := mem_bitSet.2 (ok.shape i l)
  fits_cells.2 ⟨m, fun _ z i l => sup_sound (dyn.supp i l) (m i l) z⟩

theorem norm_sound (ok : NormOK f) (gv' : Given c F f (Z.hats i)) (hF : F < nfr) (fr : Z.fr i = F) (k : 16 ≤ rule f) (k' : rule f < 32) (dyn : Z.NormDyn i F f)
    (eq : ∀ g, fst f ≤ g → g < f → ∀ B < count g, Z.H p i g B = Z.hats i g B) (fine : ∀ {g}, prem f g 2 = 1 → normOf F g (c F g) ≤ Z.vfine (Z.val i g))
    (cen : ∀ {g x}, prem f g 2 = 1 → normOf F g (c F g) ≤ x → Nm 12 (labs (fterm g)) ∅ (centreOf F g (c F g)) x)
    (old : ∀ {G g}, Z.NImport i F f G g → Bounded c G g (fterm g) (frows g) (fk g) (Z.fetch p G g)) (l : B < vol (shape f)) :
    Nm (fk f) (labs (fpat f)) (bitSet (frows f)) (mask (Block (shape f) B) (den c F (fpat f))) (Z.bound p i f B) := by
  have gv : Given c F f (Z.H p i) := fun g a b => (gv' g a b).congr (eq g a b)
  have ft := ok.fits (c := c) dyn
  --> ft : Fits (shape f) (labs (fpat f)) (den c F (fpat f))
  have like {g t R k} (x : Prem f g t R k) := gv.like x B l
  --> like : ∀ {g t R k : ℕ}, Prem f g t R k → Nm k (labs t) (bitSet R) (mask (Block (shape f) B) (den c F t)) (Z.H p i g B)
  unfold Job.bound
  generalize e : rule f = r at k k'
  --> r : ℕ;  e : rule f = r;  k : 16 ≤ r;  k' : r < 32  ⊢ (long)
  interval_cases r <;> simp +decide only [↓reduceIte, fr]
  --> e : rule f = 16;  k : 16 ≤ 16;  k' : 16 < 32
  --> ⊢ Nm (fk f) (labs (fpat f)) (bitSet (frows f)) … (min (Z.H p i (xa f 0) B) (Z.H p i (xa f 1) B))
  · exact min_rec' _ (like (ok.min e).1) (like (ok.min e).2)
  --> e : rule f = 17;  k : 16 ≤ 17;  k' : 17 < 32
  --> ⊢ Nm (fk f) (labs (fpat f)) (bitSet (frows f)) … (Z.H p i (xa f 0) B * bigc)
  · exact (((like (ok.big e)).big (fun _ m => mem_range.2 (mem_bitSet.1 m).1) card_St).hs _).mono ok.le
  --> e : rule f = 18;  k : 16 ≤ 18;  k' : 18 < 32
  --> ⊢ Nm (fk f) (labs (fpat f)) (bitSet (frows f)) … (Z.H p i (xa f 0) B)
  · have x := ok.perm e
    --> x : RPerm f (fpat f) (frows f) (fk f) (xa f 0) (xa f 1)
    rw [shape, cdiff_sound x.cells, ← x.len] at l ⊢
    --> l : B < vol (List.map (Axis.perm (pm (xa f 1))) (cells (xa f 0) 0 (fl (xa f 0))))
    --> ⊢ Nm (fk f) (labs (fpat f)) (bitSet (frows f)) (mask (Block (List.map (Axis.perm (pm (xa f 1))) (cells (xa f 0) 0 (fl (xa f 0)))) B) (den c F (fpat f))) (Z.H p i (xa f 0) B)
    rw [block_perm, x.perm.den]
    --> ⊢ Nm (fk f) (labs (fpat f)) (bitSet (frows f)) (mask (fun σ => Block (cells (xa f 0) 0 (fl (xa f 0))) B fun v => σ (pm (xa f 1) v)) (perm (⇑(pe (xa f 1))) (den c F (fterm (xa f 0))))) (Z.H p i (xa f 0) B)
    refine ((gv.uses x.prem).2 B (l.trans_eq vol_perm)).perm x.perm.labs fun v m => ?_
    --> v : ℕ;  m : v ∈ labs (fterm (xa f 0))
    --> ⊢ (pe (xa f 1)) v ∈ bitSet (frows f) ↔ v ∈ bitSet (frows (xa f 0))
    simp only [mem_bitSet] at m ⊢
    --> m : v < 48 ∧ bit (tm (fterm (xa f 0))) v = 1
    --> ⊢ (pe (xa f 1)) v < 48 ∧ bit (frows f) ((pe (xa f 1)) v) = 1 ↔ v < 48 ∧ bit (frows (xa f 0)) v = 1
    exact and_congr pm_lt (x.rows v m.1 m.2).congr_left
  --> e : rule f = 19;  k : 16 ≤ 19;  k' : 19 < 32
  --> ⊢ Nm (fk f) (labs (fpat f)) (bitSet (frows f)) … (Z.H p i (xa f 0) B + Z.H p i (xa f 1) B)
  · obtain ⟨k, x⟩ := ok.lin e
    --> k : top (fpat f) = 1 ∨ top (fpat f) = 2
    --> x : Prem f (xa f 0) (tx (fpat f)) (frows f) (fk f) ∧ Prem f (xa f 1) (ty (fpat f)) (frows f) (fk f)
    have x := x.imp like like
    --> x : Nm (fk f) (labs (tx (fpat f))) (bitSet (frows f)) (mask (Block (shape f) B) (den c F (tx (fpat f)))) (Z.H p i (xa f 0) B) ∧ Nm (fk f) (labs (ty (fpat f))) (bitSet (frows f)) (mask (Block (shape f) B) (den c F (ty (fpat f)))) (Z.H p i (xa f 1) B)
    simp only [labs_lin k] at x
    --> x : Nm (fk f) (labs (fpat f)) (bitSet (frows f)) … (Z.H p i (xa f 0) B) ∧ Nm (fk f) (labs (fpat f)) (bitSet (frows f)) … (Z.H p i (xa f 1) B)
    rcases k with k | k <;> [refine (x.1.add x.2).congr ?_; refine (x.1.sub x.2).congr ?_] <;> ext σ <;> by_cases b : Block (shape f) B σ <;> simp [mask, b, den_eq k, denote]
  --> e : rule f = 20;  k : 16 ≤ 20;  k' : 20 < 32
  --> ⊢ Nm (fk f) (labs (fpat f)) (bitSet (frows f)) … (Z.hmul p i (xa f 0) (xa f 1) (fsz (xa f 0) (xa f 2)) (fsz f (fl (xa f 0) - xa f 2)) B)
  · exact (ok.mul e).sound gv ok.le ft.1 B l
  --> e : rule f = 21;  k : 16 ≤ 21;  k' : 21 < 32
  --> ⊢ Nm (fk f) (labs (fpat f)) (bitSet (frows f)) … (Z.regrade p i f B (xa f 0))
  iterate 2 exact regrade_sound (gv.uses (ok.regrade (by omega))) ft ok.le ok.schur B l
  --> e : rule f = 23;  k : 16 ≤ 23;  k' : 23 < 32
  --> ⊢ Nm (fk f) (labs (fpat f)) (bitSet (frows f)) … √(Z.H p i (xa f 0) (B + fsz f (fl f) * B))
  · exact (ok.cstar e).sound gv (fun i l => (ok.shape i l).1) B l
  --> e : rule f = 24;  k : 16 ≤ 24;  k' : 24 < 32
  --> ⊢ Nm (fk f) (labs (fpat f)) (bitSet (frows f)) … (cbrt (Z.H p i (xa f 0) 0 * Z.H p i (xa f 1) 0))
  · exact ((ok.factor e).sound gv).block ft.1 B
  --> e : rule f = 25;  k : 16 ≤ 25;  k' : 25 < 32
  --> ⊢ Nm (fk f) (labs (fpat f)) (bitSet (frows f)) … √√√√√√(Z.H p i (xa f 0) B ^ xa f 2 * Z.H p i (xa f 1) B ^ (64 - xa f 2))
  · obtain ⟨x, y, _⟩ := ok.interp e
    --> x : Prem f (xa f 0) (fpat f) (frows f) (xa f 3);  y : Prem f (xa f 1) (fpat f) (frows f) (xa f 4)
    --> right✝ : xa f 2 ≤ 64 ∧ 64 * fk f ≤ xa f 2 * xa f 3 + (64 - xa f 2) * xa f 4
    have s {x : ℝ} (h : 0 ≤ x) n : √x ^ (2 * n) = x ^ n := by rw [pow_mul, Real.sq_sqrt h]
    have := (like x).nonneg; have := (like y).nonneg
    --> this✝ : 0 ≤ Z.H p i (xa f 0) B;  this : 0 ≤ Z.H p i (xa f 1) B
    refine ⟨(like x).dep, (like x).sch.interp (n := xa f 2) (m := 64 - xa f 2) (like y).sch ok.le (by rw [Nat.add_sub_of_le (by omega), mul_comm (xa f 3), mul_comm (xa f 4)]; omega) (by omega) (Real.sqrt_nonneg _) ?_⟩
    --> ⊢ … ^ (xa f 2 + (64 - xa f 2)) = Z.H p i (xa f 0) B ^ xa f 2 * Z.H p i (xa f 1) B ^ (64 - xa f 2)
    rw [Nat.add_sub_of_le (by omega), s _ 32, s _ 16, s _ 8, s _ 4, s _ 2, Real.sq_sqrt] <;> positivity
  --> e : rule f = 26;  k : 16 ≤ 26;  k' : 26 < 32
  --> ⊢ Nm (fk f) (labs (fpat f)) (bitSet (frows f)) (mask (Block (shape f) B) (den c F (fpat f))) 0
  · exact ((Nm.zero ok.le).congr (by simp [den_eq (ok.zero e).1, denote, ok.zero e])).block ft.1 B
  --> e : rule f = 27;  k : 16 ≤ 27;  k' : 27 < 32
  --> ⊢ Nm (fk f) (labs (fpat f)) (bitSet (frows f)) … ↑(if fl f = 2 ∧ fgr f 0 = fgr f 1 ∧ fdig f B 0 ≠ fdig f B 1 then 0 else 1)
  · obtain ⟨k, x, y⟩ := ok.id e
    --> k : top (fpat f) = 5;  x : fk f = 0;  y : frows f = 1
    have ls := ((termOK _).id k).labs
    --> ls : labs (fpat f) = range 2
    split_ifs with z
    --> z : fl f = 2 ∧ fgr f 0 = fgr f 1 ∧ fdig f B 0 ≠ fdig f B 1
    --> ⊢ Nm (fk f) (labs (fpat f)) (bitSet (frows f)) (mask (Block (shape f) B) (den c F (fpat f))) ↑0
    · refine Nat.cast_zero (R := ℝ) ▸ (Nm.zero ok.le).congr (funext fun σ => by_contra fun n => z.2.2 ?_)
      --> σ : ℕ → St;  n : ¬mask (Block (shape f) B) (den c F (fpat f)) σ = 0 σ  ⊢ fdig f B 0 = fdig f B 1
      obtain ⟨a, b⟩ := mask_ne.1 n
      --> a : Block (shape f) B σ;  b : den c F (fpat f) σ ≠ 0
      have m i (l : i < fl f) : σ (flab f i) = σ 1 := by
        have := (fits_cells.1 ft).1 i l
        --> this : flab f i ∈ labs (fpat f)
        simp [den_eq k, denote, ident, ls] at b this
        --> b : σ 0 = σ 1 ∧ Gr (ex F (tx (fpat f))) (σ 0).shell;  this : flab f i ≤ 1
        interval_cases flab f i <;> simp only [b]
      simp +decide only [← block_shape.1 a, z.1, z.2.1, m 0 (by omega), m 1 (by omega)]
    --> z : ¬(fl f = 2 ∧ fgr f 0 = fgr f 1 ∧ fdig f B 0 ≠ fdig f B 1)
    --> ⊢ Nm (fk f) (labs (fpat f)) (bitSet (frows f)) (mask (Block (shape f) B) (den c F (fpat f))) ↑1
    refine .block ?_ ft.1 B
    --> ⊢ Nm (fk f) (labs (fpat f)) (bitSet (frows f)) (den c F (fpat f)) ↑1
    rw [x, y, bitSet_one, ls, Nm.mat2_iff (ls ▸ den_dep _ _ _), den_eq k, Nat.cast_one]
    --> ⊢ OpLe (mat2 (denote c F (fpat f) (den c F (tx (fpat f))) (den c F (ty (fpat f))) (if ex F (tx (fpat f)) < F ∧ tm (ex F (ty (fpat f))) = tm (fpat f) then den (if tk (fpat f) ≤ nfr then 0 else c) (ex F (tx (fpat f))) (ex F (ty (fpat f))) else 0) 5)) 1
    classical exact Sch.op_iff.1 (((Sch.op_iff.2 .one).mask fun x : St => Gr (ex F (tx (fpat f))) x.shell).congr (by simp [mat2, mat, denote, ident, ov, Matrix.one_apply, ← ite_and, and_comm]))
  --> e : rule f = 28;  k : 16 ≤ 28;  k' : 28 < 32
  --> ⊢ Nm (fk f) (labs (fpat f)) (bitSet (frows f)) … (Z.H p i (xa f 0) 0 + if xa f 1 = 0 then Z.H p i (xa f 0) 1 else if xa f 1 = 1 then Z.vfine (Z.val i (xa f 0)) else 0)
  · have p := ok.ball e
    --> eq : ∀ (g : ℕ), fst f ≤ g → g < f → ∀ B < count g, Z.H p✝ i g B = Z.hats i g B
    --> old : ∀ {G g : ℕ}, Z.NImport i F f G g → Bounded c G g (fterm g) (frows g) (fk g) (Z.fetch p✝ G g)
    --> gv : Given c F f (Z.H p✝ i)
    --> like : ∀ {g t R k : ℕ}, Prem f g t R k → Nm k (labs t) (bitSet R) … (Z.H p✝ i g B)
    --> p : prem f (xa f 0) 2 = 1
    --> ⊢ Nm (fk f) (labs (fpat f)) (bitSet (frows f)) … (Z.H p✝ i (xa f 0) 0 + if xa f 1 = 0 then Z.H p✝ i (xa f 0) 1 else …)
    obtain ⟨a, b⟩ := gv.ball p
    --> a : Nm 12 (labs (fterm (xa f 0))) ∅ (den c F (fterm (xa f 0)) - centreOf F (xa f 0) (c F (xa f 0))) (Z.H p✝ i (xa f 0) 0)
    --> b : normOf F (xa f 0) (c F (xa f 0)) ≤ Z.H p✝ i (xa f 0) 1
    refine .block (.mono (.hs (R := ∅) ?_ _) ok.le) ft.1 B
    --> ⊢ Nm 12 (labs (fpat f)) ∅ (den c F (fpat f)) …
    split_ifs
    --> h✝ : xa f 1 = 0
    --> ⊢ Nm 12 (labs (fpat f)) ∅ (den c F (fpat f)) (Z.H p✝ i (xa f 0) 0 + Z.H p✝ i (xa f 0) 1)
    · simpa only [sub_add_cancel, ok.hs ⟨e, by omega⟩] using a.add (cen p b)
    --> h✝¹ : ¬xa f 1 = 0;  h✝ : xa f 1 = 1
    --> ⊢ Nm 12 (labs (fpat f)) ∅ (den c F (fpat f)) (Z.H p✝ i (xa f 0) 0 + Z.vfine (Z.val i (xa f 0)))
    · simpa only [sub_add_cancel, ok.hs ⟨e, by omega⟩] using a.add (cen p (fine p))
    --> h✝¹ : ¬xa f 1 = 0;  h✝ : ¬xa f 1 = 1
    --> ⊢ Nm 12 (labs (fpat f)) ∅ (den c F (fpat f)) (Z.H p✝ i (xa f 0) 0 + 0)
    obtain ⟨k, x, y⟩ := ok.err ⟨e, by omega⟩
    --> k : top (fpat f) = 2;  x : tx (fpat f) = fterm (xa f 0);  y : IsCen (ty (fpat f)) (xa f 0)
    rwa [add_zero, ← (labs_lin (.inr k)).1, den_eq k, x, y.den]
  --> e : rule f = 29;  k : 16 ≤ 29;  k' : 29 < 32
  --> ⊢ Nm (fk f) (labs (fpat f)) (bitSet (frows f)) … (Z.fetch p (ex F (xa f 0)) (ex F (xa f 1)) B)
  · have x := dyn.imp e
    --> x : Z.NImport i F f (ex F (xa f 0)) (ex F (xa f 1))
    have s := same_sound x.term hF (x.early.frame.trans hF) c
    --> s : tm (fpat f) = tm (fterm (ex F (xa f 1))) ∧ den c F (fpat f) = den c (ex F (xa f 0)) (fterm (ex F (xa f 1)))
    simp only [shape_eq x.len x.cells, labs, s] at l ⊢
    --> l : B < vol (shape (ex F (xa f 1)))
    --> ⊢ Nm (fk f) (bitSet (tm (fterm (ex F (xa f 1))))) (bitSet (frows f)) (mask (Block (shape (ex F (xa f 1))) B) (den c (ex F (xa f 0)) (fterm (ex F (xa f 1))))) …
    have := (old x).2 B l
    --> this : Nm (fk (ex F (xa f 1))) (labs (fterm (ex F (xa f 1)))) (bitSet (frows (ex F (xa f 1)))) (mask (Block (shape (ex F (xa f 1))) B) (den c (ex F (xa f 0)) (fterm (ex F (xa f 1))))) (Z.fetch p (ex F (xa f 0)) (ex F (xa f 1)) B)
    obtain k | k := x.norm
    --> k : fk (ex F (xa f 1)) = 12
    exacts [((k ▸ this).hs _).mono ok.le, by rwa [k.1, k.2]]
  --> e : rule f = 30;  k : 16 ≤ 30;  k' : 30 < 32
  --> ⊢ Nm (fk f) (labs (fpat f)) (bitSet (frows f)) … (claim (ex F (xa f 1) + B))
  · exact (gv'.like (ok.claim e) B l).le (dyn.claim e B (l.trans_eq vol_shape))
  --> e : rule f = 31;  k : 16 ≤ 31;  k' : 31 < 32
  --> ⊢ Nm (fk f) (labs (fpat f)) (bitSet (frows f)) … (Z.H p i (xa f 0) 0 / (1 - Z.H p i (xa f 0) 0))
  · obtain ⟨x, k, r⟩ := ok.neu e
    --> x : IsNeu f (fpat f) (xa f 0);  k : fk f = 0;  r : frows f = 1
    have ls := ((termOK _).neu x.op).1.labs
    --> ls : labs (fpat f) = range 2
    have ⟨a, b, w⟩ := of_ite (of_ite x.prem).1
    --> a : fst f ≤ xa f 0;  b : xa f 0 < f;  w : rule (xa f 0) / 16 = 1
    refine .block ?_ ft.1 B
    --> ⊢ Nm (fk f) (labs (fpat f)) (bitSet (frows f)) (den c F (fpat f)) …
    rw [k, r, bitSet_one, ls, Nm.mat2_iff (ls ▸ den_dep _ _ _), den_eq x.op]
    --> ⊢ OpLe (mat2 (denote c F (fpat f) (den c F (tx (fpat f))) (den c F (ty (fpat f))) (if ex F (tx (fpat f)) < F ∧ tm (ex F (ty (fpat f))) = tm (fpat f) then den (if tk (fpat f) ≤ nfr then 0 else c) (ex F (tx (fpat f))) (ex F (ty (fpat f))) else 0) 9)) …
    exact ((gv.neu x).neumann ((eq _ a b 0 (by simp [count, w, x.len, fsz])).trans_lt (dyn.neu e))).2

end
end Numerics

end

section -- K.Ball


/-! The rules for balls, and the induction over all facts. -/
namespace Numerics
open Finset Kag
noncomputable section
variable [Checked] {Z : Job} {a b f g i j k n p q r s t x y A B F G V : ℕ} {X Y : Space St} {d d' : ℕ → ℕ → ℝ} {u v : ℝ}

attribute [local irreducible] Space.atom Space.norm pm
theorem ldiff_sound (h : ldiff p a q b n = 0) : ∀ i < n, pm p (a + i) = pm q (b + i) := by simpa [ldiff] using h
theorem BallOK.centre (o : BallOK f) {π : ℕ → ℕ} (h : ∀ i < nl (flay f), pm (fpm f) i = π i) : centreOf F f d = Kag.perm π (atomAt F (flay f) d) :=
  funext fun σ => atomAt_dep o.lay.1 o.lay.2.1 fun v m => congrArg σ (h v (mem_range.1 m))
theorem Like.perm (l : Like f a p) (o : BallOK f) : centreOf F f d = perm (pe p) (centreOf F a d) := by rw [o.centre l.labs, l.lay]; ext; /-> x✝ : ℕ → St  ⊢ Kag.perm (fun i => pm p (pm (fpm a) i)) (atomAt F (flay a) d) x✝ = Kag.perm (⇑(pe p)) (centreOf F a d) x✝ -/ simp only [centreOf, Kag.perm, pe, Equiv.coe_fn_mk]
theorem Like.same (l : Like f a npm) (o : BallOK f) : centreOf F a d = centreOf F f d := by rw [o.centre l.labs, l.lay]; /-> ⊢ centreOf F a d = Kag.perm (fun i => pm npm (pm (fpm a) i)) (atomAt F (flay a) d) -/ simp only [pm_npm, centreOf]
theorem Like.sp (l : Like f a p) : bc a = bc f ∧ br a = br f := by simp only [bc, br, l.lay, and_self]

def quad (F c r : ℕ) : Quad St := fun i => space F (fac c r i)
theorem quad_off (x : Wrap a s) (y : Wrap b t) (i : Fin 4) : (quad F a b i).n = nl (fac a b i) ∧ (quad F a b).off i = foff a b i := by
  fin_cases i <;> simp [quad, Quad.off, Quad.col, fac, foff, sel, ← space_node x.lt x.kind, space_n, x.lt, kids_lt x.lt x.kind, kids_lt y.lt y.kind]

def In (F f : ℕ) : Prop := ff F ≤ f ∧ f < fe F
theorem ho_lt (h : g < f) (l : f ≤ nf) : ho g + count g ≤ ho f := by
  induction f, h using Nat.le_induction with
  --> l : g.succ ≤ nf  ⊢ ho g + count g ≤ ho g.succ
  | base => exact (facts.facts g l).off.ge
  --> hmn✝ : g.succ ≤ f;  ih : f ≤ nf → ho g + count g ≤ ho f;  l : f + 1 ≤ nf
  --> ⊢ ho g + count g ≤ ho (f + 1)
  | succ f _ ih => exact (facts.facts f l).off ▸ le_add_right (ih (by omega))
theorem ho_le (h : g ≤ f) (l : f ≤ nf) : ho g ≤ ho f := h.eq_or_lt.elim (· ▸ le_rfl) fun h => le_of_add_le_left (ho_lt h l)

namespace Job

theorem Ball.norm (b : Z.Ball V X Y) : X.norm Y d = √(∑ j ∈ range (Z.vn V), ↑(2 * j + 1) * ∑ i ∈ range (Z.vsz V j), d j i ^ 2) := by
  rw [sum_upto b.le fun _ _ h => by simp [Nat.eq_zero_of_not_pos (mt lt_vn h)]]
  --> ⊢ X.norm Y d = √(∑ i ∈ range 16, ↑(2 * i + 1) * ∑ i_1 ∈ range (Z.vsz V i), d i i_1 ^ 2)
  simp [Space.norm, b.size]
theorem norm_scale (h : 0 ≤ u) : X.norm Y (d · · * u) = X.norm Y d * u := by
  simp only [Space.norm, mul_pow, ← sum_mul, ← mul_assoc, Real.sqrt_mul' _ (sq_nonneg u), Real.sqrt_sq h]
theorem Ball.fine (b : Z.Ball V X Y) : X.norm Y (Z.cen V) = Z.vfine V := (norm_scale sc_pos.le).trans (congrArg (· * _) b.norm)
theorem Ball.round (b : Z.Ball V X Y) : X.norm Y (fun _ _ => Z.slack V) = Z.vround V := by
  have := @sc_pos (Z.ve V); have := @ulp_pos (Z.vw V - 1)
  --> this✝ : 0 < sc (Z.ve V);  this : 0 < ulp (Z.vw V - 1)
  rw [← one_mul (Z.slack V), slack, norm_scale (by positivity), b.norm, vround, ← mul_assoc]
  --> ⊢ √(∑ j ∈ range (Z.vn V), ↑(2 * j + 1) * ∑ i ∈ range (Z.vsz V j), 1 ^ 2) * (↑(Z.vu V) * ulp (Z.vw V - 1) * 0.501953125) * sc (Z.ve V) = √↑(∑ j ∈ range (Z.vn V), (2 * j + 1) * Z.vsz V j) * (↑(Z.vu V) * ulp (Z.vw V - 1) * 0.501953125) * sc (Z.ve V)
  simp
theorem norm_mono (h : ∀ j, ∀ i < X.mu j * Y.mu j, |d j i| ≤ d' j i) : X.norm Y d ≤ X.norm Y d' :=
  (Space.norm_le zero_le_one fun j _ => by simpa using h j).trans_eq (one_mul _)

theorem Shared.cen (s : Z.Shared V A) : Z.cen V = Z.cen A := by unfold Job.cen word; /-> ⊢ (fun j i => (num (Z.vw V) fun k => Z.mem (Z.sad (Z.vseg V + j) + k * Z.sst (Z.vseg V) + i)) * sc (Z.ve V)) = fun j i => (num (Z.vw A) fun k => Z.mem (Z.sad (Z.vseg A + j) + k * Z.sst (Z.vseg A) + i)) * sc (Z.ve A) -/ rw [s.seg, s.words, s.ea]
theorem Shared.stored (s : Z.Shared V A) (x : Z.Ball V X Y) (y : Z.Ball A X Y) (h : Z.Stored A) : Z.Stored V := by
  simpa only [Stored, Words, word, s.seg, s.words, x.size, y.size] using h

structure IsBall (Z : Job) (i F f : ℕ) : Prop where
  ok : BallOK f
  dyn : Z.BallDyn i F f
  ball : Z.Ball (Z.val i f) (space F (bc f)) (space F (br f))
  maps : Maps (pe (fpm f)) (range ((space F (bc f)).n + (space F (br f)).n)) (labs (fterm f))

theorem IsBall.nm (x : Z.IsBall i F f) (h : normOf F f d ≤ u) : Nm 12 (labs (fterm f)) ∅ (centreOf F f d) u := by
  exact (Space.atom_hs (R := ∅).2 h).perm (R' := ∅) x.maps (by simp)
theorem IsBall.near {T} (x : Z.IsBall i F f) (h : Nm 12 (labs (fterm f)) ∅ (T - centreOf F f d) u) (e : normOf F f (d' - d) ≤ v) : Nm 12 (labs (fterm f)) ∅ (T - centreOf F f d') (u + v) :=
  (h.sub (x.nm e)).congr (by ext; /-> x✝ : ℕ → St  ⊢ (T - centreOf F f d') x✝ = (T - centreOf F f d - centreOf F f (d' - d)) x✝ -/ simp [centreOf, atomAt, Space.atom_sub, perm])
theorem IsBall.made (x : Z.IsBall i F f) (z : Z.Run) (e : rule f - 32 = k) (l : n < (space F (bc f)).mu j * (space F (br f)).mu j) (h : k < 6 := by omega) : Z.Made (Z.val i f) k j n := by
  subst e
  --> h : rule f - 32 < 6  ⊢ Z.Made (Z.val i f) (rule f - 32) j n
  rw [← x.ball.size] at l
  --> l : n < Z.vsz (Z.val i f) j
  exact (x.dyn.segs h j (lt_vn l)).made z h x.dyn.words l

theorem IsBall.own (x : Z.IsBall i F f) (z : Z.Run) (h : rule f - 32 < 6) : Z.Stored (Z.val i f) ∧ normOf F f (Z.cen (Z.val i f)) ≤ Z.vnorm (Z.val i f) := by
  have s : Z.Stored (Z.val i f) := fun j n l k m => ((x.made z rfl (l.trans_eq x.ball.size)).eq k m).1
  refine ⟨s, x.ball.fine.trans_le (mul_le_mul_of_nonneg_right (Real.sqrt_le_sqrt ?_) sc_pos.le)⟩
  --> ⊢ ∑ j ∈ range (Z.vn (Z.val i f)), ↑(2 * j + 1) * ∑ i_1 ∈ range (Z.vsz (Z.val i f) j), Z.ent (Z.vseg (Z.val i f)) (Z.vw (Z.val i f)) j i_1 ^ 2 ≤ ↑(∑ j ∈ range (Z.vn (Z.val i f)), (2 * j + 1) * ∑ q ∈ range ((Z.vsz (Z.val i f) j + 15) / 16), Z.csq (Z.sad (Z.vseg (Z.val i f) + j) / 16 + q)) * 131200 * ulp 0
  rw [Nat.cast_sum, sum_mul, sum_mul]
  --> ⊢ … ≤ ∑ i_1 ∈ range (Z.vn (Z.val i f)), ↑((2 * i_1 + 1) * ∑ q ∈ range ((Z.vsz (Z.val i f) i_1 + 15) / 16), Z.csq (Z.sad (Z.vseg (Z.val i f) + i_1) / 16 + q)) * 131200 * ulp 0
  exact sum_le_sum fun j l => (mul_le_mul_of_nonneg_left ((x.dyn.segs h j (mem_range.1 l)).norm z x.dyn.words s) (Nat.cast_nonneg _)).trans_eq (by simp only [Nat.cast_mul, mul_assoc])

abbrev cens (Z : Job) (F f : ℕ) := Z.cen (Z.val (jloc Z.J F) f)
def Good (Z : Job) (F f : ℕ) : Prop := Holds Z.cens F f (Z.hats (jloc Z.J F) f) ∧ (rule f / 16 = 2 → Z.Stored (Z.val (jloc Z.J F) f))

namespace FrameOK
variable (o : Z.FrameOK (jloc Z.J F) F) (z : Z.Run)
include o

theorem fact (m : In F f) : FactOK f ∧ fst f = ff F ∧ (6 < rule f → Z.FactDyn (jloc Z.J F) F f) :=
  ⟨Kag.facts.facts f (m.2.trans_le o.lt.2.1), Nat.add_sub_of_le m.1 ▸ o.facts _ (Nat.sub_lt_sub_right m.1 m.2)⟩

theorem isBall (m : In F f) (k : rule f / 16 = 2) : Z.IsBall (jloc Z.J F) F f := by
  have ok := (o.fact m).1.ball k
  --> ok : BallOK f
  have d := ((o.fact m).2.2 (by omega)).ball k
  --> d : Z.BallDyn (jloc Z.J F) F f
  have c := d.c.2 ▸ o.lay d.c.1
  --> c : Z.Lay (Z.vc (Z.val (jloc Z.J F) f)) (space F (bc f))
  refine ⟨ok, d, ⟨c.mu, d.r.2 ▸ (o.lay d.r.1).mu, min_le_of_left_le c.le, d.words⟩, fun v => ?_⟩
  --> v : ℕ  ⊢ (pe (fpm f)) v ∈ labs (fterm f) ↔ v ∈ range ((space F (bc f)).n + (space F (br f)).n)
  have : tm (fterm f) = tm (fpat f) := by
    obtain e | ⟨p, e⟩ := of_ite ok.eq
    --> e : fterm f = fpat f
    · rw [e]
    --> p : prem f (feq f) 0 = 1
    --> e : fterm (feq f) = fterm f ∧ fpat (feq f) = fpat f ∨ fterm (feq f) = fpat f ∧ fpat (feq f) = fterm f
    have ⟨_, l, k⟩ := of_ite p
    --> left✝ : fst f ≤ feq f;  l : feq f < f;  k : rule (feq f) / 16 = 0
    have := ((Kag.facts.facts _ ((l.trans m.2).trans_le o.lt.2.1)).eq k).sig
    --> this : tm (fterm (feq f)) = tm (fpat (feq f))
    rcases e with e | e <;> rw [← e.1, ← e.2, this]
  change pm _ _ ∈ _ ↔ _
  --> ⊢ pm (fpm f) v ∈ labs (fterm f) ↔ v ∈ range ((space F (bc f)).n + (space F (br f)).n)
  rw [mem_bitSet, this, pm_lt, mem_range, bc, br, kids_n ok.lay.1 ok.lay.2.1, ← has]
  --> ⊢ v < 48 ∧ has (fpat f) (pm (fpm f) v) = 1 ↔ v < nl (flay f)
  have := ok.lay; have := ok.labs v
  --> this✝ : flay f < nsp ∧ sk (flay f) = 2 ∧ nl (flay f) ≤ 48
  --> this : v < 48 → has (fpat f) (pm (fpm f) v) = if v < nl (flay f) then 1 else 0
  split_ifs at this <;> omega

include z

theorem gather (x : Z.IsBall (jloc Z.J F) F f) (y : Z.IsBall (jloc Z.J F) F (xa f 0)) (s : Z.Stored (Z.val (jloc Z.J F) (xa f 0))) (e : rule f - 32 = 3) (h : normOf F (xa f 0) (Z.cens F (xa f 0)) ≤ u) :
    ∃ d, centreOf F (xa f 0) (Z.cens F (xa f 0)) = centreOf F f d ∧ normOf F f (Z.cens F f - d) ≤ ↑(4 * Z.vn (Z.val (jloc Z.J F) f)) * ulp (Z.vw (Z.val (jloc Z.J F) f) - 1) * u + Z.vround (Z.val (jloc Z.J F) f) := by
  have g := (x.ok.gather e).2
  --> g : BGather f (xa f 0) (xa f 1) (xa f 2) (xa f 3) (xa f 4) (xa f 5)
  obtain ⟨π, hq⟩ : ∃ π : Equiv.Perm (Fin 4), ∀ i : Fin 4, pd (xa f 1) i = π i :=
    ⟨.ofBijective (fun i => ⟨pd (xa f 1) i, Nat.mod_lt _ four_pos⟩) (Finite.injective_iff_bijective.1 (.of_lt_imp_ne fun a b l e => Kag.facts.pds _ g.hq b b.2 a l (Fin.mk.inj e).symm)), fun _ => rfl⟩
  have fs (i : Fin 4) := hq i ▸ g.facs i i.2
  --> fs : ∀ (i : Fin 4), fac (xa f 4) (xa f 5) ↑i = fac (xa f 2) (xa f 3) ↑(π i)
  have qs : quad F (xa f 2) (xa f 3) ∘ π = quad F (xa f 4) (xa f 5) := funext fun i => congrArg _ (fs i).symm
  have v := x.dyn.views e
  --> v : ∀ k < 4, Mine F (xa f (k + 2))
  have ⟨n0, e0⟩ := o.wrap (v 0 (by simp)) g.w0
  --> n0 : Z.Node (Z.ls (jloc Z.J F) (xa f (0 + 2))) (Z.ls (jloc Z.J F) (sx (xa f (0 + 2)))) (Z.ls (jloc Z.J F) (sy (xa f (0 + 2)))) (space F (sx (xa f (0 + 2)))) (space F (sy (xa f (0 + 2))))
  --> e0 : space F (bc f) = (space F (sx (xa f (0 + 2)))).node (space F (sy (xa f (0 + 2))))
  have ⟨n1, e1⟩ := o.wrap (v 1 (by simp)) g.w1
  --> n1 : Z.Node (Z.ls (jloc Z.J F) (xa f (1 + 2))) (Z.ls (jloc Z.J F) (sx (xa f (1 + 2)))) (Z.ls (jloc Z.J F) (sy (xa f (1 + 2)))) (space F (sx (xa f (1 + 2)))) (space F (sy (xa f (1 + 2))))
  --> e1 : space F (br f) = (space F (sx (xa f (1 + 2)))).node (space F (sy (xa f (1 + 2))))
  have ⟨n2, e2⟩ := o.wrap (v 2 (by simp)) g.w2
  --> n2 : Z.Node (Z.ls (jloc Z.J F) (xa f (2 + 2))) (Z.ls (jloc Z.J F) (sx (xa f (2 + 2)))) (Z.ls (jloc Z.J F) (sy (xa f (2 + 2)))) (space F (sx (xa f (2 + 2)))) (space F (sy (xa f (2 + 2))))
  --> e2 : space F (bc (xa f 0)) = (space F (sx (xa f (2 + 2)))).node (space F (sy (xa f (2 + 2))))
  have ⟨n3, e3⟩ := o.wrap (v 3 (by simp)) g.w3
  --> n3 : Z.Node (Z.ls (jloc Z.J F) (xa f (3 + 2))) (Z.ls (jloc Z.J F) (sx (xa f (3 + 2)))) (Z.ls (jloc Z.J F) (sy (xa f (3 + 2)))) (space F (sx (xa f (3 + 2)))) (space F (sy (xa f (3 + 2))))
  --> e3 : space F (br (xa f 0)) = (space F (sx (xa f (3 + 2)))).node (space F (sy (xa f (3 + 2))))
  replace e2 := e2.trans (congrArg Quad.col qs).symm
  --> e2 : space F (bc (xa f 0)) = Quad.col (quad F (xa f 2) (xa f 3) ∘ ⇑π)
  replace e3 := e3.trans (congrArg Quad.row qs).symm
  --> e3 : space F (br (xa f 0)) = Quad.row (quad F (xa f 2) (xa f 3) ∘ ⇑π)
  refine ⟨(quad F (xa f 2) (xa f 3)).gather π (fun p => coef (xa f 1) (p 0).1 (p 1).1 (p 2).1 (p 3).1) (Z.cens F (xa f 0)), funext fun σ => ?_, ?_⟩
  --> σ : ℕ → St
  --> ⊢ centreOf F (xa f 0) (Z.cens F (xa f 0)) σ = centreOf F f ((quad F (xa f 2) (xa f 3)).gather π (fun p => coef (xa f 1) (p 0).1 (p 1).1 (p 2).1 (p 3).1) (Z.cens F (xa f 0))) σ
  on_goal 1 =>
    simp only [centreOf, perm, atomAt, ← bc.eq_1, ← br.eq_1, e0, e1, e2, e3]
    --> ⊢ ((Quad.col (quad F (xa f 2) (xa f 3) ∘ ⇑π)).atom (Quad.row (quad F (xa f 2) (xa f 3) ∘ ⇑π)) (Z.cens F (xa f 0)) fun v => σ (pm (fpm (xa f 0)) v)) = ((space F (sx (xa f (0 + 2)))).node (space F (sy (xa f (0 + 2))))).atom ((space F (sx (xa f (1 + 2)))).node (space F (sy (xa f (1 + 2))))) … fun v => σ (pm (fpm f) v)
    refine Quad.atom_gather (fun p m => ?_) hq fun i v l => congrArg σ ?_
  --> p : Fin 4 → ℕ × ℕ;  m : p ∈ (quad F (xa f 2) (xa f 3)).all  ⊢ (p 0).1 + (p 1).1 < 16
  · simp only [Quad.all, Fintype.mem_piFinset, Space.mem_all] at m
    --> m : ∀ (a : Fin 4), (p a).2 < (quad F (xa f 2) (xa f 3) a).mu (p a).1
    exact (n0.lt (p := (p 0, p 1)) ((Space.mem_pairs ..).2 ⟨m 0, m 1, by dsimp only; omega⟩)).trans_le n0.le
  --> i : Fin 4;  v : ℕ;  l : v < (quad F (xa f 2) (xa f 3) (π i)).n
  --> ⊢ pm (fpm (xa f 0)) (Quad.off (quad F (xa f 2) (xa f 3) ∘ ⇑π) i + v) = pm (fpm f) ((quad F (xa f 2) (xa f 3)).off (π i) + v)
  · rw [qs, (quad_off g.w0 g.w1 _).2, (quad_off g.w2 g.w3 _).2, ← hq]
    --> ⊢ pm (fpm (xa f 0)) (foff (xa f 4) (xa f 5) ↑i + v) = pm (fpm f) (foff (xa f 2) (xa f 3) (pd (xa f 1) ↑i) + v)
    exact ldiff_sound (g.labs i i.2) v (fs i ▸ l.trans_eq (quad_off g.w0 g.w1 _).1)
  --> ⊢ normOf F f (Z.cens F f - (quad F (xa f 2) (xa f 3)).gather π (fun p => coef (xa f 1) (p 0).1 (p 1).1 (p 2).1 (p 3).1) (Z.cens F (xa f 0))) ≤ …
  have bv := x.ball; have ba := y.ball
  --> bv : Z.Ball (Z.val (jloc Z.J F) f) (space F (bc f)) (space F (br f))
  --> ba : Z.Ball (Z.val (jloc Z.J F) (xa f 0)) (space F (bc (xa f 0))) (space F (br (xa f 0)))
  simp only [normOf, e0, e1, e2, e3] at h bv ba ⊢
  --> h : (Quad.col (quad F (xa f 2) (xa f 3) ∘ ⇑π)).norm (Quad.row (quad F (xa f 2) (xa f 3) ∘ ⇑π)) (Z.cens F (xa f 0)) ≤ u
  --> bv : Z.Ball (Z.val (jloc Z.J F) f) ((space F (sx (xa f (0 + 2)))).node (space F (sy (xa f (0 + 2))))) ((space F (sx (xa f (1 + 2)))).node (space F (sy (xa f (1 + 2)))))
  --> ba : Z.Ball (Z.val (jloc Z.J F) (xa f 0)) (Quad.col (quad F (xa f 2) (xa f 3) ∘ ⇑π)) (Quad.row (quad F (xa f 2) (xa f 3) ∘ ⇑π))
  --> ⊢ ((space F (sx (xa f (0 + 2)))).node (space F (sy (xa f (0 + 2))))).norm ((space F (sx (xa f (1 + 2)))).node (space F (sy (xa f (1 + 2))))) … ≤ …
  have k j n l := Made.gather (j := j) (i := n) (X := quad F (xa f 2) (xa f 3)) (L := fun k => Z.ls (jloc Z.J F) (fac (xa f 2) (xa f 3) k)) (x.made z e (by rw [e0, e1]; exact l)) l (x.dyn.gather e) g.hq hq bv
    ba s n0 n1 (by simp only [quad, ← fs]; exact n2) (by simp only [quad, ← fs]; /-> j n : ℕ;  l : n < (quad F (xa f 2) (xa f 3)).col.mu j * (quad F (xa f 2) (xa f 3)).row.mu j  ⊢ Z.Node (Z.ls (jloc Z.J F) (xa f 5)) (Z.ls (jloc Z.J F) (fac (xa f 4) (xa f 5) ↑2)) (Z.ls (jloc Z.J F) (fac (xa f 4) (xa f 5) ↑3)) (space F (fac (xa f 4) (xa f 5) ↑2)) (space F (fac (xa f 4) (xa f 5) ↑3)) -/ exact n3)
  refine le_trans (norm_mono k) (le_trans (Space.norm_add (a := fun _ _ => _ * _) (b := fun _ _ => _)) (add_le_add ?_ bv.round.le))
  --> ⊢ (… … fun x x_1 => … * (quad F (xa f 2) (xa f 3)).gather π 1 (fun x1 x2 => |Z.cen (Z.val (jloc Z.J F) (xa f 0)) x1 x2|) x x_1) ≤ ↑(4 * Z.vn (Z.val (jloc Z.J F) f)) * ulp (Z.vw (Z.val (jloc Z.J F) f) - 1) * u
  have := (@ulp_pos (Z.vw (Z.val (jloc Z.J F) f) - 1)).le
  --> this : 0 ≤ ulp (Z.vw (Z.val (jloc Z.J F) f) - 1)
  grw [mul_comm _ (ulp _), mul_assoc, ← h, Nat.cast_mul, Nat.cast_ofNat, ← (quad F (xa f 2) (xa f 3)).norm_gather (n := Z.vn (Z.val (jloc Z.J F) f)) fun j l => lt_vn (l.trans_eq bv.size.symm)]
  --> ⊢ … ≤ … * (quad F (xa f 2) (xa f 3)).col.norm (quad F (xa f 2) (xa f 3)).row ((quad F (xa f 2) (xa f 3)).gather π 1 fun x1 x2 => |Z.cens F (xa f 0) x1 x2|)
  exact Space.norm_le this fun _ _ _ _ => (abs_of_nonneg (mul_nonneg this (sum_nonneg fun _ _ => by simp))).le

theorem radius (x : Z.IsBall (jloc Z.J F) F f) (gv : Given Z.cens F f (Z.H p (jloc Z.J F))) (pr : ∀ {g}, prem f g 2 = 1 → Z.IsBall (jloc Z.J F) F g ∧ Z.Stored (Z.val (jloc Z.J F) g)) (e : rule f - 32 = k) (l : k < 9) :
    Nm 12 (labs (fterm f)) ∅ (den Z.cens F (fpat f) - centreOf F f (Z.cens F f)) (Z.radius p (jloc Z.J F) f k (xa f 0) (xa f 1)) := by
  have ok := x.ok
  --> ok : BallOK f
  have ls := (gv.iseq ok.eq).1
  --> ls : labs (fterm f) = labs (fpat f)
  have get {g} (p : prem f g 2 = 1) := And.intro (pr p) (gv.ball p)
  --> get : ∀ {g : ℕ}, prem f g 2 = 1 → (Z.IsBall (jloc Z.J F) F g ∧ Z.Stored (Z.val (jloc Z.J F) g)) ∧ Nm 12 (labs (fterm g)) ∅ (den Z.cens F (fterm g) - centreOf F g (Z.cens F g)) (Z.H p (jloc Z.J F) g 0) ∧ normOf F g (Z.cens F g) ≤ Z.H p (jloc Z.J F) g 1
  have like {g} (p : prem f g 2 = 1) (k : Like f g npm) {j n} (l : n < (space F (bc f)).mu j * (space F (br f)).mu j) := (pr p).2 j n (by rwa [(pr p).1.ball.size, k.sp.1, k.sp.2])
  --> like : ∀ {g : ℕ}, prem f g 2 = 1 → Like f g npm → ∀ {j n : ℕ}, n < (space F (bc f)).mu j * (space F (br f)).mu j → Words (Z.vw (Z.val (jloc Z.J F) g)) (Z.word (Z.val (jloc Z.J F) g) j n)
  have sh h : Z.cens F f = Z.cens F (xa f 0) := (x.dyn.shared h).cen
  unfold Job.radius
  by_cases h : k = 1 ∨ k = 2
  --> h : k = 1 ∨ k = 2  ⊢ (long)
  · obtain ⟨t, tx, ty, la, lb⟩ := ok.lin (e ▸ h)
    --> t : top (fpat f) = rule f - 32;  tx : Numerics.tx (fpat f) = fterm (xa f 0)
    --> ty : Numerics.ty (fpat f) = fterm (xa f 1);  la : Like f (xa f 0) npm;  lb : Like f (xa f 1) npm
    --> ⊢ (long)
    have a := (gv.ball (ok.ha (by omega))).1
    --> a : Nm 12 (labs (fterm (xa f 0))) ∅ (den Z.cens F (fterm (xa f 0)) - centreOf F (xa f 0) (Z.cens F (xa f 0))) (Z.H p (jloc Z.J F) (xa f 0) 0)
    --> ⊢ (long)
    have b := (gv.ball (ok.hb (by omega))).1
    --> b : Nm 12 (labs (fterm (xa f 1))) ∅ (den Z.cens F (fterm (xa f 1)) - centreOf F (xa f 1) (Z.cens F (xa f 1))) (Z.H p (jloc Z.J F) (xa f 1) 0)
    --> ⊢ (long)
    simp only [← tx, ← ty, labs_lin (t ▸ e ▸ h), ← ls, la.same ok, lb.same ok] at a b
    --> a : Nm 12 (labs (fterm f)) ∅ (den Z.cens F (Numerics.tx (fpat f)) - centreOf F f (Z.cens F (xa f 0))) (Z.H p (jloc Z.J F) (xa f 0) 0)
    --> b : Nm 12 (labs (fterm f)) ∅ (den Z.cens F (Numerics.ty (fpat f)) - centreOf F f (Z.cens F (xa f 1))) (Z.H p (jloc Z.J F) (xa f 1) 0)
    --> ⊢ (long)
    rw [centreOf, atomAt, ← bc, ← br, Space.atom_congr (b := if k = 1 then Z.cens F (xa f 0) + Z.cens F (xa f 1) else Z.cens F (xa f 0) - Z.cens F (xa f 1)) fun j _ n l =>
      ((x.made z e l).lin (e ▸ x.dyn.bin (by omega)) h (like (ok.hb (by omega)) lb l)).trans (by rcases h with h | h <;> norm_num [h, sub_eq_add_neg])]
    rcases h with rfl | rfl <;> simp +decide only [↓reduceIte, den_eq (t.trans e), Space.atom_add, Space.atom_sub]
    --> e : rule f - 32 = 1;  l : 1 < 9  ⊢ (long)
    exacts [(a.add b).congr (add_sub_add_comm ..), (a.sub b).congr (sub_sub_sub_comm ..)]
  --> h : ¬(k = 1 ∨ k = 2)  ⊢ (long)
  interval_cases k <;> simp +decide only [↓reduceIte, o.frame] at h ⊢
  --> e : rule f - 32 = 0;  l : 0 < 9;  h : True
  --> ⊢ Nm 12 (labs (fterm f)) ∅ … (Z.H p (jloc Z.J F) (xa f 0) 0 * (Z.H p (jloc Z.J F) (xa f 1) 1 + Z.H p (jloc Z.J F) (xa f 1) 0) + Z.H p (jloc Z.J F) (xa f 0) 1 * Z.H p (jloc Z.J F) (xa f 1) 0 + Z.vround (Z.val (jloc Z.J F) f))
  · obtain ⟨⟨ia, sa⟩, a, na⟩ := get (ok.ha (by omega))
    --> ia : Z.IsBall (jloc Z.J F) F (xa f 0);  sa : Z.Stored (Z.val (jloc Z.J F) (xa f 0))
    --> a : Nm 12 (labs (fterm (xa f 0))) ∅ (den Z.cens F (fterm (xa f 0)) - centreOf F (xa f 0) (Z.cens F (xa f 0))) (Z.H p (jloc Z.J F) (xa f 0) 0)
    --> na : normOf F (xa f 0) (Z.cens F (xa f 0)) ≤ Z.H p (jloc Z.J F) (xa f 0) 1
    obtain ⟨⟨ib, sb⟩, b, nb⟩ := get (ok.hb (by omega))
    --> ib : Z.IsBall (jloc Z.J F) F (xa f 1);  sb : Z.Stored (Z.val (jloc Z.J F) (xa f 1))
    --> b : Nm 12 (labs (fterm (xa f 1))) ∅ (den Z.cens F (fterm (xa f 1)) - centreOf F (xa f 1) (Z.cens F (xa f 1))) (Z.H p (jloc Z.J F) (xa f 1) 0)
    --> nb : normOf F (xa f 1) (Z.cens F (xa f 1)) ≤ Z.H p (jloc Z.J F) (xa f 1) 1
    obtain ⟨t, sp, lk, la, lb⟩ := ok.gemm e
    --> t : top (fpat f) = 0 ∧ ch (fpat f) (xa f 2) = fterm (xa f 0) ∧ ch (fpat f) (xa f 2 + 1) = fterm (xa f 1)
    --> sp : br f = br (xa f 0) ∧ bc f = br (xa f 1) ∧ bc (xa f 1) = bc (xa f 0)
    --> lk : ldiff (fpm (xa f 1)) 0 (fpm (xa f 0)) 0 (nl (bc (xa f 0))) = 0
    --> la : ldiff (fpm (xa f 0)) (nl (bc (xa f 0))) (fpm f) (nl (bc f)) (nl (br f)) = 0
    --> lb : ldiff (fpm (xa f 1)) (nl (bc (xa f 0))) (fpm f) 0 (nl (bc f)) = 0
    have ma := ia.maps; have mb := ib.maps
    --> ma : Maps (⇑(pe (fpm (xa f 0)))) (range ((space F (bc (xa f 0))).n + (space F (br (xa f 0))).n)) (labs (fterm (xa f 0)))
    --> mb : Maps (⇑(pe (fpm (xa f 1)))) (range ((space F (bc (xa f 1))).n + (space F (br (xa f 1))).n)) (labs (fterm (xa f 1)))
    simp only [Stored, ia.ball.size, ib.ball.size, ← sp.1, ← sp.2.1, sp.2.2] at sa sb ma mb
    --> sa : ∀ (j i : ℕ), i < (space F (bc (xa f 0))).mu j * (space F (br f)).mu j → Words (Z.vw (Z.val (jloc Z.J F) (xa f 0))) (Z.word (Z.val (jloc Z.J F) (xa f 0)) j i)
    --> sb : ∀ (j i : ℕ), i < (space F (bc (xa f 0))).mu j * (space F (bc f)).mu j → Words (Z.vw (Z.val (jloc Z.J F) (xa f 1))) (Z.word (Z.val (jloc Z.J F) (xa f 1)) j i)
    --> ma : Maps (⇑(pe (fpm (xa f 0)))) (range ((space F (bc (xa f 0))).n + (space F (br f)).n)) (labs (fterm (xa f 0)))
    --> mb : Maps (⇑(pe (fpm (xa f 1)))) (range ((space F (bc (xa f 0))).n + (space F (bc f)).n)) (labs (fterm (xa f 1)))
    refine x.near ?_ ((norm_mono fun j n l => (x.made z e l).gemm (e ▸ x.dyn.bin (by omega)) (congrFun ia.ball.c j) (congrFun x.ball.c j)
      (fun _ h => sa _ _ (pair_lt h (Nat.div_lt_of_lt_mul l))) fun _ h => sb _ _ (pair_lt h (Nat.mod_lt _ (Nat.pos_of_lt_mul_right l)))).trans_eq x.ball.round)
      (d := (space F (bc (xa f 0))).times (space F (bc f)) (Z.cens F (xa f 0)) (Z.cens F (xa f 1)))
    --> ⊢ Nm 12 (labs (fterm f)) ∅ (den Z.cens F (fpat f) - centreOf F f ((space F (bc (xa f 0))).times (space F (bc f)) (Z.cens F (xa f 0)) (Z.cens F (xa f 1)))) (… + …)
    have n {f} (x : Z.IsBall (jloc Z.J F) F f) : (space F (bc f)).n = nl (bc f) ∧ (space F (br f)).n = nl (br f) := (kids_lt x.ok.lay.1 x.ok.lay.2.1).imp space_n space_n
    rw [centreOf, atomAt, ← bc, ← br, show pm (fpm f) = pe (fpm f) from rfl, ← Space.atom_times ma mb, ls, labs_ch t.1 (xa f 2), den_mul t.1 (xa f 2), t.2.1, t.2.2]
    · refine ((a.hs_mul ((ib.nm nb).add b)).add ((ia.nm na).hs_mul b)).congr ?_
      rw [add_sub_cancel, tmul_comm (a := _ - _), Kag.tmul_sub, Kag.tmul_sub]
      simp only [tmul_comm (A := labs (fterm (xa f 1))), sub_add_sub_cancel, centreOf, atomAt, ← bc.eq_1, ← br.eq_1, sp]
      rfl
    --> ⊢ ∀ i < (space F (bc (xa f 0))).n, (pe (fpm (xa f 1))) i = (pe (fpm (xa f 0))) i
    all_goals simp only [n x, n ia]
    --> ⊢ ∀ i < nl (bc (xa f 0)), (pe (fpm (xa f 1))) i = (pe (fpm (xa f 0))) i
    exacts [by simpa using! ldiff_sound lk, ldiff_sound la, by simpa using! ldiff_sound lb]
  --> e : rule f - 32 = 3;  l : 3 < 9;  h : True
  --> ⊢ Nm 12 (labs (fterm f)) ∅ … (Z.H p (jloc Z.J F) (xa f 0) 0 + ↑(4 * Z.vn (Z.val (jloc Z.J F) f)) * ulp (Z.vw (Z.val (jloc Z.J F) f) - 1) * Z.H p (jloc Z.J F) (xa f 0) 1 + Z.vround (Z.val (jloc Z.J F) f))
  · obtain ⟨⟨y, s⟩, a, n⟩ := get (ok.ha (by omega))
    --> y : Z.IsBall (jloc Z.J F) F (xa f 0);  s : Z.Stored (Z.val (jloc Z.J F) (xa f 0))
    --> a : Nm 12 (labs (fterm (xa f 0))) ∅ (den Z.cens F (fterm (xa f 0)) - centreOf F (xa f 0) (Z.cens F (xa f 0))) (Z.H p (jloc Z.J F) (xa f 0) 0)
    --> n : normOf F (xa f 0) (Z.cens F (xa f 0)) ≤ Z.H p (jloc Z.J F) (xa f 0) 1
    obtain ⟨d, k, h⟩ := o.gather z x y s e n
    --> d : ℕ → ℕ → ℝ;  k : centreOf F (xa f 0) (Z.cens F (xa f 0)) = centreOf F f d
    --> h : normOf F f (Z.cens F f - d) ≤ ↑(4 * Z.vn (Z.val (jloc Z.J F) f)) * ulp (Z.vw (Z.val (jloc Z.J F) f) - 1) * Z.H p (jloc Z.J F) (xa f 0) 1 + Z.vround (Z.val (jloc Z.J F) f)
    rw [← (ok.gather e).1, ← ls, k] at a
    --> a : Nm 12 (labs (fterm f)) ∅ (den Z.cens F (fpat f) - centreOf F f d) (Z.H p (jloc Z.J F) (xa f 0) 0)
    exact (x.near a h).le (add_assoc ..).ge
  --> e : rule f - 32 = 4;  l : 4 < 9;  h : True
  --> ⊢ Nm 12 (labs (fterm f)) ∅ … (Z.vload (Z.val (jloc Z.J F) f) (ex F (ty (fpat f))))
  · obtain ⟨t, s, k⟩ := ok.load e
    --> t : top (fpat f) = 4;  s : tx (fpat f) = flay f;  k : ldiff (fpm f) 0 npm 0 (nl (flay f)) = 0
    obtain ⟨a, b, c, d⟩ := x.dyn.load e
    --> a : dn (Z.vA (Z.val (jloc Z.J F) f)) ≤ Z.vw (Z.val (jloc Z.J F) f)
    --> b : de (Z.vA (Z.val (jloc Z.J F) f)) = Z.ve (Z.val (jloc Z.J F) f)
    --> c : Z.vA (Z.val (jloc Z.J F) f) = ex F (ty (fpat f))
    --> d : ∀ j < Z.vn (Z.val (jloc Z.J F) f), lo (Z.sd (4 * (Z.vseg (Z.val (jloc Z.J F) f) + j) + 1)) = Z.vA (Z.val (jloc Z.J F) f) ∧ hi (Z.sd (4 * (Z.vseg (Z.val (jloc Z.J F) f) + j) + 1)) = j
    have v j n (l : n < Z.vsz (Z.val (jloc Z.J F) f) j) := c ▸ (x.made z e (l.trans_eq x.ball.size)).load a b (d j (lt_vn l))
    --> v : ∀ (j n : ℕ), n < Z.vsz (Z.val (jloc Z.J F) f) j → Z.cen (Z.val (jloc Z.J F) f) j n = dval (ex F (ty (fpat f))) j n
    refine (x.near (d := dent (ex F (ty (fpat f)))) ((Nm.zero le_rfl).congr (sub_eq_zero.2 ?_)) ?_).le (zero_add _).le
    --> ⊢ den Z.cens F (fpat f) = centreOf F f (dent (ex F (ty (fpat f))))
    · rw [ok.centre (π := id) (by simpa [pm_npm] using ldiff_sound k), den_eq t, ← s]; /-> ⊢ denote Z.cens F (fpat f) (den Z.cens F (tx (fpat f))) (den Z.cens F (ty (fpat f))) (if ex F (tx (fpat f)) < F ∧ tm (ex F (ty (fpat f))) = tm (fpat f) then den (if tk (fpat f) ≤ nfr then 0 else Z.cens) (ex F (tx (fpat f))) (ex F (ty (fpat f))) else 0) 4 = perm id (atomAt F (tx (fpat f)) (dent (ex F (ty (fpat f))))) -/ rfl
    --> ⊢ normOf F f (Z.cens F f - dent (ex F (ty (fpat f)))) ≤ Z.vload (Z.val (jloc Z.J F) f) (ex F (ty (fpat f)))
    rw [normOf, x.ball.norm, sum_lt fun j _ => congrArg _ (sum_lt fun n l => by rw [Pi.sub_apply, Pi.sub_apply, cens, v j n l, sub_sq_comm]), vload]
    --> ⊢ √(∑ i ∈ range (Z.vn (Z.val (jloc Z.J F) f)), ↑(2 * i + 1) * ∑ i_1 ∈ range (Z.vsz (Z.val (jloc Z.J F) f) i), (dent (ex F (ty (fpat f))) i i_1 - dval (ex F (ty (fpat f))) i i_1) ^ 2) ≤ if ex F (ty (fpat f)) < 4 then √(∑ j ∈ range (Z.vn (Z.val (jloc Z.J F) f)), ↑(2 * j + 1) * ∑ i ∈ range (Z.vsz (Z.val (jloc Z.J F) f) j), (dent (ex F (ty (fpat f))) j i - dval (ex F (ty (fpat f))) j i) ^ 2) else 0
    split_ifs with h
    --> h : ex F (ty (fpat f)) < 4
    --> ⊢ √(∑ i ∈ range (Z.vn (Z.val (jloc Z.J F) f)), ↑(2 * i + 1) * ∑ i_1 ∈ range (Z.vsz (Z.val (jloc Z.J F) f) i), (dent (ex F (ty (fpat f))) i i_1 - dval (ex F (ty (fpat f))) i i_1) ^ 2) ≤ √(∑ j ∈ range (Z.vn (Z.val (jloc Z.J F) f)), ↑(2 * j + 1) * ∑ i ∈ range (Z.vsz (Z.val (jloc Z.J F) f) j), (dent (ex F (ty (fpat f))) j i - dval (ex F (ty (fpat f))) j i) ^ 2)
    exacts [le_rfl, by simp [dent, h]]
  --> e : rule f - 32 = 5;  l : 5 < 9;  h : True
  --> ⊢ Nm 12 (labs (fterm f)) ∅ … (Z.H p (jloc Z.J F) (xa f 0) 0 + Z.vround (Z.val (jloc Z.J F) f))
  · have p := ok.ha (by omega)
    --> gv : Given Z.cens F f (Z.H p✝ (jloc Z.J F))
    --> get : ∀ {g : ℕ}, prem f g 2 = 1 → … ∧ Nm 12 (labs (fterm g)) ∅ … (Z.H p✝ (jloc Z.J F) g 0) ∧ normOf F g (Z.cens F g) ≤ Z.H p✝ (jloc Z.J F) g 1
    --> p : prem f (xa f 0) 2 = 1
    --> ⊢ Nm 12 (labs (fterm f)) ∅ … (Z.H p✝ (jloc Z.J F) (xa f 0) 0 + Z.vround (Z.val (jloc Z.J F) f))
    have ⟨t, k⟩ := ok.conv e
    --> t : fpat f = fterm (xa f 0);  k : Like f (xa f 0) npm
    refine x.near (d := Z.cens F (xa f 0)) ?_ ((norm_mono fun j n l => (x.made z e l).conv (x.dyn.conv e) (pr p).1.dyn.words (like p k l)).trans_eq x.ball.round)
    --> ⊢ Nm 12 (labs (fterm f)) ∅ (den Z.cens F (fpat f) - centreOf F f (Z.cens F (xa f 0))) (Z.H p✝ (jloc Z.J F) (xa f 0) 0)
    rw [ls, t, ← k.same ok]
    --> ⊢ Nm 12 (labs (fterm (xa f 0))) ∅ (den Z.cens F (fterm (xa f 0)) - centreOf F (xa f 0) (Z.cens F (xa f 0))) (Z.H p✝ (jloc Z.J F) (xa f 0) 0)
    exact (gv.ball p).1
  --> e : rule f - 32 = 6;  l : 6 < 9;  h : True
  --> ⊢ Nm 12 (labs (fterm f)) ∅ (den Z.cens F (fpat f) - centreOf F f (Z.cens F f)) (Z.H p (jloc Z.J F) (xa f 0) 0)
  · have ⟨t, k⟩ := ok.perm e
    --> t : IsPerm (fpat f) (fterm (xa f 0)) (xa f 1);  k : Like f (xa f 0) (xa f 1)
    rw [sh (by omega), k.perm ok, t.den, ls]
    --> ⊢ Nm 12 (labs (fpat f)) ∅ (perm (⇑(pe (xa f 1))) (den Z.cens F (fterm (xa f 0))) - perm (⇑(pe (xa f 1))) (centreOf F (xa f 0) (Z.cens F (xa f 0)))) (Z.H p (jloc Z.J F) (xa f 0) 0)
    exact (gv.ball (ok.ha (by omega))).1.perm t.labs (by simp)
  --> e : rule f - 32 = 7;  l : 7 < 9;  h : True
  --> ⊢ Nm 12 (labs (fterm f)) ∅ (den Z.cens F (fpat f) - centreOf F f (Z.cens F f)) 0
  · have ⟨t, k⟩ := ok.cen e
    --> t : IsCen (fpat f) (xa f 0);  k : Like f (xa f 0) npm
    exact (Nm.zero le_rfl).congr (by rw [sh (by omega), t.den, k.same ok, sub_self])
  --> e : rule f - 32 = 8;  l : 8 < 9;  h : True
  --> ⊢ Nm 12 (labs (fterm f)) ∅ … (Z.H p (jloc Z.J F) (xa f 0) 0 + Z.H p (jloc Z.J F) (xa f 1) 0)
  · have ⟨t, w, k⟩ := ok.near e
    --> t : IsDiff f (xa f 1) (fpat f) (fterm (xa f 0));  w : weak (xa f 1) 0 12 = 1;  k : Like f (xa f 0) npm
    have a := (gv.ball (ok.ha (by omega))).1
    --> a : Nm 12 (labs (fterm (xa f 0))) ∅ (den Z.cens F (fterm (xa f 0)) - centreOf F (xa f 0) (Z.cens F (xa f 0))) (Z.H p (jloc Z.J F) (xa f 0) 0)
    have b := weak_sound w (gv.diff t)
    --> b : Nm 12 (labs (fterm (xa f 1))) (bitSet 0) (den Z.cens F (fpat f) - den Z.cens F (fterm (xa f 0))) (Z.H p (jloc Z.J F) (xa f 1) 0)
    have s := labs_lin (.inr t.sub.1)
    --> s : labs (tx (fterm (xa f 1))) = labs (fterm (xa f 1)) ∧ labs (ty (fterm (xa f 1))) = labs (fterm (xa f 1))
    simp only [t.sub] at s
    --> s : labs (fpat f) = labs (fterm (xa f 1)) ∧ labs (fterm (xa f 0)) = labs (fterm (xa f 1))
    simp only [s, ls, sh (by omega), k.same ok, bitSet_zero] at a b ⊢
    --> a : Nm 12 (labs (fterm (xa f 1))) ∅ (den Z.cens F (fterm (xa f 0)) - centreOf F f (Z.cens F (xa f 0))) (Z.H p (jloc Z.J F) (xa f 0) 0)
    --> b : Nm 12 (labs (fterm (xa f 1))) ∅ … (Z.H p (jloc Z.J F) (xa f 1) 0)
    --> ⊢ Nm 12 (labs (fterm (xa f 1))) ∅ (den Z.cens F (fpat f) - centreOf F f (Z.cens F (xa f 0))) …
    exact (a.add b).congr (sub_add_sub_cancel' ..).symm

theorem ball (x : Z.IsBall (jloc Z.J F) F f) (gv : Given Z.cens F f (Z.H p (jloc Z.J F))) (pr : ∀ {g}, prem f g 2 = 1 → Z.IsBall (jloc Z.J F) F g ∧ Z.Stored (Z.val (jloc Z.J F) g))
    (old : ∀ {G g}, Z.BImport (jloc Z.J F) F f G g → let k := jloc Z.J G; Z.IsBall k G g ∧ Z.Stored (Z.val k g) ∧ Holds Z.cens G g (Z.H p k g)) :
    Nm 12 (labs (fterm f)) ∅ (den Z.cens F (fterm f) - centreOf F f (Z.cens F f)) (Z.ballhat p (jloc Z.J F) f 0) ∧ Z.Stored (Z.val (jloc Z.J F) f) ∧ normOf F f (Z.cens F f) ≤ Z.ballhat p (jloc Z.J F) f 1 := by
  have := x.ok.lt
  --> this : rule f - 32 < 10
  simp only [ballhat, ↓reduceIte, one_ne_zero, o.frame, (gv.iseq x.ok.eq).2]
  split_ifs with e l
  --> e : rule f - 32 = 9
  --> ⊢ Nm 12 (labs (fterm f)) ∅ (den Z.cens F (fpat f) - centreOf F f (Z.cens F f)) (Z.H p (jloc Z.J (ex F (xa f 0))) (ex F (xa f 1)) 0) ∧ Z.Stored (Z.val (jloc Z.J F) f) ∧ normOf F f (Z.cens F f) ≤ Z.H p (jloc Z.J (ex F (xa f 0))) (ex F (xa f 1)) 1
  · have m := x.dyn.imp e
    --> m : Z.BImport (jloc Z.J F) F f (ex F (xa f 0)) (ex F (xa f 1))
    have ⟨y, s, h⟩ := old m
    --> y : Z.IsBall (jloc Z.J (ex F (xa f 0))) (ex F (xa f 0)) (ex F (xa f 1))
    --> s : Z.Stored (Z.val (jloc Z.J (ex F (xa f 0))) (ex F (xa f 1)))
    --> h : Holds Z.cens (ex F (xa f 0)) (ex F (xa f 1)) (Z.H p (jloc Z.J (ex F (xa f 0))) (ex F (xa f 1)))
    have sp := samesp_kids x.ok.lay.1 x.ok.lay.2.1 y.ok.lay.1 m.lay
    --> sp : space F (sx (flay f)) = space (ex F (xa f 0)) (sx (flay (ex F (xa f 1)))) ∧ space F (sy (flay f)) = space (ex F (xa f 0)) (sy (flay (ex F (xa f 1))))
    simp only [(gv.iseq x.ok.eq).1, labs, same_sound m.term o.lt.1 (m.early.frame.trans o.lt.1) Z.cens, centreOf, normOf, atomAt, bc, br, sp, m.labs, cens, m.shared.cen]
    exact (h.ball m.early.kind).imp_right (.intro (m.shared.stored x.ball (by rw [bc, br, sp.1, sp.2]; exact y.ball) s))
  --> e : ¬rule f - 32 = 9;  l : rule f - 32 < 6
  --> ⊢ Nm 12 (labs (fterm f)) ∅ (den Z.cens F (fpat f) - centreOf F f (Z.cens F f)) (Z.radius p (jloc Z.J F) f (rule f - 32) (xa f 0) (xa f 1)) ∧ Z.Stored (Z.val (jloc Z.J F) f) ∧ normOf F f (Z.cens F f) ≤ Z.vnorm (Z.val (jloc Z.J F) f)
  all_goals refine ⟨o.radius z x gv pr rfl (by omega), ?_⟩
  --> ⊢ Z.Stored (Z.val (jloc Z.J F) f) ∧ normOf F f (Z.cens F f) ≤ Z.vnorm (Z.val (jloc Z.J F) f)
  · exact x.own z l
  --> l : ¬rule f - 32 < 6
  --> ⊢ Z.Stored (Z.val (jloc Z.J F) f) ∧ normOf F f (Z.cens F f) ≤ Z.H p (jloc Z.J F) (xa f 0) 1
  have p := x.ok.ha (by omega)
  --> gv : Given Z.cens F f (Z.H p✝ (jloc Z.J F))
  --> old : ∀ {G g : ℕ}, Z.BImport (jloc Z.J F) F f G g → let k := jloc Z.J G; Z.IsBall k G g ∧ Z.Stored (Z.val k g) ∧ Holds Z.cens G g (Z.H p✝ k g)
  --> p : prem f (xa f 0) 2 = 1
  --> ⊢ Z.Stored (Z.val (jloc Z.J F) f) ∧ normOf F f (Z.cens F f) ≤ Z.H p✝ (jloc Z.J F) (xa f 0) 1
  have s := x.dyn.shared (by omega)
  --> s : Z.Shared (Z.val (jloc Z.J F) f) (Z.val (jloc Z.J F) (xa f 0))
  have ⟨_, k⟩ : ∃ p, Like f (xa f 0) p := by
    obtain e | e | e : rule f - 32 = 6 ∨ rule f - 32 = 7 ∨ rule f - 32 = 8 := by omega
    exacts [⟨_, (x.ok.perm e).2⟩, ⟨_, (x.ok.cen e).2⟩, ⟨_, (x.ok.near e).2.2⟩]
  exact ⟨s.stored x.ball (k.sp.1 ▸ k.sp.2 ▸ (pr p).1.ball) (pr p).2, by simpa only [normOf, k.sp, cens, s.cen] using (gv.ball p).2⟩

theorem hats_eq (m : In F f) (l : B < count f) : Z.hats (jloc Z.J F) f B = if rule f < 32 then Z.bound (Z.lh (jloc Z.J F) f + B) (jloc Z.J F) f B else Z.ballhat (Z.lh (jloc Z.J F) f + B) (jloc Z.J F) f B := by
  have := ho_le m.1 (m.2.le.trans o.lt.2.1); have := ho_lt m.2 o.lt.2.1; have := o.start
  --> this✝¹ : ho (ff F) ≤ ho f;  this✝ : ho f + count f ≤ ho (fe F);  this : Z.hz (jloc Z.J F) = ho (ff F)
  have a : Z.hi0 (Z.lh (jloc Z.J F) f + B) = (jloc Z.J F) := by rw [lh, add_assoc, o.hats]; /-> ⊢ ho f - Z.hz (jloc Z.J F) + B < ho (fe F) - ho (ff F) -/ omega
  have b : Z.lh (jloc Z.J F) f + B - Z.hb (jloc Z.J F) + Z.hz (jloc Z.J F) = ho f + B := by rw [lh]; /-> ⊢ Z.hb (jloc Z.J F) + (ho f - Z.hz (jloc Z.J F)) + B - Z.hb (jloc Z.J F) + Z.hz (jloc Z.J F) = ho f + B -/ omega
  simp only [Job.hats, congrFun z.hat_eq, hatB, a, b, (o.fact m).1.idx B l, Nat.add_sub_cancel_left]

omit z in
theorem H_eq (a : ff F ≤ g) (b : g < f) (c : f ≤ fe F) (l : Z.lh (jloc Z.J F) f ≤ p) (B : ℕ) (_ : B < count g) : Z.H p (jloc Z.J F) g B = Z.hats (jloc Z.J F) g B := by
  have c := c.trans o.lt.2.1
  --> c : f ≤ nf
  have := ho_le a (by omega); have := ho_lt b c; have := o.start
  --> this✝¹ : ho (ff F) ≤ ho g;  this✝ : ho g + count g ≤ ho f;  this : Z.hz (jloc Z.J F) = ho (ff F)
  exact if_pos (by unfold lh at *; /-> l : Z.hb (jloc Z.J F) + (ho f - Z.hz (jloc Z.J F)) ≤ p  ⊢ Z.hb (jloc Z.J F) + (ho g - Z.hz (jloc Z.J F)) + B < p -/ omega)

theorem claimed {c} (m : In F f) (k : rule f = 30) (h : Holds c F f (Z.hats (jloc Z.J F) f)) : Holds c F f fun B => claim (ex F (xa f 1) + B) :=
  h.congr fun B l => by simp [o.hats_eq z m l, Job.bound, k, o.frame]

end FrameOK

theorem some_job (h : F < nfr) : ∃ (Z : Job), Z.FrameOK (jloc Z.J F) F ∧ Z.Run := by
  obtain ⟨a, b, c⟩ := facts.frames F h
  --> a : fjob F < njob;  b : jloc (fjob F) F < jn (fjob F);  c : jfr (fjob F) (jloc (fjob F) F) = F
  obtain ⟨Z, e, z⟩ := job_run _ ((facts.jobs _ (Nat.mod_lt _ (by simp)) _ a).neg_resolve_left rfl)
  --> Z : Job;  e : Z.J = fjob F;  z : Z.Run
  exact ⟨Z, by simpa only [e, c] using z.ok.frames _ (b.trans_eq (congrArg jn e.symm)), z⟩

theorem FrameOK.good (o : Z.FrameOK (jloc Z.J F) F) (z : Z.Run) (m : In F f) : Z.Good F f := by
  induction F using Nat.strong_induction_on generalizing Z f with | _ F old
  --> old : ∀ m < F, ∀ {Z : Job} {f : ℕ}, Z.FrameOK (jloc Z.J m) m → Z.Run → In m f → Z.Good m f
  induction f using Nat.strong_induction_on with | _ f ih
  --> ih : ∀ m < f, In F m → Z.Good F m
  obtain ⟨ok, e, dyn⟩ := o.fact m
  --> ok : FactOK f;  e : fst f = ff F;  dyn : 6 < rule f → Z.FactDyn (jloc Z.J F) F f
  have ins {g} (a : fst f ≤ g) (b : g < f) : In F g := ⟨e ▸ a, b.trans m.2⟩
  have gv : Given Z.cens F f (Z.hats (jloc Z.J F)) := fun g a b => (ih g b (ins a b)).1
  have eq B g (a : fst f ≤ g) b := o.H_eq (e ▸ a) b m.2.le (Nat.le_add_right _ B)
  --> eq : ∀ (B g : ℕ), fst f ≤ g → g < f → ∀ B_1 < count g, Z.H (Z.lh (jloc Z.J F) f + B) (jloc Z.J F) g B_1 = Z.hats (jloc Z.J F) g B_1
  have pr {g} (p : prem f g 2 = 1) : Z.IsBall (jloc Z.J F) F g ∧ Z.Stored (Z.val (jloc Z.J F) g) := have ⟨a, b, k⟩ := of_ite p; ⟨o.isBall (ins a b) k, (ih g b (ins a b)).2 k⟩
  have here B {G g n} (x : Earlier F G g n) (y : Z.Here (jloc Z.J F) G g) : let k := jloc Z.J G; Z.FrameOK k G ∧ Holds Z.cens G g (Z.H (Z.lh (jloc Z.J F) f + B) k g) :=
    have o : Z.FrameOK (jloc Z.J G) G := by simpa only [y.eq] using z.ok.frames _ y.lt
    ⟨o, (old G x.frame o z ⟨x.ge, x.lt⟩).1.congr (o.H_eq x.ge g.lt_succ_self x.lt (le_add_right (le_add_right y.le)))⟩
  have ball B k := o.ball z (o.isBall m k) (fun g a b => (gv g a b).congr (eq B g a b)) pr fun x =>
    have ⟨o, h⟩ := here B x.early x.here
    have ⟨l, a, b, k⟩ := x.early
    ⟨o.isBall ⟨a, b⟩ k, (old _ l o z ⟨a, b⟩).2 k, h⟩
  --> ball : ∀ (B : ℕ), rule f / 16 = 2 → Nm 12 (labs (fterm f)) ∅ (den Z.cens F (fterm f) - centreOf F f (Z.cens F f)) (Z.ballhat (Z.lh (jloc Z.J F) f + B) (jloc Z.J F) f 0) ∧ Z.Stored (Z.val (jloc Z.J F) f) ∧ normOf F f (Z.cens F f) ≤ Z.ballhat (Z.lh (jloc Z.J F) f + B) (jloc Z.J F) f 1
  refine ⟨⟨fun k => ⟨congrArg bitSet (ok.eq k).sig, (ok.eq k).sound gv o.lt.1 (by omega) (fun l => (dyn l).eq (by omega)) fun x => ?_⟩, fun k => ?_, fun k => ?_⟩, (ball 0 · |>.2.1)⟩
  --> k : rule f / 16 = 0;  x : Z.EImport (jloc Z.J F) F (fterm f) (fpat f) G✝ g✝
  --> ⊢ den Z.cens G✝ (fterm g✝) = den Z.cens G✝ (fpat g✝)
  · have ⟨l, a, b, k⟩ := x.early
    --> l : G✝ < F;  a : ff G✝ ≤ g✝;  b : g✝ < fe G✝;  k : rule g✝ / 16 = 0
    have h {Z} o z := ((old _ l (Z := Z) o z ⟨a, b⟩).1.eq k).2
    --> h : ∀ {Z : Job}, Z.FrameOK (jloc Z.J G✝) G✝ → Z.Run → den Z.cens G✝ (fterm g✝) = den Z.cens G✝ (fpat g✝)
    have l := l.trans o.lt.1
    --> l : G✝ < nfr
    have ⟨Y, p, y⟩ := some_job l
    --> Y : Job;  p : Y.FrameOK (jloc Y.J G✝) G✝;  y : Y.Run
    exact x.here.elim (fun g => by rw [den_global _ l g.1, h p y, den_global _ l g.2]) fun g => h (here 0 x.early g).1 z
  --> k : rule f / 16 = 1  ⊢ Bounded Z.cens F f (fterm f) (frows f) (fk f) (Z.hats (jloc Z.J F) f)
  · replace dyn := (dyn (by omega)).norm k
    --> dyn : Z.NormDyn (jloc Z.J F) F f
    simp only [Bounded, gv.iseq (ok.norm k).eq]
    --> ⊢ Fits (shape f) (labs (fpat f)) (den Z.cens F (fpat f)) ∧ Tab (fk f) (labs (fpat f)) (bitSet (frows f)) (shape f) (den Z.cens F (fpat f)) (Z.hats (jloc Z.J F) f)
    refine ⟨(ok.norm k).fits dyn, fun B l => ?_⟩
    --> B : ℕ;  l : B < vol (shape f)
    --> ⊢ Nm (fk f) (labs (fpat f)) (bitSet (frows f)) (mask (Block (shape f) B) (den Z.cens F (fpat f))) (Z.hats (jloc Z.J F) f B)
    rw [o.hats_eq z m (by simpa [count, k, vol_shape] using l), if_pos (by omega)]
    --> ⊢ Nm (fk f) (labs (fpat f)) (bitSet (frows f)) … (Z.bound (Z.lh (jloc Z.J F) f + B) (jloc Z.J F) f B)
    refine norm_sound (ok.norm k) gv o.lt.1 o.frame (by omega) (by omega) dyn (eq B) (fun p => (pr p).1.ball.fine.le) (fun p => (pr p).1.nm) (fun x => ?_) l
    --> x : Z.NImport (jloc Z.J F) F f G✝ g✝
    --> ⊢ Bounded Z.cens G✝ g✝ (fterm g✝) (frows g✝) (fk g✝) (Z.fetch (Z.lh (jloc Z.J F) f + B) G✝ g✝)
    have := o.lt.1
    --> this : F < nfr
    unfold fetch
    --> ⊢ Bounded Z.cens G✝ g✝ (fterm g✝) (frows g✝) (fk g✝) fun B_1 => if rule g✝ = 30 then claim (ex G✝ (xa g✝ 1) + B_1) else Z.H (Z.lh (jloc Z.J F) f + B) (jloc Z.J G✝) g✝ B_1
    split_ifs with k
    --> k : rule g✝ = 30
    --> ⊢ Bounded Z.cens G✝ g✝ (fterm g✝) (frows g✝) (fk g✝) fun B => claim (ex G✝ (xa g✝ 1) + B)
    · have ⟨l, a, b, _⟩ := x.early
      --> l : G✝ < F;  a : ff G✝ ≤ g✝;  b : g✝ < fe G✝;  kind✝ : rule g✝ / 16 = 1
      have ⟨Z, o, z⟩ := some_job (l.trans o.lt.1)
      --> o✝ : Z✝.FrameOK (jloc Z✝.J F) F;  z✝ : Z✝.Run;  ih : ∀ m < f, In F m → Z✝.Good F m
      --> gv : Given Z✝.cens F f (Z✝.hats (jloc Z✝.J F))
      --> eq : ∀ (B g : ℕ), fst f ≤ g → g < f → ∀ B_1 < count g, Z✝.H (Z✝.lh (jloc Z✝.J F) f + B) (jloc Z✝.J F) g B_1 = Z✝.hats (jloc Z✝.J F) g B_1
      --> pr : ∀ {g : ℕ}, prem f g 2 = 1 → Z✝.IsBall (jloc Z✝.J F) F g ∧ Z✝.Stored (Z✝.val (jloc Z✝.J F) g)
      --> here : ∀ (B : ℕ) {G g n : ℕ}, Earlier F G g n → Z✝.Here (jloc Z✝.J F) G g → let k := jloc Z✝.J G; Z✝.FrameOK k G ∧ Holds Z✝.cens G g (Z✝.H (Z✝.lh (jloc Z✝.J F) f + B) k g)
      --> ball : ∀ (B : ℕ), rule f / 16 = 2 → Nm 12 (labs (fterm f)) ∅ (den Z✝.cens F (fterm f) - centreOf F f (Z✝.cens F f)) (Z✝.ballhat (Z✝.lh (jloc Z✝.J F) f + B) (jloc Z✝.J F) f 0) ∧ Z✝.Stored (Z✝.val (jloc Z✝.J F) f) ∧ normOf F f (Z✝.cens F f) ≤ Z✝.ballhat (Z✝.lh (jloc Z✝.J F) f + B) (jloc Z✝.J F) f 1
      --> dyn : Z✝.NormDyn (jloc Z✝.J F) F f;  x : Z✝.NImport (jloc Z✝.J F) F f G✝ g✝
      --> o : Z.FrameOK (jloc Z.J G✝) G✝
      --> ⊢ Bounded Z✝.cens G✝ g✝ (fterm g✝) (frows g✝) (fk g✝) fun B => claim (ex G✝ (xa g✝ 1) + B)
      simpa only [Bounded, den_global 0 (l.trans ‹F < nfr›) (x.anywhere k)] using (o.claimed z ⟨a, b⟩ k (old _ l o z ⟨a, b⟩).1).norm ‹_›
    --> k : ¬rule g✝ = 30  ⊢ Bounded Z.cens G✝ g✝ (fterm g✝) (frows g✝) (fk g✝) fun B_1 => …
    · exact (here B x.early (x.here k)).2.norm x.early.kind
  --> k : rule f / 16 = 2
  --> ⊢ Nm 12 (labs (fterm f)) ∅ (den Z.cens F (fterm f) - centreOf F f (Z.cens F f)) (Z.hats (jloc Z.J F) f 0) ∧ normOf F f (Z.cens F f) ≤ Z.hats (jloc Z.J F) f 1
  · rw [o.hats_eq z m (by simp [count, k]), o.hats_eq z m (by simp [count, k]), if_neg (by omega), if_neg (by omega)]
    --> ⊢ Nm 12 (labs (fterm f)) ∅ … (Z.ballhat (Z.lh (jloc Z.J F) f + 0) (jloc Z.J F) f 0) ∧ normOf F f (Z.cens F f) ≤ Z.ballhat (Z.lh (jloc Z.J F) f + 1) (jloc Z.J F) f 1
    exact ⟨(ball 0 k).1, (ball 1 k).2.2⟩

end Job

theorem all_facts : ∃ c h, Given c (nfr - 1) nf h ∧ ∀ {g}, rule g = 30 → h g = given g := by
  have ⟨l, a, b⟩ := facts.consts.frame
  --> l : 0 < nfr;  a : fst nf = ff (nfr - 1);  b : fe (nfr - 1) = nf
  have ⟨Z, o, z⟩ := Job.some_job (Nat.sub_one_lt l.ne')
  --> Z : Job;  o : Z.FrameOK (jloc Z.J (nfr - 1)) (nfr - 1);  z : Z.Run
  refine ⟨Z.cens, fun g => if rule g = 30 then given g else Z.hats (jloc Z.J (nfr - 1)) g, fun g x y => ?_, (if_pos ·)⟩
  --> g : ℕ;  x : fst nf ≤ g;  y : g < nf
  --> ⊢ Holds Z.cens (nfr - 1) g ((fun g => if rule g = 30 then given g else Z.hats (jloc Z.J (nfr - 1)) g) g)
  have m : In (nfr - 1) g := ⟨by omega, by omega⟩
  dsimp only
  --> ⊢ Holds Z.cens (nfr - 1) g (if rule g = 30 then given g else Z.hats (jloc Z.J (nfr - 1)) g)
  split_ifs with k
  --> k : rule g = 30  ⊢ Holds Z.cens (nfr - 1) g (given g)
  exacts [o.claimed z m k (o.good z m).1, (o.good z m).1]

end
end Numerics

end

section -- K.Trotter

/-! The error of the Trotter formula is extensive. -/
namespace Kag
open Finset Matrix NormedSpace Problem
open scoped Matrix.Norms.L2Operator
noncomputable section

section
variable {X : Type} [Fintype X] [DecidableEq X] {A B O : Matrix X X ℝ} {c d : ℝ}

def Ad (A O : Matrix X X ℝ) : Matrix X X ℝ := exp A * O * exp (-A)

theorem exp_neg_mul (A O : Matrix X X ℝ) : exp (-A) * (exp A * O) = O := by
  simp [← mul_assoc, ← Matrix.exp_add_of_commute _ _ (Commute.refl A).neg_left]

theorem Ad_add (a : Commute A B) (b : Commute B O) : Ad (A + B) O = Ad A O := by
  have := exp_neg_mul (-B)
  --> this : ∀ (O : Matrix X X ℝ), exp (- -B) * (exp (-B) * O) = O
  rw [neg_neg] at this
  --> this : ∀ (O : Matrix X X ℝ), exp B * (exp (-B) * O) = O
  rw [Ad, Ad, neg_add_rev, Matrix.exp_add_of_commute _ _ a, Matrix.exp_add_of_commute _ _ a.symm.neg_left.neg_right, mul_assoc (exp A), b.exp_left.eq]
  --> ⊢ exp A * (O * exp B) * (exp (-B) * exp (-A)) = exp A * O * exp (-A)
  simp only [mul_assoc, this]

theorem norm_Ad (h : ‖A‖ ≤ c) (c1 : c ≤ 1 / 20) (o : ‖O‖ ≤ d) : ‖O - Ad A O‖ ≤ 2.2 * c * d := by
  have c0 := (norm_nonneg _).trans h
  --> c0 : 0 ≤ c
  have d0 := (norm_nonneg _).trans o
  --> d0 : 0 ≤ d
  have e {A : Matrix X X ℝ} (h : ‖A‖ ≤ c) : ‖exp A - 1‖ ≤ c * (1 - 1 / 20)⁻¹ := by
    simpa using ((hasSum_nat_add_iff' 1).2 (exp_series_hasSum_exp' (𝕂 := ℝ) A)).norm_le_of_bounded
      ((hasSum_geometric_of_lt_one (c0.trans c1) (by norm_num)).mul_left c) fun n => by
        --> n : ℕ  ⊢ ‖(↑(n + 1).factorial)⁻¹ • A ^ (n + 1)‖ ≤ c * (1 / 20) ^ n
        grw [norm_smul, norm_inv, Real.norm_natCast, Nat.cast_inv_le_one, norm_pow_le' _ n.succ_pos, h, one_mul, pow_succ', ← c1]
  rw [show O - Ad A O = -((exp A - 1) * O + O * (exp (-A) - 1) + (exp A - 1) * O * (exp (-A) - 1)) by unfold Ad; /-> ⊢ O - exp A * O * exp (-A) = -((exp A - 1) * O + O * (exp (-A) - 1) + (exp A - 1) * O * (exp (-A) - 1)) -/ noncomm_ring]
  --> ⊢ ‖-((exp A - 1) * O + O * (exp (-A) - 1) + (exp A - 1) * O * (exp (-A) - 1))‖ ≤ 2.2 * c * d
  grw [norm_neg, norm_add₃_le, norm_mul₃_le, norm_mul_le, norm_mul_le, e h, e ((norm_neg A).trans_le h), o]
  --> ⊢ c * (1 - 1 / 20)⁻¹ * d + d * (c * (1 - 1 / 20)⁻¹) + c * (1 - 1 / 20)⁻¹ * d * (c * (1 - 1 / 20)⁻¹) ≤ 2.2 * c * d
  nlinarith [mul_nonneg c0 d0]

theorem exp_involution (h : A * A = 1) (y : ℝ) : exp (y • A) = Real.cosh y • 1 + Real.sinh y • A := by
  refine (exp_series_hasSum_exp' (𝕂 := ℝ) _).unique (.even_add_odd ?_ ?_)
  --> ⊢ HasSum (fun k => (↑(2 * k).factorial)⁻¹ • (y • A) ^ (2 * k)) (Real.cosh y • 1)
  · simpa [smul_pow, pow_mul A, sq, h, smul_smul, div_eq_inv_mul] using (Real.hasSum_cosh y).smul_const (1 : Matrix X X ℝ)
  --> ⊢ HasSum (fun k => (↑(2 * k + 1).factorial)⁻¹ • (y • A) ^ (2 * k + 1)) (Real.sinh y • A)
  · simpa [smul_pow, pow_succ A, pow_mul A, h, smul_smul, div_eq_inv_mul] using (Real.hasSum_sinh y).smul_const A

theorem trace_gram (E Y : Matrix X X ℝ) : |trace (E * (Y * star Y))| ≤ ‖E‖ * trace (Y * star Y) := by
  rw [← mul_assoc, trace_mul_comm, trace_mul_comm Y, trace, trace, mul_sum]
  --> ⊢ |∑ i, (star Y * (E * Y)).diag i| ≤ ∑ i, ‖E‖ * (star Y * Y).diag i
  refine norm_sum_le_of_le (E := ℝ) _ fun j _ => (dot_le_of_le (x := Yᵀ j) (y := E *ᵥ Yᵀ j) le_rfl ((nrm_eq _).trans_le (l2_opNorm_mulVec E (.toLp 2 (Yᵀ j))))).trans_eq ?_
  --> j : X;  x✝ : j ∈ univ  ⊢ nrm (Yᵀ j) * (‖E‖ * ‖WithLp.toLp 2 (Yᵀ j)‖) = ‖E‖ * (star Y * Y).diag j
  rw [← nrm_eq, mul_left_comm, ← sq, nrm_sq]
  --> ⊢ ‖E‖ * ∑ i, Yᵀ j i ^ 2 = ‖E‖ * (star Y * Y).diag j
  simp [mul_apply, sq]

theorem log_trace_flow [Nonempty X] {F E : ℝ → Matrix X X ℝ} {n : ℕ} (ev : Even n) (u : ∀ t, IsUnit (F t)) (d : ∀ t, HasDerivAt F (E t * F t) t)
    (b : ∀ t ∈ Set.Ico 0 1, ‖E t‖ ≤ c) : |Real.log (trace ((F 1 * star (F 1)) ^ n)) - Real.log (trace ((F 0 * star (F 0)) ^ n))| ≤ n * (c + c) := by
  let Q t := F t * star (F t)
  obtain ⟨m, hm⟩ := ev
  --> m : ℕ;  hm : n = m + m
  have sq t : Q t ^ n = Q t ^ m * star (Q t ^ m) := by simp [Q, hm, pow_add]
  have pos t : 0 < trace (Q t ^ n) := sq t ▸ (posSemidef_self_mul_conjTranspose _).trace_nonneg.lt_of_ne'
    (mt trace_mul_conjTranspose_self_eq_zero_iff.1 (((u t).mul (u t).star).pow m).ne_zero)
  have dz t : HasDerivAt (fun t => trace (Q t ^ n)) (n * trace ((E t + star (E t)) * Q t ^ n)) t := by
    have dQ : HasDerivAt Q (E t * Q t + Q t * star (E t)) t := ((d t).mul (d t).star).congr_deriv (by simp [Q, mul_assoc])
    refine ((traceLinearMap X ℝ ℝ).toContinuousLinearMap.hasFDerivAt.comp_hasDerivAt t (dQ.fun_pow' n)).congr_deriv ((trace_sum ..).trans ?_)
    --> ⊢ ∑ i ∈ range n, (Q t ^ (n.pred - i) * (E t * Q t + Q t * star (E t)) * Q t ^ i).trace = ↑n * …
    rw [sum_eq_card_nsmul fun i hi => ?_, card_range, nsmul_eq_mul]
    --> i : ℕ;  hi : i ∈ range n
    --> ⊢ (Q t ^ (n.pred - i) * (E t * Q t + Q t * star (E t)) * Q t ^ i).trace = ((E t + star (E t)) * Q t ^ n).trace
    have : i + (n.pred - i) + 1 = n := by rw [mem_range] at hi; rw [Nat.pred_eq_sub_one]; /-> hi : i < n  ⊢ i + (n - 1 - i) + 1 = n -/ omega
    rw [trace_mul_cycle, ← pow_add, mul_add, trace_add, ← mul_assoc _ (Q t), ← pow_succ, trace_mul_comm, mul_assoc, ← pow_succ', this, add_mul, trace_add, trace_mul_comm (Q t ^ n)]
  refine norm_image_sub_le_of_norm_deriv_le_segment_01' (fun t _ => ((dz t).log (pos t).ne').hasDerivWithinAt) fun t ht => ?_
  --> t : ℝ;  ht : t ∈ Set.Ico 0 1
  --> ⊢ ‖↑n * ((E t + star (E t)) * Q t ^ n).trace / (Q t ^ n).trace‖ ≤ ↑n * (c + c)
  have := pos t
  --> this : 0 < (Q t ^ n).trace
  rw [Real.norm_eq_abs, abs_div, abs_of_pos this, div_le_iff₀ this, abs_mul, Nat.abs_cast, mul_assoc]
  --> ⊢ ↑n * |((E t + star (E t)) * Q t ^ n).trace| ≤ ↑n * ((c + c) * (Q t ^ n).trace)
  grw [sq, trace_gram, ← sq, norm_add_le, norm_star, b t ht]

theorem log_trace_split [Nonempty X] {n : ℕ} (ev : Even n) (a : star A = A) (b : star B = B) (h : ∀ t ∈ Set.Ico (0 : ℝ) 1, ‖Ad (t • A) (A - Ad (t • B) A)‖ ≤ c) :
    |Real.log (trace ((exp A * exp (2 • B) * exp A) ^ n)) - Real.log (trace (exp (n • 2 • (A + B))))| ≤ n * (c + c) := by
  have := log_trace_flow (F := fun t => exp (t • A) * exp (t • B) * exp ((1 - t) • (A + B))) ev
    (fun t => ((Matrix.isUnit_exp _).mul (Matrix.isUnit_exp _)).mul (Matrix.isUnit_exp _)) (fun t => ?_) h
  --> this : |Real.log ((exp (1 • A) * exp (1 • B) * exp ((1 - 1) • (A + B)) * star (exp (1 • A) * exp (1 • B) * exp ((1 - 1) • (A + B)))) ^ n).trace - Real.log ((exp (0 • A) * exp (0 • B) * exp ((1 - 0) • (A + B)) * star (exp (0 • A) * exp (0 • B) * exp ((1 - 0) • (A + B)))) ^ n).trace| ≤ ↑n * (c + c)
  · simp only [Matrix.exp_nsmul]
    --> ⊢ |Real.log ((exp A * exp B ^ 2 * exp A) ^ n).trace - Real.log ((exp (A + B) ^ 2) ^ n).trace| ≤ ↑n * (c + c)
    simpa [star_exp, a, b, sq, mul_assoc] using this
  --> t : ℝ
  --> ⊢ HasDerivAt (fun t => exp (t • A) * exp (t • B) * exp ((1 - t) • (A + B))) (Ad (t • A) (A - Ad (t • B) A) * (exp (t • A) * exp (t • B) * exp ((1 - t) • (A + B)))) t
  refine (((hasDerivAt_exp_smul_const A t).mul (hasDerivAt_exp_smul_const B t)).mul ((hasDerivAt_exp_smul_const' (A + B) _).comp_const_sub 1 t)).congr_deriv ?_
  --> ⊢ (exp (t • A) * A * exp (t • B) + exp (t • A) * (exp (t • B) * B)) * exp ((1 - t) • (A + B)) + ((fun u => exp (u • A)) * fun u => exp (u • B)) t * -((A + B) * exp ((1 - t) • (A + B))) = Ad (t • A) (A - Ad (t • B) A) * …
  simp [Ad, mul_assoc, exp_neg_mul, mul_add, add_mul, mul_sub, sub_mul]
  --> ⊢ exp (t • A) * (A * (exp (t • B) * exp ((1 - t) • A + (1 - t) • B))) + -(exp (t • A) * (exp (t • B) * (A * exp ((1 - t) • A + (1 - t) • B)))) = exp (t • A) * (A * (exp (t • B) * exp ((1 - t) • A + (1 - t) • B))) - exp (t • A) * (exp (t • B) * (A * exp ((1 - t) • A + (1 - t) • B)))
  abel

def xch (p q : X) : Matrix (X → Bool) (X → Bool) ℝ := .of fun s t => (if t = s ∘ Equiv.swap p q then 1 / 2 else 0) - (if t = s then 1 / 4 else 0)

theorem xch_mul (p q : X) (M : Matrix (X → Bool) (X → Bool) ℝ) (s t) : (xch p q * M) s t = 2⁻¹ * M (s ∘ Equiv.swap p q) t - 4⁻¹ * M s t := by
  simp [mul_apply, xch, sub_mul]

theorem xch_star (p q : X) : star (xch p q) = xch p q := by
  ext s t
  --> s t : X → Bool  ⊢ star (xch p q) s t = xch p q s t
  simp [xch, eq_comm (a := s), ← Equiv.eq_comp_symm]

theorem xch_comm {p q a b : X} (h : p ≠ a ∧ p ≠ b ∧ q ≠ a ∧ q ≠ b) : Commute (xch p q) (xch a b) := by
  have : Equiv.swap p q ∘ Equiv.swap a b = Equiv.swap a b ∘ Equiv.swap p q := by funext; /-> ⊢ (⇑(Equiv.swap p q) ∘ ⇑(Equiv.swap a b)) x✝ = (⇑(Equiv.swap a b) ∘ ⇑(Equiv.swap p q)) x✝ -/ grind
  ext s t
  --> s t : X → Bool  ⊢ (xch p q * xch a b) s t = (xch a b * xch p q) s t
  rw [xch_mul, xch_mul]
  --> ⊢ 2⁻¹ * xch a b (s ∘ ⇑(Equiv.swap p q)) t - 4⁻¹ * xch a b s t = 2⁻¹ * xch p q (s ∘ ⇑(Equiv.swap a b)) t - 4⁻¹ * xch p q s t
  simp only [xch, of_apply, Function.comp_assoc, this]
  split_ifs <;> norm_num
end

def trio : Matrix (Fin 3 → Bool) (Fin 3 → Bool) ℝ := xch 0 1 + xch 1 2 + xch 2 0

theorem trio_apply (s t : Fin 3 → Bool) : trio s t = ((if t 0 = s 1 ∧ t 1 = s 0 ∧ t 2 = s 2 then 1 else 0) + (if t 0 = s 0 ∧ t 1 = s 2 ∧ t 2 = s 1 then 1 else 0)
    + (if t 0 = s 2 ∧ t 1 = s 1 ∧ t 2 = s 0 then 1 else 0)) / 2 - (if t 0 = s 0 ∧ t 1 = s 1 ∧ t 2 = s 2 then 1 else 0) * 3 / 4 := by
  have e (s : Fin 3 → Bool) (x : ℝ) : (if t = s then x else 0) = (if t 0 = s 0 ∧ t 1 = s 1 ∧ t 2 = s 2 then 1 else 0) * x := by simp [funext_iff, Fin.forall_fin_succ]
  simp only [trio, xch, Matrix.add_apply, of_apply, e]
  simp +decide only [Function.comp_apply, Equiv.swap_apply_def, if_true, if_false]
  ring

theorem trio_sq : (-4 / 3 : ℝ) • trio * (-4 / 3 : ℝ) • trio = 1 := by
  rw [smul_mul_smul_comm]
  --> ⊢ (-4 / 3 * (-4 / 3)) • (trio * trio) = 1
  nth_rw 1 [trio]
  --> ⊢ (-4 / 3 * (-4 / 3)) • ((xch 0 1 + xch 1 2 + xch 2 0) * trio) = 1
  ext s t
  --> s t : Fin 3 → Bool  ⊢ ((-4 / 3 * (-4 / 3)) • ((xch 0 1 + xch 1 2 + xch 2 0) * trio)) s t = 1 s t
  simp +decide only [add_mul, Matrix.smul_apply, Matrix.add_apply, xch_mul, trio_apply, Function.comp_apply, Equiv.swap_apply_def, if_true, if_false, one_apply,
    show s = t ↔ s 0 = t 0 ∧ s 1 = t 1 ∧ s 2 = t 2 by simp [funext_iff, Fin.forall_fin_succ]]
  cases s 0 <;> cases s 1 <;> cases s 2 <;> cases t 0 <;> cases t 1 <;> cases t 2 <;> norm_num

variable {L : ℕ} [NeZero L] (π : Site L ≃ Site L)

abbrev Op (L : ℕ) := Matrix (Config L) (Config L) ℝ
def down : Site L ≃ Site L := Equiv.prodCongrLeft fun i => Equiv.subRight (![0, (1, 0), (0, 1)] i)
def triad (x : Cell L) : Op L := xch (π (x, 0)) (π (x, 1)) + xch (π (x, 1)) (π (x, 2)) + xch (π (x, 2)) (π (x, 0))
def layer : Op L := ∑ x, triad π x
def triples : Config L ≃ (Cell L → Fin 3 → Bool) := (π.symm.arrowCongr (.refl _)).trans (.curry ..)
def lift : (Cell L → Matrix (Fin 3 → Bool) (Fin 3 → Bool) ℝ) →* Op L where
  toFun F := (kron F).submatrix (triples π) (triples π)
  map_one' := (congrArg (submatrix · _ _) kron_one).trans (submatrix_one_equiv _)
  map_mul' F G := by rw [submatrix_mul_equiv, kron_mul]; /-> ⊢ (kron (F * G)).submatrix ⇑(triples π) ⇑(triples π) = (kron fun i => F i * G i).submatrix ⇑(triples π) ⇑(triples π) -/ rfl

theorem lift_apply (F) (s t : Config L) : lift π F s t = ∏ x, F x (fun i => s (π (x, i))) fun i => t (π (x, i)) := rfl

theorem lift_single (x : Cell L) (a b : ℝ) : lift π (Pi.mulSingle x (a • 1 + b • trio)) = a • 1 + b • triad π x := by
  ext s t
  --> s t : Config L  ⊢ (lift π) (Pi.mulSingle x (a • 1 + b • trio)) s t = (a • 1 + b • triad π x) s t
  have e M : lift π (Pi.mulSingle x M) s t = M (triples π s x) (triples π t x) * if ∀ y ≠ x, ∀ i, s (π (y, i)) = t (π (y, i)) then 1 else 0 := by
    rw [lift_apply, Fintype.prod_eq_mul_prod_subtype_ne _ x, Pi.mulSingle_eq_same]
    --> ⊢ ((M (fun i => s (π (x, i))) fun i => t (π (x, i))) * ∏ i, Pi.mulSingle x M (↑i) (fun i_1 => s (π (↑i, i_1))) fun i_1 => t (π (↑i, i_1))) = …
    exact congrArg _ (by simp [fun i : {i // i ≠ x} => i.2, one_apply, prod_boole, funext_iff])
  have f i j : xch (π (x, i)) (π (x, j)) s t = lift π (Pi.mulSingle x (xch i j)) s t := by
    have g j : t = s ∘ Equiv.swap (π (x, i)) (π (x, j)) ↔ (∀ y ≠ x, ∀ i, s (π (y, i)) = t (π (y, i))) ∧ triples π t x = triples π s x ∘ Equiv.swap i j := by
      rw [funext_iff, π.surjective.forall, Prod.forall, funext_iff]
      --> ⊢ (∀ (a : Cell L) (b : Fin 3), t (π (a, b)) = (s ∘ ⇑(Equiv.swap (π (x, i)) (π (x, j)))) (π (a, b))) ↔ … ∧ ∀ (x_1 : Fin 3), (triples π) t x x_1 = ((triples π) s x ∘ ⇑(Equiv.swap i j)) x_1
      simp only [Function.comp_apply, π.injective.swap_apply, show ∀ s i, triples π s x i = s (π (x, i)) from fun _ _ => rfl, (Prod.mk_right_injective x).map_swap]
      --> ⊢ (∀ (a : Cell L) (b : Fin 3), t (π (a, b)) = s (π ((Equiv.swap (x, i) (x, j)) (a, b)))) ↔ … ∧ ∀ (x_1 : Fin 3), t (π (x, x_1)) = s (π ((Equiv.swap (x, i) (x, j)) (x, x_1)))
      have (y k) (h : y ≠ x) : Equiv.swap (x, i) (x, j) (y, k) = (y, k) := Equiv.swap_apply_of_ne_of_ne (by simp [h]) (by simp [h])
      exact ⟨fun h => ⟨fun y n k => by rw [h, this y k n], h x⟩, fun h y k => (em (y = x)).elim (· ▸ h.2 k) fun n => by rw [this y k n, h.1 y n]⟩
    have h := g i
    --> h : t = s ∘ ⇑(Equiv.swap (π (x, i)) (π (x, i))) ↔ (∀ (y : Cell L), y ≠ x → ∀ (i : Fin 3), s (π (y, i)) = t (π (y, i))) ∧ (triples π) t x = (triples π) s x ∘ ⇑(Equiv.swap i i)
    simp only [Equiv.swap_self, Equiv.coe_refl, Function.comp_id] at h
    --> h : t = s ↔ … ∧ (triples π) t x = (triples π) s x
    simp only [e, xch, of_apply, g, h, ite_and]
    split_ifs <;> ring
  rw [← map_one (lift π), ← Pi.mulSingle_one x]
  --> ⊢ (lift π) (Pi.mulSingle x (a • 1 + b • trio)) s t = (a • (lift π) (Pi.mulSingle x 1) + b • triad π x) s t
  simp only [triad, trio, Matrix.add_apply, Matrix.smul_apply, f, e, smul_eq_mul]
  ring

theorem triad_sq (x : Cell L) : (-4 / 3 : ℝ) • triad π x * (-4 / 3 : ℝ) • triad π x = 1 := by
  have := lift_single π x 0
  --> this : ∀ (b : ℝ), (lift π) (Pi.mulSingle x (0 • 1 + b • trio)) = 0 • 1 + b • triad π x
  simp only [zero_smul, zero_add] at this
  --> this : ∀ (b : ℝ), (lift π) (Pi.mulSingle x (b • trio)) = b • triad π x
  rw [← this, ← map_mul, ← Pi.mulSingle_mul, trio_sq, Pi.mulSingle_one, map_one]

theorem triad_star (x : Cell L) : star (triad π x) = triad π x := by simp [triad, xch_star]

theorem norm_triad (x : Cell L) (t : ℝ) : ‖t • triad π x‖ = |t| * (3 / 4) := by
  have := congrArg norm (triad_sq π x)
  --> this : ‖(-4 / 3) • triad π x * (-4 / 3) • triad π x‖ = ‖1‖
  rw [smul_mul_smul_comm, norm_smul, IsSelfAdjoint.norm_mul_self (triad_star π x)] at this
  --> this : ‖-4 / 3 * (-4 / 3)‖ * ‖triad π x‖ ^ 2 = ‖1‖
  norm_num at this
  --> this : 16 / 9 * ‖triad π x‖ ^ 2 = 1
  rw [norm_smul]
  --> ⊢ ‖t‖ * ‖triad π x‖ = |t| * (3 / 4)
  exact congrArg _ (by nlinarith [norm_nonneg (triad π x)])

def Acts (S : Finset (Site L)) (O : Op L) : Prop := ∀ p ∉ S, ∀ q ∉ S, Commute (xch p q) O
def sites (R : Finset (Cell L)) : Finset (Site L) := (R ×ˢ univ).map π.toEmbedding

variable {π} {S : Finset (Site L)} {O : Op L} {x : Cell L}

theorem acts_triad {R : Finset (Cell L)} (h : x ∈ R) : Acts (sites π R) (triad π x) := fun p hp q hq => by
  --> ⊢ Commute (xch p q) (triad π x)
  have c i j : Commute (xch p q) (xch (π (x, i)) (π (x, j))) := xch_comm (by and_intros <;> rintro rfl <;> simp [sites, h] at hp hq)
  exact ((c ..).add_right (c ..)).add_right (c ..)
theorem Acts.comm (h : Acts S O) (n : ∀ i, π (x, i) ∉ S) : Commute (triad π x) O :=
  ((h _ (n _) _ (n _)).add_left (h _ (n _) _ (n _))).add_left (h _ (n _) _ (n _))
theorem triad_comm {R : Finset (Cell L)} (h : x ∉ R) (t : ℝ) : Commute (t • triad π x) (∑ y ∈ R, t • triad π y) :=
  .sum_right _ _ _ fun y hy => (((acts_triad hy).comm (by simp [sites, h])).smul_left t).smul_right t

theorem exp_layer (y : ℝ) : exp (y • (-4 / 3 : ℝ) • layer π) = lift π fun _ => Real.cosh y • 1 + (Real.sinh y * (-4 / 3)) • trio := by
  suffices ∀ R : Finset (Cell L), exp (∑ x ∈ R, (y * (-4 / 3)) • triad π x) = lift π fun x => if x ∈ R then Real.cosh y • 1 + (Real.sinh y * (-4 / 3)) • trio else 1 by
    --> this : ∀ (R : Finset (Cell L)), exp (∑ x ∈ R, (y * (-4 / 3)) • triad π x) = (lift π) fun x => if x ∈ R then Real.cosh y • 1 + (Real.sinh y * (-4 / 3)) • trio else 1
    simpa [layer, smul_sum, smul_smul] using this univ
  intro R
  --> R : Finset (Cell L)
  induction R using Finset.induction with
  --> ⊢ exp (∑ x ∈ ∅, (y * (-4 / 3)) • triad π x) = (lift π) fun x => if x ∈ ∅ then … else 1
  | empty => exact exp_zero.trans (map_one (lift π)).symm
  | insert x R hx ih =>
    --> x : Cell L;  hx : x ∉ R
    --> ih : exp (∑ x ∈ R, (y * (-4 / 3)) • triad π x) = (lift π) fun x => if x ∈ R then Real.cosh y • 1 + (Real.sinh y * (-4 / 3)) • trio else 1
    --> ⊢ exp (∑ x ∈ insert x R, (y * (-4 / 3)) • triad π x) = (lift π) fun x_1 => if x_1 ∈ insert x R then … else 1
    rw [sum_insert hx, Matrix.exp_add_of_commute _ _ (triad_comm hx _), ih, mul_smul y, exp_involution (triad_sq π x), smul_smul, ← lift_single, ← map_mul]
    --> ⊢ (lift π) (Pi.mulSingle x (Real.cosh y • 1 + (Real.sinh y * (-4 / 3)) • trio) * fun x => if x ∈ R then … else 1) = (lift π) fun x_1 => if x_1 ∈ insert x R then Real.cosh y • 1 + (Real.sinh y * (-4 / 3)) • trio else 1
    congr 1 with z : 1
    --> z : Cell L  ⊢ … z = if z ∈ insert x R then … else 1
    by_cases z = x <;> simp [*]

theorem Acts.ad (h : Acts S O) (π : Site L ≃ Site L) {t c d : ℝ} (hc : S.card * (|t| * (3 / 4)) ≤ c) (c1 : c ≤ 1 / 20) (o : ‖O‖ ≤ d) :
    ‖O - Ad (t • layer π) O‖ ≤ 2.2 * c * d ∧ ∃ S' : Finset (Site L), S'.card ≤ S.card * 3 ∧ Acts S' (O - Ad (t • layer π) O) := by
  obtain ⟨R, card, sub⟩ : ∃ R : Finset (Cell L), R.card ≤ S.card ∧ S ⊆ sites π R :=
    ⟨S.image fun p => (π.symm p).1, card_image_le, fun p hp => mem_map_equiv.2 (mem_product.2 ⟨mem_image_of_mem _ hp, mem_univ _⟩)⟩
  rw [layer, smul_sum, ← sum_add_sum_compl R, Ad_add (.sum_right _ _ _ fun x hx => (triad_comm (mem_compl.1 hx) t).symm)
    (.sum_left _ _ _ fun x hx => (h.comm fun i m => mem_compl.1 hx (by simpa [sites] using sub m)).smul_left t)]
  --> ⊢ ‖O - Ad (∑ y ∈ R, t • triad π y) O‖ ≤ 2.2 * c * d ∧ ∃ S', #S' ≤ #S * 3 ∧ Acts S' (O - Ad (∑ y ∈ R, t • triad π y) O)
  refine ⟨norm_Ad ?_ c1 o, sites π R, by simpa [sites], fun p hp q hq => ?_⟩
  --> ⊢ ‖∑ y ∈ R, t • triad π y‖ ≤ c
  · grw [norm_sum_le, ← hc, ← card]
    --> ⊢ ∑ i ∈ R, ‖t • triad π i‖ ≤ ↑(#R) * (|t| * (3 / 4))
    simp [norm_triad]
  --> p : Site L;  hp : p ∉ sites π R;  q : Site L;  hq : q ∉ sites π R
  --> ⊢ Commute (xch p q) (O - Ad (∑ y ∈ R, t • triad π y) O)
  have a := h p (mt (@sub _) hp) q (mt (@sub _) hq)
  --> a : Commute (xch p q) O
  have b : Commute (xch p q) (∑ x ∈ R, t • triad π x) := .sum_right _ _ _ fun x hx => (acts_triad hx p hp q hq).smul_right t
  exact a.sub_right ((b.exp_right.mul_right a).mul_right b.neg_right.exp_right)

def heat (π : Site L ≃ Site L) (y : ℝ) : Op L := exp (y • (-4 / 3 : ℝ) • layer π)

theorem trotter {n : ℕ} (ev : Even n) (big : (200 : ℝ) ≤ n) :
    |Real.log (trace ((heat 1 (9 / 16 / n) * heat down (63 / 80 / n) * heat 1 (9 / 16 / n) : Op L) ^ n)) - Real.log (partition L)| ≤ L ^ 2 * (4 / n) := by
  obtain ⟨s, hs⟩ : ∃ s, s = (n : ℝ)⁻¹ := ⟨_, rfl⟩
  have s0 : 0 < s := by rw [hs]; /-> ⊢ 0 < (↑n)⁻¹ -/ positivity
  have s1 : s ≤ 200⁻¹ := hs ▸ inv_anti₀ (by simp) big
  have sym (π : Site L ≃ Site L) (t : ℝ) : star (t • layer π) = t • layer π := by simp [layer, triad_star]
  refine le_of_eq_of_le ?_ ((log_trace_split (c := L ^ 2 * (2 * s ^ 2)) ev (sym 1 (-(3 / 4 * s))) (sym down (-(21 / 40 * s))) fun t ⟨t0, t1⟩ => ?_).trans_eq (by rw [hs]; field_simp; /-> ⊢ ↑L ^ 2 * 2 * (1 + 1) = ↑L ^ 2 * 4 -/ ring))
  --> ⊢ … = |Real.log ((exp (-(3 / 4 * s) • layer 1) * exp (2 • -(21 / 40 * s) • layer down) * exp (-(3 / 4 * s) • layer 1)) ^ n).trace - Real.log (exp (n • 2 • (-(3 / 4 * s) • layer 1 + -(21 / 40 * s) • layer down))).trace|
  · have : hamiltonian L = layer 1 + (7 / 10 : ℝ) • layer down := by simp only [layer, smul_sum, ← sum_add_distrib]; /-> ⊢ hamiltonian L = ∑ x, (triad 1 x + (7 / 10) • triad down x) -/ exact sum_congr rfl fun x _ => by simp [-smul_add, triad, down]; /-> x : Cell L;  x✝ : x ∈ univ  ⊢ triangle L (x, 0) (x, 1) (x, 2) + (7 / 10) • triangle L (x, 0) (x - (1, 0), 1) (x - (0, 1), 2) = xch (x, 0) (x, 1) + xch (x, 1) (x, 2) + xch (x, 2) (x, 0) + (7 / 10) • (xch (x, 0) (x - (1, 0), 1) + xch (x - (1, 0), 1) (x - (0, 1), 2) + xch (x - (0, 1), 2) (x, 0)) -/ rfl
    simp only [partition, this, heat, ← Nat.cast_smul_eq_nsmul ℝ, smul_add, smul_smul, hs]
    field_simp
    ring_nf
  --> t : ℝ;  x✝ : t ∈ Set.Ico 0 1;  t0 : 0 ≤ t;  t1 : t < 1
  --> ⊢ ‖Ad (t • -(3 / 4 * s) • layer 1) (-(3 / 4 * s) • layer 1 - Ad (t • -(21 / 40 * s) • layer down) (-(3 / 4 * s) • layer 1))‖ ≤ ↑L ^ 2 * (2 * s ^ 2)
  have sum (A B : Op L) (r : ℝ) : Ad A (r • layer 1 - Ad B (r • layer 1)) = ∑ x, Ad A (r • triad 1 x - Ad B (r • triad 1 x)) := by
    simp only [Ad, layer, smul_sum, mul_sum, sum_mul, ← sum_sub_distrib]
  rw [sum, smul_smul, smul_smul]
  --> ⊢ ‖∑ x, Ad ((t * -(3 / 4 * s)) • layer 1) (-(3 / 4 * s) • triad 1 x - Ad ((t * -(21 / 40 * s)) • layer down) (-(3 / 4 * s) • triad 1 x))‖ ≤ ↑L ^ 2 * (2 * s ^ 2)
  refine (norm_sum_le_of_le (n := fun _ => 2 * s ^ 2) _ fun x _ => ?_).trans (by simp [sq])
  --> x : Cell L;  x✝ : x ∈ univ  ⊢ ‖…‖ ≤ 2 * s ^ 2
  have ab {r : ℝ} (h : 0 < r) : |t * -r| ≤ r := by rw [abs_le]; /-> ⊢ -r ≤ t * -r ∧ t * -r ≤ r -/ constructor <;> nlinarith only [h, t0, t1]
  have three : (sites 1 {x}).card = 3 := by simp [sites]
  obtain ⟨a, S, card, h⟩ := Acts.ad (S := sites 1 {x}) (t := t * -(21 / 40 * s)) (c := 6 / 5 * s) (fun p hp q hq => (acts_triad (mem_singleton_self x) p hp q hq).smul_right (-(3 / 4 * s))) down
    (by grw [ab (by positivity), three]; push_cast; linarith) (by linarith) (norm_triad ..).le
  --> a : ‖-(3 / 4 * s) • triad 1 x - Ad ((t * -(21 / 40 * s)) • layer down) (-(3 / 4 * s) • triad 1 x)‖ ≤ 2.2 * (6 / 5 * s) * (|(-(3 / 4 * s))| * (3 / 4))
  --> S : Finset (Site L);  card : #S ≤ #(sites 1 {x}) * 3
  --> h : Acts S (-(3 / 4 * s) • triad 1 x - Ad ((t * -(21 / 40 * s)) • layer down) (-(3 / 4 * s) • triad 1 x))
  have b := (h.ad 1 (t := t * -(3 / 4 * s)) (by grw [ab (by positivity), card, three]; push_cast; linarith) le_rfl a).1
  --> b : ‖-(3 / 4 * s) • triad 1 x - Ad ((t * -(21 / 40 * s)) • layer down) (-(3 / 4 * s) • triad 1 x) - Ad ((t * -(3 / 4 * s)) • layer 1) (-(3 / 4 * s) • triad 1 x - Ad ((t * -(21 / 40 * s)) • layer down) (-(3 / 4 * s) • triad 1 x))‖ ≤ 2.2 * (1 / 20) * (2.2 * (6 / 5 * s) * (|(-(3 / 4 * s))| * (3 / 4)))
  grw [(norm_le_insert ..).trans (add_le_add a b), abs_neg, abs_of_pos (by positivity)]
  --> ⊢ 2.2 * (6 / 5 * s) * (3 / 4 * s * (3 / 4)) + 2.2 * (1 / 20) * (2.2 * (6 / 5 * s) * (3 / 4 * s * (3 / 4))) ≤ 2 * s ^ 2
  linarith [sq_nonneg s]

end
end Kag

end

section -- K.Net

/-! Networks of four-legged tensors, and their expansion in rooted polymers. -/
namespace Kag
open Finset
open scoped Classical
noncomputable section

/-- Port `p` of a cell is joined to port `p.rev` of its neighbour. -/
class Graph (V : Type) (E : outParam Type) where
  ed : V → Fin 4 → E
  nb : V → Fin 4 → V
  ed_eq : ∀ u p v q, ed u p = ed v q ↔ v = u ∧ q = p ∨ v = nb u p ∧ q = p.rev
  nb_ne : ∀ u p, nb u p ≠ u
  onto : ∀ e, ∃ u p, ed u p = e
export Graph (ed nb ed_eq nb_ne)

abbrev Pat := Fin 4 → Fin 3

variable {V E : Type} [Graph V E]

theorem ed_nb (u : V) (p : Fin 4) : ed (nb u p) p.rev = ed u p := ((ed_eq ..).2 (.inr ⟨rfl, rfl⟩)).symm

theorem nb_nb (u : V) (p : Fin 4) : nb (nb u p) p.rev = u := by
  rcases (ed_eq ..).1 (ed_nb u p) with h | h
  --> h : u = nb u p ∧ p = p.rev
  exacts [(nb_ne u p h.1.symm).elim, h.1.symm]

theorem nb_eq {u v : V} {p : Fin 4} : nb u p = v ↔ u = nb v p.rev :=
  ⟨fun h => by rw [← h, nb_nb], fun h => by simpa [h] using nb_nb v p.rev⟩

def pat {C : Type} (κ : E → C) (u : V) : Fin 4 → C := fun p => κ (ed u p)
def Touch (X : Finset V) (e : E) : Prop := ∃ u ∈ X, ∃ p, ed u p = e
def Agree (X : Finset V) (κ κ' : E → Fin 3) : Prop := ∀ u ∈ X, pat κ u = pat κ' u
def Closed (Λ : Finset V) (κ : E → Fin 3) (X : Finset V) : Prop := ∀ u ∈ X, ∀ p, pat κ u p ≠ 0 → nb u p ∈ Λ → nb u p ∈ X

variable {X Y Λ : Finset V} {κ κ' κ₀ : E → Fin 3} {u v : V} {p : Fin 4}

theorem pat_nb {C : Type} (κ : E → C) (u : V) (p : Fin 4) : pat κ (nb u p) p.rev = pat κ u p := by simp [pat, ed_nb]

theorem touch_ed : Touch X (ed u p) ↔ u ∈ X ∨ nb u p ∈ X := by
  constructor
  --> ⊢ Touch X (ed u p) → u ∈ X ∨ nb u p ∈ X
  · rintro ⟨w, hw, q, h⟩
    --> w : V;  hw : w ∈ X;  q : Fin 4;  h : ed w q = ed u p
    rcases (ed_eq ..).1 h.symm with h | h <;> simp_all
  --> ⊢ u ∈ X ∨ nb u p ∈ X → Touch X (ed u p)
  · rintro (h | h)
    --> h : u ∈ X
    exacts [⟨_, h, _, rfl⟩, ⟨_, h, _, ed_nb ..⟩]

theorem Agree.port (h : Agree X κ κ') (hu : nb u p ∈ X) : pat κ u p = pat κ' u p := by
  rw [← pat_nb, h _ hu, pat_nb]
theorem Agree.symm (h : Agree X κ κ') : Agree X κ' κ := fun u hu => (h u hu).symm
theorem Agree.closed (h : Agree X κ κ') (c : Closed Λ κ' X) : Closed Λ κ X := fun u hu => h u hu ▸ c u hu
theorem Closed.back (c : Closed Λ κ X) (hu : u ∈ Λ) (hp : pat κ u p ≠ 0) (h : nb u p ∈ X) : u ∈ X := by
  simpa [pat_nb, nb_nb, hp, hu] using c _ h p.rev

variable [Fintype V] [DecidableEq V] [Fintype E] [DecidableEq E]

/-- The cells of `Λ` that excited edges connect to `v`. -/
def comp (Λ : Finset V) (v : V) (κ : E → Fin 3) : Finset V := {u | ∀ X, v ∈ X → Closed Λ κ X → u ∈ X}
def rooted (Λ : Finset V) (v : V) : Finset (E → Fin 3) := {κ | ∀ e, κ e ≠ 0 → Touch (comp Λ v κ) e}

theorem root_mem : v ∈ comp Λ v κ := by simp +contextual [comp]
theorem comp_min (hv : v ∈ X) (h : Closed Λ κ X) : comp Λ v κ ⊆ X := fun u hu => (mem_filter.1 hu).2 X hv h
theorem comp_closed : Closed Λ κ (comp Λ v κ) := fun u hu p hp hn =>
  mem_filter.2 ⟨mem_univ _, fun X hv h => h u (comp_min hv h hu) p hp hn⟩
theorem comp_sub (hv : v ∈ Λ) : comp Λ v κ ⊆ Λ := comp_min hv fun _ _ _ _ h => h
theorem comp_mono : comp Λ v κ ⊆ comp univ v κ := comp_min root_mem fun u hu p hp _ => comp_closed u hu p hp (mem_univ _)

theorem comp_congr (h : Agree (comp Λ v κ') κ κ') : comp Λ v κ = comp Λ v κ' := by
  have a := comp_min root_mem (h.closed comp_closed)
  --> a : comp Λ v κ ⊆ comp Λ v κ'
  exact a.antisymm (comp_min root_mem (Agree.closed (fun u hu => (h u (a hu)).symm) comp_closed))

theorem comp_link (hv : v ∈ Λ) (hu : u ∈ comp Λ v κ) (hne : u ≠ v) : ∃ p, pat κ u p ≠ 0 ∧ nb u p ∈ Λ := by
  by_contra! h
  --> h : ∀ (p : Fin 4), pat κ u p ≠ 0 → nb u p ∉ Λ  ⊢ False
  refine notMem_erase u Λ (comp_min (mem_erase.2 ⟨hne.symm, hv⟩) (fun w hw p hp hn => mem_erase.2 ⟨?_, hn⟩) hu)
  --> w : V;  hw : w ∈ Λ.erase u;  p : Fin 4;  hp : pat κ w p ≠ 0;  hn : nb w p ∈ Λ  ⊢ nb w p ≠ u
  rintro rfl
  --> hu : nb w p ∈ comp Λ v κ;  hne : nb w p ≠ v
  --> h : ∀ (p_1 : Fin 4), pat κ (nb w p) p_1 ≠ 0 → nb (nb w p) p_1 ∉ Λ;  hw : w ∈ Λ.erase (nb w p)
  --> ⊢ False
  exact h p.rev (by rwa [pat_nb]) (by rw [nb_nb]; /-> ⊢ w ∈ Λ -/ exact mem_of_mem_erase hw)

theorem comp_pat (hu : u ∈ comp Λ v κ) (hne : u ≠ v) : pat κ u ≠ 0 := by
  obtain ⟨p, h, -⟩ := comp_link (mem_univ _) (comp_mono hu) hne
  --> p : Fin 4;  h : pat κ u p ≠ 0
  exact fun e => h (congrFun e p)

theorem rooted_pat (h : κ ∈ rooted Λ v) (hu : u ∈ Λ) (hn : u ∉ comp Λ v κ) : pat κ u = 0 := by
  funext p
  --> p : Fin 4  ⊢ pat κ u p = 0 p
  by_contra hp
  --> hp : ¬pat κ u p = 0 p  ⊢ False
  exact hn ((touch_ed.1 ((mem_filter.1 h).2 _ hp)).elim id (comp_closed.back hu hp))

/-- Every configuration extends exactly one rooted polymer. -/
theorem sum_rooted (Λ : Finset V) (v : V) (κ : E → Fin 3) (x : ℝ) :
    ∑ κ' ∈ rooted Λ v, (if Agree (comp Λ v κ') κ κ' then x else 0) = x := by
  let t : E → Fin 3 := fun e => if Touch (comp Λ v κ) e then κ e else 0
  have a : Agree (comp Λ v κ) t κ := fun u hu => funext fun p => if_pos ⟨u, hu, p, rfl⟩
  rw [sum_eq_single_of_mem t, comp_congr a, if_pos a.symm]
  --> ⊢ t ∈ rooted Λ v
  · refine mem_filter.2 ⟨mem_univ _, fun e he => ?_⟩
    --> e : E;  he : t e ≠ 0  ⊢ Touch (comp Λ v t) e
    rw [comp_congr a]
    --> ⊢ Touch (comp Λ v κ) e
    by_contra h
    --> h : ¬Touch (comp Λ v κ) e  ⊢ False
    exact he (if_neg h)
  --> ⊢ ∀ b ∈ rooted Λ v, b ≠ t → (if Agree (comp Λ v b) κ b then x else 0) = 0
  · refine fun κ' h ne => if_neg fun b => ne (funext fun e => ?_)
    --> κ' : E → Fin 3;  h : κ' ∈ rooted Λ v;  ne : κ' ≠ t;  b : Agree (comp Λ v κ') κ κ';  e : E
    --> ⊢ κ' e = t e
    simp only [t, comp_congr b]
    --> ⊢ κ' e = if Touch (comp Λ v κ') e then κ e else 0
    split_ifs with c
    --> c : Touch (comp Λ v κ') e  ⊢ κ' e = κ e
    · obtain ⟨u, hu, p, rfl⟩ := c
      --> u : V;  hu : u ∈ comp Λ v κ';  p : Fin 4  ⊢ κ' (ed u p) = κ (ed u p)
      exact (congrFun (b u hu) p).symm
    --> c : ¬Touch (comp Λ v κ') e  ⊢ κ' e = 0
    · by_contra d
      --> d : ¬κ' e = 0  ⊢ False
      exact c ((mem_filter.1 h).2 e d)

/-- Exploring one more cell. -/
theorem sum_explore (s : Finset (E → Fin 3)) (f : (E → Fin 3) → ℝ) (B : Pat → ℝ) (u : V) (h0 : ∀ π, 0 ≤ B π)
    (h : ∀ κ' ∈ s, Agree X κ' κ₀ → ∑ κ ∈ s with Agree (insert u X) κ κ', f κ ≤ B (pat κ' u)) :
    ∑ κ ∈ s with Agree X κ κ₀, f κ ≤ ∑ π : Pat with ∀ p, nb u p ∈ X → π p = pat κ₀ u p, B π := by
  rw [← sum_fiberwise_of_maps_to (g := fun κ => pat κ u) (t := {π : Pat | ∀ p, nb u p ∈ X → π p = pat κ₀ u p})
    fun κ hκ => mem_filter.2 ⟨mem_univ _, fun p => (mem_filter.1 hκ).2.port⟩]
  --> ⊢ ∑ j with ∀ (p : Fin 4), nb u p ∈ X → j p = pat κ₀ u p, ∑ i ∈ {κ ∈ s | Agree X κ κ₀} with pat i u = j, f i ≤ …
  refine sum_le_sum fun π _ => ?_
  --> π : Pat;  x✝ : π ∈ {π | ∀ (p : Fin 4), nb u p ∈ X → π p = pat κ₀ u p}
  --> ⊢ ∑ i ∈ {κ ∈ s | Agree X κ κ₀} with pat i u = π, f i ≤ B π
  rw [filter_filter]
  --> ⊢ ∑ i ∈ s with Agree X i κ₀ ∧ pat i u = π, f i ≤ B π
  by_cases e : ∃ κ' ∈ s, Agree X κ' κ₀ ∧ pat κ' u = π
  --> e : ∃ κ' ∈ s, Agree X κ' κ₀ ∧ pat κ' u = π
  · obtain ⟨κ', hs, a, rfl⟩ := e
    --> κ' : E → Fin 3;  hs : κ' ∈ s;  a : Agree X κ' κ₀
    --> x✝ : pat κ' u ∈ {π | ∀ (p : Fin 4), nb u p ∈ X → π p = pat κ₀ u p}
    --> ⊢ ∑ i ∈ s with Agree X i κ₀ ∧ pat i u = pat κ' u, f i ≤ B (pat κ' u)
    refine le_trans (le_of_eq (sum_congr (filter_congr fun κ _ => ?_) fun _ _ => rfl)) (h κ' hs a)
    --> κ : E → Fin 3;  x✝ : κ ∈ s  ⊢ Agree X κ κ₀ ∧ pat κ u = pat κ' u ↔ Agree (insert u X) κ κ'
    unfold Agree at *
    --> h : ∀ κ' ∈ s, (∀ u ∈ X, pat κ' u = pat κ₀ u) → ∑ κ ∈ s with ∀ u_1 ∈ insert u X, pat κ u_1 = pat κ' u_1, f κ ≤ B (pat κ' u)
    --> a : ∀ u ∈ X, pat κ' u = pat κ₀ u
    --> ⊢ (∀ u ∈ X, pat κ u = pat κ₀ u) ∧ pat κ u = pat κ' u ↔ ∀ u_1 ∈ insert u X, pat κ u_1 = pat κ' u_1
    grind
  --> e : ¬∃ κ' ∈ s, Agree X κ' κ₀ ∧ pat κ' u = π
  · rw [filter_false_of_mem (by grind), sum_empty]
    --> ⊢ 0 ≤ B π
    exact h0 π

/-- A polymer is determined by a closed set of cells. -/
theorem rooted_unique (h : κ ∈ rooted Λ v) (h' : κ' ∈ rooted Λ v) (hv : v ∈ X) (c : Closed Λ κ' X) (a : Agree X κ κ') : κ = κ' := by
  have s := comp_min hv c
  --> s : comp Λ v κ' ⊆ X
  have e := comp_congr (fun u hu => a u (s hu))
  --> e : comp Λ v κ = comp Λ v κ'
  funext x
  --> x : E  ⊢ κ x = κ' x
  by_cases t : Touch (comp Λ v κ') x
  --> t : Touch (comp Λ v κ') x
  · obtain ⟨u, hu, p, rfl⟩ := t
    --> u : V;  hu : u ∈ comp Λ v κ';  p : Fin 4  ⊢ κ (ed u p) = κ' (ed u p)
    exact congrFun (a u (s hu)) p
  --> t : ¬Touch (comp Λ v κ') x
  · have := (mem_filter.1 h).2 x
    --> this : κ x ≠ 0 → Touch (comp Λ v κ) x
    have := (mem_filter.1 h').2 x
    --> this : κ' x ≠ 0 → Touch (comp Λ v κ') x
    grind

theorem sum_finished (f : (E → Fin 3) → ℝ) (h : κ' ∈ rooted Λ v) (hv : v ∈ X) (c : Closed Λ κ' X) :
    ∑ κ ∈ rooted Λ v with Agree X κ κ', f κ = f κ' :=
  sum_eq_single_of_mem _ (mem_filter.2 ⟨h, fun _ _ => rfl⟩) fun κ m ne => (ne (rooted_unique (mem_filter.1 m).1 h hv c (mem_filter.1 m).2)).elim

/-- The states of an edge fall into three classes, of which the first has only the vacuum. -/
class Leg (U : Type) where
  vac : U
  cls : U → Fin 3
  cls_zero : ∀ x, cls x = 0 ↔ x = vac
export Leg (vac cls cls_zero)

abbrev Gate (U : Type) := (Fin 4 → U) → ℝ
variable {U : Type} [Fintype U] [Leg U]

def Vac : Gate U := fun s => if s = fun _ => vac then 1 else 0
def only (π : Pat) (T : Gate U) : Gate U := fun s => if cls ∘ s = π then T s else 0
def Z (F : V → Gate U) : ℝ := ∑ σ : E → U, ∏ v, F v (pat σ v)
def kill (X : Finset V) (F : V → Gate U) : V → Gate U := fun u => if u ∈ X then Vac else F u
def weight (X : Finset V) (κ : E → Fin 3) (F : V → Gate U) : ℝ := Z fun u => if u ∈ X then only (pat κ u) (F u) else Vac

theorem cls_vac : cls (vac : U) = 0 := (cls_zero _).2 rfl
theorem cls_comp_zero {s : Fin 4 → U} : cls ∘ s = 0 ↔ s = fun _ => vac := by simp [funext_iff, cls_zero]
theorem Vac_ne {s : Fin 4 → U} (h : Vac s ≠ 0) (p : Fin 4) : s p = vac := by simp_all [Vac]
theorem only_zero (T : Gate U) : only 0 T = T (fun _ => vac) • Vac := by
  funext s
  --> s : Fin 4 → U  ⊢ only 0 T s = ((T fun x => vac) • Vac) s
  simp +contextual [only, Vac, cls_comp_zero]

theorem Z_vac : Z (fun _ : V => (Vac : Gate U)) = 1 := by
  rw [Z, Fintype.sum_eq_single fun _ => vac]
  --> ⊢ ∏ v, Vac (pat (fun x => vac) v) = 1
  · exact prod_eq_one fun _ _ => if_pos rfl
  --> ⊢ ∀ (x : E → U), (x ≠ fun x => vac) → ∏ v, Vac (pat x v) = 0
  · intro σ h
    --> σ : E → U;  h : σ ≠ fun x => vac  ⊢ ∏ v, Vac (pat σ v) = 0
    contrapose! h
    --> h : ∏ v, Vac (pat σ v) ≠ 0  ⊢ σ = fun x => vac
    funext e
    --> e : E  ⊢ σ e = vac
    obtain ⟨u, p, rfl⟩ := Graph.onto (V := V) e
    --> u : V;  p : Fin 4  ⊢ σ (ed u p) = vac
    exact Vac_ne (prod_ne_zero_iff.1 h u (mem_univ _)) p

theorem Z_update (F : V → Gate U) (v : V) (T : Gate U) :
    Z (Function.update F v T) = ∑ σ : E → U, T (pat σ v) * ∏ u ∈ univ.erase v, F u (pat σ u) :=
  sum_congr rfl fun σ _ => by
    --> ⊢ ∏ v_1, Function.update F v T v_1 (pat σ v_1) = T (pat σ v) * ∏ u ∈ univ.erase v, F u (pat σ u)
    rw [← mul_prod_erase _ _ (mem_univ v), Function.update_self, prod_congr rfl]
    --> ⊢ ∀ x ∈ univ.erase v, Function.update F v T x (pat σ x) = F x (pat σ x)
    simp +contextual

theorem Z_sub (F : V → Gate U) (v : V) (S T : Gate U) :
    Z (Function.update F v (S - T)) = Z (Function.update F v S) - Z (Function.update F v T) := by
  simp [Z_update, sub_mul]

theorem Z_split (F : V → Gate U) (h : ∀ u ∈ X, ∀ s, F u s ≠ 0 → ∀ p, nb u p ∉ X → s p = vac) :
    Z F = Z (kill Xᶜ F) * Z (kill X F) := by
  rw [← mul_one (Z F), ← Z_vac (V := V) (U := U)]
  --> ⊢ (Z F * Z fun x => Vac) = Z (kill Xᶜ F) * Z (kill X F)
  simp only [Z, sum_mul_sum, ← Fintype.sum_prod_type', ← prod_mul_distrib]
  --> ⊢ ∑ x, ∏ x_1, F x_1 (pat x.1 x_1) * Vac (pat x.2 x_1) = ∑ x, ∏ x_1, kill Xᶜ F x_1 (pat x.1 x_1) * kill X F x_1 (pat x.2 x_1)
  let m (σ τ : E → U) : E → U := fun e => if Touch X e then σ e else τ e
  have inv : Function.Involutive fun x : (E → U) × (E → U) => (m x.1 x.2, m x.2 x.1) := fun x => by
    --> x : (E → U) × (E → U)  ⊢ (fun x => (m x.1 x.2, m x.2 x.1)) ((fun x => (m x.1 x.2, m x.2 x.1)) x) = x
    ext e <;> by_cases Touch X e <;> simp [m, *]
  refine Fintype.sum_bijective _ inv.bijective _ _ fun ⟨σ, τ⟩ => ?_
  --> x✝ : (E → U) × (E → U);  σ τ : E → U
  --> ⊢ ∏ x, F x (pat (σ, τ).1 x) * Vac (pat (σ, τ).2 x) = ∏ x, kill Xᶜ F x (pat (m (σ, τ).1 (σ, τ).2, m (σ, τ).2 (σ, τ).1).1 x) * kill X F x (pat (m (σ, τ).1 (σ, τ).2, m (σ, τ).2 (σ, τ).1).2 x)
  have inside (σ τ) : ∀ u ∈ X, pat (m σ τ) u = pat σ u := fun u hu => funext fun p => if_pos ⟨u, hu, p, rfl⟩
  by_cases! z : ∃ u ∈ X, F u (pat σ u) * Vac (pat τ u) = 0
  --> z : ∃ u ∈ X, F u (pat σ u) * Vac (pat τ u) = 0
  · obtain ⟨u, hu, z⟩ := z
    --> u : V;  hu : u ∈ X;  z : F u (pat σ u) * Vac (pat τ u) = 0
    rw [prod_eq_zero (mem_univ u) z, prod_eq_zero (mem_univ u)]
    --> ⊢ kill Xᶜ F u (pat … u) * kill X F u (pat … u) = 0
    simpa [kill, hu, inside] using z
  --> z : ∀ u ∈ X, F u (pat σ u) * Vac (pat τ u) ≠ 0
  refine prod_congr rfl fun u _ => ?_
  --> u : V;  x✝ : u ∈ univ
  --> ⊢ F u (pat (σ, τ).1 u) * Vac (pat (σ, τ).2 u) = kill Xᶜ F u (pat … u) * kill X F u (pat … u)
  by_cases hu : u ∈ X
  --> hu : u ∈ X
  · simp [kill, hu, inside]
  --> hu : u ∉ X
  have same p (t : Touch X (ed u p)) : pat σ u p = pat τ u p := by
    have n := (touch_ed.1 t).resolve_left hu
    --> n : nb u p ∈ X
    rw [← pat_nb, ← pat_nb τ, Vac_ne (right_ne_zero_of_mul (z _ n)), h _ n _ (left_ne_zero_of_mul (z _ n))]
    --> ⊢ nb (nb u p) p.rev ∉ X
    rwa [nb_nb]
  have : pat (m σ τ) u = pat τ u ∧ pat (m τ σ) u = pat σ u := by
    simp only [funext_iff, pat, m] at same ⊢
    --> same : ∀ (p : Fin 4), Touch X (ed u p) → σ (ed u p) = τ (ed u p)
    --> ⊢ (∀ (x : Fin 4), (if Touch X (ed u x) then σ (ed u x) else τ (ed u x)) = τ (ed u x)) ∧ ∀ (x : Fin 4), (if Touch X (ed u x) then τ (ed u x) else σ (ed u x)) = σ (ed u x)
    grind
  simp [kill, hu, this, mul_comm]

theorem Z_polymers (F : V → Gate U) (v : V) :
    Z F = ∑ κ ∈ rooted univ v, weight (comp univ v κ) κ F * Z (kill (comp univ v κ) F) := by
  rw [Z, ← sum_congr rfl fun σ _ => sum_rooted univ v (cls ∘ σ) _, sum_comm]
  --> ⊢ (∑ y ∈ rooted univ v, ∑ x, if Agree (comp univ v y) (cls ∘ x) y then ∏ v, F v (pat x v) else 0) = …
  refine sum_congr rfl fun κ _ => ?_
  --> κ : E → Fin 3;  x✝ : κ ∈ rooted univ v
  --> ⊢ (∑ x, if Agree (comp univ v κ) (cls ∘ x) κ then ∏ v, F v (pat x v) else 0) = …
  have c : Closed univ κ (comp univ v κ) := comp_closed
  generalize comp univ v κ = X at c
  --> X : Finset V;  c : Closed univ κ X
  --> ⊢ (∑ x, if Agree X (cls ∘ x) κ then ∏ v, F v (pat x v) else 0) = weight X κ F * Z (kill X F)
  convert Z_split (X := X) (fun u => if u ∈ X then only (pat κ u) (F u) else F u) _ using 1
  --> ⊢ … = Z fun u => if u ∈ X then only (pat κ u) (F u) else F u
  · refine sum_congr rfl fun σ _ => ?_
    --> σ : E → U;  x✝ : σ ∈ univ
    --> ⊢ (if Agree X (cls ∘ σ) κ then ∏ v, F v (pat σ v) else 0) = ∏ v, (fun u => …) v (pat σ v)
    split_ifs with a
    --> a : Agree X (cls ∘ σ) κ
    --> ⊢ ∏ v, F v (pat σ v) = ∏ v, (fun u => if u ∈ X then only (pat κ u) (F u) else F u) v (pat σ v)
    · refine prod_congr rfl fun u _ => ?_
      --> u : V;  x✝ : u ∈ univ
      --> ⊢ F u (pat σ u) = (fun u => if u ∈ X then only (pat κ u) (F u) else F u) u (pat σ u)
      dsimp only
      --> ⊢ F u (pat σ u) = (if u ∈ X then only (pat κ u) (F u) else F u) (pat σ u)
      split_ifs with hu
      --> hu : u ∈ X  ⊢ F u (pat σ u) = only (pat κ u) (F u) (pat σ u)
      exacts [(if_pos (a u hu)).symm, rfl]
    --> a : ¬Agree X (cls ∘ σ) κ
    --> ⊢ 0 = ∏ v, (fun u => if u ∈ X then only (pat κ u) (F u) else F u) v (pat σ v)
    · obtain ⟨u, hu, a⟩ := not_forall₂.1 a
      --> u : V;  hu : u ∈ X;  a : ¬pat (cls ∘ σ) u = pat κ u
      refine (prod_eq_zero (mem_univ u) ?_).symm
      --> ⊢ (fun u => if u ∈ X then only (pat κ u) (F u) else F u) u (pat σ u) = 0
      simp only [hu]
      --> ⊢ (if True then only (pat κ u) (F u) else F u) (pat σ u) = 0
      exact if_neg a
  --> ⊢ weight X κ F * Z (kill X F) = Z (kill Xᶜ fun u => if u ∈ X then only (pat κ u) (F u) else F u) * Z (kill X fun u => if u ∈ X then only (pat κ u) (F u) else F u)
  · unfold weight
    --> ⊢ (Z fun u => if u ∈ X then only (pat κ u) (F u) else Vac) * Z (kill X F) = …
    congr 2 <;> funext u <;> by_cases u ∈ X <;> simp [kill, *]
  --> ⊢ ∀ u ∈ X, ∀ (s : Fin 4 → U), (if u ∈ X then only (pat κ u) (F u) else F u) s ≠ 0 → ∀ (p : Fin 4), nb u p ∉ X → s p = vac
  · intro u hu s hs p hp
    --> u : V;  hu : u ∈ X;  s : Fin 4 → U;  hs : (if u ∈ X then only (pat κ u) (F u) else F u) s ≠ 0
    --> p : Fin 4;  hp : nb u p ∉ X
    have : cls ∘ s = pat κ u := by simp_all [only]
    by_contra ne
    --> ne : ¬s p = vac  ⊢ False
    exact hp (c u hu p (by simpa [← this, cls_zero]) (mem_univ _))

theorem comp_zero : comp Λ v (0 : E → Fin 3) = {v} :=
  (comp_min (mem_singleton_self v) fun _ _ _ h => (h rfl).elim).antisymm (singleton_subset_iff.2 root_mem)

theorem weight_zero (F : V → Gate U) (v : V) : weight {v} 0 F = F v fun _ => vac := by
  rw [← mul_one (F v _), ← Z_vac (V := V) (U := U), ← Function.update_eq_self v fun _ => Vac, Z_update, mul_sum]
  --> ⊢ weight {v} 0 F = ∑ i, (F v fun x => vac) * (Vac (pat i v) * ∏ u ∈ univ.erase v, Vac (pat i u))
  convert Z_update (fun _ => Vac) v (only 0 (F v)) using 1
  --> ⊢ weight {v} 0 F = Z (Function.update (fun x => Vac) v (only 0 (F v)))
  · refine congrArg Z (funext fun u => ?_)
    --> u : V
    --> ⊢ (if u ∈ {v} then only (pat 0 u) (F u) else Vac) = Function.update (fun x => Vac) v (only 0 (F v)) u
    by_cases h : u = v <;> simp [h]
    --> h : u = v  ⊢ only (pat 0 v) (F v) = only 0 (F v)
    rfl
  --> ⊢ … = ∑ σ, only 0 (F v) (pat σ v) * ∏ u ∈ univ.erase v, Vac (pat σ u)
  · simp [only_zero, mul_assoc]

theorem rooted_zero (h : κ ∈ rooted Λ v) (z : pat κ v = 0) : κ = 0 :=
  rooted_unique h (by simp [rooted]) (mem_singleton_self v) (fun _ _ _ h => (h rfl).elim) fun u hu => mem_singleton.1 hu ▸ z

end
end Kag

end

section -- K.Rows


/-! The brick wall on a torus, its row matrices, and the rings that bound a strip. -/
namespace Kag
open Finset Matrix Function
open scoped Kronecker Matrix.Norms.Frobenius
noncomputable section
variable {L : ℕ} [Fact (1 < L)] {U : Type} [Fintype U] [DecidableEq U] [Leg U]

abbrev Brick (L : ℕ) := ZMod L × ZMod L
abbrev Row (L : ℕ) (U : Type) := ZMod L → U × U

instance brickGraph : Graph (Brick L) (Brick L × Bool) where
  ed u := ![((u.1 - 1, u.2 - 1), true), ((u.1 - 1, u.2), false), (u, false), (u, true)]
  nb u := ![(u.1 - 1, u.2 - 1), (u.1 - 1, u.2), (u.1 + 1, u.2), (u.1 + 1, u.2 + 1)]
  ed_eq u p v q := by fin_cases p <;> fin_cases q <;> simp [Prod.ext_iff] <;> grind
  nb_ne u p := by fin_cases p <;> simp [Prod.ext_iff]
  onto | (u, false) => ⟨u, 2, rfl⟩ | (u, true) => ⟨u, 3, rfl⟩

theorem vec4 {X : Type} (s : Fin 4 → X) : s = ![s 0, s 1, s 2, s 3] := (FinVec.etaExpand_eq s).symm

def gm (T : Gate U) : Matrix (U × U) (U × U) ℝ := .of fun a b => T ![a.1, a.2, b.1, b.2]
def sh : Row L U ≃ Row L U where
  toFun σ i := ((σ (i - 1)).2, (σ i).1)
  invFun τ i := ((τ i).2, (τ (i + 1)).1)
  left_inv σ := by simp
  right_inv σ := by simp
def rowM (F : ZMod L → Gate U) : Matrix (Row L U) (Row L U) ℝ := (kron fun i => gm (F i)).submatrix sh id

theorem rowM_apply (F : ZMod L → Gate U) (σ τ : Row L U) : rowM F σ τ = ∏ i, F i ![(σ (i - 1)).2, (σ i).1, (τ i).1, (τ i).2] := rfl

theorem Z_trace (F : Brick L → Gate U) (t : ZMod L) : Z F = trace (mprod (fun k => rowM fun i => F (t + k, i)) L) := by
  rw [← sum_cycle t fun t => rowM fun i => F (t, i)]
  --> ⊢ Z F = ∑ σ, ∏ s, rowM (fun i => F (s, i)) (σ (s - 1)) (σ s)
  refine Fintype.sum_equiv ⟨fun σ t i => (σ ((t, i), false), σ ((t, i), true)), fun ρ e => cond e.2 (ρ e.1.1 e.1.2).2 (ρ e.1.1 e.1.2).1,
    fun σ => funext fun ⟨_, b⟩ => by cases b <;> rfl, fun _ => rfl⟩ _ _ fun σ => ?_
  --> σ : Brick L × Bool → U
  --> ⊢ ∏ v, F v (pat σ v) = ∏ s, rowM (fun i => F (s, i)) ({ toFun := fun σ t i => (σ ((t, i), false), σ ((t, i), true)), invFun := fun ρ e => bif e.2 then (ρ e.1.1 e.1.2).2 else (ρ e.1.1 e.1.2).1, left_inv := ⋯, right_inv := ⋯ } σ (s - 1)) ({ toFun := fun σ t i => (σ ((t, i), false), σ ((t, i), true)), invFun := fun ρ e => bif e.2 then (ρ e.1.1 e.1.2).2 else (ρ e.1.1 e.1.2).1, left_inv := ⋯, right_inv := ⋯ } σ s)
  rw [Fintype.prod_prod_type]
  --> ⊢ ∏ x, ∏ y, F (x, y) (pat σ (x, y)) = …
  exact prod_congr rfl fun t _ => prod_congr rfl fun i _ => congrArg _ (vec4 _)

theorem OpLe.row {F : ZMod L → Gate U} {c : ZMod L → ℝ} (h : ∀ i, OpLe (gm (F i)) (c i)) : OpLe (rowM F) (∏ i, c i) :=
  (OpLe.kron h).reindex sh (.refl _)

def Cup : Gate U := fun s => if s 0 = vac ∧ s 1 = vac ∧ s 2 = s 3 then 1 else 0
def upend {X : Type} (T : Gate X) : Gate X := fun s => T ![s 2, s 3, s 0, s 1]
def ring (N : ZMod L → Gate U) (τ : Row L U) : ℝ := ∑ a : ZMod L → U, ∏ i, N i ![a (i - 1), a i, (τ i).1, (τ i).2]
def vrow : Row L U := fun _ => (vac, vac)
def Diag (τ : Row L U) : ℝ := ∑ a : ZMod L → U, if τ = fun i => (a i, a i) then 1 else 0

theorem Vac_apply (s : Fin 4 → U) : Vac s = if s 0 = vac ∧ s 1 = vac ∧ s 2 = vac ∧ s 3 = vac then 1 else 0 := by
  simp [Vac, funext_iff, Fin.forall_fin_succ]
theorem sh_vrow {σ : Row L U} : sh σ = vrow ↔ σ = vrow := sh.apply_eq_iff_eq (y := vrow)
theorem Diag_eq (τ : Row L U) : Diag τ = if ∀ i, (τ i).1 = (τ i).2 then 1 else 0 := by
  rw [Diag, Fintype.sum_eq_single fun i => (τ i).2]
  --> ⊢ (if τ = fun i => ((fun i => (τ i).2) i, (fun i => (τ i).2) i) then 1 else 0) = …
  · simp [funext_iff, Prod.ext_iff]
  --> ⊢ ∀ (x : ZMod L → U), (x ≠ fun i => (τ i).2) → (if τ = fun i => (x i, x i) then 1 else 0) = 0
  · exact fun a h => if_neg (by rintro rfl; /-> a : ZMod L → U;  h : a ≠ fun i => ((fun i => (a i, a i)) i).2  ⊢ False -/ exact h rfl)

theorem prod_bool {I : Type} [Fintype I] {p : I → Prop} {d : ∀ i, Decidable (p i)} {q : Prop} [Decidable q] (h : (∀ i, p i) ↔ q) :
    ∏ i, @ite ℝ (p i) (d i) 1 0 = if q then 1 else 0 := by simp [prod_boole, h]

theorem rowM_vac (σ τ : Row L U) : rowM (fun _ => Vac) σ τ = if σ = vrow then if τ = vrow then 1 else 0 else 0 := by
  simp only [← sh_vrow (σ := σ), ← ite_and, rowM_apply, Vac_apply]
  --> ⊢ (∏ x, if ![(σ (x - 1)).2, (σ x).1, (τ x).1, (τ x).2] 0 = vac ∧ ![(σ (x - 1)).2, (σ x).1, (τ x).1, (τ x).2] 1 = vac ∧ ![(σ (x - 1)).2, (σ x).1, (τ x).1, (τ x).2] 2 = vac ∧ ![(σ (x - 1)).2, (σ x).1, (τ x).1, (τ x).2] 3 = vac then 1 else 0) = if sh σ = vrow ∧ τ = vrow then 1 else 0
  exact prod_bool (by simp [funext_iff, vrow, sh, Prod.ext_iff, forall_and, and_assoc])
theorem rowM_cup (σ τ : Row L U) : rowM (fun _ => Cup) σ τ = if σ = vrow then Diag τ else 0 := by
  simp only [← sh_vrow (σ := σ), Diag_eq, ← ite_and]
  --> ⊢ rowM (fun x => Cup) σ τ = if sh σ = vrow ∧ ∀ (i : ZMod L), (τ i).1 = (τ i).2 then 1 else 0
  exact prod_bool (by simp [funext_iff, vrow, sh, forall_and, and_assoc])
theorem rowM_cap (σ τ : Row L U) : rowM (fun _ => upend Cup) σ τ = if τ = vrow then Diag (sh σ) else 0 := by
  simp only [Diag_eq, ← ite_and]
  --> ⊢ rowM (fun x => upend Cup) σ τ = if τ = vrow ∧ ∀ (i : ZMod L), (sh σ i).1 = (sh σ i).2 then 1 else 0
  exact prod_bool (by simp [funext_iff, vrow, sh, Prod.ext_iff, forall_and, and_assoc])

theorem sum_Diag (f : Row L U → ℝ) : ∑ τ, Diag τ * f τ = ∑ a : ZMod L → U, f fun i => (a i, a i) := by
  simp only [Diag, sum_mul]
  --> ⊢ ∑ τ, ∑ i, (if τ = fun i_1 => (i i_1, i i_1) then 1 else 0) * f τ = ∑ a, f fun i => (a i, a i)
  rw [sum_comm]
  --> ⊢ ∑ y, ∑ x, (if x = fun i => (y i, y i) then 1 else 0) * f x = ∑ a, f fun i => (a i, a i)
  simp

theorem ring_eq (N : ZMod L → Gate U) (τ : Row L U) : ring N τ = ∑ a : ZMod L → U, ∏ i, N i ![a i, a (i + 1), (τ i).1, (τ i).2] :=
  Fintype.sum_bijective _ (Equiv.subRight 1).bijective.comp_right _ _ (by simp)

def sandwich (N : ZMod L → Gate U) (M : Matrix (Row L U) (Row L U) ℝ) (N' : ZMod L → Gate U) : ℝ := (ring N ᵥ* M) ⬝ᵥ (ring N' ∘ sh)

theorem Z_strip {F : Brick L → Gate U} (t : ZMod L) (n : ℕ) (N N' : ZMod L → Gate U) (M : ℕ → ZMod L → Gate U) (l : n + 4 ≤ L)
    (h : ∀ k < L, ∀ i, F (t + k, i) = if k = 0 then Cup else if k = 1 then N i else if k < n + 2 then M (k - 2) i
      else if k = n + 2 then upend (N' i) else if k = n + 3 then upend Cup else Vac) : Z F = sandwich N (mprod (fun k => rowM (M k)) n) N' := by
  obtain ⟨R, hR⟩ : ∃ R : ℕ → _, R = fun k : ℕ => rowM fun i => F (t + k, i) := ⟨_, rfl⟩
  --> R : ℕ → Matrix (Row L U) (Row L U) ℝ;  hR : R = fun k => rowM fun i => F (t + ↑k, i)
  have a j (hj : j ≤ n) : mprod R (j + 2) = rowM (fun _ => Cup) * rowM N * mprod (fun k => rowM (M k)) j := by
    induction j with
    --> hj : 0 ≤ n  ⊢ mprod R (0 + 2) = (rowM fun x => Cup) * rowM N * mprod (fun k => rowM (M k)) 0
    | zero => simp only [mprod_succ, hR, h 0 (by omega), h 1 (by omega)]; /-> ⊢ ((mprod (fun k => rowM fun i => F (t + ↑k, i)) 0 * rowM fun i => if True then Cup else if 0 = 1 then N i else if 0 < n + 2 then M (0 - 2) i else if 0 = n + 2 then upend (N' i) else if 0 = n + 3 then upend Cup else Vac) * rowM fun i => if 1 = 0 then Cup else if True then N i else if 1 < n + 2 then M (1 - 2) i else if 1 = n + 2 then upend (N' i) else if 1 = n + 3 then upend Cup else Vac) = … -/ simp
    | succ j ih =>
      --> ih : j ≤ n → mprod R (j + 2) = (rowM fun x => Cup) * rowM N * mprod (fun k => rowM (M k)) j
      --> hj : j + 1 ≤ n
      --> ⊢ mprod R (j + 1 + 2) = (rowM fun x => Cup) * rowM N * mprod (fun k => rowM (M k)) (j + 1)
      rw [mprod_succ, ih (by omega), mprod_succ, ← mul_assoc]
      --> ⊢ (rowM fun x => Cup) * rowM N * mprod (fun k => rowM (M k)) j * R (j + 2) = (rowM fun x => Cup) * rowM N * mprod (fun k => rowM (M k)) j * rowM (M j)
      simp only [hR, h (j + 2) (by omega)]
      --> ⊢ (… * rowM fun i => if j + 2 = 0 then Cup else if j + 2 = 1 then N i else if j + 2 < n + 2 then M (j + 2 - 2) i else if j + 2 = n + 2 then upend (N' i) else if j + 2 = n + 3 then upend Cup else Vac) = …
      simp [show j < n from hj]
  --> a : ∀ j ≤ n, mprod R (j + 2) = (rowM fun x => Cup) * rowM N * mprod (fun k => rowM (M k)) j
  have b j (hj : n + 4 ≤ j) (hl : j ≤ L) : mprod R j = mprod R (n + 2) * (rowM (fun i => upend (N' i)) * rowM fun _ => upend Cup) := by
    induction j, hj using Nat.le_induction with
    --> hl : n + 4 ≤ L
    --> ⊢ mprod R (n + 4) = mprod R (n + 2) * ((rowM fun i => upend (N' i)) * rowM fun x => upend Cup)
    | base => rw [mprod_succ, mprod_succ, mul_assoc]; simp only [hR, h (n + 2) (by omega), h (n + 3) (by omega)]; simp
    | succ j hj ih =>
      --> ih : j ≤ L → mprod R j = mprod R (n + 2) * ((rowM fun i => upend (N' i)) * rowM fun x => upend Cup)
      --> hl : j + 1 ≤ L
      --> ⊢ mprod R (j + 1) = mprod R (n + 2) * ((rowM fun i => upend (N' i)) * rowM fun x => upend Cup)
      rw [mprod_succ, ih (by omega), mul_assoc, mul_assoc, show R j = rowM fun _ => Vac from hR ▸ congrArg rowM (funext fun i => by rw [h j hl]; /-> i : ZMod L  ⊢ (if j = 0 then Cup else if j = 1 then N i else if j < n + 2 then M (j - 2) i else if j = n + 2 then upend (N' i) else if j = n + 3 then upend Cup else Vac) = Vac -/ grind)]
      --> ⊢ mprod R (n + 2) * ((rowM fun i => upend (N' i)) * ((rowM fun x => upend Cup) * rowM fun x => Vac)) = …
      congr 2
      --> ⊢ ((rowM fun x => upend Cup) * rowM fun x => Vac) = rowM fun x => upend Cup
      ext σ τ
      --> σ τ : Row L U  ⊢ ((rowM fun x => upend Cup) * rowM fun x => Vac) σ τ = rowM (fun x => upend Cup) σ τ
      simp [mul_apply, rowM_cap, rowM_vac]
  --> b : ∀ (j : ℕ), n + 4 ≤ j → j ≤ L → mprod R j = mprod R (n + 2) * ((rowM fun i => upend (N' i)) * rowM fun x => upend Cup)
  have c σ τ : (rowM (fun _ : ZMod L => (Cup : Gate U)) * rowM N) σ τ = if σ = vrow then ring N τ else 0 := by
    simp [mul_apply, rowM_cup, sum_Diag, rowM_apply N, ring]
  --> c : ∀ (σ τ : Row L U), ((rowM fun x => Cup) * rowM N) σ τ = if σ = vrow then ring N τ else 0
  have d σ τ : (rowM (fun i => upend (N' i)) * rowM fun _ : ZMod L => upend (Cup : Gate U)) σ τ = if τ = vrow then ring N' (sh σ) else 0 := by
    rw [mul_apply, ← sh.symm.sum_comp]
    --> ⊢ ∑ i, rowM (fun i => upend (N' i)) σ (sh.symm i) * rowM (fun x => upend Cup) (sh.symm i) τ = …
    simp [rowM_cap, mul_comm _ (Diag _), sum_Diag, ring_eq]
    --> ⊢ (if τ = vrow then ∑ a, rowM (fun i => upend (N' i)) σ (sh.symm fun i => (a i, a i)) else 0) = if τ = vrow then ∑ a, ∏ i, N' i ![a i, a (i + 1), (sh σ i).1, (sh σ i).2] else 0
    rfl
  --> d : ∀ (σ τ : Row L U), ((rowM fun i => upend (N' i)) * rowM fun x => upend Cup) σ τ = if τ = vrow then ring N' (sh σ) else 0
  rw [Z_trace F t, ← hR, b L l le_rfl, a n le_rfl]
  --> ⊢ ((rowM fun x => Cup) * rowM N * mprod (fun k => rowM (M k)) n * ((rowM fun i => upend (N' i)) * rowM fun x => upend Cup)).trace = …
  simp [trace, mul_apply (M := _ * _), c, d, sandwich, vecMul, dotProduct]

/-- The transfer matrix of a matrix product state. -/
def dbl {S : Type} [Fintype S] (N : S → Matrix U U ℝ) : Matrix (U × U) (U × U) ℝ := ∑ s, N s ⊗ₖ N s
def mps (N : Gate U) (s : U × U) : Matrix U U ℝ := .of fun a b => N ![a, b, s.1, s.2]

theorem frob {X Y : Type} [Fintype X] [Fintype Y] (M : Matrix X Y ℝ) : ‖M‖ = nrm fun p : X × Y => M p.1 p.2 := by
  simp [frobenius_norm_def, nrm, Real.sqrt_eq_rpow, Fintype.sum_prod_type]

theorem abs_trace_le {X : Type} [Fintype X] (A B : Matrix X X ℝ) : |trace (A * B)| ≤ ‖A‖ * ‖B‖ := by
  rw [← frobenius_norm_transpose B, frob, frob]
  --> ⊢ |(A * B).trace| ≤ (nrm fun p => A p.1 p.2) * nrm fun p => Bᵀ p.1 p.2
  convert abs_dot_le ..
  --> ⊢ (A * B).trace = (fun p => A p.1 p.2) ⬝ᵥ fun p => Bᵀ p.1 p.2
  exact (Fintype.sum_prod_type' _).symm

theorem dbl_mul {S T : Type} [Fintype S] [Fintype T] (N : S → Matrix U U ℝ) (N' : T → Matrix U U ℝ) : dbl N * dbl N' = dbl fun s : S × T => N s.1 * N' s.2 := by
  simp [dbl, sum_mul_sum, Fintype.sum_prod_type, mul_kronecker_mul]

theorem norm_dbl {S : Type} [Fintype S] (N : S → Matrix U U ℝ) : ‖dbl N‖ ≤ ∑ s, ∑ p : U × U, N s p.1 p.2 ^ 2 := norm_sum_le_of_le _ fun s _ => by
  --> ⊢ ‖kroneckerMap (fun x1 x2 => x1 * x2) (N s) (N s)‖ ≤ ∑ p, N s p.1 p.2 ^ 2
  rw [frob, nrm_le, sq, sum_mul_sum, ← Fintype.sum_prod_type']
  --> ⊢ 0 ≤ ∑ p, N s p.1 p.2 ^ 2 ∧ ∑ i, kroneckerMap (fun x1 x2 => x1 * x2) (N s) (N s) i.1 i.2 ^ 2 ≤ ∑ x, N s x.1.1 x.1.2 ^ 2 * N s x.2.1 x.2.2 ^ 2
  exact ⟨by positivity, (Fintype.sum_equiv (.prodProdProdComm ..) _ _ fun _ => mul_pow ..).le⟩

theorem norm_mps {N : Gate U} {c : ℝ} (h : nrm N ≤ c) : ‖dbl (mps N)‖ ≤ c ^ 2 := by
  refine (norm_dbl _).trans (le_trans (le_of_eq ?_) (nrm_le.1 h).2)
  --> ⊢ ∑ s, ∑ p, mps N s p.1 p.2 ^ 2 = ∑ i, N i ^ 2
  rw [sum_comm]
  --> ⊢ ∑ y, ∑ x, mps N x y.1 y.2 ^ 2 = ∑ i, N i ^ 2
  simp [Fintype.sum_prod_type, sum_fin_cons, mps, Matrix.empty_eq]

theorem sum_fun_prod {I X Y M : Type} [Fintype I] [DecidableEq I] [Fintype X] [Fintype Y] [AddCommMonoid M] (f : (I → X × Y) → M) :
    ∑ σ, f σ = ∑ a : I → X, ∑ b : I → Y, f fun i => (a i, b i) := by
  rw [← (Equiv.arrowProdEquivProdArrow ..).symm.sum_comp, Fintype.sum_prod_type]
  --> ⊢ ∑ x, ∑ y, f ((Equiv.arrowProdEquivProdArrow I (fun i => X) fun i => Y).symm (x, y)) = ∑ a, ∑ b, f fun i => (a i, b i)
  rfl

def BlockLe (N e N' : Gate U) (c : ℝ) : Prop := ‖dbl (mps N) * dbl (mps e) * dbl (mps N')‖ ≤ c ^ 2

theorem cast_inj {a b : ℕ} (ha : a < L) (hb : b < L) : (a : ZMod L) = b ↔ a = b := by
  rw [ZMod.natCast_eq_natCast_iff', Nat.mod_eq_of_lt ha, Nat.mod_eq_of_lt hb]

theorem ring_block {N : ZMod L → Gate U} {c : ZMod L → ℝ} (l : 4 ≤ L) (j : ZMod L) (c0 : ∀ i, 0 ≤ c i) (h : ∀ i ≠ j, nrm (N i) ≤ c i)
    (b : BlockLe (N (j - 1)) (N j) (N (j + 1)) (c (j - 1) * c j * c (j + 1))) : nrm (ring N) ≤ ∏ i, c i := by
  refine nrm_le.2 ⟨prod_nonneg fun i _ => c0 i, ?_⟩
  --> ⊢ ∑ i, ring N i ^ 2 ≤ (∏ i, c i) ^ 2
  have e : ∑ τ, ring N τ ^ 2 = ∑ σ : Row L U, ∏ i, dbl (mps (N i)) (σ (i - 1)) (σ i) := by
    simp only [dbl, Matrix.sum_apply, Fintype.prod_sum]
    --> ⊢ ∑ τ, ring N τ ^ 2 = ∑ x, ∑ x_1, ∏ i, kroneckerMap (fun x1 x2 => x1 * x2) (mps (N i) (x_1 i)) (mps (N i) (x_1 i)) (x (i - 1)) (x i)
    rw [sum_comm]
    --> ⊢ ∑ τ, ring N τ ^ 2 = ∑ y, ∑ x, ∏ i, kroneckerMap (fun x1 x2 => x1 * x2) (mps (N i) (y i)) (mps (N i) (y i)) (x (i - 1)) (x i)
    refine sum_congr rfl fun τ _ => ?_
    --> τ : Row L U;  x✝ : τ ∈ univ
    --> ⊢ ring N τ ^ 2 = ∑ x, ∏ i, kroneckerMap (fun x1 x2 => x1 * x2) (mps (N i) (τ i)) (mps (N i) (τ i)) (x (i - 1)) (x i)
    simp [ring, sq, sum_mul_sum, sum_fun_prod, mps, prod_mul_distrib]
  have o k (k3 : 3 ≤ k) (hk : k < L) := norm_mps (h (j - 1 + k) fun e => by
    --> k : ℕ;  k3 : 3 ≤ k;  hk : k < L;  e : j - 1 + ↑k = j  ⊢ False
    have := (cast_inj (b := 1) hk (by omega)).1 (by push_cast; linear_combination e); /-> this : k = 1 -/ omega)
  --> o : ∀ (k : ℕ), 3 ≤ k → k < L → ‖dbl (mps (N (j - 1 + ↑k)))‖ ≤ c (j - 1 + ↑k) ^ 2
  have p k (k3 : 3 ≤ k) (hk : k < L) : ‖mprod (fun k => dbl (mps (N (j - 1 + k)))) k‖ ≤ (∏ k ∈ range k, c (j - 1 + k)) ^ 2 := by
    induction k, k3 using Nat.le_induction with
    --> hk : 3 < L  ⊢ ‖mprod (fun k => dbl (mps (N (j - 1 + ↑k)))) 3‖ ≤ (∏ k ∈ range 3, c (j - 1 + ↑k)) ^ 2
    | base => simpa [mprod_succ, prod_range_succ, BlockLe, show j - 1 + 2 = j + 1 by ring] using b
    --> ih : k < L → ‖mprod (fun k => dbl (mps (N (j - 1 + ↑k)))) k‖ ≤ (∏ k ∈ range k, c (j - 1 + ↑k)) ^ 2
    --> hk : k + 1 < L
    --> ⊢ ‖mprod (fun k => dbl (mps (N (j - 1 + ↑k)))) (k + 1)‖ ≤ (∏ k ∈ range (k + 1), c (j - 1 + ↑k)) ^ 2
    | succ k k3 ih => grw [mprod_succ, prod_range_succ, norm_mul_le, mul_pow, ih (by omega), o k k3 (by omega)]
  rw [e, sum_cycle (j - 1), prod_around (j - 1)]
  --> ⊢ (mprod (fun k => dbl (mps (N (j - 1 + ↑k)))) L).trace ≤ (∏ k ∈ range L, c (j - 1 + ↑k)) ^ 2
  obtain ⟨n, rfl⟩ := Nat.exists_eq_add_one_of_ne_zero (NeZero.ne L)
  --> n : ℕ;  N : ZMod (n + 1) → Gate U;  c : ZMod (n + 1) → ℝ;  l : 4 ≤ n + 1;  j : ZMod (n + 1)
  --> c0 : ∀ (i : ZMod (n + 1)), 0 ≤ c i;  h : ∀ (i : ZMod (n + 1)), i ≠ j → nrm (N i) ≤ c i
  --> o : ∀ (k : ℕ), 3 ≤ k → k < n + 1 → ‖dbl (mps (N (j - 1 + ↑k)))‖ ≤ c (j - 1 + ↑k) ^ 2
  --> p : ∀ (k : ℕ), 3 ≤ k → k < n + 1 → …
  --> ⊢ (mprod (fun k => dbl (mps (N (j - 1 + ↑k)))) (n + 1)).trace ≤ (∏ k ∈ range (n + 1), c (j - 1 + ↑k)) ^ 2
  grw [mprod_succ, prod_range_succ, le_abs_self (trace _), abs_trace_le, mul_pow, p n (by omega) (by omega), o n (by omega) (by omega)]

theorem ring_le {N : ZMod L → Gate U} {c : ZMod L → ℝ} (l : 4 ≤ L) (h : ∀ i, nrm (N i) ≤ c i) : nrm (ring N) ≤ ∏ i, c i := by
  refine ring_block l 0 (fun i => (nrm_nonneg _).trans (h i)) (fun i _ => h i) ?_
  --> ⊢ BlockLe (N (0 - 1)) (N 0) (N (0 + 1)) (c (0 - 1) * c 0 * c (0 + 1))
  rw [BlockLe, mul_pow, mul_pow]
  --> ⊢ ‖dbl (mps (N (0 - 1))) * dbl (mps (N 0)) * dbl (mps (N (0 + 1)))‖ ≤ c (0 - 1) ^ 2 * c 0 ^ 2 * c (0 + 1) ^ 2
  exact norm_mul_le_of_le (norm_mul_le_of_le (norm_mps (h _)) (norm_mps (h _))) (norm_mps (h _))

theorem ring_sub (N : ZMod L → Gate U) (j : ZMod L) (S T : Gate U) : ring (update N j (S - T)) = ring (update N j S) - ring (update N j T) := by
  funext τ
  --> τ : Row L U  ⊢ ring (update N j (S - T)) τ = (ring (update N j S) - ring (update N j T)) τ
  simp [ring, Fintype.prod_eq_mul_prod_subtype_ne _ j, fun i : {i // i ≠ j} => i.2, sub_mul]

theorem ring_diff {N N' : ZMod L → Gate U} {d : ZMod L → ℝ}
    (h : ∀ j (M : ZMod L → Gate U), (∀ i ≠ j, M i = N i ∨ M i = N' i) → M j = N' j - N j → nrm (ring M) ≤ d j) : nrm (ring N' - ring N) ≤ ∑ j, d j := by
  suffices ∀ s : Finset (ZMod L), nrm (ring (s.piecewise N' N) - ring N) ≤ ∑ j ∈ s, d j by simpa using this univ
  intro s
  --> s : Finset (ZMod L)
  induction s using Finset.induction with
  --> ⊢ nrm (ring (∅.piecewise N' N) - ring N) ≤ ∑ j ∈ ∅, d j
  | empty => simp
  | insert j s hj ih =>
    --> j : ZMod L;  hj : j ∉ s;  ih : nrm (ring (s.piecewise N' N) - ring N) ≤ ∑ j ∈ s, d j
    --> ⊢ nrm (ring ((insert j s).piecewise N' N) - ring N) ≤ ∑ j ∈ insert j s, d j
    have := h j (update (s.piecewise N' N) j (N' j - N j)) (fun i hi => by by_cases i ∈ s <;> simp [*]) (by simp)
    --> this : nrm (ring (update (s.piecewise N' N) j (N' j - N j))) ≤ d j
    rw [ring_sub, show update (s.piecewise N' N) j (N j) = s.piecewise N' N by simp [hj]] at this
    --> this : nrm (ring (update (s.piecewise N' N) j (N' j)) - ring (s.piecewise N' N)) ≤ d j
    grw [sum_insert hj, piecewise_insert, ← ih, ← this, ← nrm_add, sub_add_sub_cancel]

/-- A cycle around the torus costs the dimension of the emptiest row. -/
theorem Z_torus_le {F : Brick L → Gate U} {c q : Brick L → ℝ} (h : ∀ u, OpLe (gm (F u)) (c u)) (q1 : ∀ u, 1 ≤ q u)
    (hq : ∀ u, F u = Vac ∨ Fintype.card (U × U) ≤ q u ^ L) : |Z F| ≤ ∏ u, q u * c u := by
  classical
  obtain ⟨t, ht⟩ := Finite.exists_min fun t => ∏ i, q (t, i)
  --> t : ZMod L;  ht : ∀ (x : ZMod L), ∏ i, q (t, i) ≤ ∏ i, q (x, i)
  have op := OpLe.mprod (n := L) fun k _ => OpLe.row fun i => h (t + k, i)
  --> op : OpLe (mprod (fun k => rowM fun i => F (t + ↑k, i)) L) (∏ k ∈ range L, ∏ i, c (t + ↑k, i))
  rw [← prod_around t fun t => ∏ i, c (t, i), ← Fintype.prod_prod_type] at op
  --> op : OpLe (mprod (fun k => rowM fun i => F (t + ↑k, i)) L) (∏ x, c x)
  let w i (s : U × U) : ℝ := if F (t, i) = Vac then if s = (vac, vac) then 1 else 0 else 1
  have a : |Z F| ≤ ∑ σ, (∏ i, w i (sh σ i)) * ∏ u, c u := by
    rw [Z_trace F t]
    --> ⊢ |(mprod (fun k => rowM fun i => F (t + ↑k, i)) L).trace| ≤ ∑ σ, (∏ i, w i (sh σ i)) * ∏ u, c u
    refine norm_sum_le_of_le (E := ℝ) _ fun σ _ => ?_
    --> σ : Row L U;  x✝ : σ ∈ univ
    --> ⊢ ‖(mprod (fun k => rowM fun i => F (t + ↑k, i)) L).diag σ‖ ≤ (∏ i, w i (sh σ i)) * ∏ u, c u
    by_cases! e : ∀ i, F (t, i) = Vac → sh σ i = (vac, vac)
    --> e : ∀ (i : ZMod L), F (t, i) = Vac → sh σ i = (vac, vac)
    · rw [prod_eq_one fun i _ => by grind, one_mul]
      --> ⊢ ‖(mprod (fun k => rowM fun i => F (t + ↑k, i)) L).diag σ‖ ≤ ∏ u, c u
      exact op.entry ..
    --> e : ∃ i, F (t, i) = Vac ∧ sh σ i ≠ (vac, vac)
    obtain ⟨i, e, ne⟩ := e
    --> i : ZMod L;  e : F (t, i) = Vac;  ne : sh σ i ≠ (vac, vac)
    have z τ : rowM (fun i => F (t, i)) σ τ = 0 := prod_eq_zero (mem_univ i) (by simp [e, gm, Vac_apply]; /-> τ : Row L U  ⊢ (if (sh σ i).1 = vac ∧ (sh σ i).2 = vac ∧ (τ i).1 = vac ∧ (τ i).2 = vac then 1 else 0) = 0 -/ grind)
    rw [prod_eq_zero (mem_univ i) (by grind)]
    --> ⊢ ‖(mprod (fun k => rowM fun i => F (t + ↑k, i)) L).diag σ‖ ≤ 0 * ∏ u, c u
    obtain ⟨n, rfl⟩ := Nat.exists_eq_add_one_of_ne_zero (NeZero.ne L)
    --> n : ℕ;  F : Brick (n + 1) → Gate U;  c q : Brick (n + 1) → ℝ
    --> h : ∀ (u : Brick (n + 1)), OpLe (gm (F u)) (c u);  q1 : ∀ (u : Brick (n + 1)), 1 ≤ q u
    --> hq : ∀ (u : Brick (n + 1)), F u = Vac ∨ ↑(Fintype.card (U × U)) ≤ q u ^ (n + 1);  t : ZMod (n + 1)
    --> ht : ∀ (x : ZMod (n + 1)), ∏ i, q (t, i) ≤ ∏ i, q (x, i)
    --> op : OpLe (mprod (fun k => rowM fun i => F (t + ↑k, i)) (n + 1)) (∏ x, c x)
    --> w : ZMod (n + 1) → U × U → ℝ;  σ : Row (n + 1) U;  i : ZMod (n + 1)
    --> z : ∀ (τ : Row (n + 1) U), rowM (fun i => F (t, i)) σ τ = 0
    --> ⊢ ‖(mprod (fun k => rowM fun i => F (t + ↑k, i)) (n + 1)).diag σ‖ ≤ 0 * ∏ u, c u
    simp [mprod_succ', mul_apply, z]
  rw [← sum_mul, sh.sum_comp fun σ => ∏ i, w i (σ i), ← Fintype.prod_sum] at a
  --> a : |Z F| ≤ (∏ i, ∑ j, w i j) * ∏ u, c u
  rw [prod_mul_distrib]
  --> ⊢ |Z F| ≤ (∏ x, q x) * ∏ x, c x
  refine a.trans (mul_le_mul_of_nonneg_right ?_ op.1)
  --> ⊢ ∏ i, ∑ j, w i j ≤ ∏ x, q x
  calc _ ≤ ∏ i, q (t, i) ^ L := prod_le_prod (fun _ _ => by positivity) fun i _ => by
        --> i : ZMod L;  x✝ : i ∈ univ  ⊢ ∑ j, w i j ≤ q (t, i) ^ L
        by_cases e : F (t, i) = Vac
        --> e : F (t, i) = Vac
        · simp [w, e, one_le_pow₀ (q1 _)]
        --> e : ¬F (t, i) = Vac
        · simpa [w, e] using hq (t, i)
    _ = ∏ _ : ZMod L, ∏ i, q (t, i) := by simp [prod_pow]
    _ ≤ _ := by rw [Fintype.prod_prod_type]; /-> ⊢ ∏ x, ∏ i, q (t, i) ≤ ∏ x, ∏ y, q (x, y) -/ exact prod_le_prod (fun _ _ => prod_nonneg fun _ _ => zero_le_one.trans (q1 _)) fun s _ => ht s

/-- Two halves `X[face, site, face]`. -/
def join (X Y : U → U → U → ℝ) : Gate U := fun s => ∑ m, X (s 0) (s 2) m * Y m (s 3) (s 1)

theorem ring_sh (X Y : U → U → U → ℝ) : ring (fun _ : ZMod L => join Y X) ∘ sh = ring fun _ => join X Y := by
  funext σ
  --> σ : Row L U  ⊢ ((ring fun x => join Y X) ∘ ⇑sh) σ = ring (fun x => join X Y) σ
  rw [Function.comp_apply, ring_eq]
  --> ⊢ ∑ a, ∏ i, join Y X ![a i, a (i + 1), (sh σ i).1, (sh σ i).2] = ring (fun x => join X Y) σ
  simp only [ring, join, Fintype.prod_sum]
  --> ⊢ ∑ a, ∑ x, ∏ i, Y (… 0) (![a i, a (i + 1), (sh σ i).1, (sh σ i).2] 2) (x i) * X (x i) (![a i, a (i + 1), (sh σ i).1, (sh σ i).2] 3) (![a i, a (i + 1), (sh σ i).1, (sh σ i).2] 1) = ∑ a, ∑ x, ∏ i, X (![a (i - 1), a i, (σ i).1, (σ i).2] 0) (![a (i - 1), a i, (σ i).1, (σ i).2] 2) (x i) * Y (x i) (![a (i - 1), a i, (σ i).1, (σ i).2] 3) (![a (i - 1), a i, (σ i).1, (σ i).2] 1)
  rw [sum_comm]
  --> ⊢ ∑ y, ∑ x, ∏ i, Y (![x i, x (i + 1), (sh σ i).1, (sh σ i).2] 0) (![x i, x (i + 1), (sh σ i).1, (sh σ i).2] 2) (y i) * X (y i) (![x i, x (i + 1), (sh σ i).1, (sh σ i).2] 3) (![x i, x (i + 1), (sh σ i).1, (sh σ i).2] 1) = …
  refine Fintype.sum_bijective _ (Equiv.addRight 1).bijective.comp_right _ _ fun a => Fintype.sum_bijective _ (Equiv.addRight 1).bijective.comp_right _ _ fun m => ?_
  --> a m : ZMod L → U  ⊢ (long)
  rw [prod_mul_distrib, prod_mul_distrib, ← Equiv.prod_comp (Equiv.addRight 1), mul_comm]
  simp [sh]

theorem ring_kron {N N' : Gate U} {M : Matrix (U × U) (U × U) ℝ} (h : gm N' = gm N * M) : ring (fun _ : ZMod L => N) ᵥ* (kron fun _ => M) = ring fun _ => N' := by
  have e a b (s : U × U) : N' ![a, b, s.1, s.2] = ∑ r : U × U, N ![a, b, r.1, r.2] * M r s := congrFun₂ h (a, b) s
  funext τ
  --> τ : ZMod L → U × U  ⊢ ((ring fun x => N) ᵥ* kron fun x => M) τ = ring (fun x => N') τ
  simp only [ring, e, vecMul, dotProduct, kron, of_apply, Fintype.prod_sum, sum_mul, prod_mul_distrib]
  --> ⊢ ∑ x, ∑ i, (∏ x_1, N ![i (x_1 - 1), i x_1, (x x_1).1, (x x_1).2]) * ∏ x_1, M (x x_1) (τ x_1) = ∑ x, ∑ x_1, (∏ x_2, N ![x (x_2 - 1), x x_2, (x_1 x_2).1, (x_1 x_2).2]) * ∏ x, M (x_1 x) (τ x)
  rw [sum_comm]

theorem ring_row {X Y : U → U → U → ℝ} {G N : Gate U} (h : gm N = gm (join Y X) * gm G) :
    ring (fun _ : ZMod L => join X Y) ᵥ* (rowM fun _ => G) = ring fun _ => N := by
  rw [← ring_sh, ← ring_kron h, rowM, submatrix_vecMul_equiv, comp_assoc]
  --> ⊢ ((ring fun x => join Y X) ∘ ⇑sh ∘ ⇑sh.symm ᵥ* kron fun i => gm G) ∘ id = (ring fun x => join Y X) ᵥ* kron fun x => gm G
  simp

/-- Matrices on single legs pass through the shift. -/
theorem kron_sh (K K' : Matrix U U ℝ) (M : Matrix (U × U) (U × U) ℝ) :
    (kron fun _ : ZMod L => K ⊗ₖ K') * (kron fun _ : ZMod L => M).submatrix sh id = (kron fun _ => K' ⊗ₖ K * M).submatrix sh id := by
  rw [← kron_mul, ← submatrix_mul_equiv _ _ _ sh]
  --> ⊢ … = (kron fun x => …).submatrix ⇑sh ⇑sh * (kron fun x => M).submatrix (⇑sh) id
  congr 1
  --> ⊢ (kron fun x => kroneckerMap (fun x1 x2 => x1 * x2) K K') = (kron fun x => kroneckerMap (fun x1 x2 => x1 * x2) K' K).submatrix ⇑sh ⇑sh
  ext σ τ
  --> σ τ : ZMod L → U × U  ⊢ kron (fun x => …) σ τ = … (⇑sh) (⇑sh) σ τ
  simp only [kron, of_apply, submatrix_apply, kroneckerMap_apply, prod_mul_distrib]
  --> ⊢ (∏ x, K (σ x).1 (τ x).1) * ∏ x, K' (σ x).2 (τ x).2 = (∏ x, K' (sh σ x).1 (sh τ x).1) * ∏ x, K (sh σ x).2 (sh τ x).2
  rw [mul_comm, ← Equiv.prod_comp (Equiv.subRight 1)]
  --> ⊢ (∏ i, K' (σ ((Equiv.subRight 1) i)).2 (τ ((Equiv.subRight 1) i)).2) * ∏ x, K (σ x).1 (τ x).1 = …
  rfl

theorem sh_kron (M N : Matrix (U × U) (U × U) ℝ) :
    (kron fun _ : ZMod L => M).submatrix sh id * (kron fun _ : ZMod L => N) = (kron fun _ => M * N).submatrix sh id := by
  rw [← kron_mul]
  --> ⊢ … = ((kron fun x => M) * kron fun x => N).submatrix (⇑sh) id
  rfl

theorem ring_top {X Y : U → U → U → ℝ} {G D N : Gate U} {K : Matrix U U ℝ} (h : gm N = gm (join Y X) * gm G) (hG : gm G = gm D * K ⊗ₖ Kᵀ) (hD : (gm D)ᵀ = gm D) :
    ((rowM fun _ : ZMod L => G) * rowM fun _ : ZMod L => D) *ᵥ (ring (fun _ => join X Y) ∘ sh) = (rowM fun _ => D) *ᵥ (ring (fun _ => N) ∘ sh) := by
  simp only [rowM]
  --> ⊢ ((kron fun i => gm G).submatrix (⇑sh) id * (kron fun i => gm D).submatrix (⇑sh) id) *ᵥ (ring fun x => join X Y) ∘ ⇑sh = (kron fun i => gm D).submatrix (⇑sh) id *ᵥ (ring fun x => N) ∘ ⇑sh
  rw [hG, ← sh_kron, mul_assoc, kron_sh, ← mulVec_mulVec, ring_sh, ← ring_kron h, show Kᵀ ⊗ₖ K * gm D = (gm G)ᵀ by simp [hG, hD, ← kroneckerMap_transpose],
    ← mulVec_transpose]
  --> ⊢ ((kron fun x => gm D).submatrix (⇑sh) id *ᵥ (kron fun x => (gm G)ᵀ).submatrix (⇑sh) id *ᵥ ring fun x => join Y X) = … *ᵥ ((kron fun x => gm G)ᵀ *ᵥ ring fun x => join Y X) ∘ ⇑sh
  rfl

theorem Z_const (G : Gate U) : Z (fun _ : Brick L => G) = trace ((rowM fun _ : ZMod L => G) ^ L) := by rw [Z_trace _ 0, mprod_const fun _ _ => rfl]

theorem trace_pow_comm {X : Type} [Fintype X] [DecidableEq X] (A B : Matrix X X ℝ) (n : ℕ) : trace ((A * B) ^ n) = trace ((B * A) ^ n) := by
  cases n with
  | zero => rfl
  | succ n => rw [pow_succ, ← mul_assoc, mul_pow_mul, trace_mul_cycle, pow_succ']

theorem Z_gauge {G G' : Gate U} {J J' : Matrix U U ℝ} {M : Matrix (U × U) (U × U) ℝ} (h : gm G = J' ⊗ₖ J * M) (h' : gm G' = M * J ⊗ₖ J') :
    Z (fun _ : Brick L => G) = Z fun _ : Brick L => G' := by
  rw [Z_const, Z_const, rowM, rowM, h, h', ← kron_sh, ← sh_kron, trace_pow_comm]

/-- Changes the order of nested sums. -/
macro "resum" a:term:max b:term:max : tactic => `(tactic| (simp only [← Fintype.sum_prod_type']; refine Fintype.sum_equiv ⟨fun $a => $b, fun $b => $a, fun _ => rfl, fun _ => rfl⟩ _ _ fun $a => ?_; dsimp only [Equiv.coe_fn_mk]))

def column (W W' : U → U → U → ℝ) (P Q : Gate U) : Matrix (U × U × U) (U × U × U) ℝ := .of fun a b =>
  ∑ x, ∑ y, (∑ p, W a.2.1 p x * P ![a.1, b.1, p, y]) * ∑ q, Q ![a.2.2, b.2.2, x, q] * W' y q b.2.1

theorem sandwich_column {W W' : U → U → U → ℝ} {D : Gate U} (h : ∀ a b c d, D ![a, b, c, d] = ∑ m, W' a c m * W m b d) (P Q : Gate U) :
    sandwich (fun _ : ZMod L => P) (rowM fun _ => D) (fun _ => Q) = trace (column W W' P Q ^ L) := by
  have s (f : (ZMod L → U) → ℝ) : ∑ a, f a = ∑ a : ZMod L → U, f fun i => a (i - 1) := ((Equiv.subRight 1).bijective.comp_right.sum_comp f).symm
  trans ∑ a : ZMod L → U, ∑ p : ZMod L → U, ∑ y : ZMod L → U, ∑ x : ZMod L → U, ∑ q : ZMod L → U, ∑ m : ZMod L → U, ∑ b : ZMod L → U,
    (∏ i, W (m i) (p i) (x i) * P ![a (i - 1), a i, p i, y i]) * ∏ i, Q ![b (i - 1), b i, x (i - 1), q i] * W' (y (i - 1)) (q i) (m i)
  --> ⊢ … = ∑ a, ∑ p, ∑ y, ∑ x, ∑ q, ∑ m, ∑ b, (∏ i, W (m i) (p i) (x i) * P ![a (i - 1), a i, p i, y i]) * ∏ i, Q ![b (i - 1), b i, x (i - 1), q i] * W' (y (i - 1)) (q i) (m i)
  · simp only [sandwich, vecMul, dotProduct, ring, rowM_apply, h, sh, Equiv.coe_fn_mk, Function.comp_apply, Fintype.prod_sum, sum_mul, mul_sum, sum_fun_prod, prod_mul_distrib]
    resum (q, x, b, p, y, m, a) (a, p, y, x, q, m, b)
    --> x✝ : (ZMod L → U) × (ZMod L → U) × (ZMod L → U) × (ZMod L → U) × (ZMod L → U) × (ZMod L → U) × (ZMod L → U)
    --> q x b p y m a : ZMod L → U
    --> ⊢ (∏ x, P ![a (x - 1), a x, p x, y x]) * ((∏ x, W' (y (x - 1)) (q x) (m x)) * ∏ x_1, W (m x_1) (p x_1) (x x_1)) * ∏ x_1, Q ![b (x_1 - 1), b x_1, x (x_1 - 1), q x_1] = ((∏ x_1, W (m x_1) (p x_1) (x x_1)) * ∏ x, P ![a (x - 1), a x, p x, y x]) * ((∏ x_1, Q ![b (x_1 - 1), b x_1, x (x_1 - 1), q x_1]) * ∏ x, W' (y (x - 1)) (q x) (m x))
    ring
  --> ⊢ ∑ a, ∑ p, ∑ y, ∑ x, ∑ q, ∑ m, ∑ b, (∏ i, W (m i) (p i) (x i) * P ![a (i - 1), a i, p i, y i]) * ∏ i, Q ![b (i - 1), b i, x (i - 1), q i] * W' (y (i - 1)) (q i) (m i) = (column W W' P Q ^ L).trace
  rw [← mprod_const fun _ _ => rfl, ← sum_cycle (0 : ZMod L) fun _ => column W W' P Q]
  --> ⊢ … = ∑ σ, ∏ s, column W W' P Q (σ (s - 1)) (σ s)
  conv_lhs => enter [2, _, 2, _, 2, _, 2, _]; rw [s]; enter [2, _]; rw [s]; enter [2, _]; rw [s]; enter [2, _, 2]; rw [← Equiv.prod_comp (.addRight 1)]
  simp only [column, of_apply, sum_mul_sum, Fintype.prod_sum, sum_fun_prod, ← prod_mul_distrib, Equiv.coe_addRight, add_sub_cancel_right]
  resum (a, p, y, x, q, m, b) (a, m, b, x, y, p, q)

end
end Kag

end

section -- K.Sheet


/-! Products of Trotter steps are honeycomb networks, with a quaternion on each edge. -/
namespace Kag
open Finset Matrix Problem Real
open scoped Quaternion
noncomputable section
variable {L : ℕ} [Fact (1 < L)] {X Y : Type} [Fintype X] [Fintype Y]

def spin : ℍ →ₗ[ℝ] Matrix Bool Bool ℂ where
  toFun q := .of fun s t => cond s (cond t ⟨q.re, -q.imI⟩ ⟨-q.imJ, q.imK⟩) (cond t ⟨q.imJ, q.imK⟩ ⟨q.re, q.imI⟩)
  map_add' p q := by ext ⟨⟩ ⟨⟩ <;> simp [Complex.ext_iff, add_comm]
  map_smul' p q := by ext ⟨⟩ ⟨⟩ <;> simp [Complex.ext_iff]

def spins (q : Site L → ℍ) : Matrix (Config L) (Config L) ℂ := kron fun s => spin (q s)

theorem spins_mul (p q : Site L → ℍ) : spins (fun s => p s * q s) = spins p * spins q := by
  rw [spins, spins, spins, kron_mul]
  --> ⊢ (kron fun s => spin (p s * q s)) = kron fun i => spin (p i) * spin (q i)
  congr 1 with s ⟨⟩ ⟨⟩ <;> simp [spin, Matrix.mul_apply, Complex.ext_iff] <;> constructor <;> ring

theorem spins_sum (c : Site L → X → ℝ) (q : Site L → X → ℍ) : spins (fun s => ∑ a, c s a • q s a) = ∑ a : Site L → X, (∏ s, c s (a s)) • spins fun s => q s (a s) := by
  ext s t
  --> s t : Config L
  --> ⊢ spins (fun s => ∑ a, c s a • q s a) s t = (∑ a, (∏ s, c s (a s)) • spins fun s => q s (a s)) s t
  simp [spins, kron, Matrix.sum_apply, Fintype.prod_sum, prod_mul_distrib]

theorem trace_spins (q : Site L → ℍ) : trace (spins q) = (8 ^ L ^ 2 * ∏ s, (q s).re : ℝ) := by
  have e s : ∑ t, spin (q s) t t = 2 * (q s).re := by simp [spin, Complex.ext_iff, two_mul]
  refine (Fintype.prod_sum fun s t => spin (q s) t t).symm.trans ?_
  --> ⊢ ∏ i, ∑ j, spin (q i) j j = ↑(8 ^ L ^ 2 * ∏ s, (q s).re)
  simp only [e, prod_mul_distrib]
  --> ⊢ (∏ x, 2) * ∏ x, ↑(q x).re = ↑(8 ^ L ^ 2 * ∏ s, (q s).re)
  norm_num [pow_mul' _ _ 3, sq]

def psi (e : Site L ≃ Site L) (V : X → X → X → ℝ) (a : Site L → X) : ℝ := ∏ x, V (a (e (x, 0))) (a (e (x, 1))) (a (e (x, 2)))

theorem sum_psi {R : Type} [CommRing R] [Algebra ℝ R] (e : Site L ≃ Site L) (V : X → X → X → ℝ) (f : Site L → X → R) :
    ∑ a, psi e V a • ∏ s, f s (a s) = ∏ x, ∑ i, ∑ j, ∑ k, V i j k • (f (e (x, 0)) i * f (e (x, 1)) j * f (e (x, 2)) k) := by
  trans ∏ x, ∑ a : Fin 3 → X, V (a 0) (a 1) (a 2) • ∏ i, f (e (x, i)) (a i)
  --> ⊢ ∑ a, psi e V a • ∏ s, f s (a s) = ∏ x, ∑ a, V (a 0) (a 1) (a 2) • ∏ i, f (e (x, i)) (a i)
  · rw [Fintype.prod_sum]
    --> ⊢ ∑ a, psi e V a • ∏ s, f s (a s) = ∑ x, ∏ i, V (x i 0) (x i 1) (x i 2) • ∏ i_1, f (e (i, i_1)) (x i i_1)
    refine Fintype.sum_equiv ((e.symm.arrowCongr (.refl _)).trans (.curry ..)) _ _ fun a => ?_
    --> a : Site L → X
    --> ⊢ psi e V a • ∏ s, f s (a s) = ∏ i, V (((e.symm.arrowCongr (Equiv.refl X)).trans (Equiv.curry (Cell L) (Fin 3) X)) a i 0) (((e.symm.arrowCongr (Equiv.refl X)).trans (Equiv.curry (Cell L) (Fin 3) X)) a i 1) (((e.symm.arrowCongr (Equiv.refl X)).trans (Equiv.curry (Cell L) (Fin 3) X)) a i 2) • ∏ i_1, f (e (i, i_1)) (((e.symm.arrowCongr (Equiv.refl X)).trans (Equiv.curry (Cell L) (Fin 3) X)) a i i_1)
    rw [prod_smul, ← Equiv.prod_comp e, Fintype.prod_prod_type]
    --> ⊢ psi e V a • ∏ x, ∏ y, f (e (x, y)) (a (e (x, y))) = (∏ i, …) • ∏ i, …
    rfl
  --> ⊢ ∏ x, ∑ a, V (a 0) (a 1) (a 2) • ∏ i, f (e (x, i)) (a i) = …
  · simp [sum_fin_cons, Fin.prod_univ_three]

structure Sheet (X : Type) where
  V : X → X → X → ℝ
  K : X → X → ℍ

def vertex (i j k : Fin 4) : ℝ := if i = 0 ∧ j = k ∨ j = 0 ∧ k = i ∨ k = 0 ∧ i = j then 1 else 0
def unitQ (x : ℝ) (i : Fin 4) : ℍ := (Quaternion.equivTuple ℝ).symm fun j => if j = i then if i = 0 then 1 else x else 0
def amplitude (y : ℝ) : ℝ := √(tanh y / 3)
def half (e : Site L ≃ Site L) (x : ℝ) : Matrix (Config L) (Config L) ℂ := ∑ a, psi e vertex a • spins fun s => unitQ x (a s)
def toC : Op L →+* Matrix (Config L) (Config L) ℂ := Complex.ofRealHom.mapMatrix

theorem unitQ_parts (x : ℝ) (i : Fin 4) : (unitQ x i).re = (if i = 0 then 1 else 0) ∧ (unitQ x i).imI = (if i = 1 then x else 0) ∧
    (unitQ x i).imJ = (if i = 2 then x else 0) ∧ (unitQ x i).imK = if i = 3 then x else 0 := by fin_cases i <;> exact ⟨rfl, rfl, rfl, rfl⟩

theorem trio_spin (x : ℝ) (s t : Fin 3 → Bool) : ∑ i, ∑ j, ∑ k, vertex i j k • (spin (unitQ x i) (s 0) (t 0) * spin (unitQ x j) (s 1) (t 1) * spin (unitQ x k) (s 2) (t 2))
    = ((if s = t then 1 else 0) - 4 * x ^ 2 * trio s t : ℝ) := by
  obtain ⟨d, hd⟩ : ∃ d : Bool → Bool → ℝ, ∀ s t, (if t = s then 1 else 0) = d s t := ⟨_, fun _ _ => rfl⟩
  have one s t : spin (unitQ x 0) s t = d s t := by cases s <;> cases t <;> simp [← hd, spin, unitQ_parts, Complex.ext_iff]
  have two s t a b : spin (unitQ x 1) s t * spin (unitQ x 1) a b + spin (unitQ x 2) s t * spin (unitQ x 2) a b + spin (unitQ x 3) s t * spin (unitQ x 3) a b
      = x * x * (d s t * d a b - 2 * d a t * d s b) := by
    cases s <;> cases t <;> cases a <;> cases b <;> simp [← hd, spin, unitQ_parts, Complex.ext_iff] <;> ring
  have m (p q : Prop) [Decidable p] [Decidable q] : (if p ∧ q then 1 else 0 : ℝ) = (if p then 1 else 0) * if q then 1 else 0 := by rw [ite_zero_mul_ite_zero, mul_one]
  simp +decide only [Fin.sum_univ_four, vertex, if_true, if_false, zero_smul, one_smul, one]
  simp only [trio_apply, show s = t ↔ t 0 = s 0 ∧ t 1 = s 1 ∧ t 2 = s 2 by simp [funext_iff, Fin.forall_fin_succ, eq_comm], m, hd]
  push_cast
  linear_combination d (s 0) (t 0) * two (s 1) (t 1) (s 2) (t 2) + d (s 1) (t 1) * two (s 0) (t 0) (s 2) (t 2) + d (s 2) (t 2) * two (s 0) (t 0) (s 1) (t 1)

theorem half_eq (e : Site L ≃ Site L) {x y : ℝ} (y0 : 0 ≤ y) (h : x ^ 2 = amplitude y ^ 2) : toC (heat e y) = cosh y ^ L ^ 2 • half e x := by
  rw [amplitude, tanh_eq_sinh_div_cosh, sq_sqrt (by positivity)] at h
  --> h : x ^ 2 = sinh y / cosh y / 3
  have : sinh y = 3 * x ^ 2 * cosh y := by rw [h]; /-> ⊢ sinh y = 3 * (sinh y / cosh y / 3) * cosh y -/ field_simp
  ext s t
  --> s t : Config L  ⊢ toC (heat e y) s t = (cosh y ^ L ^ 2 • half e x) s t
  simp only [half, spins, kron, Matrix.smul_apply, Matrix.sum_apply, of_apply, heat, exp_layer, toC, RingHom.mapMatrix_apply, map_apply, lift_apply, map_prod]
  --> ⊢ ∏ x, Complex.ofRealHom ((cosh y • 1 + (sinh y * (-4 / 3)) • trio) (fun i => s (e (x, i))) fun i => t (e (x, i))) = cosh y ^ L ^ 2 • ∑ c, psi e vertex c • ∏ x_1, spin (unitQ x (c x_1)) (s x_1) (t x_1)
  rw [sum_psi e vertex fun p i => spin (unitQ x i) (s p) (t p), show L ^ 2 = (univ : Finset (Cell L)).card by simp [sq], Finset.smul_prod]
  --> ⊢ … = ∏ x_1, cosh y • ∑ i, ∑ j, ∑ k, vertex i j k • (spin (unitQ x i) (s (e (x_1, 0))) (t (e (x_1, 0))) * spin (unitQ x j) (s (e (x_1, 1))) (t (e (x_1, 1))) * spin (unitQ x k) (s (e (x_1, 2))) (t (e (x_1, 2))))
  refine prod_congr rfl fun c _ => ?_
  --> c : Cell L;  x✝ : c ∈ univ
  --> ⊢ Complex.ofRealHom (… (fun i => s (e (c, i))) fun i => t (e (c, i))) = cosh y • ∑ i, ∑ j, ∑ k, vertex i j k • (spin (unitQ x i) (s (e (c, 0))) (t (e (c, 0))) * spin (unitQ x j) (s (e (c, 1))) (t (e (c, 1))) * spin (unitQ x k) (s (e (c, 2))) (t (e (c, 2))))
  rw [trio_spin x (fun i => s (e (c, i))) fun i => t (e (c, i)), Complex.real_smul, ← Complex.ofReal_mul]
  --> ⊢ … = ↑(cosh y * ((if (fun i => s (e (c, i))) = fun i => t (e (c, i)) then 1 else 0) - 4 * x ^ 2 * trio (fun i => s (e (c, i))) fun i => t (e (c, i))))
  refine congrArg Complex.ofReal ?_
  --> ⊢ … = cosh y * …
  simp only [Matrix.add_apply, Matrix.smul_apply, one_apply, this, smul_eq_mul]
  --> ⊢ ((cosh y * if … then 1 else 0) + 3 * x ^ 2 * cosh y * (-4 / 3) * …) = cosh y * ((if (fun i => s (e (c, i))) = fun i => t (e (c, i)) then 1 else 0) - 4 * x ^ 2 * trio (fun i => s (e (c, i))) fun i => t (e (c, i)))
  ring

def brick (V : X → X → X → ℝ) (K : X → X → ℝ) : Gate X := fun s => ∑ a, ∑ b, ∑ l, ∑ r, V a (s 1) r * (V b l (s 0) * (K a b * K (s 2) l * K r (s 3)))

theorem Z_brick [Leg X] (V : X → X → X → ℝ) (K : X → X → ℝ) : Z (fun _ : Brick L => brick V K) = ∑ a : Site L → X, psi 1 V a * ∑ b, psi down V b * ∏ s, K (a s) (b s) := by
  let e : Brick L ≃ Cell L := Function.Involutive.toPerm (fun u => (u.2 - u.1, u.2)) fun u => by simp
  have ee u : e (e u) = u := e.left_inv u
  have e0 u : e (u.1 - 1, u.2 - 1) = e u - (0, 1) := by simp [e, Function.Involutive.toPerm]
  have e1 u : e (u.1 - 1, u.2) = e u + (1, 0) := by simp [e, sub_add, Function.Involutive.toPerm]
  clear_value e
  simp only [Z, brick, mul_sum, ← Fintype.sum_prod_type', Fintype.prod_sum]
  --> ⊢ ∑ x, ∏ i, V (x.2 i).1 (pat x.1 i 1) (x.2 i).2.2.2 * (V (x.2 i).2.1 (x.2 i).2.2.1 (pat x.1 i 0) * (K (x.2 i).1 (x.2 i).2.1 * K (pat x.1 i 2) (x.2 i).2.2.1 * K (x.2 i).2.2.2 (pat x.1 i 3))) = ∑ x, psi 1 V x.1 * (psi down V x.2 * ∏ s, K (x.1 s) (x.2 s))
  refine (Fintype.sum_equiv ⟨fun (a, b) => (fun p => cond p.2 (b (e p.1, 2)) (a (e p.1 - (1, 0), 1)), fun u => (a (e u, 0), b (e u, 0), b (e u - (1, 0), 1), a (e u, 2))),
    fun (σ, m) => (fun s => ![(m (e s.1)).1, σ (e (s.1 + (1, 0)), false), (m (e s.1)).2.2.2] s.2, fun s => ![(m (e s.1)).2.1, (m (e (s.1 + (1, 0)))).2.2.1, σ (e s.1, true)] s.2),
    fun (a, b) => ?_, fun (σ, m) => ?_⟩ _ _ fun (a, b) => ?_).symm
  --> x✝ : (Site L → X) × (Site L → X);  a b : Site L → X
  --> ⊢ (fun x => match x with | (σ, m) => (fun s => ![(m (e s.1)).1, σ (e (s.1 + (1, 0)), false), (m (e s.1)).2.2.2] s.2, fun s => ![(m (e s.1)).2.1, (m (e (s.1 + (1, 0)))).2.2.1, σ (e s.1, true)] s.2)) ((fun x => match x with | (a, b) => (fun p => bif p.2 then b (e p.1, 2) else a (e p.1 - (1, 0), 1), fun u => (a (e u, 0), b (e u, 0), b (e u - (1, 0), 1), a (e u, 2)))) (a, b)) = (a, b)
  · ext ⟨x, i⟩ <;> fin_cases i <;> simp [ee]
  --> x✝ : (Brick L × Bool → X) × (Brick L → X × X × X × X);  σ : Brick L × Bool → X
  --> m : Brick L → X × X × X × X
  --> ⊢ (fun x => match x with | (a, b) => (fun p => bif p.2 then b (e p.1, 2) else a (e p.1 - (1, 0), 1), fun u => (a (e u, 0), b (e u, 0), b (e u - (1, 0), 1), a (e u, 2)))) ((fun x => match x with | (σ, m) => (fun s => ![(m (e s.1)).1, σ (e (s.1 + (1, 0)), false), (m (e s.1)).2.2.2] s.2, fun s => ![(m (e s.1)).2.1, (m (e (s.1 + (1, 0)))).2.2.1, σ (e s.1, true)] s.2)) (σ, m)) = (σ, m)
  · simp [ee, funext_iff]
  --> x✝ : (Site L → X) × (Site L → X);  a b : Site L → X  ⊢ (long)
  · rw [Fintype.prod_prod_type_right, Fin.prod_univ_three, ← Equiv.prod_comp (Equiv.subRight (1, 0)) fun x => K (a (x, 1)) (b (x, 1))]
    simp only [psi, ← prod_mul_distrib]
    rw [← Equiv.prod_comp e]
    simp [pat, ed, e0, e1, down]

namespace Sheet
variable (S : Sheet X) (T : Sheet Y)

def op : Matrix (Config L) (Config L) ℂ := ∑ a, psi 1 S.V a • ∑ b, psi down S.V b • spins fun s => S.K (a s) (b s)
def conj : Sheet X := ⟨S.V, fun a b => star (S.K a b)⟩
def mul : Sheet (X × Y) := ⟨fun a b c => S.V a.1 b.1 c.1 * T.V a.2 b.2 c.2, fun a b => S.K a.1 b.1 * star (T.K a.2 b.2)⟩
def leaf (x y : ℝ) : Sheet (Fin 4) := ⟨vertex, fun a b => unitQ (amplitude x) a * star (unitQ (amplitude y) b)⟩
def Refines : Prop := ∃ W : X → Y → ℝ, (∀ A B C, T.V A B C = ∑ a, ∑ b, ∑ c, S.V a b c * (W a A * W b B * W c C)) ∧ ∀ a b, S.K a b = ∑ A, W a A • ∑ B, W b B • T.K A B
def Is (c : ℝ) (P Q : Op L) : Prop := toC P = c ^ L ^ 2 • S.op ∧ toC Q = c ^ L ^ 2 • S.conj.op

variable {S T} {c c' x y : ℝ} {P Q P' Q' : Op L}

theorem Refines.op (h : S.Refines T) : T.op (L := L) = S.op := by
  obtain ⟨W, v, k⟩ := h
  --> W : X → Y → ℝ;  v : ∀ (A B C : Y), T.V A B C = ∑ a, ∑ b, ∑ c, S.V a b c * (W a A * W b B * W c C)
  --> k : ∀ (a b : X), S.K a b = ∑ A, W a A • ∑ B, W b B • T.K A B
  have push e (F : (Site L → Y) → Matrix (Config L) (Config L) ℂ) : ∑ A, psi e T.V A • F A = ∑ a, psi e S.V a • ∑ A : Site L → Y, (∏ s, W (a s) (A s)) • F A := by
    simp only [smul_sum, ← smul_assoc]
    --> ⊢ ∑ A, psi e T.V A • F A = ∑ x, ∑ x_1, (psi e S.V x • ∏ s, W (x s) (x_1 s)) • F x_1
    rw [sum_comm]
    --> ⊢ ∑ A, psi e T.V A • F A = ∑ y, ∑ x, (psi e S.V x • ∏ s, W (x s) (y s)) • F y
    refine sum_congr rfl fun A _ => ?_
    --> A : Site L → Y;  x✝ : A ∈ univ  ⊢ psi e T.V A • F A = ∑ x, (psi e S.V x • ∏ s, W (x s) (A s)) • F A
    rw [← sum_smul, sum_psi e S.V fun s a => W a (A s)]
    --> ⊢ psi e T.V A • F A = (∏ x, ∑ i, ∑ j, ∑ k, S.V i j k • (W i (A (e (x, 0))) * W j (A (e (x, 1))) * W k (A (e (x, 2))))) • F A
    simp only [psi, v, smul_eq_mul]
  simp only [Sheet.op, push, k, spins_sum]
  --> ⊢ (∑ a, psi 1 S.V a • ∑ A, (∏ s, W (a s) (A s)) • ∑ a, psi down S.V a • ∑ A_1, (∏ s, W (a s) (A_1 s)) • spins fun s => T.K (A s) (A_1 s)) = ∑ x, psi 1 S.V x • ∑ x_1, psi down S.V x_1 • ∑ x_2, (∏ s, W (x s) (x_2 s)) • ∑ a, (∏ s, W (x_1 s) (a s)) • spins fun s => T.K (x_2 s) (a s)
  refine sum_congr rfl fun a _ => congrArg _ ?_
  --> a : Site L → X;  x✝ : a ∈ univ
  --> ⊢ (∑ A, …) = ∑ x, psi down S.V x • ∑ x_1, (∏ s, W (a s) (x_1 s)) • ∑ a, (∏ s, W (x s) (a s)) • spins fun s => T.K (x_1 s) (a s)
  simp only [smul_sum]
  --> ⊢ (∑ x, ∑ x_1, ∑ x_2, (∏ s, W (a s) (x s)) • psi down S.V x_1 • (∏ s, W (x_1 s) (x_2 s)) • spins fun s => T.K (x s) (x_2 s)) = ∑ x, ∑ x_1, ∑ x_2, psi down S.V x • (∏ s, W (a s) (x_1 s)) • (∏ s, W (x s) (x_2 s)) • spins fun s => T.K (x_1 s) (x_2 s)
  rw [sum_comm]
  --> ⊢ (∑ y, ∑ x, ∑ x_1, (∏ s, W (a s) (x s)) • psi down S.V y • (∏ s, W (y s) (x_1 s)) • spins fun s => T.K (x s) (x_1 s)) = …
  simp only [smul_comm (psi down S.V _)]

theorem Is.refines (h : S.Is c P Q) (r : S.Refines T) : T.Is c P Q := by
  rwa [Is, r.op, Refines.op (S := S.conj) (T := T.conj) (r.imp fun W h => ⟨h.1, by simp [conj, h.2]⟩)]

theorem Is.mul (h : S.Is c P Q) (h' : T.Is c' P' Q') : (S.mul T).Is (c * c') (P * Q') (P' * Q) := by
  rw [Is, map_mul, map_mul, h.1, h.2, h'.1, h'.2, smul_mul_smul_comm, smul_mul_smul_comm, mul_pow, mul_comm (c' ^ _)]
  --> ⊢ (c ^ L ^ 2 * c' ^ L ^ 2) • (S.op * T.conj.op) = (c ^ L ^ 2 * c' ^ L ^ 2) • (S.mul T).op ∧ (c ^ L ^ 2 * c' ^ L ^ 2) • (T.op * S.conj.op) = (c ^ L ^ 2 * c' ^ L ^ 2) • (S.mul T).conj.op
  simp only [op, conj, Sheet.mul, sum_mul_sum, smul_mul_smul_comm, sum_fun_prod, psi, prod_mul_distrib, star_mul, star_star, spins_mul, true_and]
  rw [sum_comm]
  refine congrArg _ (sum_congr rfl fun a _ => sum_congr rfl fun b _ => ?_)
  --> a : Site L → X;  x✝¹ : a ∈ univ;  b : Site L → Y;  x✝ : b ∈ univ  ⊢ (long)
  rw [sum_comm, mul_comm]
  exact congrArg _ (sum_congr rfl fun a _ => sum_congr rfl fun b _ => by rw [mul_comm (Finset.prod ..)])

theorem leaf_is (x0 : 0 ≤ x) (y0 : 0 ≤ y) : (leaf x y).Is (L := L) (cosh x * cosh y) (heat 1 x * heat down y) (heat down y * heat 1 x) := by
  have s x i : star (unitQ x i) = unitQ (-x) i := by ext <;> simp [unitQ_parts, neg_ite]
  constructor
  --> ⊢ toC (heat 1 x * heat down y) = (cosh x * cosh y) ^ L ^ 2 • (leaf x y).op
  · rw [map_mul, half_eq _ x0 rfl, half_eq _ y0 (neg_sq _)]
    --> ⊢ cosh x ^ L ^ 2 • half 1 (amplitude x) * cosh y ^ L ^ 2 • half down (-amplitude y) = …
    simp only [op, leaf, half, sum_mul_sum, smul_mul_smul_comm, mul_pow, s, spins_mul]
    --> ⊢ (cosh x ^ L ^ 2 * cosh y ^ L ^ 2) • ∑ x_1, ∑ x_2, (psi 1 vertex x_1 * psi down vertex x_2) • ((spins fun s => unitQ (amplitude x) (x_1 s)) * spins fun s => unitQ (-amplitude y) (x_2 s)) = (cosh x ^ L ^ 2 * cosh y ^ L ^ 2) • ∑ x_1, psi 1 vertex x_1 • ∑ x_2, psi down vertex x_2 • ((spins fun s => unitQ (amplitude x) (x_1 s)) * spins fun s => unitQ (-amplitude y) (x_2 s))
    simp only [smul_sum, smul_smul]
  --> ⊢ toC (heat down y * heat 1 x) = (cosh x * cosh y) ^ L ^ 2 • (leaf x y).conj.op
  · rw [map_mul, half_eq _ y0 rfl, half_eq _ x0 (neg_sq _), smul_mul_smul_comm, mul_pow, mul_comm]
    --> ⊢ (cosh x ^ L ^ 2 * cosh y ^ L ^ 2) • (half down (amplitude y) * half 1 (-amplitude x)) = (cosh x ^ L ^ 2 * cosh y ^ L ^ 2) • (leaf x y).conj.op
    refine congrArg _ ?_
    --> ⊢ half down (amplitude y) * half 1 (-amplitude x) = (leaf x y).conj.op
    simp only [op, leaf, conj, half, sum_mul_sum, smul_mul_smul_comm, star_mul, s, neg_neg, spins_mul, smul_sum, smul_smul]
    --> ⊢ ∑ x_1, ∑ x_2, (psi down vertex x_1 * psi 1 vertex x_2) • ((spins fun s => unitQ (amplitude y) (x_1 s)) * spins fun s => unitQ (-amplitude x) (x_2 s)) = ∑ x_1, ∑ x_2, (psi 1 vertex x_1 * psi down vertex x_2) • ((spins fun s => unitQ (amplitude y) (x_2 s)) * spins fun s => unitQ (-amplitude x) (x_1 s))
    rw [sum_comm]
    --> ⊢ ∑ y_1, ∑ x_1, (psi down vertex x_1 * psi 1 vertex y_1) • (… * spins fun s => unitQ (-amplitude x) (y_1 s)) = …
    simp only [mul_comm (psi 1 ..)]

end Sheet

structure Tower (S : ℕ → Sheet X) (n : ℕ) : Prop where
  deep : 8 ≤ n
  zero : (Sheet.leaf (9 / 16 / 2 ^ n) (63 / 80 / 2 ^ n)).Refines (S 0)
  one : (Sheet.leaf (9 / 16 / 2 ^ n) 0).Refines (S 1)
  two : ((S 0).mul (S 1)).Refines (S 2)
  succ : ∀ i < n, ((S (i + 2)).mul (S (i + 2))).Refines (S (i + 3))

theorem Tower.partition [Leg X] {S : ℕ → Sheet X} {n : ℕ} (t : Tower S n) {z : ℝ} (hz : Z (fun _ : Brick L => brick (S (n + 2)).V fun a b => ((S (n + 2)).K a b).re) = z) (ne : z ≠ 0) :
    |L ^ 2 * (2 ^ n * (2 * log (cosh (9 / 16 / 2 ^ n)) + log (cosh (63 / 80 / 2 ^ n))) + log 8) + log z - log (partition L)| ≤ (L : ℝ) ^ 2 * (4 / 2 ^ n) := by
  have tr := trotter (L := L) (n := 2 ^ n) (even_two.pow_of_ne_zero (by have := t.deep; omega)) (by grw [← t.deep] <;> norm_num)
  --> tr : |log (trace ((heat 1 (9 / 16 / ↑(2 ^ n)) * heat down (63 / 80 / ↑(2 ^ n)) * heat 1 (9 / 16 / ↑(2 ^ n))) ^ 2 ^ n)) - log (Problem.partition L)| ≤ ↑L ^ 2 * (4 / ↑(2 ^ n))
  have two := (((Sheet.leaf_is (L := L) (by positivity) (by positivity)).refines t.zero).mul ((Sheet.leaf_is (by positivity) le_rfl).refines t.one)).refines t.two
  --> two : (S 2).Is (cosh (9 / 16 / 2 ^ n) * cosh (63 / 80 / 2 ^ n) * (cosh (9 / 16 / 2 ^ n) * cosh 0)) (heat 1 (9 / 16 / 2 ^ n) * heat down (63 / 80 / 2 ^ n) * (heat down 0 * heat 1 (9 / 16 / 2 ^ n))) (heat 1 (9 / 16 / 2 ^ n) * heat down 0 * (heat down (63 / 80 / 2 ^ n) * heat 1 (9 / 16 / 2 ^ n)))
  simp only [show heat (L := L) down 0 = 1 by simp [heat], one_mul, mul_one, ← mul_assoc, cosh_zero] at two
  --> two : (S 2).Is (… * cosh (9 / 16 / 2 ^ n)) (… * heat 1 (9 / 16 / 2 ^ n)) (heat 1 (9 / 16 / 2 ^ n) * heat down (63 / 80 / 2 ^ n) * heat 1 (9 / 16 / 2 ^ n))
  have all {c} {P : Op L} (h : (S 2).Is c P P) i (hi : i ≤ n) : (S (i + 2)).Is (c ^ 2 ^ i) (P ^ 2 ^ i) (P ^ 2 ^ i) := by
    induction i with
    --> hi : 0 ≤ n  ⊢ (S (0 + 2)).Is (c ^ 2 ^ 0) (P ^ 2 ^ 0) (P ^ 2 ^ 0)
    | zero => simpa
    --> ih : i ≤ n → (S (i + 2)).Is (c ^ 2 ^ i) (P ^ 2 ^ i) (P ^ 2 ^ i);  hi : i + 1 ≤ n
    --> ⊢ (S (i + 1 + 2)).Is (c ^ 2 ^ (i + 1)) (P ^ 2 ^ (i + 1)) (P ^ 2 ^ (i + 1))
    | succ i ih => rw [Nat.two_pow_succ, pow_add, pow_add]; /-> ⊢ (S (i + 1 + 2)).Is (c ^ 2 ^ i * c ^ 2 ^ i) (P ^ 2 ^ i * P ^ 2 ^ i) (P ^ 2 ^ i * P ^ 2 ^ i) -/ exact ((ih (by omega)).mul (ih (by omega))).refines (t.succ i hi)
  have val {c} {P : Op L} (h : (S (n + 2)).Is c P P) : trace P = c ^ L ^ 2 * (8 ^ L ^ 2 * z) := Complex.ofReal_injective <| by
    --> c : ℝ;  P : Op L;  h : (S (n + 2)).Is c P P  ⊢ ↑(trace P) = ↑(c ^ L ^ 2 * (8 ^ L ^ 2 * z))
    rw [show ↑(trace P) = trace (toC P) from Complex.ofReal_sum .., h.1, ← hz, Z_brick]
    --> ⊢ (c ^ L ^ 2 • (S (n + 2)).op).trace = ↑(c ^ L ^ 2 * (8 ^ L ^ 2 * ∑ a, psi 1 (S (n + 2)).V a * ∑ b, psi down (S (n + 2)).V b * ∏ s, ((S (n + 2)).K (a s) (b s)).re))
    simp only [Sheet.op, trace_smul, trace_sum, trace_spins, Complex.real_smul, ← Complex.ofReal_mul, ← Complex.ofReal_sum, mul_left_comm (psi ..) (8 ^ _), ← mul_sum]
  push_cast at tr
  --> tr : |log (trace ((heat 1 (9 / 16 / 2 ^ n) * heat down (63 / 80 / 2 ^ n) * heat 1 (9 / 16 / 2 ^ n)) ^ 2 ^ n)) - log (Problem.partition L)| ≤ ↑L ^ 2 * (4 / 2 ^ n)
  rw [val (all two n le_rfl)] at tr
  --> tr : |log (((cosh (9 / 16 / 2 ^ n) * cosh (63 / 80 / 2 ^ n) * cosh (9 / 16 / 2 ^ n)) ^ 2 ^ n) ^ L ^ 2 * (8 ^ L ^ 2 * z)) - log (Problem.partition L)| ≤ ↑L ^ 2 * (4 / 2 ^ n)
  simp (disch := positivity) only [log_mul, log_pow] at tr
  --> tr : |↑(L ^ 2) * (↑(2 ^ n) * (log (cosh (9 / 16 / 2 ^ n)) + log (cosh (63 / 80 / 2 ^ n)) + log (cosh (9 / 16 / 2 ^ n)))) + (↑(L ^ 2) * log 8 + log z) - log (Problem.partition L)| ≤ ↑L ^ 2 * (4 / 2 ^ n)
  refine le_of_eq_of_le (congrArg _ ?_) tr
  --> ⊢ … = ↑(L ^ 2) * (↑(2 ^ n) * (log (cosh (9 / 16 / 2 ^ n)) + log (cosh (63 / 80 / 2 ^ n)) + log (cosh (9 / 16 / 2 ^ n)))) + (↑(L ^ 2) * log 8 + log z) - log (Problem.partition L)
  push_cast
  --> ⊢ … = ↑L ^ 2 * (2 ^ n * …) + (↑L ^ 2 * log 8 + log z) - log (Problem.partition L)
  ring

end
end Kag

end

section -- K.Pot

/-! Sums over polymers: potentials bound what lies outside a patch. -/
namespace Kag
open Finset
open scoped Classical
noncomputable section
variable {V E : Type} [Graph V E] [Fintype V] [DecidableEq V] [Fintype E] [DecidableEq E]
  {X Λ : Finset V} {κ : E → Fin 3} {u v : V} {y : V → Fin 4 → Fin 3 → ℝ} {b ρ : V → Pat → ℝ} {ω r : V → ℝ} {z θ : ℝ}

/-- `y u p c` is the price of a leg of class `c` that leaves `u` by the port `p`. -/
def exits (y : V → Fin 4 → Fin 3 → ℝ) (X : Finset V) (u : V) (π : Pat) : ℝ := ∏ p, if nb u p ∈ X then 1 else y u p (π p)
def Pot (y : V → Fin 4 → Fin 3 → ℝ) (X : Finset V) (κ : E → Fin 3) : ℝ := ∏ u ∈ X, exits y X u (pat κ u)
def Prices (y : V → Fin 4 → Fin 3 → ℝ) : Prop := (∀ u p c, 0 < y u p c) ∧ ∀ u p, y u p 0 = 1
def Step (b : Pat → ℝ) (yo yi : Fin 4 → Fin 3 → ℝ) : Prop := ∀ (R : Finset (Fin 4)) (π₀ : Pat), (∃ p ∈ R, π₀ p ≠ 0) →
  ∑ π : Pat with ∀ p ∈ R, π p = π₀ p, b π * ∏ p, (if p ∈ R then 1 / yi p (π p) else yo p (π p)) ≤ 1
def StepAt (b : Pat → ℝ) (y : V → Fin 4 → Fin 3 → ℝ) (u : V) : Prop := Step b (y u) fun p => y (nb u p) p.rev
def nz (b : Pat → ℝ) (π : Pat) : ℝ := if π = 0 then 1 else b π

theorem exits_pos (hy : Prices y) (π : Pat) : 0 < exits y X u π := prod_pos fun _ _ => by split_ifs <;> simp [hy.1]
theorem Pot_pos (hy : Prices y) : 0 < Pot y X κ := prod_pos fun _ _ => exits_pos hy _

theorem Pot_insert (hy : Prices y) (hu : u ∉ X) :
    Pot y (insert u X) κ = Pot y X κ * ∏ p, if nb u p ∈ X then 1 / y (nb u p) p.rev (pat κ u p) else y u p (pat κ u p) := by
  have a w : exits y (insert u X) w (pat κ w) = exits y X w (pat κ w) * ∏ p, if w = nb u p then 1 / y w p.rev (pat κ w p.rev) else 1 := by
    rw [← Fin.rev_bijective.prod_comp, exits, exits, ← prod_mul_distrib]
    --> ⊢ (∏ p, if nb w p ∈ insert u X then 1 else y w p (pat κ w p)) = ∏ x, (if nb w x ∈ X then 1 else y w x (pat κ w x)) * if w = nb u x.rev then 1 / y w x.rev.rev (pat κ w x.rev.rev) else 1
    refine prod_congr rfl fun p _ => ?_
    --> p : Fin 4;  x✝ : p ∈ univ
    --> ⊢ (if nb w p ∈ insert u X then 1 else y w p (pat κ w p)) = (if nb w p ∈ X then 1 else y w p (pat κ w p)) * if w = nb u p.rev then 1 / y w p.rev.rev (pat κ w p.rev.rev) else 1
    by_cases h : nb w p = u <;> simp [← nb_eq, h, hu, (hy.1 ..).ne']
  rw [Pot, prod_insert hu, prod_congr rfl fun w _ => a w, prod_mul_distrib, prod_comm (s := X), mul_left_comm, exits, ← prod_mul_distrib]
  --> ⊢ ((∏ x ∈ X, exits y X x (pat κ x)) * ∏ x, (if nb u x ∈ insert u X then 1 else y u x (pat κ u x)) * ∏ x_1 ∈ X, if x_1 = nb u x then 1 / y x_1 x.rev (pat κ x_1 x.rev) else 1) = …
  refine congrArg _ (prod_congr rfl fun p _ => ?_)
  --> p : Fin 4;  x✝ : p ∈ univ
  --> ⊢ ((if nb u p ∈ insert u X then 1 else y u p (pat κ u p)) * ∏ x ∈ X, if x = nb u p then 1 / y x p.rev (pat κ x p.rev) else 1) = …
  by_cases h : nb u p ∈ X <;> simp [h, nb_ne, pat_nb]

theorem Pot_closed (hy : ∀ u p, y u p 0 = 1) (c : Closed univ κ X) : Pot y X κ = 1 :=
  prod_eq_one fun u hu => prod_eq_one fun p _ => by have := c u hu p; /-> this : pat κ u p ≠ 0 → nb u p ∈ univ → nb u p ∈ X  ⊢ (if nb u p ∈ X then 1 else y u p (pat κ u p)) = 1 -/ grind

theorem potential (hy : Prices y) (hb : ∀ u π, 0 ≤ b u π) (hs : ∀ u ≠ v, StepAt (b u) y u) (hv : v ∈ X) (κ₀ : E → Fin 3) :
    ∑ κ ∈ rooted univ v with Agree X κ κ₀, ∏ u ∈ Xᶜ, nz (b u) (pat κ u) ≤ Pot y X κ₀ := by
  induction X using WellFoundedGT.induction generalizing κ₀ with | _ X ih
  --> ih : ∀ (y_1 : Finset V), X ⊂ y_1 → v ∈ y_1 → ∀ (κ₀ : E → Fin 3), ∑ κ ∈ rooted univ v with Agree y_1 κ κ₀, ∏ u ∈ y_1ᶜ, nz (b u) (pat κ u) ≤ Pot y y_1 κ₀
  by_cases c : Closed univ κ₀ X
  --> c : Closed univ κ₀ X
  · rw [Pot_closed hy.2 c, sum_congr rfl (g := fun _ => 1), sum_const, nsmul_one, Nat.cast_le_one, card_le_one]
    --> ⊢ ∀ a ∈ {κ ∈ rooted univ v | Agree X κ κ₀}, ∀ b ∈ {κ ∈ rooted univ v | Agree X κ κ₀}, a = b
    · simp only [mem_filter]
      --> ⊢ ∀ (a : E → Fin 3), a ∈ rooted univ v ∧ Agree X a κ₀ → ∀ (b : E → Fin 3), b ∈ rooted univ v ∧ Agree X b κ₀ → a = b
      exact fun κ h κ' h' => rooted_unique h.1 h'.1 hv (h'.2.closed c) fun u hu => (h.2 u hu).trans (h'.2 u hu).symm
    --> ⊢ ∀ x ∈ {κ ∈ rooted univ v | Agree X κ κ₀}, ∏ u ∈ Xᶜ, nz (b u) (pat x u) = 1
    · simp only [mem_filter]
      --> ⊢ ∀ (x : E → Fin 3), x ∈ rooted univ v ∧ Agree X x κ₀ → ∏ u ∈ Xᶜ, nz (b u) (pat x u) = 1
      exact fun κ h => prod_eq_one fun u hu => if_pos (rooted_pat h.1 (mem_univ _) fun m => mem_compl.1 hu (comp_min hv (h.2.closed c) m))
  --> c : ¬Closed univ κ₀ X
  obtain ⟨u, p, hu, hn, hp⟩ : ∃ u p, u ∉ X ∧ nb u p ∈ X ∧ pat κ₀ u p ≠ 0 := by
    simp only [Closed, not_forall] at c
    --> c : ∃ x, ∃ (_ : x ∈ X), ∃ x_1, ∃ (_ : pat κ₀ x x_1 ≠ 0) (_ : nb x x_1 ∈ univ), nb x x_1 ∉ X
    obtain ⟨w, hw, p, hp, -, hn⟩ := c
    --> w : V;  hw : w ∈ X;  p : Fin 4;  hp : pat κ₀ w p ≠ 0;  hn : nb w p ∉ X
    exact ⟨_, p.rev, hn, by rwa [nb_nb], by rwa [pat_nb]⟩
  have P := (Pot_pos (X := X) (κ := κ₀) hy).le
  --> P : 0 ≤ Pot y X κ₀
  refine (sum_explore _ _ (fun π => Pot y X κ₀ * (b u π * ∏ p, if nb u p ∈ X then 1 / y (nb u p) p.rev (π p) else y u p (π p))) u ?_ ?_).trans ?_
  --> ⊢ ∀ (π : Pat), 0 ≤ Pot y X κ₀ * (b u π * ∏ p, if nb u p ∈ X then 1 / y (nb u p) p.rev (π p) else y u p (π p))
  · exact fun π => mul_nonneg P (mul_nonneg (hb ..) (prod_nonneg fun _ _ => by split_ifs <;> simp [(hy.1 ..).le]))
  --> ⊢ ∀ κ' ∈ rooted univ v, Agree X κ' κ₀ → ∑ κ ∈ rooted univ v with Agree (insert u X) κ κ', ∏ u ∈ Xᶜ, nz (b u) (pat κ u) ≤ Pot y X κ₀ * (b u (pat κ' u) * ∏ p, if nb u p ∈ X then 1 / y (nb u p) p.rev (pat κ' u p) else y u p (pat κ' u p))
  · intro κ' _ a
    --> κ' : E → Fin 3;  a✝ : κ' ∈ rooted univ v;  a : Agree X κ' κ₀
    rw [mul_left_comm, show Pot y X κ₀ = Pot y X κ' from prod_congr rfl fun w hw => by rw [a w hw], ← Pot_insert hy hu]
    --> ⊢ … ≤ b u (pat κ' u) * Pot y (insert u X) κ'
    refine le_trans (le_of_eq ?_) (mul_le_mul_of_nonneg_left (ih _ (ssubset_insert hu) (mem_insert_of_mem hv) κ') (hb ..))
    --> ⊢ … = b u (pat κ' u) * ∑ κ ∈ rooted univ v with Agree (insert u X) κ κ', ∏ u ∈ (insert u X)ᶜ, nz (b u) (pat κ u)
    rw [mul_sum]
    --> ⊢ … = ∑ i ∈ rooted univ v with Agree (insert u X) i κ', b u (pat κ' u) * ∏ u ∈ (insert u X)ᶜ, nz (b u) (pat i u)
    refine sum_congr rfl fun κ h => ?_
    --> κ : E → Fin 3;  h : κ ∈ {κ ∈ rooted univ v | Agree (insert u X) κ κ'}
    --> ⊢ ∏ u ∈ Xᶜ, nz (b u) (pat κ u) = b u (pat κ' u) * ∏ u ∈ (insert u X)ᶜ, nz (b u) (pat κ u)
    rw [compl_insert, ← mul_prod_erase _ _ (mem_compl.2 hu), (mem_filter.1 h).2 u (mem_insert_self ..), nz, if_neg]
    --> ⊢ ¬pat κ' u = 0
    exact fun e => hp ((a.port hn).symm.trans (congrFun e p))
  --> ⊢ ∑ π with ∀ (p : Fin 4), nb u p ∈ X → π p = pat κ₀ u p, Pot y X κ₀ * (b u π * ∏ p, if nb u p ∈ X then 1 / y (nb u p) p.rev (π p) else y u p (π p)) ≤ Pot y X κ₀
  · rw [← mul_sum]
    --> ⊢ (Pot y X κ₀ * ∑ i with ∀ (p : Fin 4), nb u p ∈ X → i p = pat κ₀ u p, b u i * ∏ p, if nb u p ∈ X then 1 / y (nb u p) p.rev (i p) else y u p (i p)) ≤ Pot y X κ₀
    refine mul_le_of_le_one_right P ?_
    --> ⊢ (∑ i with …, …) ≤ 1
    simpa using hs u (by grind) {p | nb u p ∈ X} (pat κ₀ u) ⟨p, by simpa, hp⟩

theorem decay (z0 : 0 < z) (z1 : z ≤ 1) (hr : ∀ u, 0 ≤ r u)
    (hω : ∀ u ∈ comp univ v κ, ∀ p, nb u p ∈ comp univ v κ → ω (nb u p) * z ≤ ω u) (hv : v ∈ X) (θ0 : 0 ≤ θ) (hθ : ∀ u ∈ X, ω u ≤ θ) (sub : X ⊆ comp univ v κ) :
    θ + ∑ u ∈ comp univ v κ \ X, ω u * r u ≤ θ * ∏ u ∈ comp univ v κ \ X, (1 + r u) / z := by
  induction X using WellFoundedGT.induction generalizing θ with | _ X ih
  --> ih : ∀ (y : Finset V), X ⊂ y → ∀ {θ : ℝ}, v ∈ y → 0 ≤ θ → (∀ u ∈ y, ω u ≤ θ) → y ⊆ comp univ v κ → θ + ∑ u ∈ comp univ v κ \ y, ω u * r u ≤ θ * ∏ u ∈ comp univ v κ \ y, (1 + r u) / z
  by_cases c : Closed univ κ X
  --> c : Closed univ κ X
  · simp [sdiff_eq_empty_iff_subset.2 (comp_min hv c)]
  --> c : ¬Closed univ κ X
  simp only [Closed, not_forall] at c
  --> c : ∃ x, ∃ (_ : x ∈ X), ∃ x_1, ∃ (_ : pat κ x x_1 ≠ 0) (_ : nb x x_1 ∈ univ), nb x x_1 ∉ X
  obtain ⟨w, hw, p, hp, -, hn⟩ := c
  --> w : V;  hw : w ∈ X;  p : Fin 4;  hp : pat κ w p ≠ 0;  hn : nb w p ∉ X
  have m := comp_closed w (sub hw) p hp (mem_univ _)
  --> m : nb w p ∈ comp univ v κ
  have a : ω (nb w p) ≤ θ / z := (le_div_iff₀ z0).2 ((hω w (sub hw) p m).trans (hθ w hw))
  have c := le_div_self θ0 z0 z1
  --> c : θ ≤ θ / z
  have := ih _ (ssubset_insert hn) (mem_insert_of_mem hv) (θ0.trans c) (by grind) (insert_subset m sub)
  --> this : θ / z + ∑ u ∈ comp univ v κ \ insert (nb w p) X, ω u * r u ≤ θ / z * ∏ u ∈ comp univ v κ \ insert (nb w p) X, (1 + r u) / z
  rw [sdiff_insert] at this
  --> this : θ / z + ∑ u ∈ (comp univ v κ \ X).erase (nb w p), ω u * r u ≤ θ / z * ∏ u ∈ (comp univ v κ \ X).erase (nb w p), (1 + r u) / z
  rw [← add_sum_erase _ _ (mem_sdiff.2 ⟨m, hn⟩), ← mul_prod_erase _ _ (mem_sdiff.2 ⟨m, hn⟩)]
  --> ⊢ θ + (ω (nb w p) * r (nb w p) + ∑ x ∈ (comp univ v κ \ X).erase (nb w p), ω x * r x) ≤ θ * ((1 + r (nb w p)) / z * ∏ x ∈ (comp univ v κ \ X).erase (nb w p), (1 + r x) / z)
  have one : 1 ≤ ∏ u ∈ (comp univ v κ \ X).erase (nb w p), (1 + r u) / z := one_le_prod fun u _ => (one_le_div z0).2 (by linarith [hr u])
  have d := mul_le_mul_of_nonneg_right (a.trans (le_mul_of_one_le_right (θ0.trans c) one)) (hr (nb w p))
  --> d : ω (nb w p) * r (nb w p) ≤ (θ / z * ∏ u ∈ (comp univ v κ \ X).erase (nb w p), (1 + r u) / z) * r (nb w p)
  linear_combination this + c + d

/-- The table of a cell of the patch, with the price of its exits. -/
def loc (b : V → Pat → ℝ) (y : V → Fin 4 → Fin 3 → ℝ) (Λ : Finset V) (v u : V) (π : Pat) : ℝ :=
  if u = v ∨ ∃ p, π p ≠ 0 ∧ nb u p ∈ Λ then b u π * exits y Λ u π else if π = 0 then 1 else 0
def patchSum (b : V → Pat → ℝ) (y : V → Fin 4 → Fin 3 → ℝ) (Λ : Finset V) (v : V) : ℝ := ∑ κ ∈ rooted Λ v, ∏ u ∈ Λ, loc b y Λ v u (pat κ u)
def size (b : V → Pat → ℝ) (v : V) (κ : E → Fin 3) : ℝ := ∏ u ∈ comp univ v κ, b u (pat κ u)
def drift (ω : V → ℝ) (ρ : V → Pat → ℝ) (v : V) (κ : E → Fin 3) : ℝ := ∑ u ∈ comp univ v κ, ω u * ρ u (pat κ u)
def shut : V → Fin 4 → Fin 3 → ℝ := fun _ _ c => if c = 0 then 1 else 0

theorem prod_loc (hy : ∀ u p, y u p 0 = 1) (hv : v ∈ Λ) (h : κ ∈ rooted Λ v) :
    ∏ u ∈ Λ, loc b y Λ v u (pat κ u) = (∏ u ∈ comp Λ v κ, b u (pat κ u)) * Pot y (comp Λ v κ) κ := by
  rw [Pot, ← prod_mul_distrib]
  --> ⊢ ∏ u ∈ Λ, loc b y Λ v u (pat κ u) = ∏ x ∈ comp Λ v κ, b x (pat κ x) * exits y (comp Λ v κ) x (pat κ x)
  refine (prod_subset_one_on_sdiff (comp_sub hv) (fun u hu => ?_) fun u hu => ?_).symm
  --> u : V;  hu : u ∈ Λ \ comp Λ v κ  ⊢ loc b y Λ v u (pat κ u) = 1
  · rw [mem_sdiff] at hu
    --> hu : u ∈ Λ ∧ u ∉ comp Λ v κ
    simp [loc, rooted_pat h hu.1 hu.2, show u ≠ v from fun e => hu.2 (e ▸ root_mem)]
  --> u : V;  hu : u ∈ comp Λ v κ
  --> ⊢ b u (pat κ u) * exits y (comp Λ v κ) u (pat κ u) = loc b y Λ v u (pat κ u)
  · rw [loc, if_pos (or_iff_not_imp_left.2 (comp_link hv hu))]
    --> ⊢ b u (pat κ u) * exits y (comp Λ v κ) u (pat κ u) = b u (pat κ u) * exits y Λ u (pat κ u)
    refine congrArg _ (prod_congr rfl fun p _ => ?_)
    --> p : Fin 4;  x✝ : p ∈ univ
    --> ⊢ (if nb u p ∈ comp Λ v κ then 1 else y u p (pat κ u p)) = if nb u p ∈ Λ then 1 else y u p (pat κ u p)
    have := comp_closed u hu p
    --> this : pat κ u p ≠ 0 → nb u p ∈ Λ → nb u p ∈ comp Λ v κ
    have := comp_sub (κ := κ) hv
    --> this : comp Λ v κ ⊆ Λ
    grind

theorem sum_by_patch (Λ : Finset V) (v : V) (s : Finset (E → Fin 3)) (f : (E → Fin 3) → ℝ) :
    ∑ κ ∈ s, f κ = ∑ κ' ∈ rooted Λ v, ∑ κ ∈ s with Agree (comp Λ v κ') κ κ', f κ := by
  simp only [sum_filter]
  --> ⊢ ∑ κ ∈ s, f κ = ∑ x ∈ rooted Λ v, ∑ a ∈ s, if Agree (comp Λ v x) a x then f a else 0
  rw [sum_comm]
  --> ⊢ ∑ κ ∈ s, f κ = ∑ y ∈ s, ∑ x ∈ rooted Λ v, if Agree (comp Λ v x) y x then f y else 0
  simp only [sum_rooted]

theorem size_nonneg (hb : ∀ u π, 0 ≤ b u π) : 0 ≤ size b v κ := prod_nonneg fun _ _ => hb ..

theorem patch_lower (hb : ∀ u π, 0 ≤ b u π) (hv : v ∈ Λ) : patchSum b shut Λ v ≤ ∑ κ ∈ rooted univ v, size b v κ := by
  rw [sum_by_patch Λ v]
  --> ⊢ patchSum b shut Λ v ≤ ∑ κ' ∈ rooted Λ v, ∑ κ ∈ rooted univ v with Agree (comp Λ v κ') κ κ', size b v κ
  refine sum_le_sum fun κ h => ?_
  --> κ : E → Fin 3;  h : κ ∈ rooted Λ v
  --> ⊢ ∏ u ∈ Λ, loc b shut Λ v u (pat κ u) ≤ ∑ κ ∈ rooted univ v with Agree (comp Λ v κ) κ κ, size b v κ
  rw [prod_loc (by simp [shut]) hv h]
  --> ⊢ (∏ u ∈ comp Λ v κ, b u (pat κ u)) * Pot shut (comp Λ v κ) κ ≤ …
  by_cases c : Closed univ κ (comp Λ v κ)
  --> c : Closed univ κ (comp Λ v κ)
  · have e := comp_mono.antisymm (comp_min root_mem c)
    --> e : comp Λ v κ = comp univ v κ
    rw [Pot_closed (by simp [shut]) c, mul_one, e]
    --> ⊢ ∏ u ∈ comp univ v κ, b u (pat κ u) ≤ ∑ κ ∈ rooted univ v with Agree (comp univ v κ) κ κ, size b v κ
    exact single_le_sum (f := size b v) (a := κ) (fun _ _ => size_nonneg hb) (mem_filter.2 ⟨by simpa [rooted, e] using h, fun _ _ => rfl⟩)
  --> c : ¬Closed univ κ (comp Λ v κ)
  · simp only [Closed, not_forall] at c
    --> c : ∃ x, ∃ (_ : x ∈ comp Λ v κ), ∃ x_1, ∃ (_ : pat κ x x_1 ≠ 0) (_ : nb x x_1 ∈ univ), nb x x_1 ∉ comp Λ v κ
    obtain ⟨w, hw, p, hp, -, hn⟩ := c
    --> w : V;  hw : w ∈ comp Λ v κ;  p : Fin 4;  hp : pat κ w p ≠ 0;  hn : nb w p ∉ comp Λ v κ
    rw [show Pot _ _ _ = 0 from prod_eq_zero hw (prod_eq_zero (mem_univ p) (by simp [shut, hp, hn])), mul_zero]
    --> ⊢ 0 ≤ ∑ κ ∈ rooted univ v with Agree (comp Λ v κ) κ κ, size b v κ
    exact sum_nonneg fun _ _ => size_nonneg hb

theorem add_sum_le_mul_prod {ι : Type} (s : Finset ι) {f : ι → ℝ} {c : ℝ} (h : ∀ i, 0 ≤ f i) (hc : 1 ≤ c) : c + ∑ i ∈ s, f i ≤ c * ∏ i ∈ s, (1 + f i) := by
  induction s using Finset.cons_induction with
  --> ⊢ c + ∑ i ∈ ∅, f i ≤ c * ∏ i ∈ ∅, (1 + f i)
  | empty => simp
  | cons i s _ ih =>
    --> i : ι;  h✝ : i ∉ s;  ih : c + ∑ i ∈ s, f i ≤ c * ∏ i ∈ s, (1 + f i)
    --> ⊢ c + ∑ i ∈ cons i s h✝, f i ≤ c * ∏ i ∈ cons i s h✝, (1 + f i)
    rw [sum_cons, prod_cons]
    --> ⊢ c + (f i + ∑ x ∈ s, f x) ≤ c * ((1 + f i) * ∏ x ∈ s, (1 + f x))
    nlinarith [h i, sum_nonneg (s := s) fun i _ => h i]

theorem patch_upper (hy : Prices y) (hb : ∀ u π, 0 ≤ b u π) (hρ : ∀ u π, 0 ≤ ρ u π) (z0 : 0 < z) (z1 : z ≤ 1)
    (hs : ∀ u ≠ v, StepAt (fun π => b u π * ((1 + ρ u π) / z)) y u) (hv : v ∈ Λ) (hr : ∀ u, 0 ≤ r u ∧ r u ≤ 1) (θ0 : 0 ≤ θ)
    (hω : ∀ u p π π', b u π ≠ 0 → b (nb u p) π' ≠ 0 → ω (nb u p) * z ≤ ω u) (hθ : ∀ u ∈ Λ, ω u ≤ θ * r u) :
    ∑ κ ∈ rooted univ v, size b v κ * (θ + drift ω ρ v κ) ≤ θ * patchSum (fun u π => b u π * (1 + r u * ρ u π)) y Λ v := by
  rw [sum_by_patch Λ v, patchSum, mul_sum]
  --> ⊢ ∑ κ' ∈ rooted Λ v, ∑ κ ∈ rooted univ v with Agree (comp Λ v κ') κ κ', size b v κ * (θ + drift ω ρ v κ) ≤ ∑ i ∈ rooted Λ v, θ * ∏ u ∈ Λ, loc … y Λ v u (pat i u)
  refine sum_le_sum fun κ' h => ?_
  --> κ' : E → Fin 3;  h : κ' ∈ rooted Λ v  ⊢ … ≤ θ * ∏ u ∈ Λ, loc … y Λ v u (pat κ' u)
  have pos u π : 0 ≤ r u * ρ u π := mul_nonneg (hr u).1 (hρ ..)
  have : 0 ≤ ∏ u ∈ comp Λ v κ', b u (pat κ' u) * (1 + r u * ρ u (pat κ' u)) := prod_nonneg fun _ _ => mul_nonneg (hb ..) (add_nonneg zero_le_one (pos ..))
  rw [prod_loc hy.2 hv h]
  --> ⊢ … ≤ θ * ((∏ u ∈ comp Λ v κ', b u (pat κ' u) * (1 + r u * ρ u (pat κ' u))) * Pot y (comp Λ v κ') κ')
  grw [← potential hy (fun u π => by have := hb u π; have := hρ u π; positivity) hs root_mem]
  --> ⊢ … ≤ θ * (… * ∑ κ ∈ rooted univ v with Agree (comp Λ v κ') κ κ', ∏ u ∈ (comp Λ v κ')ᶜ, nz (fun π => b u π * ((1 + ρ u π) / z)) (pat κ u))
  rw [mul_sum, mul_sum]
  --> ⊢ … ≤ ∑ i ∈ rooted univ v with Agree (comp Λ v κ') i κ', θ * (… * ∏ u ∈ (comp Λ v κ')ᶜ, nz … (pat i u))
  refine sum_le_sum fun κ hκ => ?_
  --> κ : E → Fin 3;  hκ : κ ∈ {κ ∈ rooted univ v | Agree (comp Λ v κ') κ κ'}
  --> ⊢ size b v κ * (θ + drift ω ρ v κ) ≤ θ * (… * ∏ u ∈ (comp Λ v κ')ᶜ, nz … (pat κ u))
  obtain ⟨m, a⟩ := mem_filter.1 hκ
  --> m : κ ∈ rooted univ v;  a : Agree (comp Λ v κ') κ κ'
  have sub : comp Λ v κ' ⊆ comp univ v κ := comp_congr a ▸ comp_mono
  have inside := comp_sub (κ := κ') hv
  --> inside : comp Λ v κ' ⊆ Λ
  have vC : v ∈ comp Λ v κ' := root_mem
  generalize comp Λ v κ' = C at *
  --> C : Finset V;  this : 0 ≤ ∏ u ∈ C, b u (pat κ' u) * (1 + r u * ρ u (pat κ' u))
  --> hκ : κ ∈ {κ ∈ rooted univ v | Agree C κ κ'};  a : Agree C κ κ';  sub : C ⊆ comp univ v κ
  --> inside : C ⊆ Λ;  vC : v ∈ C  ⊢ size b v κ * (θ + drift ω ρ v κ) ≤ θ * ((∏ u ∈ C, …) * ∏ u ∈ Cᶜ, …)
  have e1 : ∏ u ∈ C, b u (pat κ' u) * (1 + r u * ρ u (pat κ' u)) = ∏ u ∈ C, b u (pat κ u) * (1 + r u * ρ u (pat κ u)) := prod_congr rfl fun u hu => by rw [a u hu]
  have e2 (f : V → Pat → ℝ) : ∏ u ∈ comp univ v κ \ C, f u (pat κ u) = ∏ u ∈ Cᶜ, nz (f u) (pat κ u) :=
    prod_subset_one_on_sdiff (fun u => by simp) (fun u hu => if_pos (rooted_pat m (mem_univ _) (by simp at hu; /-> f : V → Pat → ℝ;  u : V;  hu : u ∉ C ∧ (u ∈ comp univ v κ → u ∈ C)  ⊢ u ∉ comp univ v κ -/ tauto)))
      fun u hu => (if_neg (comp_pat (mem_sdiff.1 hu).1 (by grind))).symm
  rw [e1, ← e2, prod_mul_distrib, prod_mul_distrib, mul_mul_mul_comm, mul_comm (∏ u ∈ C, b ..), prod_sdiff sub, mul_left_comm, ← size]
  --> ⊢ size b v κ * (θ + drift ω ρ v κ) ≤ size b v κ * (θ * ((∏ x ∈ C, (1 + r x * ρ x (pat κ x))) * ∏ x ∈ comp univ v κ \ C, (1 + ρ x (pat κ x)) / z))
  rcases (size_nonneg (v := v) (κ := κ) hb).eq_or_lt with e | l
  --> e : 0 = size b v κ
  · simp [← e]
  --> l : 0 < size b v κ
  have ne := prod_ne_zero_iff.1 l.ne'
  --> ne : ∀ a ∈ comp univ v κ, b a (pat κ a) ≠ 0
  refine mul_le_mul_of_nonneg_left ?_ l.le
  --> ⊢ θ + drift ω ρ v κ ≤ θ * …
  have := decay (ω := ω) z0 z1 (fun u => hρ u (pat κ u)) (fun u hu p hp => hω _ _ _ _ (ne u hu) (ne _ hp)) vC θ0
    (fun u hu => (hθ u (inside hu)).trans (mul_le_of_le_one_right θ0 (hr u).2)) sub
  --> this : θ + ∑ u ∈ comp univ v κ \ C, ω u * ρ u (pat κ u) ≤ θ * ∏ u ∈ comp univ v κ \ C, (1 + ρ u (pat κ u)) / z
  grw [← add_sum_le_mul_prod C (fun u => pos u (pat κ u)) (one_le_prod fun u _ => (one_le_div z0).2 (by linarith [hρ u (pat κ u)])) |>.trans_eq (mul_comm ..)]
  --> ⊢ θ + drift ω ρ v κ ≤ θ * (∏ i ∈ comp univ v κ \ C, (1 + ρ i (pat κ i)) / z + ∑ i ∈ C, r i * ρ i (pat κ i))
  rw [drift, ← sum_sdiff sub, mul_add, ← add_assoc, mul_sum]
  --> ⊢ θ + ∑ x ∈ comp univ v κ \ C, ω x * ρ x (pat κ x) + ∑ x ∈ C, ω x * ρ x (pat κ x) ≤ θ * … + ∑ i ∈ C, θ * (r i * ρ i (pat κ i))
  exact add_le_add this (sum_le_sum fun u hu => (mul_le_mul_of_nonneg_right (hθ u (inside hu)) (hρ ..)).trans_eq (mul_assoc ..))

/-- Bounds on two numbers and on their difference. -/
structure Near (x x' S D : ℝ) : Prop where
  fst : |x| ≤ S
  snd : |x'| ≤ S
  diff : |x - x'| ≤ D

def PolySum (b ρ : V → Pat → ℝ) (ω : V → ℝ) (v : V) (S D : ℝ) : Prop :=
  ∑ κ ∈ rooted univ v, size b v κ ≤ S ∧ ∑ κ ∈ rooted univ v, size b v κ * drift ω ρ v κ ≤ D

variable {x x' w w' S T D s t α : ℝ}

theorem Near.mul (a : Near x x' S (S * s)) (b : Near w w' T (T * t)) : Near (x * w) (x' * w') (S * T) (S * T * (s + t)) := by
  have m {x y S T : ℝ} (a : |x| ≤ S) (b : |y| ≤ T) : |x * y| ≤ S * T := norm_mul_le_of_le (α := ℝ) a b
  refine ⟨m a.1 b.1, m a.2 b.2, ?_⟩
  --> ⊢ |x * w - x' * w'| ≤ S * T * (s + t)
  rw [show x * w - x' * w' = (x - x') * w + x' * (w - w') by ring]
  --> ⊢ |(x - x') * w + x' * (w - w')| ≤ S * T * (s + t)
  grw [abs_add_le, m a.3 b.1, m a.2 b.3]
  --> ⊢ S * s * T + S * (T * t) ≤ S * T * (s + t)
  linarith

theorem PolySum.near {f f' : (E → Fin 3) → ℝ} (h : PolySum b ρ ω v S D) (n : ∀ κ ∈ rooted univ v, Near (f κ) (f' κ) (size b v κ) (size b v κ * drift ω ρ v κ)) :
    Near (∑ κ ∈ rooted univ v, f κ) (∑ κ ∈ rooted univ v, f' κ) S D :=
  ⟨(norm_sum_le_of_le (E := ℝ) _ fun κ m => (n κ m).1).trans h.1, (norm_sum_le_of_le (E := ℝ) _ fun κ m => (n κ m).2).trans h.1,
    sum_sub_distrib f f' ▸ (norm_sum_le_of_le (E := ℝ) _ fun κ m => (n κ m).3).trans h.2⟩

theorem Near.inv (h : Near (x - 1) (x' - 1) α (α * s)) (α1 : α < 1) : Near x⁻¹ x'⁻¹ (1 - α)⁻¹ ((1 - α)⁻¹ * (s * (α / (1 - α)))) := by
  have p := sub_pos.2 α1
  --> p : 0 < 1 - α
  have l {x : ℝ} (h : |x - 1| ≤ α) : 1 - α ≤ |x| := by grind
  have i {x : ℝ} (h : |x - 1| ≤ α) : |x⁻¹| ≤ (1 - α)⁻¹ := abs_inv x ▸ inv_anti₀ p (l h)
  refine ⟨i h.1, i h.2, ?_⟩
  --> ⊢ |x⁻¹ - x'⁻¹| ≤ (1 - α)⁻¹ * (s * (α / (1 - α)))
  have d := h.3
  --> d : |x - 1 - (x' - 1)| ≤ α * s
  rw [sub_sub_sub_cancel_right, abs_sub_comm] at d
  --> d : |x' - x| ≤ α * s
  have := (abs_nonneg _).trans d
  --> this : 0 ≤ α * s
  rw [inv_sub_inv' (abs_pos.1 (p.trans_le (l h.1))) (abs_pos.1 (p.trans_le (l h.2))), abs_mul, abs_mul]
  --> ⊢ |x⁻¹| * |x' - x| * |x'⁻¹| ≤ (1 - α)⁻¹ * (s * (α / (1 - α)))
  grw [i h.1, i h.2, d]
  --> ⊢ (1 - α)⁻¹ * (α * s) * (1 - α)⁻¹ ≤ (1 - α)⁻¹ * (s * (α / (1 - α)))
  exact le_of_eq (by ring)

variable {U : Type} [Fintype U] [Leg U] {F F' G G' : V → Gate U}

/-- The tables, with the cost of removing a cell. -/
def costB (α : ℝ) (b : V → Pat → ℝ) (u : V) (π : Pat) : ℝ := b u π * (1 - α)⁻¹
def costR (α : ℝ) (ρ : V → Pat → ℝ) (u : V) (π : Pat) : ℝ := ρ u π + α / (1 - α)

def Stable (α : ℝ) (ω : V → ℝ) (F F' : V → Gate U) : Prop :=
  Z F ≠ 0 ∧ Z F' ≠ 0 ∧ ∀ v, Near (Z F / Z (kill {v} F) - 1) (Z F' / Z (kill {v} F') - 1) α (α * ω v)

/-- The tables bound the weights of the polymers, less `c` for the empty one. -/
def Tabled (b ρ : V → Pat → ℝ) (ω : V → ℝ) (v : V) (c : ℝ) (F F' : V → Gate U) : Prop := ∀ κ ∈ rooted univ v,
  Near (weight (comp univ v κ) κ F - if κ = 0 then c else 0) (weight (comp univ v κ) κ F' - if κ = 0 then c else 0) (size b v κ) (size b v κ * drift ω ρ v κ)

theorem kill_kill {Y : Finset V} : kill X (kill Y F) = kill (X ∪ Y) F := by unfold kill; /-> ⊢ (fun u => if u ∈ X then Vac else if u ∈ Y then Vac else F u) = fun u => if u ∈ X ∪ Y then Vac else F u -/ grind
theorem kill_empty : kill ∅ F = F := by unfold kill; /-> ⊢ (fun u => if u ∈ ∅ then Vac else F u) = F -/ simp

theorem stable_ratio (α1 : α < 1) (h : ∀ X, Stable α ω (kill X F) (kill X F')) (X : Finset V) :
    Near (Z (kill X F) / Z F) (Z (kill X F') / Z F') (∏ _ ∈ X, (1 - α)⁻¹) ((∏ _ ∈ X, (1 - α)⁻¹) * ∑ u ∈ X, ω u * (α / (1 - α))) := by
  induction X using Finset.induction with
  | empty =>
    --> ⊢ Near (Z (kill ∅ F) / Z F) (Z (kill ∅ F') / Z F') (∏ x ∈ ∅, (1 - α)⁻¹) ((∏ x ∈ ∅, (1 - α)⁻¹) * ∑ u ∈ ∅, ω u * (α / (1 - α)))
    obtain ⟨a, b, -⟩ := h ∅
    --> a : Z (kill ∅ F) ≠ 0;  b : Z (kill ∅ F') ≠ 0
    rw [kill_empty] at a b
    --> a : Z F ≠ 0;  b : Z F' ≠ 0
    constructor <;> simp [kill_empty, a, b]
  | insert u X hu ih =>
    --> u : V;  hu : u ∉ X
    --> ih : Near (Z (kill X F) / Z F) (Z (kill X F') / Z F') (∏ x ∈ X, (1 - α)⁻¹) ((∏ x ∈ X, (1 - α)⁻¹) * ∑ u ∈ X, ω u * (α / (1 - α)))
    --> ⊢ Near (Z (kill (insert u X) F) / Z F) (Z (kill (insert u X) F') / Z F') (∏ x ∈ insert u X, (1 - α)⁻¹) ((∏ x ∈ insert u X, (1 - α)⁻¹) * ∑ u ∈ insert u X, ω u * (α / (1 - α)))
    have := (((h X).2.2 u).inv α1).mul ih
    --> this : Near ((Z (kill X F) / Z (kill {u} (kill X F)))⁻¹ * (Z (kill X F) / Z F)) ((Z (kill X F') / Z (kill {u} (kill X F')))⁻¹ * (Z (kill X F') / Z F')) ((1 - α)⁻¹ * ∏ x ∈ X, (1 - α)⁻¹) (((1 - α)⁻¹ * ∏ x ∈ X, (1 - α)⁻¹) * (ω u * (α / (1 - α)) + ∑ u ∈ X, ω u * (α / (1 - α))))
    rwa [inv_div, inv_div, div_mul_div_cancel₀ (h X).1, div_mul_div_cancel₀ (h X).2.1, kill_kill, kill_kill, ← insert_eq,
      ← prod_insert (f := fun _ => (1 - α)⁻¹) hu, ← sum_insert (f := fun u => ω u * _) hu] at this

theorem root_bound {c : ℝ} (α1 : α < 1) (h : ∀ X, Stable α ω (kill X F) (kill X F')) (t : Tabled b ρ ω v c G G')
    (j : PolySum (costB α b) (costR α ρ) ω v S D) (e : ∀ u ≠ v, G u = F u) (e' : ∀ u ≠ v, G' u = F' u) :
    Near (Z G / Z F - c * (Z (kill {v} F) / Z F)) (Z G' / Z F' - c * (Z (kill {v} F') / Z F')) S D := by
  have sum {G F : V → Gate U} (e : ∀ u ≠ v, G u = F u) : Z G / Z F - c * (Z (kill {v} F) / Z F) =
      ∑ κ ∈ rooted univ v, (weight (comp univ v κ) κ G - if κ = 0 then c else 0) * (Z (kill (comp univ v κ) F) / Z F) := by
    have k κ : kill (comp univ v κ) G = kill (comp univ v κ) F := by have := root_mem (Λ := univ) (v := v) (κ := κ); unfold kill; /-> this : v ∈ comp univ v κ  ⊢ (fun u => if u ∈ comp univ v κ then Vac else G u) = fun u => if u ∈ comp univ v κ then Vac else F u -/ grind
    simp [Z_polymers G v, k, sub_mul, sum_div, mul_div_assoc, show 0 ∈ rooted univ v by simp [rooted], comp_zero]
  rw [sum e, sum e']
  --> ⊢ Near (∑ κ ∈ rooted univ v, (weight (comp univ v κ) κ G - if κ = 0 then c else 0) * (Z (kill (comp univ v κ) F) / Z F)) (∑ κ ∈ rooted univ v, (weight (comp univ v κ) κ G' - if κ = 0 then c else 0) * (Z (kill (comp univ v κ) F') / Z F')) S D
  refine j.near fun κ m => ?_
  --> κ : E → Fin 3;  m : κ ∈ rooted univ v
  --> ⊢ Near (… * (Z (kill (comp univ v κ) F) / Z F)) (… * …) (size (costB α b) v κ) (size (costB α b) v κ * drift ω (costR α ρ) v κ)
  simpa only [size, drift, costB, costR, prod_mul_distrib, mul_add, sum_add_distrib] using (t κ m).mul (stable_ratio α1 h (comp univ v κ))

theorem stable (α0 : 0 ≤ α) (α1 : α < 1) (ω0 : ∀ v, 0 ≤ ω v) (t : ∀ X v, Tabled b ρ ω v 1 (kill X F) (kill X F'))
    (j : ∀ v, PolySum (costB α b) (costR α ρ) ω v α (α * ω v)) (X : Finset V) : Stable α ω (kill X F) (kill X F') := by
  induction X using WellFoundedGT.induction with | _ X ih
  --> ih : ∀ (y : Finset V), X ⊂ y → Stable α ω (kill y F) (kill y F')
  have new v (hv : v ∉ X) : Near (Z (kill X F) / Z (kill {v} (kill X F)) - 1) (Z (kill X F') / Z (kill {v} (kill X F')) - 1) α (α * ω v) := by
    have s Y := ih (Y ∪ insert v X) ((ssubset_insert hv).trans_subset subset_union_right)
    --> s : ∀ (Y : Finset V), Stable α ω (kill (Y ∪ insert v X) F) (kill (Y ∪ insert v X) F')
    obtain ⟨a, b, -⟩ := ih _ (ssubset_insert hv)
    --> t : ∀ (X : Finset V) (v : V), Tabled b✝ ρ ω v 1 (kill X F) (kill X F')
    --> j : ∀ (v : V), PolySum (costB α b✝) (costR α ρ) ω v α (α * ω v);  a : Z (kill (insert v X) F) ≠ 0
    --> b : Z (kill (insert v X) F') ≠ 0
    simp only [← kill_kill] at s
    --> s : ∀ (Y : Finset V), Stable α ω (kill Y (kill (insert v X) F)) (kill Y (kill (insert v X) F'))
    simpa [kill_kill, a, b] using root_bound α1 s (t X v) (j v) (by simp +contextual [kill]) (by simp +contextual [kill])
  have ne : Z (kill X F) ≠ 0 ∧ Z (kill X F') ≠ 0 := by
    by_cases! e : ∀ v, v ∈ X
    --> e : ∀ (v : V), v ∈ X
    · unfold kill
      --> ⊢ (Z fun u => if u ∈ X then Vac else F u) ≠ 0 ∧ (Z fun u => if u ∈ X then Vac else F' u) ≠ 0
      simp [e, Z_vac]
    --> e : ∃ v, v ∉ X
    obtain ⟨v, hv⟩ := e
    --> v : V;  hv : v ∉ X
    obtain ⟨a, b, -⟩ := new v hv
    --> t : ∀ (X : Finset V) (v : V), Tabled b✝ ρ ω v 1 (kill X F) (kill X F')
    --> j : ∀ (v : V), PolySum (costB α b✝) (costR α ρ) ω v α (α * ω v)
    --> a : |Z (kill X F) / Z (kill {v} (kill X F)) - 1| ≤ α
    --> b : |Z (kill X F') / Z (kill {v} (kill X F')) - 1| ≤ α
    constructor <;> intro e <;> simp [e, α1.not_ge] at a b
  refine ⟨ne.1, ne.2, fun v => (em (v ∈ X)).elim (fun hv => ?_) (new v)⟩
  --> v : V;  hv : v ∈ X
  --> ⊢ Near (Z (kill X F) / Z (kill {v} (kill X F)) - 1) (Z (kill X F') / Z (kill {v} (kill X F')) - 1) α (α * ω v)
  constructor <;> simp [kill_kill, hv, ne, α0, mul_nonneg α0 (ω0 v)]

end
end Kag

end

section -- K.Sweep

/-! A transfer matrix bounds the sum over the polymers of a patch. -/
namespace Kag
open Finset
open scoped Classical
noncomputable section

theorem digits_lt {q : ℕ} {f : ℕ → ℕ} (h : ∀ i, f i < q) (n : ℕ) : ∑ i ∈ range n, f i * q ^ i < q ^ n := by
  induction n with
  | zero => simp
  | succ n ih => rw [sum_range_succ, pow_succ]; nlinarith [Nat.mul_le_mul_right (q ^ n) (Nat.add_one_le_of_lt (h n))]

theorem digits_get {q : ℕ} {f : ℕ → ℕ} (h : ∀ i, f i < q) {j n : ℕ} (l : j < n) : (∑ i ∈ range n, f i * q ^ i) / q ^ j % q = f j := by
  obtain ⟨m, rfl⟩ := Nat.exists_eq_add_of_le l
  --> m : ℕ;  l : j < j.succ + m  ⊢ (∑ i ∈ range (j.succ + m), f i * q ^ i) / q ^ j % q = f j
  have : ∑ i ∈ range m, f (j + 1 + i) * q ^ (j + 1 + i) = (∑ i ∈ range m, f (j + 1 + i) * q ^ i) * q * q ^ j := by
    simp only [sum_mul]
    --> ⊢ ∑ i ∈ range m, f (j + 1 + i) * q ^ (j + 1 + i) = ∑ i ∈ range m, f (j + 1 + i) * q ^ i * q * q ^ j
    exact sum_congr rfl fun _ _ => by ring
  have p : 0 < q ^ j := pow_pos (h 0).pos _
  rw [sum_range_add, sum_range_succ, this, Nat.add_mul_div_right _ _ p, Nat.add_mul_div_right _ _ p, Nat.div_eq_of_lt (digits_lt h j)]
  --> ⊢ (0 + f j + (∑ i ∈ range m, f (j + 1 + i) * q ^ i) * q) % q = f j
  simp [Nat.mod_eq_of_lt (h j)]

/-- Before the cell `k`, digit `i` of the state is the class at port `fr k i % 4` of cell `fr k i / 4`. -/
structure Plan where
  (N root : ℕ)
  (link pos fr src : ℕ → ℕ → ℕ)
  width : ℕ → ℕ

namespace Plan
variable (P : Plan)

structure OK : Prop where
  root : P.root < P.N
  last : P.width P.N = 0
  pos : ∀ k < P.N, ∀ p < 4, P.link k p < k → P.pos k p < P.width k ∧ P.fr k (P.pos k p) = 4 * P.link k p + (3 - p)
  src : ∀ k < P.N, ∀ i < P.width (k + 1), P.src k i < P.width k + 4 ∧ P.fr (k + 1) i = if P.src k i < 4 then 4 * k + P.src k i else P.fr k (P.src k i - 4)
  old : ∀ k < P.N, ∀ i < P.width k, P.fr k i / 4 < k
  all : ∀ k < P.N, ∀ j < k, ∀ p < 4, k ≤ P.link j p → P.link j p < P.N → ∃ i < P.width k, P.fr k i = 4 * j + p

def next (k s : ℕ) (π : Pat) : ℕ :=
  ∑ i ∈ range (P.width (k + 1)), (if P.src k i < 4 then (π (Fin.ofNat 4 (P.src k i))).val else s / 3 ^ (P.src k i - 4) % 3) * 3 ^ i
def term (γ : ℕ → Pat → ℝ) (W : ℕ → ℕ → ℝ) (k s : ℕ) (π : Pat) : ℝ :=
  if k < P.root ∧ π ≠ 0 ∧ P.next k s π = 0 then 0 else γ k π * W (k + 1) (P.next k s π)
def Solves (γ : ℕ → Pat → ℝ) (W : ℕ → ℕ → ℝ) : Prop := ∀ k ≤ P.N, ∀ s < 3 ^ P.width k,
  W k s = if s = 0 ∧ P.root < k then 1 else ∑ π : Pat with ∀ p : Fin 4, P.link k p < k → π p = s / 3 ^ P.pos k p % 3, P.term γ W k s π
def loc (b : ℕ → Pat → ℝ) (y : ℕ → Fin 4 → Fin 3 → ℝ) (k : ℕ) (π : Pat) : ℝ :=
  if k = P.root ∨ ∃ p : Fin 4, π p ≠ 0 ∧ P.link k p < P.N then b k π * ∏ p : Fin 4, (if P.link k p < P.N then 1 else y k p (π p)) else if π = 0 then 1 else 0

variable {V E : Type} [Graph V E] [Fintype V] [DecidableEq V] [Fintype E] [DecidableEq E]

structure Embeds (φ : ℕ → V) : Prop where
  inj : ∀ k < P.N, ∀ j < P.N, φ k = φ j → k = j
  link : ∀ k < P.N, ∀ p : Fin 4, ∀ j < P.N, φ j = nb (φ k) p ↔ j = P.link k p

def state (φ : ℕ → V) (k : ℕ) (κ : E → Fin 3) : ℕ := ∑ i ∈ range (P.width k), (pat κ (φ (P.fr k i / 4)) (Fin.ofNat 4 (P.fr k i))).val * 3 ^ i

variable {P} {φ : ℕ → V} {γ γ' : ℕ → Pat → ℝ} {W W' : ℕ → ℕ → ℝ} {κ : E → Fin 3} {k s : ℕ}

theorem next_lt {π : Pat} : P.next k s π < 3 ^ P.width (k + 1) := digits_lt (fun i => by split_ifs <;> omega) _
theorem state_lt : P.state φ k κ < 3 ^ P.width k := digits_lt (by omega) _
theorem port_id (j : ℕ) (p : Fin 4) : (4 * j + p) / 4 = j ∧ Fin.ofNat 4 (4 * j + p) = p := ⟨by omega, Fin.ext (by simp)⟩

theorem OK.lt (ok : P.OK) (hk : k ≤ P.N) (hs : s < 3 ^ P.width k) (h : ¬(s = 0 ∧ P.root < k)) : k < P.N :=
  hk.lt_of_ne fun e => h ⟨by simpa [e, ok.last] using hs, e ▸ ok.root⟩

theorem Solves.mono (ok : P.OK) (h : P.Solves γ W) (h' : P.Solves γ' W') (le : ∀ k < P.N, ∀ π, 0 ≤ γ k π ∧ γ k π ≤ γ' k π) (k : ℕ) (hk : k ≤ P.N) (s : ℕ)
    (hs : s < 3 ^ P.width k) : 0 ≤ W k s ∧ W k s ≤ W' k s := by
  rw [h k hk s hs, h' k hk s hs]
  --> ⊢ (0 ≤ if s = 0 ∧ P.root < k then 1 else ∑ π with ∀ (p : Fin 4), P.link k ↑p < k → ↑(π p) = s / 3 ^ P.pos k ↑p % 3, P.term γ W k s π) ∧ (if s = 0 ∧ P.root < k then 1 else ∑ π with ∀ (p : Fin 4), P.link k ↑p < k → ↑(π p) = s / 3 ^ P.pos k ↑p % 3, P.term γ W k s π) ≤ if s = 0 ∧ P.root < k then 1 else ∑ π with ∀ (p : Fin 4), P.link k ↑p < k → ↑(π p) = s / 3 ^ P.pos k ↑p % 3, P.term γ' W' k s π
  split_ifs with c
  --> c : s = 0 ∧ P.root < k  ⊢ 0 ≤ 1 ∧ 1 ≤ 1
  · simp
  --> c : ¬(s = 0 ∧ P.root < k)
  --> ⊢ 0 ≤ ∑ π with ∀ (p : Fin 4), P.link k ↑p < k → ↑(π p) = s / 3 ^ P.pos k ↑p % 3, P.term γ W k s π ∧ ∑ π with ∀ (p : Fin 4), P.link k ↑p < k → ↑(π p) = s / 3 ^ P.pos k ↑p % 3, P.term γ W k s π ≤ ∑ π with ∀ (p : Fin 4), P.link k ↑p < k → ↑(π p) = s / 3 ^ P.pos k ↑p % 3, P.term γ' W' k s π
  have l := ok.lt hk hs c
  --> l : k < P.N
  have t π : 0 ≤ P.term γ W k s π ∧ P.term γ W k s π ≤ P.term γ' W' k s π := by
    have := mono ok h h' le (k + 1) l (P.next k s π) next_lt
    --> this : 0 ≤ W (k + 1) (P.next k s π) ∧ W (k + 1) (P.next k s π) ≤ W' (k + 1) (P.next k s π)
    have := le k l π
    --> this : 0 ≤ γ k π ∧ γ k π ≤ γ' k π
    unfold term
    --> ⊢ (0 ≤ if k < P.root ∧ π ≠ 0 ∧ P.next k s π = 0 then 0 else γ k π * W (k + 1) (P.next k s π)) ∧ (if k < P.root ∧ π ≠ 0 ∧ P.next k s π = 0 then 0 else γ k π * W (k + 1) (P.next k s π)) ≤ if k < P.root ∧ π ≠ 0 ∧ P.next k s π = 0 then 0 else γ' k π * W' (k + 1) (P.next k s π)
    split_ifs <;> constructor <;> nlinarith
  exact ⟨sum_nonneg fun π _ => (t π).1, sum_le_sum fun π _ => (t π).2⟩
termination_by P.N - k

theorem Embeds.mem (em : P.Embeds φ) {j : ℕ} (hj : j < P.N) (hk : k ≤ P.N) : φ j ∈ (range k).image φ ↔ j < k := by
  have := em.inj j hj
  --> this : ∀ j_1 < P.N, φ j = φ j_1 → j = j_1
  simp only [mem_image, mem_range]
  --> ⊢ (∃ a < k, φ a = φ j) ↔ j < k
  grind
theorem Embeds.nb_mem (em : P.Embeds φ) {j : ℕ} {p : Fin 4} (hj : j < P.N) (hk : k ≤ P.N) : nb (φ j) p ∈ (range k).image φ ↔ P.link j p < k := by
  have := em.link j hj p
  --> this : ∀ j_1 < P.N, φ j_1 = nb (φ j) p ↔ j_1 = P.link j ↑p
  simp only [mem_image, mem_range]
  --> ⊢ (∃ a < k, φ a = nb (φ j) p) ↔ P.link j ↑p < k
  exact ⟨by grind, fun h => ⟨_, h, by grind⟩⟩

theorem state_next (ok : P.OK) (hk : k < P.N) : P.next k (P.state φ k κ) (pat κ (φ k)) = P.state φ (k + 1) κ := sum_congr rfl fun i hi => by
  --> ⊢ (if P.src k i < 4 then ↑(pat κ (φ k) (Fin.ofNat 4 (P.src k i))) else P.state φ k κ / 3 ^ (P.src k i - 4) % 3) * 3 ^ i = ↑(pat κ (φ (P.fr (k + 1) i / 4)) (Fin.ofNat 4 (P.fr (k + 1) i))) * 3 ^ i
  obtain ⟨l, e⟩ := ok.src k hk i (mem_range.1 hi)
  --> l : P.src k i < P.width k + 4
  --> e : P.fr (k + 1) i = if P.src k i < 4 then 4 * k + P.src k i else P.fr k (P.src k i - 4)
  rw [e]
  --> ⊢ … = ↑(pat κ (φ ((if P.src k i < 4 then 4 * k + P.src k i else P.fr k (P.src k i - 4)) / 4)) (Fin.ofNat 4 (if P.src k i < 4 then 4 * k + P.src k i else P.fr k (P.src k i - 4)))) * 3 ^ i
  split_ifs with h
  --> h : P.src k i < 4
  --> ⊢ … * 3 ^ i = ↑(pat κ (φ ((4 * k + P.src k i) / 4)) (Fin.ofNat 4 (4 * k + P.src k i))) * 3 ^ i
  · congr 3
    --> ⊢ φ k = φ ((4 * k + P.src k i) / 4)
    exacts [congrArg φ (by omega), Fin.ext (by simp)]
  --> h : ¬P.src k i < 4
  --> ⊢ … * 3 ^ i = ↑(pat κ (φ (P.fr k (P.src k i - 4) / 4)) (Fin.ofNat 4 (P.fr k (P.src k i - 4)))) * 3 ^ i
  · rw [state, digits_get (by omega) (by omega)]

theorem state_closed (ok : P.OK) (em : P.Embeds φ) (hk : k ≤ P.N) (z : P.state φ k κ = 0) : Closed ((range P.N).image φ) κ ((range k).image φ) := by
  refine forall_mem_image.2 fun j hj p hp m => ?_
  --> j : ℕ;  hj : j ∈ range k;  p : Fin 4;  hp : pat κ (φ j) p ≠ 0;  m : nb (φ j) p ∈ image φ (range P.N)
  --> ⊢ nb (φ j) p ∈ image φ (range k)
  rw [mem_range] at hj
  --> hj : j < k
  rw [em.nb_mem (by omega) (by omega)] at m ⊢
  --> m : P.link j ↑p < P.N  ⊢ P.link j ↑p < k
  by_contra! l
  --> l : k ≤ P.link j ↑p  ⊢ False
  obtain ⟨i, hi, e⟩ := ok.all k (by omega) j hj p p.2 l m
  --> i : ℕ;  hi : i < P.width k;  e : P.fr k i = 4 * j + ↑p
  have := sum_eq_zero_iff.1 z i (mem_range.2 hi)
  --> this : ↑(pat κ (φ (P.fr k i / 4)) (Fin.ofNat 4 (P.fr k i))) * 3 ^ i = 0
  simp only [e, port_id] at this
  --> this : ↑(pat κ (φ j) p) * 3 ^ i = 0
  simp [hp] at this

theorem sweep (ok : P.OK) (em : P.Embeds φ) (h : P.Solves γ W) (h' : P.Solves γ' W') (le : ∀ k < P.N, ∀ π, 0 ≤ γ k π ∧ γ k π ≤ γ' k π)
    (one : ∀ k ≠ P.root, γ k 0 = 1 ∧ γ' k 0 = 1) (k : ℕ) (hk : k ≤ P.N) (κ₀) (m₀ : κ₀ ∈ rooted ((range P.N).image φ) (φ P.root)) {c c' : ℝ} (c0 : 0 ≤ c) (cc : c ≤ c') :
    ∑ κ ∈ rooted ((range P.N).image φ) (φ P.root) with Agree ((range k).image φ) κ κ₀, (c' * ∏ j ∈ Ico k P.N, γ' j (pat κ (φ j)) - c * ∏ j ∈ Ico k P.N, γ j (pat κ (φ j)))
      ≤ c' * W' k (P.state φ k κ₀) - c * W k (P.state φ k κ₀) := by
  rw [h k hk _ state_lt, h' k hk _ state_lt]
  --> ⊢ … ≤ (c' * if P.state φ k κ₀ = 0 ∧ P.root < k then 1 else ∑ π with ∀ (p : Fin 4), P.link k ↑p < k → ↑(π p) = P.state φ k κ₀ / 3 ^ P.pos k ↑p % 3, P.term γ' W' k (P.state φ k κ₀) π) - c * if P.state φ k κ₀ = 0 ∧ P.root < k then 1 else ∑ π with ∀ (p : Fin 4), P.link k ↑p < k → ↑(π p) = P.state φ k κ₀ / 3 ^ P.pos k ↑p % 3, P.term γ W k (P.state φ k κ₀) π
  split_ifs with z
  --> z : P.state φ k κ₀ = 0 ∧ P.root < k  ⊢ … ≤ c' * 1 - c * 1
  · have cl := state_closed ok em hk z.1
    --> cl : Closed (image φ (range P.N)) κ₀ (image φ (range k))
    have r := (em.mem ok.root hk).2 z.2
    --> r : φ P.root ∈ image φ (range k)
    have o j (hj : j ∈ Ico k P.N) : γ j (pat κ₀ (φ j)) = 1 ∧ γ' j (pat κ₀ (φ j)) = 1 := by
      rw [mem_Ico] at hj
      --> hj : k ≤ j ∧ j < P.N
      rw [rooted_pat m₀ ((em.mem hj.2 le_rfl).2 hj.2) fun m => hj.1.not_gt ((em.mem hj.2 hk).1 (comp_min r cl m))]
      --> ⊢ γ j 0 = 1 ∧ γ' j 0 = 1
      exact one j (by omega)
    rw [sum_finished _ m₀ r cl, prod_eq_one fun j hj => (o j hj).1, prod_eq_one fun j hj => (o j hj).2]
  --> z : ¬(P.state φ k κ₀ = 0 ∧ P.root < k)  ⊢ … ≤ c' * … - c * …
  have l := ok.lt hk state_lt z
  --> l : k < P.N
  have up π : 0 ≤ c * γ k π ∧ c * γ k π ≤ c' * γ' k π := by have := le k l π; /-> this : 0 ≤ γ k π ∧ γ k π ≤ γ' k π -/ constructor <;> nlinarith
  refine (sum_explore _ _ (fun π => c' * P.term γ' W' k (P.state φ k κ₀) π - c * P.term γ W k (P.state φ k κ₀) π) (φ k) (fun π => ?_) fun κ' m a => ?_).trans_eq ?_
  --> π : Pat  ⊢ 0 ≤ c' * P.term γ' W' k (P.state φ k κ₀) π - c * P.term γ W k (P.state φ k κ₀) π
  · have := h.mono ok h' le (k + 1) l (P.next k (P.state φ k κ₀) π) next_lt
    --> this : 0 ≤ W (k + 1) (P.next k (P.state φ k κ₀) π) ∧ W (k + 1) (P.next k (P.state φ k κ₀) π) ≤ W' (k + 1) (P.next k (P.state φ k κ₀) π)
    have := up π
    --> this : 0 ≤ c * γ k π ∧ c * γ k π ≤ c' * γ' k π
    simp only [term]
    --> ⊢ 0 ≤ (c' * if k < P.root ∧ π ≠ 0 ∧ P.next k (P.state φ k κ₀) π = 0 then 0 else γ' k π * W' (k + 1) (P.next k (P.state φ k κ₀) π)) - c * if k < P.root ∧ π ≠ 0 ∧ P.next k (P.state φ k κ₀) π = 0 then 0 else γ k π * W (k + 1) (P.next k (P.state φ k κ₀) π)
    split_ifs <;> nlinarith
  --> κ' : E → Fin 3;  m : κ' ∈ rooted (image φ (range P.N)) (φ P.root)
  --> a : Agree (image φ (range k)) κ' κ₀
  --> ⊢ ∑ κ ∈ … with Agree (insert (φ k) (image φ (range k))) κ κ', … ≤ c' * P.term γ' W' k (P.state φ k κ₀) (pat κ' (φ k)) - c * P.term γ W k (P.state φ k κ₀) (pat κ' (φ k))
  · have e : P.state φ k κ₀ = P.state φ k κ' := sum_congr rfl fun i hi => by rw [a _ (mem_image_of_mem _ (mem_range.2 (ok.old k l i (mem_range.1 hi))))]
    have no : ¬(k < P.root ∧ pat κ' (φ k) ≠ 0 ∧ P.state φ (k + 1) κ' = 0) := fun ⟨r, ne, z⟩ => ne <| rooted_pat m ((em.mem l le_rfl).2 l) fun mk => by
      --> x✝ : k < P.root ∧ pat κ' (φ k) ≠ 0 ∧ P.state φ (k + 1) κ' = 0;  r : k < P.root;  ne : pat κ' (φ k) ≠ 0
      --> z : P.state φ (k + 1) κ' = 0;  mk : φ k ∈ comp (image φ (range P.N)) (φ P.root) κ'  ⊢ False
      refine (mem_sdiff.1 (comp_min (X := (range P.N).image φ \ (range (k + 1)).image φ) ?_ (fun u hu p hp hn => ?_) mk)).2 ((em.mem l l).2 k.lt_succ_self)
      --> ⊢ φ P.root ∈ image φ (range P.N) \ image φ (range (k + 1))
      · rw [mem_sdiff, em.mem ok.root le_rfl, em.mem ok.root l]
        --> ⊢ P.root < P.N ∧ ¬P.root < k.succ
        exact ⟨ok.root, by omega⟩
      --> u : V;  hu : u ∈ image φ (range P.N) \ image φ (range (k + 1));  p : Fin 4;  hp : pat κ' u p ≠ 0
      --> hn : nb u p ∈ image φ (range P.N)  ⊢ nb u p ∈ image φ (range P.N) \ image φ (range (k + 1))
      · rw [mem_sdiff] at hu ⊢
        --> hu : u ∈ image φ (range P.N) ∧ u ∉ image φ (range (k + 1))
        --> ⊢ nb u p ∈ image φ (range P.N) ∧ nb u p ∉ image φ (range (k + 1))
        exact ⟨hn, fun x => hu.2 ((state_closed ok em l z).back hu.1 hp x)⟩
    simp only [term, e, state_next ok l, if_neg no, ← mul_assoc]
    --> ⊢ … ≤ c' * γ' k (pat κ' (φ k)) * W' (k + 1) (P.state φ (k + 1) κ') - c * γ k (pat κ' (φ k)) * W (k + 1) (P.state φ (k + 1) κ')
    refine le_trans (le_of_eq ?_) (sweep ok em h h' le one (k + 1) l κ' m (up _).1 (up _).2)
    --> ⊢ … = ∑ κ ∈ rooted (image φ (range P.N)) (φ P.root) with Agree (image φ (range (k + 1))) κ κ', (c' * γ' k (pat κ' (φ k)) * ∏ j ∈ Ico (k + 1) P.N, γ' j (pat κ (φ j)) - c * γ k (pat κ' (φ k)) * ∏ j ∈ Ico (k + 1) P.N, γ j (pat κ (φ j)))
    rw [range_add_one, image_insert]
    --> ⊢ … = ∑ κ ∈ … with Agree (insert (φ k) (image φ (range k))) κ κ', …
    refine sum_congr rfl fun κ m => ?_
    --> κ : E → Fin 3
    --> m : κ ∈ {κ ∈ rooted (image φ (range P.N)) (φ P.root) | Agree (insert (φ k) (image φ (range k))) κ κ'}
    --> ⊢ c' * ∏ j ∈ Ico k P.N, γ' j (pat κ (φ j)) - c * ∏ j ∈ Ico k P.N, γ j (pat κ (φ j)) = c' * γ' k (pat κ' (φ k)) * ∏ j ∈ Ico (k + 1) P.N, γ' j (pat κ (φ j)) - c * γ k (pat κ' (φ k)) * ∏ j ∈ Ico (k + 1) P.N, γ j (pat κ (φ j))
    simp only [prod_eq_prod_Ico_succ_bot l, (mem_filter.1 m).2 _ (mem_insert_self ..), mul_assoc]
  --> ⊢ ∑ π with ∀ (p : Fin 4), nb (φ k) p ∈ image φ (range k) → π p = pat κ₀ (φ k) p, (c' * P.term γ' W' k (P.state φ k κ₀) π - c * P.term γ W k (P.state φ k κ₀) π) = …
  · rw [mul_sum, mul_sum, ← sum_sub_distrib]
    --> ⊢ … = ∑ x with ∀ (p : Fin 4), P.link k ↑p < k → ↑(x p) = P.state φ k κ₀ / 3 ^ P.pos k ↑p % 3, (c' * P.term γ' W' k (P.state φ k κ₀) x - c * P.term γ W k (P.state φ k κ₀) x)
    refine sum_congr (filter_congr fun π _ => forall_congr' fun p => ?_) fun _ _ => rfl
    --> π : Pat;  x✝ : π ∈ univ;  p : Fin 4
    --> ⊢ … ↔ P.link k ↑p < k → ↑(π p) = P.state φ k κ₀ / 3 ^ P.pos k ↑p % 3
    rw [em.nb_mem l hk]
    --> ⊢ P.link k ↑p < k → π p = pat κ₀ (φ k) p ↔ P.link k ↑p < k → ↑(π p) = P.state φ k κ₀ / 3 ^ P.pos k ↑p % 3
    refine imp_congr_right fun f => ?_
    --> f : P.link k ↑p < k  ⊢ π p = pat κ₀ (φ k) p ↔ ↑(π p) = P.state φ k κ₀ / 3 ^ P.pos k ↑p % 3
    obtain ⟨w, e⟩ := ok.pos k l p p.2 f
    --> w : P.pos k ↑p < P.width k;  e : P.fr k (P.pos k ↑p) = 4 * P.link k ↑p + (3 - ↑p)
    rw [state, digits_get (by omega) w, e, show 3 - p.val = p.rev by simp]
    --> ⊢ π p = pat κ₀ (φ k) p ↔ ↑(π p) = ↑(pat κ₀ (φ ((4 * P.link k ↑p + ↑p.rev) / 4)) (Fin.ofNat 4 (4 * P.link k ↑p + ↑p.rev)))
    simp only [port_id, (em.link k l p _ (f.trans l)).2 rfl, pat_nb, Fin.ext_iff]
termination_by P.N - k

theorem polySum {y : V → Fin 4 → Fin 3 → ℝ} {b ρ : V → Pat → ℝ} {ω r : V → ℝ} {z θ : ℝ} (ok : P.OK) (em : P.Embeds φ)
    (hy : Prices y) (hb : ∀ u π, 0 ≤ b u π) (hρ : ∀ u π, 0 ≤ ρ u π) (z0 : 0 < z) (z1 : z ≤ 1)
    (hs : ∀ u ≠ φ P.root, StepAt (fun π => b u π * ((1 + ρ u π) / z)) y u) (hr : ∀ u, 0 ≤ r u ∧ r u ≤ 1) (θ0 : 0 ≤ θ)
    (hω : ∀ u p π π', b u π ≠ 0 → b (nb u p) π' ≠ 0 → ω (nb u p) * z ≤ ω u) (hθ : ∀ k < P.N, ω (φ k) ≤ θ * r (φ k))
    (h : P.Solves (P.loc (fun k => b (φ k)) shut) W) (h' : P.Solves (P.loc (fun k π => b (φ k) π * (1 + r (φ k) * ρ (φ k) π)) fun k => y (φ k)) W') :
    PolySum b ρ ω (φ P.root) (W' 0 0) (θ * (W' 0 0 - W 0 0)) := by
  have hv := (em.mem ok.root le_rfl).2 ok.root
  --> hv : φ P.root ∈ image φ (range P.N)
  have e b y : patchSum b y ((range P.N).image φ) (φ P.root) =
      ∑ κ ∈ rooted ((range P.N).image φ) (φ P.root), ∏ j ∈ range P.N, P.loc (fun k => b (φ k)) (fun k => y (φ k)) j (pat κ (φ j)) := sum_congr rfl fun κ _ => by
    --> hy : Prices y✝;  hb : ∀ (u : V) (π : Pat), 0 ≤ b✝ u π
    --> hs : ∀ (u : V), u ≠ φ P.root → StepAt (fun π => b✝ u π * ((1 + ρ u π) / z)) y✝ u
    --> hω : ∀ (u : V) (p : Fin 4) (π π' : Pat), b✝ u π ≠ 0 → b✝ (nb u p) π' ≠ 0 → ω (nb u p) * z ≤ ω u
    --> h : P.Solves (P.loc (fun k => b✝ (φ k)) shut) W
    --> h' : P.Solves (P.loc (fun k π => b✝ (φ k) π * (1 + r (φ k) * ρ (φ k) π)) fun k => y✝ (φ k)) W'
    --> κ : E → Fin 3;  x✝ : κ ∈ rooted (image φ (range P.N)) (φ P.root)
    --> ⊢ ∏ u ∈ image φ (range P.N), Kag.loc b y (image φ (range P.N)) (φ P.root) u (pat κ u) = ∏ j ∈ range P.N, P.loc (fun k => b (φ k)) (fun k => y (φ k)) j (pat κ (φ j))
    rw [prod_image fun k hk j hj => em.inj k (mem_range.1 hk) j (mem_range.1 hj)]
    --> ⊢ ∏ x ∈ range P.N, Kag.loc b y (image φ (range P.N)) (φ P.root) (φ x) (pat κ (φ x)) = …
    refine prod_congr rfl fun k hk => ?_
    --> k : ℕ;  hk : k ∈ range P.N
    --> ⊢ Kag.loc b y (image φ (range P.N)) (φ P.root) (φ k) (pat κ (φ k)) = P.loc (fun k => b (φ k)) (fun k => y (φ k)) k (pat κ (φ k))
    rw [mem_range] at hk
    --> hk : k < P.N
    simp only [Kag.loc, loc, exits, em.nb_mem hk le_rfl, show φ k = φ P.root ↔ k = P.root from ⟨em.inj _ hk _ ok.root, congrArg φ⟩]
  have s (c : ℝ) (c0 : 0 ≤ c) (c1 : c ≤ 1) : patchSum (fun u π => b u π * (1 + r u * ρ u π)) y ((range P.N).image φ) (φ P.root)
      - c * patchSum b shut ((range P.N).image φ) (φ P.root) ≤ W' 0 0 - c * W 0 0 := by
    have := sweep ok em h h' (fun k _ π => ?_) (by simp +contextual [loc]) 0 (by omega) 0 (by simp [rooted]) c0 c1
    --> this : ∑ κ ∈ rooted (image φ (range P.N)) (φ P.root) with Agree (image φ (range 0)) κ 0, (1 * ∏ j ∈ Ico 0 P.N, P.loc (fun k π => b (φ k) π * (1 + r (φ k) * ρ (φ k) π)) (fun k => y (φ k)) j (pat κ (φ j)) - c * ∏ j ∈ Ico 0 P.N, P.loc (fun k => b (φ k)) shut j (pat κ (φ j))) ≤ 1 * W' 0 (P.state φ 0 0) - c * W 0 (P.state φ 0 0)
    · simpa [e, Agree, show (fun k => shut (φ k)) = shut from rfl, show P.state φ 0 0 = 0 by simp [state, pat], mul_sum] using this
    --> k : ℕ;  x✝ : k < P.N;  π : Pat
    --> ⊢ 0 ≤ P.loc (fun k => b (φ k)) shut k π ∧ P.loc (fun k => b (φ k)) shut k π ≤ P.loc (fun k π => b (φ k) π * (1 + r (φ k) * ρ (φ k) π)) (fun k => y (φ k)) k π
    have s (p : Fin 4) : 0 ≤ if P.link k p < P.N then 1 else shut k p (π p) := by unfold shut; /-> ⊢ 0 ≤ if P.link k ↑p < P.N then 1 else if π p = 0 then 1 else 0 -/ positivity
    have l := le_mul_of_one_le_right (hb (φ k) π) (le_add_of_nonneg_right (mul_nonneg (hr (φ k)).1 (hρ (φ k) π)))
    --> l : b (φ k) π ≤ b (φ k) π * (1 + r (φ k) * ρ (φ k) π)
    unfold loc
    split_ifs <;> simp only [le_refl, zero_le_one, and_self]
    --> h✝ : k = P.root ∨ ∃ p, π p ≠ 0 ∧ P.link k ↑p < P.N
    --> ⊢ (0 ≤ b (φ k) π * ∏ p, if P.link k ↑p < P.N then 1 else shut k p (π p)) ∧ (b (φ k) π * ∏ p, if P.link k ↑p < P.N then 1 else shut k p (π p)) ≤ … * ∏ x, if P.link k ↑x < P.N then 1 else y (φ k) x (π x)
    refine ⟨mul_nonneg (hb ..) (prod_nonneg fun p _ => s p), mul_le_mul l (prod_le_prod (fun p _ => s p) fun p _ => ?_) (prod_nonneg fun p _ => s p) ((hb ..).trans l)⟩
    --> p : Fin 4;  x✝ : p ∈ univ
    --> ⊢ (if P.link k ↑p < P.N then 1 else shut k p (π p)) ≤ if P.link k ↑p < P.N then 1 else y (φ k) p (π p)
    unfold shut
    --> ⊢ (if P.link k ↑p < P.N then 1 else if π p = 0 then 1 else 0) ≤ if P.link k ↑p < P.N then 1 else y (φ k) p (π p)
    split_ifs <;> simp [*, hy.2, (hy.1 ..).le]
  have low := patch_lower hb hv
  --> low : patchSum b shut (image φ (range P.N)) (φ P.root) ≤ ∑ κ ∈ rooted univ (φ P.root), size b (φ P.root) κ
  have a := patch_upper (ω := 0) hy hb hρ z0 z1 hs hv hr zero_le_one (by simp) (by simp [hr])
  --> a : ∑ κ ∈ rooted univ (φ P.root), size b (φ P.root) κ * (1 + drift 0 ρ (φ P.root) κ) ≤ 1 * patchSum (fun u π => b u π * (1 + r u * ρ u π)) y (image φ (range P.N)) (φ P.root)
  have d := patch_upper hy hb hρ z0 z1 hs hv hr θ0 hω (by simpa using hθ)
  --> d : ∑ κ ∈ rooted univ (φ P.root), size b (φ P.root) κ * (θ + drift ω ρ (φ P.root) κ) ≤ θ * patchSum (fun u π => b u π * (1 + r u * ρ u π)) y (image φ (range P.N)) (φ P.root)
  simp [drift] at a
  --> a : ∑ x ∈ rooted univ (φ P.root), size b (φ P.root) x ≤ …
  simp only [mul_add (size ..), sum_add_distrib, ← sum_mul] at d
  --> d : (∑ i ∈ rooted univ (φ P.root), size b (φ P.root) i) * θ + ∑ x ∈ rooted univ (φ P.root), size b (φ P.root) x * drift ω ρ (φ P.root) x ≤ …
  exact ⟨by linarith [s 0 le_rfl zero_le_one], by nlinarith [s 1 zero_le_one le_rfl]⟩

end Plan
end
end Kag

end

section -- K.Patch


/-! Patches of the brick wall, whose tables depend on the distances `d` and `m` of a row from the two sides of a strip. -/
namespace Kag
open Finset
noncomputable section

/-- Outside, cup, bottom, cap, top, D, G. The defect has kind 7. -/
def kind (d m : ℕ) : ℕ := if d = 0 ∨ m = 0 then 0 else if d < 3 then d else min m 4 + 2
def ekind (d m p : ℕ) : ℕ := if d + p / 2 ≤ 2 then 0 else min (m - p / 2) 4

theorem kind_congr {d m d' m' : ℕ} (a : min d 5 = min d' 5) (b : min m 5 = min m' 5) : kind d m = kind d' m' ∧ ∀ p : Fin 4, ekind d m p = ekind d' m' p :=
  ⟨by unfold kind; split_ifs <;> omega, fun p => by unfold ekind; /-> ⊢ (if d + ↑p / 2 ≤ 2 then 0 else min (m - ↑p / 2) 4) = if d' + ↑p / 2 ≤ 2 then 0 else min (m' - ↑p / 2) 4 -/ split_ifs <;> omega⟩

structure Tables where
  (α z : ℝ)
  (b ρ : ℕ → Pat → ℝ)
  y : ℕ → Fin 4 → Fin 3 → ℝ

structure Tables.OK (T : Tables) : Prop where
  α0 : 0 ≤ T.α
  α1 : T.α ≤ 1 / 2
  z0 : 0 < T.z
  z1 : T.z < 1
  b0 : ∀ k π, 0 ≤ T.b k π
  ρ0 : ∀ k π, 0 ≤ T.ρ k π
  dead : ∀ π, T.b 0 π = 0
  y : Prices T.y
  step : ∀ d ≤ 5, ∀ m ≤ 5, 5 < d + m → Step (fun π => costB T.α T.b (kind d m) π * ((1 + costR T.α T.ρ (kind d m) π) / T.z))
    (fun p => T.y (ekind d m p) p) fun p => T.y (ekind d m p) p.rev

structure Patch extends Plan where
  h : ℕ
  (pt px : ℕ → ℕ)

structure Patch.OK (P : Patch) : Prop where
  plan : P.toPlan.OK
  h0 : 0 < P.h
  h1 : P.h < 20
  mid : P.pt P.root = P.h
  box : ∀ k < P.N, P.pt k ≤ 2 * P.h ∧ P.px k < 40
  inj : ∀ k < P.N, ∀ j < P.N, P.pt k = P.pt j ∧ P.px k = P.px j → k = j
  link : ∀ k < P.N, ∀ j < P.N, ∀ p < 4, P.pt j + 1 = P.pt k + p / 2 * 2 ∧ P.px j + 1 = P.px k + (p + 1) / 2 ↔ j = P.link k p

def Patch.kd (P : Patch) (k₀ d m k : ℕ) : ℕ := if k = P.root then k₀ else kind (d + P.pt k - P.h) (m + P.h - P.pt k)

def Swept (T : Tables) (P : Patch) (k₀ d m : ℕ) (S D : ℝ) : Prop := ∃ W W', P.Solves (P.loc (fun k => costB T.α T.b (P.kd k₀ d m k)) shut) W ∧
  P.Solves (P.loc (fun k π => costB T.α T.b (P.kd k₀ d m k) π * (1 + T.z ^ (min m (P.h + 2) + P.h - P.pt k - 2) * costR T.α T.ρ (P.kd k₀ d m k) π))
    fun k p => T.y (ekind (d + P.pt k - P.h) (m + P.h - P.pt k) p) p) W' ∧ W' 0 0 ≤ S ∧ T.z ^ (m - P.h - 2) * (W' 0 0 - W 0 0) ≤ D

variable {L : ℕ} [Fact (1 < L)] {T : Tables} {P : Patch} {S D w : ℝ} {k₀ : ℕ}

theorem Plan.Solves.congr {P : Plan} {γ γ' W} (h : P.Solves γ W) (ok : P.OK) (e : ∀ k < P.N, ∀ π, γ k π = γ' k π) : P.Solves γ' W := fun k hk s hs =>
  (h k hk s hs).trans (ite_congr rfl (fun _ => rfl) fun n => by simp only [Plan.term, e k (ok.lt hk hs n)])

theorem Swept.far {d m : ℕ} (tk : T.OK) (ok : P.OK) (j : Swept T P k₀ (min d (P.h + 5)) (min m (P.h + 5)) S D) : Swept T P k₀ d m S (T.z ^ (m - (P.h + 5)) * D) := by
  obtain ⟨W, W', a, b, s, e⟩ := j
  --> W W' : ℕ → ℕ → ℝ
  --> a : P.Solves (P.loc (fun k => costB T.α T.b (P.kd k₀ (min d (P.h + 5)) (min m (P.h + 5)) k)) shut) W
  --> b : P.Solves (P.loc (fun k π => costB T.α T.b (P.kd k₀ (min d (P.h + 5)) (min m (P.h + 5)) k) π * (1 + T.z ^ (min (min m (P.h + 5)) (P.h + 2) + P.h - P.pt k - 2) * costR T.α T.ρ (P.kd k₀ (min d (P.h + 5)) (min m (P.h + 5)) k) π)) fun k p => T.y (ekind (min d (P.h + 5) + P.pt k - P.h) (min m (P.h + 5) + P.h - P.pt k) ↑p) p) W'
  --> s : W' 0 0 ≤ S;  e : T.z ^ (min m (P.h + 5) - P.h - 2) * (W' 0 0 - W 0 0) ≤ D
  have q k (hk : k < P.N) := @kind_congr (min d (P.h + 5) + P.pt k - P.h) (min m (P.h + 5) + P.h - P.pt k) (d + P.pt k - P.h) (m + P.h - P.pt k) (by omega) (by have := ok.box k hk; /-> k : ℕ;  hk : k < P.N;  this : P.pt k ≤ 2 * P.h ∧ P.px k < 40  ⊢ min (min m (P.h + 5) + P.h - P.pt k) 5 = min (m + P.h - P.pt k) 5 -/ omega)
  --> q : ∀ k < P.N, kind (min d (P.h + 5) + P.pt k - P.h) (min m (P.h + 5) + P.h - P.pt k) = kind (d + P.pt k - P.h) (m + P.h - P.pt k) ∧ ∀ (p : Fin 4), ekind (min d (P.h + 5) + P.pt k - P.h) (min m (P.h + 5) + P.h - P.pt k) ↑p = ekind (d + P.pt k - P.h) (m + P.h - P.pt k) ↑p
  refine ⟨W, W', a.congr ok.plan fun k hk π => ?_, b.congr ok.plan fun k hk π => ?_, s, le_trans (le_of_eq ?_) (mul_le_mul_of_nonneg_left e (pow_pos tk.z0 _).le)⟩
  --> k : ℕ;  hk : k < P.N;  π : Pat
  --> ⊢ P.loc (fun k => costB T.α T.b (P.kd k₀ (min d (P.h + 5)) (min m (P.h + 5)) k)) shut k π = P.loc (fun k => costB T.α T.b (P.kd k₀ d m k)) shut k π
  · simp only [Plan.loc, costB, Patch.kd, q k hk]
  --> k : ℕ;  hk : k < P.N;  π : Pat  ⊢ (long)
  · simp only [Plan.loc, costB, costR, Patch.kd, q k hk, show min (min m (P.h + 5)) (P.h + 2) = min m (P.h + 2) by omega]
  --> ⊢ T.z ^ (m - P.h - 2) * (W' 0 0 - W 0 0) = T.z ^ (m - (P.h + 5)) * (T.z ^ (min m (P.h + 5) - P.h - 2) * (W' 0 0 - W 0 0))
  · rw [← mul_assoc, ← pow_add]
    --> ⊢ … = T.z ^ (m - (P.h + 5) + (min m (P.h + 5) - P.h - 2)) * (W' 0 0 - W 0 0)
    congr 2
    --> ⊢ m - P.h - 2 = m - (P.h + 5) + (min m (P.h + 5) - P.h - 2)
    omega

def Patch.place (P : Patch) (v : Brick L) (k : ℕ) : Brick L := (v.1 + P.pt k - P.h, v.2 + P.px k - P.px P.root)

theorem nb_brick (u : Brick L) (p : Fin 4) : nb u p = (u.1 + (p / 2 * 2 : ℕ) - (1 : ℕ), u.2 + ((p + 1) / 2 : ℕ) - 1) := by
  fin_cases p <;> simp [nb] <;> grind

theorem Patch.embeds (ok : P.OK) (l : 50 ≤ L) (v : Brick L) : P.Embeds (P.place v) := by
  have := ok.h1
  --> this : P.h < 20
  refine ⟨fun k hk j hj e => ok.inj k hk j hj ?_, fun k hk p j hj => Iff.trans ?_ (ok.link k hk j hj p p.2)⟩
  --> k : ℕ;  hk : k < P.N;  j : ℕ;  hj : j < P.N;  e : P.place v k = P.place v j
  --> ⊢ P.pt k = P.pt j ∧ P.px k = P.px j
  all_goals
    have := ok.box k hk
    have := ok.box j hj
  --> this✝ : P.pt k ≤ 2 * P.h ∧ P.px k < 40;  this : P.pt j ≤ 2 * P.h ∧ P.px j < 40
  · simpa (disch := omega) [place, cast_inj] using e
  --> p : Fin 4;  this✝ : P.pt k ≤ 2 * P.h ∧ P.px k < 40;  this : P.pt j ≤ 2 * P.h ∧ P.px j < 40
  --> ⊢ P.place v j = nb (P.place v k) p ↔ P.pt j + 1 = P.pt k + ↑p / 2 * 2 ∧ P.px j + 1 = P.px k + (↑p + 1) / 2
  · rw [nb_brick, Prod.ext_iff]
    --> ⊢ (P.place v j).1 = ((P.place v k).1 + ↑(↑p / 2 * 2) - ↑1, (P.place v k).2 + ↑((↑p + 1) / 2) - 1).1 ∧ (P.place v j).2 = ((P.place v k).1 + ↑(↑p / 2 * 2) - ↑1, (P.place v k).2 + ↑((↑p + 1) / 2) - 1).2 ↔ …
    refine and_congr ?_ ?_ <;> rw [← cast_inj (L := L) (by omega) (by omega), Nat.cast_add, Nat.cast_add] <;> simp only [place, Nat.cast_one] <;>
      constructor <;> intro e <;> linear_combination e

/-- Near a row of the strip, `d` and `m` change at unit speed or are large. -/
def Levels (z w : ℝ) (d m : ZMod L → ℕ) : Prop := ∀ t, 0 < d t ∧ 0 < m t → 5 < d t + m t ∧ ∀ h < 20, ∀ j ≤ 2 * h,
  min (d (t + (j : ℕ) - (h : ℕ))) 5 = min (d t + j - h) 5 ∧ min (m (t + j - h)) 5 = min (m t + h - j) 5 ∧ w * z ^ (m (t + j - h) - 2) = w * z ^ (m t + h - j - 2)

variable {d m : ZMod L → ℕ} {K : Brick L → ℕ} {v : Brick L}

theorem Tables.OK.live (tk : T.OK) {d m : ℕ} (h : ¬(0 < d ∧ 0 < m)) (π : Pat) : T.b (kind d m) π = 0 := by rw [kind, if_pos (by omega), tk.dead]

theorem Swept.polySum (tk : T.OK) (ok : P.OK) (l : 50 ≤ L) (w0 : 0 ≤ w) (lv : Levels T.z w d m) (hv : 0 < d v.1 ∧ 0 < m v.1)
    (hK : ∀ u ≠ v, K u = kind (d u.1) (m u.1)) (j : Swept T P (K v) (d v.1) (m v.1) S D) :
    PolySum (costB T.α fun u => T.b (K u)) (costR T.α fun u => T.ρ (K u)) (fun u => w * T.z ^ (m u.1 - 2)) v S (w * D) := by
  obtain ⟨W, W', a, b, s, e⟩ := j
  --> W W' : ℕ → ℕ → ℝ;  a : P.Solves (P.loc (fun k => costB T.α T.b (P.kd (K v) (d v.1) (m v.1) k)) shut) W
  --> b : P.Solves (P.loc (fun k π => costB T.α T.b (P.kd (K v) (d v.1) (m v.1) k) π * (1 + T.z ^ (min (m v.1) (P.h + 2) + P.h - P.pt k - 2) * costR T.α T.ρ (P.kd (K v) (d v.1) (m v.1) k) π)) fun k p => T.y (ekind (d v.1 + P.pt k - P.h) (m v.1 + P.h - P.pt k) ↑p) p) W'
  --> s : W' 0 0 ≤ S;  e : T.z ^ (m v.1 - P.h - 2) * (W' 0 0 - W 0 0) ≤ D
  have em := P.embeds ok l v
  --> em : P.Embeds (P.place v)
  have root : P.place v P.root = v := by simp [Patch.place, ok.mid]
  have ⟨α0, α1, z0, z1, b0, ρ0, _, hy, step⟩ := tk
  --> α0 : 0 ≤ T.α;  α1 : T.α ≤ 1 / 2;  z0 : 0 < T.z;  z1 : T.z < 1;  b0 : ∀ (k : ℕ) (π : Pat), 0 ≤ T.b k π
  --> ρ0 : ∀ (k : ℕ) (π : Pat), 0 ≤ T.ρ k π;  dead✝ : ∀ (π : Pat), T.b 0 π = 0;  hy : Prices T.y
  --> step : ∀ d ≤ 5, ∀ m ≤ 5, 5 < d + m → Step (fun π => costB T.α T.b (kind d m) π * ((1 + costR T.α T.ρ (kind d m) π) / T.z)) (fun p => T.y (ekind d m ↑p) p) fun p => T.y (ekind d m ↑p) p.rev
  have : 0 < 1 - T.α := by linarith
  have near k hk := (lv _ hv).2 P.h ok.h1 _ (ok.box k hk).1
  --> near : ∀ k < P.N, min (d (v.1 + ↑(P.pt k) - ↑P.h)) 5 = min (d v.1 + P.pt k - P.h) 5 ∧ min (m (v.1 + ↑(P.pt k) - ↑P.h)) 5 = min (m v.1 + P.h - P.pt k) 5 ∧ w * T.z ^ (m (v.1 + ↑(P.pt k) - ↑P.h) - 2) = w * T.z ^ (m v.1 + P.h - P.pt k - 2)
  have q k hk := kind_congr (near k hk).1 (near k hk).2.1
  --> q : ∀ k < P.N, kind (d (v.1 + ↑(P.pt k) - ↑P.h)) (m (v.1 + ↑(P.pt k) - ↑P.h)) = kind (d v.1 + P.pt k - P.h) (m v.1 + P.h - P.pt k) ∧ ∀ (p : Fin 4), ekind (d (v.1 + ↑(P.pt k) - ↑P.h)) (m (v.1 + ↑(P.pt k) - ↑P.h)) ↑p = ekind (d v.1 + P.pt k - P.h) (m v.1 + P.h - P.pt k) ↑p
  have kd k (hk : k < P.N) : K (P.place v k) = P.kd (K v) (d v.1) (m v.1) k := by
    unfold Patch.kd
    --> ⊢ K (P.place v k) = if k = P.root then K v else kind (d v.1 + P.pt k - P.h) (m v.1 + P.h - P.pt k)
    split_ifs with e
    --> e : k = P.root  ⊢ K (P.place v k) = K v
    · rw [e, root]
    --> e : ¬k = P.root  ⊢ K (P.place v k) = kind (d v.1 + P.pt k - P.h) (m v.1 + P.h - P.pt k)
    · exact (hK _ fun x => e (em.inj k hk _ ok.plan.root (x.trans root.symm))).trans (q k hk).1
  have pt k (hk : k < P.N) : ((P.place v k).1 + P.h - v.1).val = P.pt k := by
    simpa [Patch.place] using Nat.mod_eq_of_lt (by have := ok.box k hk; have := ok.h1; omega : P.pt k < L)
  have main := Plan.polySum (y := fun u p => T.y (ekind (d u.1) (m u.1) p) p) (b := costB T.α fun u => T.b (K u)) (ρ := costR T.α fun u => T.ρ (K u))
    (ω := fun u => w * T.z ^ (m u.1 - 2)) (r := fun u => T.z ^ (min (m v.1) (P.h + 2) + P.h - (u.1 + P.h - v.1).val - 2)) (θ := w * T.z ^ (m v.1 - P.h - 2))
    ok.plan em ⟨fun _ _ _ => hy.1 .., fun _ _ => hy.2 ..⟩ (fun u π => mul_nonneg (b0 ..) (by positivity)) (fun u π => add_nonneg (ρ0 ..) (by positivity)) z0 z1.le
    (fun u hu => ?_) (fun u => ⟨by positivity, pow_le_one₀ z0.le z1.le⟩) (by positivity) (fun u p π _ hu _ => ?_) (fun k hk => ?_) (a.congr ok.plan fun k hk π => ?_) (b.congr ok.plan fun k hk π => ?_)
  --> main : PolySum (costB T.α fun u => T.b (K u)) (costR T.α fun u => T.ρ (K u)) (fun u => w * T.z ^ (m u.1 - 2)) (P.place v P.root) (W' 0 0) (w * T.z ^ (m v.1 - P.h - 2) * (W' 0 0 - W 0 0))
  · rw [root, mul_assoc] at main
    --> main : PolySum (costB T.α fun u => T.b (K u)) (costR T.α fun u => T.ρ (K u)) (fun u => w * T.z ^ (m u.1 - 2)) v (W' 0 0) (w * (T.z ^ (m v.1 - P.h - 2) * (W' 0 0 - W 0 0)))
    exact ⟨main.1.trans s, main.2.trans (mul_le_mul_of_nonneg_left e w0)⟩
  --> u : Brick L;  hu : u ≠ P.place v P.root
  --> ⊢ StepAt (fun π => costB T.α (fun u => T.b (K u)) u π * ((1 + costR T.α (fun u => T.ρ (K u)) u π) / T.z)) (fun u p => T.y (ekind (d u.1) (m u.1) ↑p) p) u
  · simp only [StepAt, costB, costR, hK u (root ▸ hu)]
    --> ⊢ Step (fun π => T.b (kind (d u.1) (m u.1)) π * (1 - T.α)⁻¹ * ((1 + (T.ρ (kind (d u.1) (m u.1)) π + T.α / (1 - T.α))) / T.z)) (fun p => T.y (ekind (d u.1) (m u.1) ↑p) p) fun p => T.y (ekind (d (nb u p).1) (m (nb u p).1) ↑p.rev) p.rev
    by_cases hu : 0 < d u.1 ∧ 0 < m u.1
    swap
    --> hu : ¬(0 < d u.1 ∧ 0 < m u.1)
    · simp [Step, tk.live hu]
    --> hu : 0 < d u.1 ∧ 0 < m u.1
    have s := step (min (d u.1) 5) (by omega) (min (m u.1) 5) (by omega) (by have := (lv _ hu).1; /-> this : 5 < d u.1 + m u.1  ⊢ 5 < min (d u.1) 5 + min (m u.1) 5 -/ omega)
    --> s : Step (fun π => costB T.α T.b (kind (min (d u.1) 5) (min (m u.1) 5)) π * ((1 + costR T.α T.ρ (kind (min (d u.1) 5) (min (m u.1) 5)) π) / T.z)) (fun p => T.y (ekind (min (d u.1) 5) (min (m u.1) 5) ↑p) p) fun p => T.y (ekind (min (d u.1) 5) (min (m u.1) 5) ↑p) p.rev
    have e (p : Fin 4) : ekind (d (nb u p).1) (m (nb u p).1) p.rev = ekind (d u.1) (m u.1) p := by
      obtain ⟨a, b, -⟩ := (lv _ hu).2 1 (by omega) (p / 2 * 2) (by omega)
      --> a : min (d (u.1 + ↑(↑p / 2 * 2) - ↑1)) 5 = min (d u.1 + ↑p / 2 * 2 - 1) 5
      --> b : min (m (u.1 + ↑(↑p / 2 * 2) - ↑1)) 5 = min (m u.1 + 1 - ↑p / 2 * 2) 5
      rw [nb_brick, (kind_congr a b).2]
      --> ⊢ ekind (d u.1 + ↑p / 2 * 2 - 1) (m u.1 + 1 - ↑p / 2 * 2) ↑p.rev = ekind (d u.1) (m u.1) ↑p
      simp only [ekind, Fin.val_rev]
      --> ⊢ (if d u.1 + ↑p / 2 * 2 - 1 + (4 - (↑p + 1)) / 2 ≤ 2 then 0 else min (m u.1 + 1 - ↑p / 2 * 2 - (4 - (↑p + 1)) / 2) 4) = if d u.1 + ↑p / 2 ≤ 2 then 0 else min (m u.1 - ↑p / 2) 4
      split_ifs <;> omega
    simpa only [e, costB, costR, @kind_congr (min (d u.1) 5) (min (m u.1) 5) (d u.1) (m u.1) (by omega) (by omega)] using s
  --> u : Brick L;  p : Fin 4;  π x✝¹ : Pat;  hu : costB T.α (fun u => T.b (K u)) u π ≠ 0
  --> x✝ : costB T.α (fun u => T.b (K u)) (nb u p) x✝¹ ≠ 0
  --> ⊢ w * T.z ^ (m (nb u p).1 - 2) * T.z ≤ w * T.z ^ (m u.1 - 2)
  · have hu : 0 < d u.1 ∧ 0 < m u.1 := by
      by_contra n
      --> n : ¬(0 < d u.1 ∧ 0 < m u.1)  ⊢ False
      simp [costB, hK u fun e => n (e ▸ hv), tk.live n] at hu
    simp only [nb_brick, ((lv _ hu).2 1 (by omega) (p / 2 * 2) (by omega)).2.2, mul_assoc, ← pow_succ]
    --> ⊢ w * T.z ^ (m u.1 + 1 - ↑p / 2 * 2 - 2 + 1) ≤ w * T.z ^ (m u.1 - 2)
    exact mul_le_mul_of_nonneg_left (pow_le_pow_of_le_one z0.le z1.le (by omega)) w0
  --> k : ℕ;  hk : k < P.N
  --> ⊢ w * T.z ^ (m (P.place v k).1 - 2) ≤ w * T.z ^ (m v.1 - P.h - 2) * T.z ^ (min (m v.1) (P.h + 2) + P.h - ((P.place v k).1 + ↑P.h - v.1).val - 2)
  · simp only [pt k hk, mul_assoc, ← pow_add]
    --> ⊢ w * T.z ^ (m (P.place v k).1 - 2) ≤ w * T.z ^ (m v.1 - P.h - 2 + (min (m v.1) (P.h + 2) + P.h - P.pt k - 2))
    exact (near k hk).2.2.trans_le (by have := ok.box k hk; apply le_of_eq; congr 2; /-> this : P.pt k ≤ 2 * P.h ∧ P.px k < 40  ⊢ m v.1 + P.h - P.pt k - 2 = m v.1 - P.h - 2 + (min (m v.1) (P.h + 2) + P.h - P.pt k - 2) -/ omega)
  --> k : ℕ;  hk : k < P.N;  π : Pat
  --> ⊢ P.loc (fun k => costB T.α T.b (P.kd (K v) (d v.1) (m v.1) k)) shut k π = P.loc (fun k => costB T.α (fun u => T.b (K u)) (P.place v k)) shut k π
  · simp only [Plan.loc, costB, kd k hk]
  --> k : ℕ;  hk : k < P.N;  π : Pat  ⊢ (long)
  · simp only [Plan.loc, costB, costR, kd k hk, pt k hk]
    simp only [Patch.place, (q k hk).2]

end
end Kag

end

section -- K.Weight

/-! The weight of a polymer is at most the product of the tables. -/
namespace Kag
open Finset Matrix Function
noncomputable section
variable {L : ℕ} [Fact (1 < L)] {U : Type} [Fintype U] [DecidableEq U] [Leg U] {κ : Brick L × Bool → Fin 3} {π : Pat}

def piece (π : Pat) (N : Gate U) : Gate U := if π = 0 then Vac else only π N
def wt (κ : Brick L × Bool → Fin 3) (F : Brick L → Gate U) : ℝ := Z fun u => piece (pat κ u) (F u)
def Weighed (b ρ : Brick L → Pat → ℝ) (ω : Brick L → ℝ) (κ : Brick L × Bool → Fin 3) (F F' : Brick L → Gate U) : Prop :=
  Near (wt κ F) (wt κ F') (∏ u, nz (b u) (pat κ u)) ((∏ u, nz (b u) (pat κ u)) * ∑ u, if pat κ u = 0 then 0 else ω u * ρ u (pat κ u))

theorem only_vac (h : π ≠ 0) : only π (Vac : Gate U) = 0 := by
  funext s
  --> s : Fin 4 → U  ⊢ only π Vac s = 0 s
  simp +contextual [only, Vac, ← cls_comp_zero, h]
theorem only_sub (N N' : Gate U) : only π (N - N') = only π N - only π N' := by
  funext s
  --> s : Fin 4 → U  ⊢ only π (N - N') s = (only π N - only π N') s
  by_cases cls ∘ s = π <;> simp [only, *]
theorem only_dev (h : π ≠ 0) (N : Gate U) : only π (N - Vac) = only π N := by simp [only_sub, only_vac h]
theorem only_dev_vac (N : Gate U) : only 0 (N - Vac) (fun _ => vac) = N (fun _ => vac) - 1 := by simp [only_zero, Vac]
theorem piece_ne {N : Gate U} {s : Fin 4 → U} (h : piece π N s ≠ 0) : cls ∘ s = π := by
  by_cases π = 0 <;> simp_all [piece, only, Vac, cls_vac, funext_iff]
theorem nz_nonneg {b : Pat → ℝ} (h : ∀ π, 0 ≤ b π) : 0 ≤ nz b π := by unfold nz; /-> ⊢ 0 ≤ if π = 0 then 1 else b π -/ split_ifs <;> simp [h]
theorem Near.zero {S D : ℝ} (a : 0 ≤ S) (b : 0 ≤ D) : Near 0 0 S (S * D) := by constructor <;> simp [a, mul_nonneg a b]
theorem Near.same {x S D : ℝ} (a : |x| ≤ S) (b : 0 ≤ D) : Near x x S (S * D) := ⟨a, a, by simp [mul_nonneg ((abs_nonneg _).trans a) b]⟩

section
variable {b ρ : Brick L → Pat → ℝ} {ω : Brick L → ℝ} {F F' : Brick L → Gate U} {v : Brick L} {c : ℝ}

theorem weighed_zero (b0 : ∀ u π, 0 ≤ b u π) (ρ0 : ∀ u π, 0 ≤ ω u * ρ u π) (u : Brick L) (h : piece (pat κ u) (F u) = 0) (e : F' u = F u) : Weighed b ρ ω κ F F' := by
  have z {F : Brick L → Gate U} (h : piece (pat κ u) (F u) = 0) : wt κ F = 0 := sum_eq_zero fun σ _ => prod_eq_zero (mem_univ u) (congrFun h _)
  rw [Weighed, z h, z (e ▸ h)]
  --> ⊢ Near 0 0 (∏ u, nz (b u) (pat κ u)) ((∏ u, nz (b u) (pat κ u)) * ∑ u, if pat κ u = 0 then 0 else ω u * ρ u (pat κ u))
  exact .zero (prod_nonneg fun u _ => nz_nonneg (b0 u)) (sum_nonneg fun u _ => by split_ifs <;> simp [ρ0])

theorem tabled (b0 : ∀ u π, 0 ≤ b u π) (ρ0 : ∀ u π, 0 ≤ ω u * ρ u π) (h : ∀ κ, pat κ v ≠ 0 → Weighed b ρ ω κ F F')
    (h0 : Near (F v (fun _ => vac) - c) (F' v (fun _ => vac) - c) (b v 0) (b v 0 * (ω v * ρ v 0))) (Y : Finset (Brick L)) (hc : v ∈ Y → c = 1) :
    Tabled b ρ ω v c (kill Y F) (kill Y F') := by
  intro κ m
  --> κ : Brick L × Bool → Fin 3;  m : κ ∈ rooted univ v
  --> ⊢ Near (weight (comp univ v κ) κ (kill Y F) - if κ = 0 then c else 0) (weight (comp univ v κ) κ (kill Y F') - if κ = 0 then c else 0) (size b v κ) (size b v κ * drift ω ρ v κ)
  by_cases z : κ = 0
  --> z : κ = 0
  · simp only [z, size, drift, comp_zero, weight_zero, prod_singleton, sum_singleton, if_true, kill]
    --> ⊢ Near (((if v ∈ Y then Vac else F v) fun x => vac) - c) (((if v ∈ Y then Vac else F' v) fun x => vac) - c) (b v (pat 0 v)) (b v (pat 0 v) * (ω v * ρ v (pat 0 v)))
    split_ifs with y
    --> y : v ∈ Y
    --> ⊢ Near ((Vac fun x => vac) - c) ((Vac fun x => vac) - c) (b v (pat 0 v)) (b v (pat 0 v) * (ω v * ρ v (pat 0 v)))
    exacts [by simpa [Vac, hc y] using Near.zero (b0 ..) (ρ0 ..), h0]
  --> z : ¬κ = 0
  have nv := mt (rooted_zero m) z
  --> nv : ¬pat κ v = 0
  have e : comp univ v κ = univ.filter fun u => pat κ u ≠ 0 := by
    ext u
    --> u : Brick L  ⊢ u ∈ comp univ v κ ↔ u ∈ {u | pat κ u ≠ 0}
    have := rooted_pat m (mem_univ u)
    --> this : u ∉ comp univ v κ → pat κ u = 0
    have := @comp_pat _ _ _ univ κ u v
    --> this : ∀ [inst : Fintype (Brick L)] [inst_1 : DecidableEq (Brick L)] [Fintype (Brick L × Bool)] [DecidableEq (Brick L × Bool)], u ∈ comp univ v κ → u ≠ v → pat κ u ≠ 0
    grind
  have w : Weighed b ρ ω κ (kill Y F) (kill Y F') := by
    by_cases! y : ∃ u ∈ Y, pat κ u ≠ 0
    --> y : ∃ u ∈ Y, pat κ u ≠ 0
    · obtain ⟨u, hu, ne⟩ := y
      --> u : Brick L;  hu : u ∈ Y;  ne : pat κ u ≠ 0
      exact weighed_zero b0 ρ0 u (by simp [kill, piece, hu, ne, only_vac]) (by simp [kill, hu])
    --> y : ∀ u ∈ Y, pat κ u = 0
    have e (F : Brick L → Gate U) : wt κ (kill Y F) = wt κ F := congrArg Z (by unfold piece kill; /-> h : ∀ (κ : Brick L × Bool → Fin 3), pat κ v ≠ 0 → Weighed b ρ ω κ F✝ F';  h0 : Near ((F✝ v fun x => vac) - c) ((F' v fun x => vac) - c) (b v 0) (b v 0 * (ω v * ρ v 0))  ⊢ (fun u => if pat κ u = 0 then Vac else only (pat κ u) (if u ∈ Y then Vac else F u)) = fun u => if pat κ u = 0 then Vac else only (pat κ u) (F u) -/ grind)
    simpa only [Weighed, e] using h κ nv
  simpa [z, weight, size, drift, e, prod_filter, sum_filter, Weighed, wt, piece, nz] using w

theorem wt_free (Q : Brick L → Prop) [DecidablePred Q] (h : ∀ u, Q u → F u (fun _ => vac) = 1 ∧ ∀ p, ¬Q (nb u p)) :
    wt κ F = Z fun u => if Q u then F u else piece (pat κ u) (F u) := sum_congr rfl fun σ _ => by
  --> ⊢ ∏ v, (fun u => piece (pat κ u) (F u)) v (pat σ v) = ∏ v, (fun u => if Q u then F u else piece (pat κ u) (F u)) v (pat σ v)
  by_cases! z : ∃ u, ¬Q u ∧ piece (pat κ u) (F u) (pat σ u) = 0
  --> z : ∃ u, ¬Q u ∧ piece (pat κ u) (F u) (pat σ u) = 0
  · obtain ⟨u, q, z⟩ := z
    --> u : Brick L;  q : ¬Q u;  z : piece (pat κ u) (F u) (pat σ u) = 0
    rw [prod_eq_zero (mem_univ u) z, prod_eq_zero (mem_univ u) (by simpa [q])]
  --> z : ∀ (u : Brick L), ¬Q u → piece (pat κ u) (F u) (pat σ u) ≠ 0
  refine prod_congr rfl fun u _ => ?_
  --> u : Brick L;  x✝ : u ∈ univ  ⊢ (fun u => piece (pat κ u) (F u)) u (pat σ u) = … u (pat σ u)
  by_cases q : Q u
  swap
  --> q : ¬Q u
  · simp [q]
  --> q : Q u
  have e : cls ∘ pat σ u = pat κ u := funext fun p => by simpa [pat_nb] using congrFun (piece_ne (z _ ((h u q).2 p))) p.rev
  by_cases z : pat κ u = 0
  --> z : pat κ u = 0
  · simp [q, piece, z, cls_comp_zero.1 (e.trans z), Vac, h u q]
  --> z : ¬pat κ u = 0
  · simp [q, piece, z, only, e]
end

structure Gates (U : Type) where (G D A Θ : Gate U)

variable (g : Gates U) (T : Tables) (w q : ℝ)

def Gates.Side (N : Gate U) : Prop := N = g.A ∨ N = g.Θ

structure Gates.OK : Prop where
  tk : T.OK
  w0 : 0 ≤ w
  q1 : 1 < q
  cup : ∀ π : Pat, π ≠ 0 → π 0 = 0 → π 1 = 0 → π 2 = π 3 → T.b 1 π = 1
  cap : ∀ π : Pat, π ≠ 0 → π 2 = 0 → π 3 = 0 → π 0 = π 1 → T.b 3 π = 1
  top : T.b 4 = upend (T.b 2)
  dual : ∀ π, upend (T.b 7) π ≤ T.b 4 π * (w * T.ρ 4 π)
  side : ∀ N, g.Side N → ∀ π, nrm (only π (N - Vac)) ≤ T.b 2 π
  hD : ∀ π, OpLe (gm (only π (g.D - Vac))) (T.b 5 π)
  hG : ∀ π, OpLe (gm (only π (g.G - Vac))) (T.b 6 π / q)
  block : ∀ N N', g.Side N → g.Side N' → ∀ π π' π'', BlockLe (piece π' N) (only π (g.Θ - g.A)) (piece π'' N') (nz (T.b 2) π' * T.b 7 π * nz (T.b 2) π'')
  defect : |(g.Θ - g.A) fun _ => vac| ≤ T.b 7 0

def Gates.cell (N N' : Gate U) : ℕ → Gate U | 0 => Vac | 1 => Cup | 2 => N | 3 => upend Cup | 4 => upend N' | 5 => g.D | _ => g.G
def below (t : ZMod L) : ℕ := (t + 20).val - 19
def above (n : ℕ) (t : ZMod L) : ℕ := n + 25 - (t + 20).val
def rowKind (n : ℕ) (t : ZMod L) : ℕ := kind (below t) (above n t)
def Gates.field (n : ℕ) (N : ZMod L → Gate U) (N' : Gate U) (u : Brick L) : Gate U := g.cell (N u.2) N' (rowKind n u.1)

variable {g T w q} {n : ℕ} {N : ZMod L → Gate U} {N' : Gate U}

theorem row_val {k : ℕ} (l : n + 50 ≤ L) (hk : k < L) : ((k : ZMod L) + 20).val = if k + 20 < L then k + 20 else k + 20 - L := by
  rw [show (k : ZMod L) + 20 = (k + 20 : ℕ) by simp, ZMod.val_natCast]
  --> ⊢ (k + 20) % L = if k + 20 < L then k + 20 else k + 20 - L
  split_ifs with h
  --> h : k + 20 < L  ⊢ (k + 20) % L = k + 20
  exacts [Nat.mod_eq_of_lt h, by rw [Nat.mod_eq_sub_mod (by omega), Nat.mod_eq_of_lt (by omega)]]

theorem rowKind_eq {k : ℕ} (l : n + 50 ≤ L) (hk : k < L) :
    rowKind n (k : ZMod L) = if k = 0 then 1 else if k = 1 then 2 else if k < n + 2 then 6 else if k = n + 2 then 5 else if k = n + 3 then 4 else if k = n + 4 then 3 else 0 := by
  simp only [rowKind, below, above, row_val l hk, kind]
  --> ⊢ (if (if k + 20 < L then k + 20 else k + 20 - L) - 19 = 0 ∨ (n + 25 - if k + 20 < L then k + 20 else k + 20 - L) = 0 then 0 else if (if k + 20 < L then k + 20 else k + 20 - L) - 19 < 3 then (if k + 20 < L then k + 20 else k + 20 - L) - 19 else min (n + 25 - if k + 20 < L then k + 20 else k + 20 - L) 4 + 2) = …
  grind (splits := 30)

theorem rowKind_one (l : n + 50 ≤ L) : rowKind n (1 : ZMod L) = 2 := by simpa using rowKind_eq (k := 1) l (by omega)

theorem strip_levels (l : n + 50 ≤ L) (z w : ℝ) : Levels (L := L) z w below (above n) := fun t ht => by
  --> ⊢ 5 < below t + above n t ∧ ∀ h < 20, ∀ j ≤ 2 * h, min (below (t + ↑j - ↑h)) 5 = min (below t + j - h) 5 ∧ min (above n (t + ↑j - ↑h)) 5 = min (above n t + h - j) 5 ∧ w * z ^ (above n (t + ↑j - ↑h) - 2) = w * z ^ (above n t + h - j - 2)
  unfold below above at *
  --> ht : 0 < (t + 20).val - 19 ∧ 0 < n + 25 - (t + 20).val
  --> ⊢ 5 < (t + 20).val - 19 + (n + 25 - (t + 20).val) ∧ ∀ h < 20, ∀ j ≤ 2 * h, min ((t + ↑j - ↑h + 20).val - 19) 5 = min ((t + 20).val - 19 + j - h) 5 ∧ min (n + 25 - (t + ↑j - ↑h + 20).val) 5 = min (n + 25 - (t + 20).val + h - j) 5 ∧ w * z ^ (n + 25 - (t + ↑j - ↑h + 20).val - 2) = w * z ^ (n + 25 - (t + 20).val + h - j - 2)
  refine ⟨by omega, fun h hh j hj => ?_⟩
  --> h : ℕ;  hh : h < 20;  j : ℕ;  hj : j ≤ 2 * h
  have : (t + j - h + 20).val = (t + 20).val + j - h := by
    rw [← ZMod.val_cast_of_lt (by omega : (t + 20).val + j - h < L), Nat.cast_sub (by omega), Nat.cast_add, ZMod.natCast_zmod_val]
    --> ⊢ (t + ↑j - ↑h + 20).val = (t + 20 + ↑j - ↑h).val
    congr 1
    --> ⊢ t + ↑j - ↑h + 20 = t + 20 + ↑j - ↑h
    ring
  exact ⟨by omega, by omega, by congr 3; /-> ⊢ n + 25 - (t + ↑j - ↑h + 20).val = n + 25 - (t + 20).val + h - j -/ omega⟩

theorem Z_rows (l : n + 50 ≤ L) (C : ℕ → Brick L → Gate U) (N' : ZMod L → Gate U)
    (h : ∀ u, (rowKind n u.1 = 0 → C 0 u = Vac) ∧ C 1 u = Cup ∧ C 3 u = upend Cup) (h' : ∀ i, C 4 ((n + 3 : ℕ), i) = upend (N' i)) :
    Z (fun u => C (rowKind n u.1) u) = sandwich (fun i => C 2 (1, i)) (mprod (fun k => rowM fun i => C (if k < n then 6 else 5) ((k + 2 : ℕ), i)) (n + 1)) N' := by
  refine Z_strip 0 _ _ _ _ (by omega) fun k hk i => ?_
  --> k : ℕ;  hk : k < L;  i : ZMod L
  --> ⊢ C (rowKind n (0 + ↑k, i).1) (0 + ↑k, i) = if k = 0 then Cup else if k = 1 then C 2 (1, i) else if k < n + 1 + 2 then C (if k - 2 < n then 6 else 5) (↑(k - 2 + 2), i) else if k = n + 1 + 2 then upend (N' i) else if k = n + 1 + 3 then upend Cup else Vac
  have := h (k, i)
  --> this : (rowKind n (↑k, i).1 = 0 → C 0 (↑k, i) = Vac) ∧ C 1 (↑k, i) = Cup ∧ C 3 (↑k, i) = upend Cup
  simp only [zero_add, rowKind_eq l hk] at this ⊢
  --> this : ((if k = 0 then 1 else if k = 1 then 2 else if k < n + 2 then 6 else if k = n + 2 then 5 else if k = n + 3 then 4 else if k = n + 4 then 3 else 0) = 0 → C 0 (↑k, i) = Vac) ∧ …
  --> ⊢ C (if k = 0 then 1 else if k = 1 then 2 else if k < n + 2 then 6 else if k = n + 2 then 5 else if k = n + 3 then 4 else if k = n + 4 then 3 else 0) (↑k, i) = …
  rcases k with _ | _ | k
  --> hk : 0 < L
  --> this : ((if 0 = 0 then 1 else if 0 = 1 then 2 else if 0 < n + 2 then 6 else if 0 = n + 2 then 5 else if 0 = n + 3 then 4 else if 0 = n + 4 then 3 else 0) = 0 → C 0 (↑0, i) = Vac) ∧ C 1 (↑0, i) = Cup ∧ C 3 (↑0, i) = upend Cup
  --> ⊢ C (if 0 = 0 then 1 else if 0 = 1 then 2 else if 0 < n + 2 then 6 else if 0 = n + 2 then 5 else if 0 = n + 3 then 4 else if 0 = n + 4 then 3 else 0) (↑0, i) = if 0 = 0 then Cup else if 0 = 1 then C 2 (1, i) else if 0 < n + 1 + 2 then C (if 0 - 2 < n then 6 else 5) (↑(0 - 2 + 2), i) else if 0 = n + 1 + 2 then upend (N' i) else if 0 = n + 1 + 3 then upend Cup else Vac
  · simpa using this.2.1
  --> hk : 0 + 1 < L
  --> this : ((if 0 + 1 = 0 then 1 else if 0 + 1 = 1 then 2 else if 0 + 1 < n + 2 then 6 else if 0 + 1 = n + 2 then 5 else if 0 + 1 = n + 3 then 4 else if 0 + 1 = n + 4 then 3 else 0) = 0 → C 0 (↑(0 + 1), i) = Vac) ∧ C 1 (↑(0 + 1), i) = Cup ∧ C 3 (↑(0 + 1), i) = upend Cup
  --> ⊢ (long)
  · simp
  --> hk : k + 1 + 1 < L
  --> this : ((if k + 1 + 1 = 0 then 1 else if k + 1 + 1 = 1 then 2 else if k + 1 + 1 < n + 2 then 6 else if k + 1 + 1 = n + 2 then 5 else if k + 1 + 1 = n + 3 then 4 else if k + 1 + 1 = n + 4 then 3 else 0) = 0 → C 0 (↑(k + 1 + 1), i) = Vac) ∧ C 1 (↑(k + 1 + 1), i) = Cup ∧ C 3 (↑(k + 1 + 1), i) = upend Cup
  --> ⊢ (long)
  · have := h' i
    --> this : C 4 (↑(n + 3), i) = upend (N' i)  ⊢ (long)
    simp only [Nat.add_assoc k, Nat.reduceAdd, Nat.add_sub_cancel] at *
    --> hk : k + 2 < L
    --> this : ((if k + 2 = 0 then 1 else if k + 2 = 1 then 2 else if k + 2 < n + 2 then 6 else if k + 2 = n + 2 then 5 else if k + 2 = n + 3 then 4 else if k + 2 = n + 4 then 3 else 0) = 0 → C 0 (↑(k + 2), i) = Vac) ∧ C 1 (↑(k + 2), i) = Cup ∧ C 3 (↑(k + 2), i) = upend Cup
    --> ⊢ C (if k + 2 = 0 then 1 else if k + 2 = 1 then 2 else if k + 2 < n + 2 then 6 else if k + 2 = n + 2 then 5 else if k + 2 = n + 3 then 4 else if k + 2 = n + 4 then 3 else 0) (↑(k + 2), i) = if k + 2 = 0 then Cup else if k + 2 = 1 then C 2 (1, i) else if k + 2 < n + 1 + 2 then C (if k < n then 6 else 5) (↑(k + 2), i) else if k + 2 = n + 1 + 2 then upend (N' i) else if k + 2 = n + 1 + 3 then upend Cup else Vac
    generalize (Nat.cast : ℕ → ZMod L) = f at *
    --> f : ℕ → ZMod L;  h' : ∀ (i : ZMod L), C 4 (f (n + 3), i) = upend (N' i)
    --> this✝ : C 4 (f (n + 3), i) = upend (N' i)
    --> this : (… → C 0 (f (k + 2), i) = Vac) ∧ C 1 (f (k + 2), i) = Cup ∧ C 3 (f (k + 2), i) = upend Cup
    --> ⊢ C … (f (k + 2), i) = if k + 2 = 0 then Cup else if k + 2 = 1 then C 2 (1, i) else if k + 2 < n + 1 + 2 then C (if k < n then 6 else 5) (f (k + 2), i) else …
    grind (splits := 30)

theorem nrm_upend (N : Gate U) : nrm (upend N) = nrm N :=
  nrm_comp N (Involutive.toPerm (fun s : Fin 4 → U => ![s 2, s 3, s 0, s 1]) fun s => (vec4 s).symm)
theorem Vac_vec (a b c d : U) : Vac ![a, b, c, d] = if a = vac ∧ b = vac ∧ c = vac ∧ d = vac then 1 else 0 := Vac_apply _
theorem upend_cup (s : Fin 4 → U) : upend Cup s = if s 2 = vac ∧ s 3 = vac ∧ s 0 = s 1 then 1 else 0 := rfl
theorem upend_vac {X : Type} (N : Gate X) (x : X) : upend N (fun _ => x) = N fun _ => x := congrArg N (vec4 fun _ => x).symm
def flipPat (π : Pat) : Pat := ![π 2, π 3, π 0, π 1]
theorem flipPat_zero : flipPat π = 0 ↔ π = 0 := by simp [flipPat, funext_iff, Fin.forall_fin_succ]; /-> ⊢ π 2 = 0 ∧ π 3 = 0 ∧ π 0 = 0 ∧ π 1 = 0 ↔ π 0 = 0 ∧ π 1 = 0 ∧ π 2 = 0 ∧ π 3 = 0 -/ tauto
theorem piece_upend (N : Gate U) : piece π (upend N) = upend (piece (flipPat π) N) := by
  funext s
  --> s : Fin 4 → U  ⊢ piece π (upend N) s = upend (piece (flipPat π) N) s
  simp only [piece, flipPat_zero]
  --> ⊢ (if π = 0 then Vac else only π (upend N)) s = upend (if π = 0 then Vac else only (flipPat π) N) s
  split_ifs <;> simp [upend, Vac_apply, only, flipPat, funext_iff, Fin.forall_fin_succ] <;> grind
theorem nz_upend (b : Pat → ℝ) : nz (upend b) π = nz b (flipPat π) := by simp only [nz, flipPat_zero]; /-> ⊢ (if π = 0 then 1 else upend b π) = if π = 0 then 1 else b (flipPat π) -/ rfl

theorem opLe_vac : OpLe (gm (Vac : Gate U)) 1 := opLe_iff.2 ⟨zero_le_one, fun x => le_trans
  (by simp [gm, Vac_vec, Fintype.sum_prod_type, ite_and]) ((single_le_sum (fun i _ => sq_nonneg (x i)) (mem_univ (vac, vac))).trans (by simp))⟩
theorem opLe_piece {N : Gate U} {b : Pat → ℝ} (h : ∀ π, OpLe (gm (only π (N - Vac))) (b π)) : OpLe (gm (piece π N)) (nz b π) := by
  unfold piece nz
  --> ⊢ OpLe (gm (if π = 0 then Vac else only π N)) (if π = 0 then 1 else b π)
  split_ifs with z
  --> z : π = 0  ⊢ OpLe (gm Vac) 1
  exacts [opLe_vac, only_dev z N ▸ h π]
theorem vac_entry {N : Gate U} {c : ℝ} (h : OpLe (gm (only 0 (N - Vac))) c) : |N (fun _ => vac) - 1| ≤ c := by
  rw [← only_dev_vac, vec4 fun _ => vac]
  --> ⊢ |only 0 (N - Vac) ![vac, vac, vac, vac]| ≤ c
  exact h.entry (vac, vac) (vac, vac)

namespace Gates.OK
variable (ok : g.OK T w q)
include ok

theorem hG' (π : Pat) : OpLe (gm (only π (g.G - Vac))) (T.b 6 π) := (ok.hG π).mono (div_le_self (ok.tk.b0 ..) ok.q1.le)
theorem side_vac (h : g.Side N') : |N' (fun _ => vac) - 1| ≤ T.b 2 0 := only_dev_vac N' ▸ (abs_le_nrm ..).trans (ok.side _ h 0)
theorem nrm_piece (h : g.Side N') : nrm (piece π N') ≤ nz (T.b 2) π := by
  unfold piece nz
  --> ⊢ nrm (if π = 0 then Vac else only π N') ≤ if π = 0 then 1 else T.b 2 π
  split_ifs with z
  --> z : π = 0  ⊢ nrm Vac ≤ 1
  exacts [by simp [nrm, Vac], only_dev z N' ▸ ok.side _ h π]

theorem ring_defect (l : 4 ≤ L) (π : ZMod L → Pat) (j : ZMod L) (h : ∀ i ≠ j, ∃ M, g.Side M ∧ N i = piece (π i) M) (e : N j = only (π j) (g.Θ - g.A)) :
    nrm (ring N) ≤ T.b 7 (π j) * ∏ i ∈ univ.erase j, nz (T.b 2) (π i) := by
  rw [erase_eq, ← prod_update_of_mem (mem_univ j)]
  --> ⊢ nrm (ring N) ≤ ∏ x, update (fun i => nz (T.b 2) (π i)) j (T.b 7 (π j)) x
  refine ring_block l j (fun i => by by_cases i = j <;> simp [*, ok.tk.b0, nz_nonneg]) (fun i hi => ?_) ?_
  --> i : ZMod L;  hi : i ≠ j  ⊢ nrm (N i) ≤ update (fun i => nz (T.b 2) (π i)) j (T.b 7 (π j)) i
  · obtain ⟨M, s, e⟩ := h i hi
    --> M : Gate U;  s : g.Side M;  e : N i = piece (π i) M
    simpa [hi, e] using ok.nrm_piece s
  --> ⊢ BlockLe (N (j - 1)) (N j) (N (j + 1)) (update (fun i => nz (T.b 2) (π i)) j (T.b 7 (π j)) (j - 1) * update (fun i => nz (T.b 2) (π i)) j (T.b 7 (π j)) j * update (fun i => nz (T.b 2) (π i)) j (T.b 7 (π j)) (j + 1))
  · obtain ⟨M, s, a⟩ := h (j - 1) (by simp)
    --> M : Gate U;  s : g.Side M;  a : N (j - 1) = piece (π (j - 1)) M
    obtain ⟨M', s', b⟩ := h (j + 1) (by simp)
    --> M' : Gate U;  s' : g.Side M';  b : N (j + 1) = piece (π (j + 1)) M'
    simpa [a, b, e] using ok.block M M' s s' ..

theorem top_diff (l : 4 ≤ L) (π : ZMod L → Pat) : nrm (ring (fun i => piece (flipPat (π i)) g.Θ) - ring fun i => piece (flipPat (π i)) g.A)
    ≤ (∏ i, nz (T.b 4) (π i)) * ∑ i, if π i = 0 then 0 else w * T.ρ 4 (π i) := by
  rw [mul_sum]
  --> ⊢ … ≤ ∑ i, (∏ i, nz (T.b 4) (π i)) * …
  refine ring_diff fun j M h e => ?_
  --> j : ZMod L;  M : ZMod L → Gate U
  --> h : ∀ (i : ZMod L), i ≠ j → M i = piece (flipPat (π i)) g.A ∨ M i = piece (flipPat (π i)) g.Θ
  --> e : M j = piece (flipPat (π j)) g.Θ - piece (flipPat (π j)) g.A
  --> ⊢ nrm (ring M) ≤ (∏ i, nz (T.b 4) (π i)) * if π j = 0 then 0 else w * T.ρ 4 (π j)
  split_ifs with z
  --> z : π j = 0  ⊢ nrm (ring M) ≤ (∏ i, nz (T.b 4) (π i)) * 0
  · have : ring M = 0 := funext fun τ => sum_eq_zero fun a _ => prod_eq_zero (mem_univ j) (by simp [e, piece, flipPat_zero, z])
    simp [this]
  --> z : ¬π j = 0  ⊢ nrm (ring M) ≤ (∏ i, nz (T.b 4) (π i)) * (w * T.ρ 4 (π j))
  refine (ok.ring_defect l (flipPat ∘ π) j (fun i hi => (h i hi).elim (⟨_, .inl rfl, ·⟩) (⟨_, .inr rfl, ·⟩)) (by simp [e, piece, flipPat_zero, z, only_sub])).trans ?_
  --> ⊢ T.b 7 ((flipPat ∘ π) j) * ∏ i ∈ univ.erase j, nz (T.b 2) ((flipPat ∘ π) i) ≤ …
  simp only [Function.comp_apply, ← nz_upend, ← ok.top]
  --> ⊢ T.b 7 (flipPat (π j)) * ∏ x ∈ univ.erase j, nz (T.b 4) (π x) ≤ (∏ x, nz (T.b 4) (π x)) * (w * T.ρ 4 (π j))
  rw [← mul_prod_erase _ _ (mem_univ j), mul_right_comm, nz, if_neg z]
  --> ⊢ … ≤ T.b 4 (π j) * (w * T.ρ 4 (π j)) * ∏ x ∈ univ.erase j, nz (T.b 4) (π x)
  exact mul_le_mul_of_nonneg_right (ok.dual _) (prod_nonneg fun _ _ => nz_nonneg (ok.tk.b0 _))

theorem dual0 (m k : ℕ) (π : Pat) : 0 ≤ w * T.z ^ m * T.ρ k π := mul_nonneg (mul_nonneg ok.w0 (pow_pos ok.tk.z0 _).le) (ok.tk.ρ0 ..)

theorem weighed (l : n + 50 ≤ L) {K : Brick L → ℕ} (hK : ∀ u, u.1 ≠ 1 → K u = rowKind n u.1)
    (bot : nrm (ring fun i => piece (pat κ ((1, i) : Brick L)) (N i)) ≤ ∏ i, nz (T.b (K (1, i))) (pat κ ((1, i) : Brick L))) :
    Weighed (fun u => T.b (K u)) (fun u => T.ρ (K u)) (fun u => w * T.z ^ (above n u.1 - 2)) κ (g.field n N g.A) (g.field n N g.Θ) := by
  by_cases! z : ∃ u : Brick L, (rowKind n u.1 = 0 ∨ rowKind n u.1 = 1 ∨ rowKind n u.1 = 3) ∧ piece (pat κ u) (g.field n N g.A u) = 0
  --> z : ∃ u, (rowKind n u.1 = 0 ∨ rowKind n u.1 = 1 ∨ rowKind n u.1 = 3) ∧ piece (pat κ u) (g.field n N g.A u) = 0
  · obtain ⟨u, k, z⟩ := z
    --> u : Brick L;  k : rowKind n u.1 = 0 ∨ rowKind n u.1 = 1 ∨ rowKind n u.1 = 3
    --> z : piece (pat κ u) (g.field n N g.A u) = 0
    exact weighed_zero (fun _ => ok.tk.b0 _) (fun _ => ok.dual0 _ _) u z (by rcases k with k | k | k <;> simp [field, k, cell])
  --> z : ∀ (u : Brick L), rowKind n u.1 = 0 ∨ rowKind n u.1 = 1 ∨ rowKind n u.1 = 3 → piece (pat κ u) (g.field n N g.A u) ≠ 0
  have out (u : Brick L) (k : rowKind n u.1 = 0) : pat κ u = 0 := by
    by_contra ne
    --> ne : ¬pat κ u = 0  ⊢ False
    exact z u (.inl k) (by simp [field, k, cell, piece, ne, only_vac])
  have one (u : Brick L) (k : rowKind n u.1 = 0 ∨ rowKind n u.1 = 1 ∨ rowKind n u.1 = 3) : nz (T.b (rowKind n u.1)) (pat κ u) = 1 := by
    refine ite_eq_left_iff.2 fun ne => ?_
    --> ne : ¬pat κ u = 0  ⊢ T.b (rowKind n u.1) (pat κ u) = 1
    obtain ⟨s, hs⟩ := Function.ne_iff.1 (z u k)
    --> s : Fin 4 → U;  hs : piece (pat κ u) (g.field n N g.A u) s ≠ 0 s
    have e := piece_ne hs
    --> e : cls ∘ s = pat κ u
    simp only [piece, ne, if_false, only, e, if_true] at hs
    --> hs : g.field n N g.A u s ≠ 0 s
    rcases k with k | k | k
    --> k : rowKind n u.1 = 0
    · exact (ne (out u k)).elim
    --> k : rowKind n u.1 = 1
    all_goals
      simp [field, k, cell, Cup, upend_cup] at hs
      rw [k]
      (first | apply ok.cup _ ne | apply ok.cap _ ne) <;> simp [← e, hs, cls_vac]
  have form (M : Gate U) : wt κ (g.field n N M) = sandwich (fun i => piece (pat κ ((1, i) : Brick L)) (N i))
      (mprod (fun k => rowM fun i => piece (pat κ (((k + 2 : ℕ), i) : Brick L)) (if k < n then g.G else g.D)) (n + 1)) fun i => piece (flipPat (pat κ (((n + 3 : ℕ), i) : Brick L))) M := by
    rw [wt_free fun u => rowKind n u.1 = 1 ∨ rowKind n u.1 = 3]
    --> ⊢ (Z fun u => if rowKind n u.1 = 1 ∨ rowKind n u.1 = 3 then g.field n N M u else piece (pat κ u) (g.field n N M u)) = …
    · refine (Z_rows l (fun k u => if k = 1 ∨ k = 3 then g.cell (N u.2) M k else piece (pat κ u) (g.cell (N u.2) M k)) _
        (fun u => ⟨fun k => by simp [piece, out u k], rfl, rfl⟩) fun i => piece_upend M).trans ?_
      congr 2 with k : 1
      --> k : ℕ
      --> ⊢ (rowM fun i => if (if k < n then 6 else 5) = 1 ∨ (if k < n then 6 else 5) = 3 then g.cell (N (↑(k + 2), i).2) M (if k < n then 6 else 5) else piece (pat κ (↑(k + 2), i)) (g.cell (N (↑(k + 2), i).2) M (if k < n then 6 else 5))) = …
      by_cases k < n <;> simp [*, cell]
    --> ⊢ ∀ (u : Brick L), rowKind n u.1 = 1 ∨ rowKind n u.1 = 3 → (g.field n N M u fun x => vac) = 1 ∧ ∀ (p : Fin 4), ¬(rowKind n (nb u p).1 = 1 ∨ rowKind n (nb u p).1 = 3)
    · refine fun u k => ⟨by rcases k with k | k <;> simp [field, k, cell, Cup, upend], fun p => ?_⟩
      --> u : Brick L;  k : rowKind n u.1 = 1 ∨ rowKind n u.1 = 3;  p : Fin 4
      obtain ⟨a, b⟩ := strip_levels l 0 0 u.1 (by unfold rowKind kind at k; /-> k : (if below u.1 = 0 ∨ above n u.1 = 0 then 0 else if below u.1 < 3 then below u.1 else min (above n u.1) 4 + 2) = 1 ∨ (if below u.1 = 0 ∨ above n u.1 = 0 then 0 else if below u.1 < 3 then below u.1 else min (above n u.1) 4 + 2) = 3  ⊢ 0 < below u.1 ∧ 0 < above n u.1 -/ grind)
      --> a : 5 < below u.1 + above n u.1
      --> b : ∀ h < 20, ∀ j ≤ 2 * h, min (below (u.1 + ↑j - ↑h)) 5 = min (below u.1 + j - h) 5 ∧ min (above n (u.1 + ↑j - ↑h)) 5 = min (above n u.1 + h - j) 5 ∧ 0 * 0 ^ (above n (u.1 + ↑j - ↑h) - 2) = 0 * 0 ^ (above n u.1 + h - j - 2)
      obtain ⟨b, c, -⟩ := b 1 (by omega) (p / 2 * 2) (by omega)
      --> b : min (below (u.1 + ↑(↑p / 2 * 2) - ↑1)) 5 = min (below u.1 + ↑p / 2 * 2 - 1) 5
      --> c : min (above n (u.1 + ↑(↑p / 2 * 2) - ↑1)) 5 = min (above n u.1 + 1 - ↑p / 2 * 2) 5
      rw [nb_brick, rowKind, (kind_congr b c).1]
      --> ⊢ ¬(kind (below u.1 + ↑p / 2 * 2 - 1) (above n u.1 + 1 - ↑p / 2 * 2) = 1 ∨ kind (below u.1 + ↑p / 2 * 2 - 1) (above n u.1 + 1 - ↑p / 2 * 2) = 3)
      unfold rowKind at k
      --> k : kind (below u.1) (above n u.1) = 1 ∨ kind (below u.1) (above n u.1) = 3
      unfold kind at k ⊢
      --> k : (if below u.1 = 0 ∨ above n u.1 = 0 then 0 else if below u.1 < 3 then below u.1 else min (above n u.1) 4 + 2) = 1 ∨ (if below u.1 = 0 ∨ above n u.1 = 0 then 0 else if below u.1 < 3 then below u.1 else min (above n u.1) 4 + 2) = 3
      --> ⊢ ¬((if below u.1 + ↑p / 2 * 2 - 1 = 0 ∨ above n u.1 + 1 - ↑p / 2 * 2 = 0 then 0 else if below u.1 + ↑p / 2 * 2 - 1 < 3 then below u.1 + ↑p / 2 * 2 - 1 else min (above n u.1 + 1 - ↑p / 2 * 2) 4 + 2) = 1 ∨ (if below u.1 + ↑p / 2 * 2 - 1 = 0 ∨ above n u.1 + 1 - ↑p / 2 * 2 = 0 then 0 else if below u.1 + ↑p / 2 * 2 - 1 < 3 then below u.1 + ↑p / 2 * 2 - 1 else min (above n u.1 + 1 - ↑p / 2 * 2) 4 + 2) = 3)
      clear * - k a
      grind (splits := 40)
  let p (k : ℕ) := ∏ i, nz (T.b (K (k, i))) (pat κ ((k, i) : Brick L))
  have kk k (hk : k < L) (ne : k ≠ 1) i : K (k, i) = rowKind n (k : ZMod L) := hK _ fun e => ne ((cast_inj hk (by omega)).1 (by simpa using e))
  have k4 i : K ((n + 3 : ℕ), i) = 4 := by rw [kk _ (by omega) (by omega), rowKind_eq l (by omega)]; /-> ⊢ (if n + 3 = 0 then 1 else if n + 3 = 1 then 2 else if n + 3 < n + 2 then 6 else if n + 3 = n + 2 then 5 else if n + 3 = n + 3 then 4 else if n + 3 = n + 4 then 3 else 0) = 4 -/ simp
  have total : ∏ u, nz (T.b (K u)) (pat κ u) = p 1 * (∏ k ∈ range (n + 1), p (k + 2)) * p (n + 3) := by
    have o k (hk : k < L) (h : k = 0 ∨ n + 4 ≤ k) : p k = 1 := prod_eq_one fun i _ => by
      --> k : ℕ;  hk : k < L;  h : k = 0 ∨ n + 4 ≤ k;  i : ZMod L;  x✝ : i ∈ univ
      --> ⊢ nz (T.b (K (↑k, i))) (pat κ (↑k, i)) = 1
      rw [kk k hk (by omega)]
      --> ⊢ nz (T.b (rowKind n ↑k)) (pat κ (↑k, i)) = 1
      exact one (k, i) (by rw [rowKind_eq l hk]; split_ifs <;> omega)
    rw [Fintype.prod_prod_type, prod_around 0]
    --> ⊢ ∏ k ∈ range L, ∏ y, nz (T.b (K (0 + ↑k, y))) (pat κ (0 + ↑k, y)) = …
    simp only [zero_add]
    --> ⊢ ∏ x ∈ range L, ∏ x_1, nz (T.b (K (↑x, x_1))) (pat κ (↑x, x_1)) = …
    rw [← prod_subset (range_mono (by omega : n + 4 ≤ L)) fun k a b => o k (mem_range.1 a) (.inr (by simpa using b)), prod_range_succ, prod_range_succ', prod_range_succ', o 0 (by omega) (.inl rfl)]
    --> ⊢ (∏ k ∈ range (n + 1), p (k + 1 + 1)) * p (0 + 1) * 1 * p (n + 3) = …
    ring
  have mid := (OpLe.mprod (n := n + 1) (c := fun k => p (k + 2)) fun k hk => OpLe.row (F := fun i => piece (pat κ (((k + 2 : ℕ), i) : Brick L)) (if k < n then g.G else g.D)) fun i => by
    --> k : ℕ;  hk : k < n + 1;  i : ZMod L
    --> ⊢ OpLe (gm (piece (pat κ (↑(k + 2), i)) (if k < n then g.G else g.D))) (nz (T.b (K (↑(k + 2), i))) (pat κ (↑(k + 2), i)))
    rw [kk _ (by omega) (by omega), rowKind_eq l (by omega)]
    --> ⊢ OpLe … (nz (T.b (if k + 2 = 0 then 1 else if k + 2 = 1 then 2 else if k + 2 < n + 2 then 6 else if k + 2 = n + 2 then 5 else if k + 2 = n + 3 then 4 else if k + 2 = n + 4 then 3 else 0)) (pat κ (↑(k + 2), i)))
    rcases Nat.lt_succ_iff_lt_or_eq.1 hk with h | rfl
    --> h : k < n
    exacts [by simpa [h] using opLe_piece ok.hG', by simpa using opLe_piece ok.hD]).apply (d := p 1) (bot.trans (by simp [p]))
  --> mid : nrm ((ring fun i => piece (pat κ (1, i)) (N i)) ᵥ* mprod (fun k => rowM fun i => piece (pat κ (↑(k + 2), i)) (if k < n then g.G else g.D)) (n + 1)) ≤ p 1 * ∏ k ∈ range (n + 1), p (k + 2)
  have top M (s : g.Side M) : nrm (ring (fun i => piece (flipPat (pat κ (((n + 3 : ℕ), i) : Brick L))) M) ∘ sh) ≤ p (n + 3) := by
    rw [nrm_comp]
    --> ⊢ nrm (ring fun i => piece (flipPat (pat κ (↑(n + 3), i))) M) ≤ p (n + 3)
    exact ring_le (by omega) fun i => by rw [k4, ok.top, nz_upend]; /-> i : ZMod L  ⊢ nrm (piece (flipPat (pat κ (↑(n + 3), i))) M) ≤ nz (T.b 2) (flipPat (pat κ (↑(n + 3), i))) -/ exact ok.nrm_piece s
  have d := dot_le_of_le mid ((nrm_comp _ sh).trans_le (ok.top_diff (by omega) fun i => pat κ (((n + 3 : ℕ), i) : Brick L)))
  rw [Weighed, form, form, total]
  refine ⟨dot_le_of_le mid (top _ (.inl rfl)), dot_le_of_le mid (top _ (.inr rfl)), ?_⟩
  rw [abs_sub_comm, sandwich, sandwich, ← dotProduct_sub, mul_assoc _ (p _)]
  --> ⊢ |(ring fun i => piece (pat κ (1, i)) (N i)) ᵥ* mprod (fun k => rowM fun i => piece (pat κ (↑(k + 2), i)) (if k < n then g.G else g.D)) (n + 1) ⬝ᵥ ((ring fun i => piece (flipPat (pat κ (↑(n + 3), i))) g.Θ) ∘ ⇑sh - (ring fun i => piece (flipPat (pat κ (↑(n + 3), i))) g.A) ∘ ⇑sh)| ≤ (p 1 * ∏ k ∈ range (n + 1), p (k + 2)) * (p (n + 3) * ∑ u, if pat κ u = 0 then 0 else w * T.z ^ (above n u.1 - 2) * T.ρ (K u) (pat κ u))
  refine d.trans (mul_le_mul_of_nonneg_left ?_ ((nrm_nonneg _).trans mid))
  --> ⊢ ((∏ i, nz (T.b 4) (pat κ (↑(n + 3), i))) * ∑ i, if pat κ (↑(n + 3), i) = 0 then 0 else w * T.ρ 4 (pat κ (↑(n + 3), i))) ≤ p (n + 3) * …
  simp only [p, k4]
  --> ⊢ … ≤ (∏ i, nz (T.b 4) (pat κ (↑(n + 3), i))) * …
  refine mul_le_mul_of_nonneg_left ?_ (prod_nonneg fun _ _ => nz_nonneg (ok.tk.b0 _))
  --> ⊢ (∑ i, if pat κ (↑(n + 3), i) = 0 then 0 else w * T.ρ 4 (pat κ (↑(n + 3), i))) ≤ ∑ u, if pat κ u = 0 then 0 else w * T.z ^ (above n u.1 - 2) * T.ρ (K u) (pat κ u)
  rw [Fintype.sum_prod_type]
  --> ⊢ … ≤ ∑ x, ∑ y, if pat κ (x, y) = 0 then 0 else w * T.z ^ (above n (x, y).1 - 2) * T.ρ (K (x, y)) (pat κ (x, y))
  refine le_trans (le_of_eq ?_) (single_le_sum (fun _ _ => sum_nonneg fun _ _ => by split_ifs <;> simp [ok.dual0]) (mem_univ ((n + 3 : ℕ) : ZMod L)))
  --> ⊢ … = ∑ i, if pat κ (↑(n + 3), i) = 0 then 0 else w * T.z ^ (above n (↑(n + 3), i).1 - 2) * T.ρ (K (↑(n + 3), i)) (pat κ (↑(n + 3), i))
  simp only [k4, above, row_val l (by omega : n + 3 < L), if_pos (by omega : n + 3 + 20 < L), show n + 25 - (n + 3 + 20) - 2 = 0 by omega, pow_zero, mul_one]

theorem strip_tabled (l : n + 50 ≤ L) (h : ∀ i, g.Side (N i)) (Y : Finset (Brick L)) (v : Brick L) :
    Tabled (fun u => T.b (rowKind n u.1)) (fun u => T.ρ (rowKind n u.1)) (fun u => w * T.z ^ (above n u.1 - 2)) v 1 (kill Y (g.field n N g.A)) (kill Y (g.field n N g.Θ)) := by
  refine tabled (fun _ => ok.tk.b0 _) (fun _ => ok.dual0 _ _) (fun κ _ => ok.weighed l (fun _ _ => rfl) (ring_le (by omega) fun i => by rw [rowKind_one l]; exact ok.nrm_piece (h i))) ?_ Y fun _ => rfl
  --> ⊢ Near ((g.field n N g.A v fun x => vac) - 1) ((g.field n N g.Θ v fun x => vac) - 1) (T.b (rowKind n v.1) 0) (T.b (rowKind n v.1) 0 * (w * T.z ^ (above n v.1 - 2) * T.ρ (rowKind n v.1) 0))
  unfold field
  --> ⊢ Near ((g.cell (N v.2) g.A (rowKind n v.1) fun x => vac) - 1) ((g.cell (N v.2) g.Θ (rowKind n v.1) fun x => vac) - 1) (T.b (rowKind n v.1) 0) …
  by_cases k : rowKind n v.1 = 4
  --> k : rowKind n v.1 = 4
  · have m : above n v.1 = 2 := by unfold rowKind kind at k; /-> k : (if below v.1 = 0 ∨ above n v.1 = 0 then 0 else if below v.1 < 3 then below v.1 else min (above n v.1) 4 + 2) = 4 -/ grind
    have e : T.b 4 0 = T.b 2 0 := ok.top ▸ upend_vac ..
    simp only [k, m, cell, upend_vac]
    --> ⊢ Near ((g.A fun x => vac) - 1) ((g.Θ fun x => vac) - 1) (T.b 4 0) (T.b 4 0 * (w * T.z ^ (2 - 2) * T.ρ 4 0))
    refine ⟨e ▸ ok.side_vac (.inl rfl), e ▸ ok.side_vac (.inr rfl), ?_⟩
    --> ⊢ |(g.A fun x => vac) - 1 - ((g.Θ fun x => vac) - 1)| ≤ T.b 4 0 * (w * T.z ^ (2 - 2) * T.ρ 4 0)
    simpa [abs_sub_comm] using ok.defect.trans ((upend_vac _ 0).ge.trans (ok.dual 0))
  --> k : ¬rowKind n v.1 = 4
  have : rowKind n v.1 ≤ 6 := by unfold rowKind kind; /-> ⊢ (if below v.1 = 0 ∨ above n v.1 = 0 then 0 else if below v.1 < 3 then below v.1 else min (above n v.1) 4 + 2) ≤ 6 -/ grind
  generalize rowKind n v.1 = j at *
  --> j : ℕ;  k : ¬j = 4;  this : j ≤ 6
  --> ⊢ Near ((g.cell (N v.2) g.A j fun x => vac) - 1) ((g.cell (N v.2) g.Θ j fun x => vac) - 1) (T.b j 0) (T.b j 0 * (w * T.z ^ (above n v.1 - 2) * T.ρ j 0))
  interval_cases j <;> first | omega | refine .same ?_ (ok.dual0 ..)
  --> k : ¬0 = 4;  this : 0 ≤ 6  ⊢ |(g.cell (N v.2) g.A 0 fun x => vac) - 1| ≤ T.b 0 0
  exacts [by simp [cell, Vac, ok.tk.b0], by simp [cell, Cup, ok.tk.b0], ok.side_vac (h _), by simp [cell, Cup, upend, ok.tk.b0], vac_entry (ok.hD 0), vac_entry (ok.hG' 0)]

theorem root_tabled (l : n + 50 ≤ L) (h : ∀ i, g.Side (N i)) (j : ZMod L) :
    let K (u : Brick L) := if u = (1, j) then 7 else rowKind n u.1
    Tabled (fun u => T.b (K u)) (fun u => T.ρ (K u)) (fun u => w * T.z ^ (above n u.1 - 2)) (1, j) 0 (g.field n (update N j (g.Θ - g.A)) g.A) (g.field n (update N j (g.Θ - g.A)) g.Θ) := by
  intro K
  --> K : Brick L → ℕ
  --> ⊢ Tabled (fun u => T.b (K u)) (fun u => T.ρ (K u)) (fun u => w * T.z ^ (above n u.1 - 2)) (1, j) 0 (g.field n (update N j (g.Θ - g.A)) g.A) (g.field n (update N j (g.Θ - g.A)) g.Θ)
  have k := rowKind_one l
  --> k : rowKind n 1 = 2
  rw [← kill_empty (F := g.field n _ g.A), ← kill_empty (F := g.field n _ g.Θ)]
  --> ⊢ Tabled (fun u => T.b (K u)) (fun u => T.ρ (K u)) … (1, j) 0 (kill ∅ …) (kill ∅ …)
  refine tabled (fun _ => ok.tk.b0 _) (fun _ => ok.dual0 _ _) (fun κ ne => ok.weighed (K := K) l (by grind) ?_) ?_ ∅ (by simp)
  --> κ : Brick L × Bool → Fin 3;  ne : pat κ (1, j) ≠ 0
  --> ⊢ nrm (ring fun i => piece (pat κ (1, i)) (update N j (g.Θ - g.A) i)) ≤ ∏ i, nz (T.b (K (1, i))) (pat κ (1, i))
  · refine le_of_le_of_eq (ok.ring_defect (by omega) (fun i => pat κ ((1, i) : Brick L)) j (fun i hi => ⟨_, h i, by simp [hi]⟩) (by simp [piece, ne])) ?_
    --> ⊢ T.b 7 (pat κ (1, j)) * ∏ i ∈ univ.erase j, nz (T.b 2) (pat κ (1, i)) = ∏ i, nz (T.b (K (1, i))) (pat κ (1, i))
    rw [← mul_prod_erase _ _ (mem_univ j)]
    --> ⊢ … = nz (T.b (K (1, j))) (pat κ (1, j)) * ∏ x ∈ univ.erase j, nz (T.b (K (1, x))) (pat κ (1, x))
    exact congrArg₂ _ (by simp [K, nz, ne]) (prod_congr rfl (by simp +contextual [K, k]))
  --> ⊢ Near ((g.field n (update N j (g.Θ - g.A)) g.A (1, j) fun x => vac) - 0) ((g.field n (update N j (g.Θ - g.A)) g.Θ (1, j) fun x => vac) - 0) (T.b (K (1, j)) 0) (T.b (K (1, j)) 0 * (w * T.z ^ (above n (1, j).1 - 2) * T.ρ (K (1, j)) 0))
  · simpa only [field, k, cell, update_self, sub_zero, K, if_true] using Near.same ok.defect (ok.dual0 ..)

theorem torus_tabled (l : Fintype.card (U × U) ≤ q ^ L) (Y : Finset (Brick L)) (v : Brick L) :
    Tabled (fun _ => T.b 6) (fun _ => T.ρ 6) (fun _ => 0) v 1 (kill Y fun _ => g.G) (kill Y fun _ => g.G) := by
  have := ok.q1
  --> this : 1 < q
  refine tabled (F := fun _ => g.G) (F' := fun _ => g.G) (b := fun _ => T.b 6) (ρ := fun _ => T.ρ 6) (ω := fun _ => 0) (fun _ => ok.tk.b0 _) (by simp) (fun κ _ => .same ?_ (by simp)) (.same (vac_entry (ok.hG' 0)) (by simp)) Y fun _ => rfl
  --> κ : Brick L × Bool → Fin 3;  x✝ : pat κ v ≠ 0
  --> ⊢ |wt κ fun x => g.G| ≤ ∏ u, nz ((fun x => T.b 6) u) (pat κ u)
  have z := Z_torus_le (q := fun u => if pat κ u = 0 then 1 else q) (fun u : Brick L => opLe_piece (π := pat κ u) ok.hG)
    (fun u => by split_ifs <;> linarith) fun u => by by_cases h : pat κ u = 0; /-> u : Brick L;  h : pat κ u = 0  ⊢ piece (pat κ u) g.G = Vac ∨ ↑(Fintype.card (U × U)) ≤ (if pat κ u = 0 then 1 else q) ^ L -/ exacts [.inl (if_pos h), .inr (by rwa [if_neg h])]
  --> z : |Z fun u => piece (pat κ u) g.G| ≤ ∏ u, (if pat κ u = 0 then 1 else q) * nz (fun π => T.b 6 π / q) (pat κ u)
  refine le_of_le_of_eq z (prod_congr rfl fun u _ => ?_)
  --> u : Brick L;  x✝ : u ∈ univ
  --> ⊢ (if pat κ u = 0 then 1 else q) * nz (fun π => T.b 6 π / q) (pat κ u) = nz ((fun x => T.b 6) u) (pat κ u)
  unfold nz
  --> ⊢ ((if pat κ u = 0 then 1 else q) * if pat κ u = 0 then 1 else (fun π => T.b 6 π / q) (pat κ u)) = if pat κ u = 0 then 1 else (fun x => T.b 6) u (pat κ u)
  split_ifs <;> field_simp

end Gates.OK
end
end Kag

end

section -- K.Strip

/-! The free energy of a strip is almost affine in its height, and a high strip is almost a torus. -/
namespace Kag
open Finset Matrix Function Real
noncomputable section

theorem log_near {x x' S D : ℝ} (h : Near (x - 1) (x' - 1) S D) (S1 : S < 1) : |log x - log x'| ≤ D / (1 - S) := by
  have l {x x' : ℝ} (a : |x - 1| ≤ S) (b : |x' - 1| ≤ S) (c : |x - 1 - (x' - 1)| ≤ D) : log x - log x' ≤ D / (1 - S) := by
    rw [abs_le] at a b c
    --> a : -S ≤ x - 1 ∧ x - 1 ≤ S;  b : -S ≤ x' - 1 ∧ x' - 1 ≤ S
    --> c : -D ≤ x - 1 - (x' - 1) ∧ x - 1 - (x' - 1) ≤ D
    have p : 0 < x := by linarith
    have q : 0 < x' := by linarith
    grw [← log_div p.ne' q.ne', log_le_sub_one_of_pos (div_pos p q), div_sub_one q.ne']
    --> ⊢ (x - x') / x' ≤ D / (1 - S)
    apply div_le_div₀ <;> linarith
  exact abs_sub_le_iff.2 ⟨l h.1 h.2 h.3, l h.2 h.1 (abs_sub_comm (x - 1) _ ▸ h.3)⟩

theorem almost_affine {a D : ℕ → ℝ} {B : ℝ} (hD : ∀ n, ∑ k ∈ range n, D k ≤ B) (n : ℕ) (h : ∀ k < n, |a (k + 1) - a k - (a (k + 2) - a (k + 1))| ≤ D k) :
    |a (n + 1) - a n - (a 1 - a 0)| ≤ ∑ k ∈ range n, D k ∧ |a n - a 0 - n * (a 1 - a 0)| ≤ n * B := by
  induction n with
  --> h : ∀ k < 0, |a (k + 1) - a k - (a (k + 2) - a (k + 1))| ≤ D k
  --> ⊢ |a (0 + 1) - a 0 - (a 1 - a 0)| ≤ ∑ k ∈ range 0, D k ∧ |a 0 - a 0 - ↑0 * (a 1 - a 0)| ≤ ↑0 * B
  | zero => simp
  | succ n ih =>
    --> ih : (∀ k < n, |a (k + 1) - a k - (a (k + 2) - a (k + 1))| ≤ D k) → |a (n + 1) - a n - (a 1 - a 0)| ≤ ∑ k ∈ range n, D k ∧ |a n - a 0 - ↑n * (a 1 - a 0)| ≤ ↑n * B
    --> h : ∀ k < n + 1, |a (k + 1) - a k - (a (k + 2) - a (k + 1))| ≤ D k
    --> ⊢ |a (n + 1 + 1) - a (n + 1) - (a 1 - a 0)| ≤ ∑ k ∈ range (n + 1), D k ∧ |a (n + 1) - a 0 - ↑(n + 1) * (a 1 - a 0)| ≤ ↑(n + 1) * B
    have a := ih fun k l => h k (by omega)
    --> ih : (∀ k < n, |a✝ (k + 1) - a✝ k - (a✝ (k + 2) - a✝ (k + 1))| ≤ D k) → |a✝ (n + 1) - a✝ n - (a✝ 1 - a✝ 0)| ≤ ∑ k ∈ range n, D k ∧ |a✝ n - a✝ 0 - ↑n * (a✝ 1 - a✝ 0)| ≤ ↑n * B
    --> h : ∀ k < n + 1, |a✝ (k + 1) - a✝ k - (a✝ (k + 2) - a✝ (k + 1))| ≤ D k
    --> a : |a✝ (n + 1) - a✝ n - (a✝ 1 - a✝ 0)| ≤ ∑ k ∈ range n, D k ∧ |a✝ n - a✝ 0 - ↑n * (a✝ 1 - a✝ 0)| ≤ ↑n * B
    --> ⊢ |a✝ (n + 1 + 1) - a✝ (n + 1) - (a✝ 1 - a✝ 0)| ≤ ∑ k ∈ range (n + 1), D k ∧ |a✝ (n + 1) - a✝ 0 - ↑(n + 1) * (a✝ 1 - a✝ 0)| ≤ ↑(n + 1) * B
    have b := h n (by omega)
    --> b : |a✝ (n + 1) - a✝ n - (a✝ (n + 2) - a✝ (n + 1))| ≤ D n
    simp only [sum_range_succ, abs_le, Nat.cast_succ] at a b ⊢
    --> a : (-∑ k ∈ range n, D k ≤ a✝ (n + 1) - a✝ n - (a✝ 1 - a✝ 0) ∧ a✝ (n + 1) - a✝ n - (a✝ 1 - a✝ 0) ≤ ∑ k ∈ range n, D k) ∧ -(↑n * B) ≤ a✝ n - a✝ 0 - ↑n * (a✝ 1 - a✝ 0) ∧ a✝ n - a✝ 0 - ↑n * (a✝ 1 - a✝ 0) ≤ ↑n * B
    --> b : -D n ≤ a✝ (n + 1) - a✝ n - (a✝ (n + 2) - a✝ (n + 1)) ∧ a✝ (n + 1) - a✝ n - (a✝ (n + 2) - a✝ (n + 1)) ≤ D n
    --> ⊢ (-(∑ k ∈ range n, D k + D n) ≤ … ∧ a✝ (n + 1 + 1) - a✝ (n + 1) - (a✝ 1 - a✝ 0) ≤ ∑ k ∈ range n, D k + D n) ∧ -((↑n + 1) * B) ≤ a✝ (n + 1) - a✝ 0 - (↑n + 1) * (a✝ 1 - a✝ 0) ∧ a✝ (n + 1) - a✝ 0 - (↑n + 1) * (a✝ 1 - a✝ 0) ≤ (↑n + 1) * B
    and_intros <;> linarith [hD n]

variable {L : ℕ} [Fact (1 < L)] {U : Type} [Fintype U] [DecidableEq U] [Leg U] {g : Gates U} {T : Tables} {w q S D B : ℝ} {n : ℕ} {N : ZMod L → Gate U}

theorem log_kill {ω : Brick L → ℝ} {F F' : Brick L → Gate U} (tk : T.OK) (h : ∀ X, Stable T.α ω (kill X F) (kill X F')) (X : Finset (Brick L)) :
    |log (Z F) - log (Z (kill X F))| ≤ X.card := by
  induction X using Finset.induction with
  --> ⊢ |log (Z F) - log (Z (kill ∅ F))| ≤ ↑(#∅)
  | empty => simp [kill_empty]
  | insert u X hu ih =>
    --> u : Brick L;  hu : u ∉ X;  ih : |log (Z F) - log (Z (kill X F))| ≤ ↑(#X)
    --> ⊢ |log (Z F) - log (Z (kill (insert u X) F))| ≤ ↑(#(insert u X))
    have a := ((h X).2.2 u).1.trans tk.α1
    --> a : |Z (kill X F) / Z (kill {u} (kill X F)) - 1| ≤ 1 / 2
    have := log_near (x' := 1) (D := 1 / 2) ⟨a, by simp, by simpa using a⟩ (by norm_num)
    --> this : |log (Z (kill X F) / Z (kill {u} (kill X F))) - log 1| ≤ 1 / 2 / (1 - 1 / 2)
    rw [kill_kill, ← insert_eq, log_div (h _).1 (h _).1] at this
    --> this : |log (Z (kill X F)) - log (Z (kill (insert u X) F)) - log 1| ≤ 1 / 2 / (1 - 1 / 2)
    norm_num at this
    --> this : |log (Z (kill X F)) - log (Z (kill (insert u X) F))| ≤ 1
    grw [abs_sub_le _ (log (Z (kill X F))), ih, this, card_insert_of_notMem hu, Nat.cast_succ]

def Tables.Closes (T : Tables) : Prop :=
  ∃ P : Patch, P.OK ∧ ∀ d ≤ P.h + 5, ∀ m ≤ P.h + 5, 0 < d ∧ 0 < m ∧ 5 < d + m → Swept T P (kind d m) d m T.α (T.α * T.z ^ (m - 2))
def Tables.Defect (T : Tables) (B : ℝ) : Prop := ∃ (P : Patch) (S : ℝ) (D : ℕ → ℝ), P.OK ∧ S < 1 ∧ (∀ n ≤ P.h, 0 ≤ D n ∧ Swept T P 7 2 (n + 5) S (D n)) ∧
  (∑ n ∈ range P.h, D n + D P.h / (1 - T.z)) / (1 - S) ≤ B

theorem Tables.Closes.polySum (c : T.Closes) (tk : T.OK) (l : 50 ≤ L) (w0 : 0 ≤ w) {d m : ZMod L → ℕ} (lv : Levels T.z w d m) (v : Brick L) :
    PolySum (costB T.α fun u : Brick L => T.b (kind (d u.1) (m u.1))) (costR T.α fun u => T.ρ (kind (d u.1) (m u.1))) (fun u => w * T.z ^ (m u.1 - 2)) v T.α (T.α * (w * T.z ^ (m v.1 - 2))) := by
  obtain ⟨P, ok, j⟩ := c
  --> P : Patch;  ok : P.OK
  --> j : ∀ d ≤ P.h + 5, ∀ m ≤ P.h + 5, 0 < d ∧ 0 < m ∧ 5 < d + m → Swept T P (kind d m) d m T.α (T.α * T.z ^ (m - 2))
  by_cases hv : 0 < d v.1 ∧ 0 < m v.1
  --> hv : 0 < d v.1 ∧ 0 < m v.1
  · have := (lv _ hv).1
    --> this : 5 < d v.1 + m v.1
    have := (j _ (min_le_right (d v.1) _) _ (min_le_right (m v.1) _) (by omega)).far tk ok
    --> this : Swept T P (kind (min (d v.1) (P.h + 5)) (min (m v.1) (P.h + 5))) (d v.1) (m v.1) T.α (T.z ^ (m v.1 - (P.h + 5)) * (T.α * T.z ^ (min (m v.1) (P.h + 5) - 2)))
    rw [(kind_congr (d' := d v.1) (m' := m v.1) (by omega) (by omega)).1, mul_left_comm, ← pow_add, show m v.1 - (P.h + 5) + (min (m v.1) (P.h + 5) - 2) = m v.1 - 2 by omega] at this
    --> this : Swept T P (kind (d v.1) (m v.1)) (d v.1) (m v.1) T.α (T.α * T.z ^ (m v.1 - 2))
    rw [mul_left_comm]
    --> ⊢ PolySum … … (fun u => w * T.z ^ (m u.1 - 2)) v T.α (w * (T.α * T.z ^ (m v.1 - 2)))
    exact Swept.polySum tk ok l w0 lv hv (fun _ _ => rfl) this
  --> hv : ¬(0 < d v.1 ∧ 0 < m v.1)
  have z κ : size (costB T.α fun u : Brick L => T.b (kind (d u.1) (m u.1))) v κ = 0 := prod_eq_zero root_mem (by simp [costB, tk.live hv])
  simp [PolySum, z, tk.α0, mul_nonneg tk.α0 (mul_nonneg w0 (pow_pos tk.z0 _).le)]

theorem Tables.Defect.all (c : T.Defect B) (tk : T.OK) : ∃ (P : Patch) (S : ℝ) (D : ℕ → ℝ), P.OK ∧ S < 1 ∧ ∀ n, Swept T P 7 2 (n + 5) S (D n) ∧ ∑ k ∈ range n, D k / (1 - S) ≤ B := by
  obtain ⟨P, S, D, ok, S1, j, b⟩ := c
  --> P : Patch;  S : ℝ;  D : ℕ → ℝ;  ok : P.OK;  S1 : S < 1
  --> j : ∀ n ≤ P.h, 0 ≤ D n ∧ Swept T P 7 2 (n + 5) S (D n)
  --> b : (∑ n ∈ range P.h, D n + D P.h / (1 - T.z)) / (1 - S) ≤ B
  have z0 := tk.z0
  --> z0 : 0 < T.z
  have p n := j (min n P.h) (by omega)
  --> p : ∀ (n : ℕ), 0 ≤ D (min n P.h) ∧ Swept T P 7 2 (min n P.h + 5) S (D (min n P.h))
  refine ⟨P, S, fun n => T.z ^ (n + 5 - (P.h + 5)) * D (min n P.h), ok, S1, fun n => ⟨.far tk ok (by convert (p n).2 using 1 <;> omega), le_trans ?_ b⟩⟩
  --> n : ℕ
  --> ⊢ ∑ k ∈ range n, (fun n => T.z ^ (n + 5 - (P.h + 5)) * D (min n P.h)) k / (1 - S) ≤ (∑ n ∈ range P.h, D n + D P.h / (1 - T.z)) / (1 - S)
  rw [← sum_div]
  --> ⊢ (∑ i ∈ range n, T.z ^ (i + 5 - (P.h + 5)) * D (min i P.h)) / (1 - S) ≤ …
  refine div_le_div_of_nonneg_right ((sum_le_sum_of_subset_of_nonneg (range_mono (n.le_add_left P.h)) fun k _ _ => mul_nonneg (by positivity) (p k).1).trans ?_) (by linarith)
  --> ⊢ ∑ i ∈ range (P.h + n), T.z ^ (i + 5 - (P.h + 5)) * D (min i P.h) ≤ ∑ n ∈ range P.h, D n + D P.h / (1 - T.z)
  rw [sum_range_add]
  --> ⊢ ∑ x ∈ range P.h, T.z ^ (x + 5 - (P.h + 5)) * D (min x P.h) + ∑ x ∈ range n, T.z ^ (P.h + x + 5 - (P.h + 5)) * D (min (P.h + x) P.h) ≤ …
  refine add_le_add (sum_congr rfl fun k hk => ?_).le (le_trans (sum_congr rfl fun k _ => ?_).le
    (sum_le_hasSum _ (fun k _ => mul_nonneg (j _ le_rfl).1 (by positivity)) ((hasSum_geometric_of_lt_one z0.le tk.z1).mul_left _)))
  --> k : ℕ;  hk : k ∈ range P.h  ⊢ T.z ^ (k + 5 - (P.h + 5)) * D (min k P.h) = D k
  · rw [mem_range] at hk
    --> hk : k < P.h
    rw [Nat.sub_eq_zero_of_le (by omega), min_eq_left hk.le, pow_zero, one_mul]
  --> k : ℕ;  x✝ : k ∈ range n  ⊢ T.z ^ (P.h + k + 5 - (P.h + 5)) * D (min (P.h + k) P.h) = D P.h * T.z ^ k
  · rw [mul_comm]
    --> ⊢ D (min (P.h + k) P.h) * T.z ^ (P.h + k + 5 - (P.h + 5)) = D P.h * T.z ^ k
    congr 2 <;> omega

def Gates.strip (g : Gates U) (L : ℕ) [Fact (1 < L)] (n : ℕ) (N N' : Gate U) : ℝ := sandwich (fun _ : ZMod L => N) ((rowM fun _ => g.G) ^ n * rowM fun _ => g.D) fun _ => N'
def Gates.Grows (g : Gates U) (L : ℕ) [Fact (1 < L)] : Prop := ∀ n N, g.strip L n g.Θ N = g.strip L (n + 1) g.A N ∧ g.strip L n N g.Θ = g.strip L (n + 1) N g.A

theorem Gates.grows {X Y : U → U → U → ℝ} {K : Matrix U U ℝ} (hA : g.A = join X Y) (h : gm g.Θ = gm (join Y X) * gm g.G) (hG : gm g.G = gm g.D * kronecker K Kᵀ)
    (hD : (gm g.D)ᵀ = gm g.D) : g.Grows L := fun n N => by
  --> ⊢ g.strip L n g.Θ N = g.strip L (n + 1) g.A N ∧ g.strip L n N g.Θ = g.strip L (n + 1) N g.A
  simp only [strip, sandwich, hA]
  --> ⊢ (ring fun x => g.Θ) ᵥ* ((rowM fun x => g.G) ^ n * rowM fun x => g.D) ⬝ᵥ (ring fun x => N) ∘ ⇑sh = (ring fun x => join X Y) ᵥ* ((rowM fun x => g.G) ^ (n + 1) * rowM fun x => g.D) ⬝ᵥ (ring fun x => N) ∘ ⇑sh ∧ (ring fun x => N) ᵥ* ((rowM fun x => g.G) ^ n * rowM fun x => g.D) ⬝ᵥ (ring fun x => g.Θ) ∘ ⇑sh = (ring fun x => N) ᵥ* ((rowM fun x => g.G) ^ (n + 1) * rowM fun x => g.D) ⬝ᵥ (ring fun x => join X Y) ∘ ⇑sh
  constructor
  --> ⊢ (ring fun x => g.Θ) ᵥ* ((rowM fun x => g.G) ^ n * rowM fun x => g.D) ⬝ᵥ (ring fun x => N) ∘ ⇑sh = (ring fun x => join X Y) ᵥ* ((rowM fun x => g.G) ^ (n + 1) * rowM fun x => g.D) ⬝ᵥ (ring fun x => N) ∘ ⇑sh
  · rw [pow_succ', mul_assoc, ← ring_row h, vecMul_vecMul]
  --> ⊢ (ring fun x => N) ᵥ* ((rowM fun x => g.G) ^ n * rowM fun x => g.D) ⬝ᵥ (ring fun x => g.Θ) ∘ ⇑sh = (ring fun x => N) ᵥ* ((rowM fun x => g.G) ^ (n + 1) * rowM fun x => g.D) ⬝ᵥ (ring fun x => join X Y) ∘ ⇑sh
  · rw [pow_succ, mul_assoc, ← vecMul_vecMul, ← vecMul_vecMul _ (_ ^ n), ← dotProduct_mulVec, ← ring_top h hG hD, dotProduct_mulVec]

theorem Z_field (l : n + 50 ≤ L) (N N' : Gate U) : Z (g.field n (fun _ : ZMod L => N) N') = g.strip L n N N' := by
  refine (Z_rows l (fun k _ => g.cell N N' k) (fun _ => N') (fun _ => ⟨fun _ => rfl, rfl, rfl⟩) fun _ => rfl).trans ?_
  --> ⊢ (sandwich (fun i => g.cell N N' 2) (mprod (fun k => rowM fun i => g.cell N N' (if k < n then 6 else 5)) (n + 1)) fun x => N') = g.strip L n N N'
  rw [mprod_succ, mprod_const fun k h => by rw [if_pos h], if_neg n.lt_irrefl]
  --> ⊢ (sandwich (fun i => g.cell N N' 2) ((rowM fun i => g.cell N N' 6) ^ n * rowM fun i => g.cell N N' 5) fun x => N') = g.strip L n N N'
  rfl

namespace Gates.OK
variable (ok : g.OK T w q) (c : T.Closes)
include ok c

theorem strip_stable (l : n + 50 ≤ L) (h : ∀ i, g.Side (N i)) (X : Finset (Brick L)) :
    Stable T.α (fun u => w * T.z ^ (above n u.1 - 2)) (kill X (g.field n N g.A)) (kill X (g.field n N g.Θ)) :=
  stable ok.tk.α0 (by linarith [ok.tk.α1]) (fun _ => mul_nonneg ok.w0 (pow_pos ok.tk.z0 _).le) (ok.strip_tabled l h) (c.polySum ok.tk (by omega) ok.w0 (strip_levels l _ _)) X

theorem mixed (l : n + 50 ≤ L) {P : Patch} (pk : P.OK) (S1 : S < 1) (sw : Swept T P 7 2 (n + 4) S D) (s : Finset (ZMod L)) :
    let f N' := log (Z (g.field n (s.piecewise (fun _ => g.Θ) fun _ => g.A) N')) - log (g.strip L n g.A N')
    |f g.A - f g.Θ| ≤ s.card * (w * D / (1 - S)) := by
  induction s using Finset.induction with
  --> ⊢ let f := fun N' => log (Z (g.field n (∅.piecewise (fun x => g.Θ) fun x => g.A) N')) - log (g.strip L n g.A N'); |f g.A - f g.Θ| ≤ ↑(#∅) * (w * D / (1 - S))
  | empty => simp [Z_field l]
  | insert j s hj ih =>
    --> j : ZMod L;  hj : j ∉ s
    --> ih : let f := fun N' => log (Z (g.field n (s.piecewise (fun x => g.Θ) fun x => g.A) N')) - log (g.strip L n g.A N'); |f g.A - f g.Θ| ≤ ↑(#s) * (w * D / (1 - S))
    --> ⊢ let f := fun N' => log (Z (g.field n ((insert j s).piecewise (fun x => g.Θ) fun x => g.A) N')) - log (g.strip L n g.A N'); |f g.A - f g.Θ| ≤ ↑(#(insert j s)) * (w * D / (1 - S))
    have side i : g.Side (s.piecewise (fun _ => g.Θ) (fun _ => g.A) i) := (ite_eq_or_eq ..).symm
    --> side : ∀ (i : ZMod L), g.Side (s.piecewise (fun x => g.Θ) (fun x => g.A) i)
    have old : s.piecewise (fun _ => g.Θ) (fun _ => g.A) j = g.A := if_neg hj
    --> old : s.piecewise (fun x => g.Θ) (fun x => g.A) j = g.A
    rw [piecewise_insert, card_insert_of_notMem hj, Nat.cast_succ]
    --> ⊢ let f := fun N' => log (Z (g.field n (update (s.piecewise (fun x => g.Θ) fun x => g.A) j g.Θ) N')) - log (g.strip L n g.A N'); |f g.A - f g.Θ| ≤ (↑(#s) + 1) * (w * D / (1 - S))
    generalize s.piecewise (fun _ => g.Θ) (fun _ => g.A) = N at *
    --> N : ZMod L → Gate U;  ih : let f := fun N' => log (Z (g.field n N N')) - log (g.strip L n g.A N'); …
    --> side : ∀ (i : ZMod L), g.Side (N i);  old : N j = g.A
    --> ⊢ let f := fun N' => log (Z (g.field n (update N j g.Θ) N')) - log (g.strip L n g.A N'); …
    have st := ok.strip_stable c l side
    --> st : ∀ (X : Finset (Brick L)), Stable T.α (fun u => w * T.z ^ (above n u.1 - 2)) (kill X (g.field n N g.A)) (kill X (g.field n N g.Θ))
    obtain ⟨a, b, -⟩ := st ∅
    --> a : Z (kill ∅ (g.field n N g.A)) ≠ 0;  b : Z (kill ∅ (g.field n N g.Θ)) ≠ 0
    obtain ⟨a', b', -⟩ := ok.strip_stable (N := update N j g.Θ) c l ((forall_update_iff N fun _ => g.Side).2 ⟨.inr rfl, fun i _ => side i⟩) ∅
    --> a' : Z (kill ∅ (g.field n (update N j g.Θ) g.A)) ≠ 0
    --> b' : Z (kill ∅ (g.field n (update N j g.Θ) g.Θ)) ≠ 0
    rw [kill_empty] at a b a' b'
    --> a : Z (g.field n N g.A) ≠ 0;  b : Z (g.field n N g.Θ) ≠ 0
    --> a' : Z (g.field n (update N j g.Θ) g.A) ≠ 0;  b' : Z (g.field n (update N j g.Θ) g.Θ) ≠ 0
    have v : ((1 : ZMod L) + 20).val = 21 := by simpa [show 21 < L by omega] using row_val (k := 1) l (by omega)
    have dm : below (1 : ZMod L) = 2 ∧ above n (1 : ZMod L) = n + 4 := by simp [below, above, v]
    have up M N' : g.field n (update N j M) N' = update (g.field n N N') (1, j) M := by
      refine eq_update_iff.2 ⟨by simp [field, rowKind_one l, cell], fun u ne => ?_⟩
      --> u : Brick L;  ne : u ≠ (1, j)  ⊢ g.field n (update N j M) N' u = g.field n N N' u
      unfold field cell
      --> ⊢ (match rowKind n u.1 with | 0 => Vac | 1 => Cup | 2 => update N j M u.2 | 3 => upend Cup | 4 => upend N' | 5 => g.D | x => g.G) = match rowKind n u.1 with | 0 => Vac | 1 => Cup | 2 => N u.2 | 3 => upend Cup | 4 => upend N' | 5 => g.D | x => g.G
      split <;> try rfl
      --> heq✝ : rowKind n u.1 = 2  ⊢ update N j M u.2 = N u.2
      next k => exact update_of_ne (fun e => ne (Prod.ext (add_right_cancel (ZMod.val_injective L (Eq.trans (by clear * - k; unfold rowKind kind below at k; grind) v.symm))) e)) ..
    have diff N' : Z (g.field n (update N j (g.Θ - g.A)) N') = Z (g.field n (update N j g.Θ) N') - Z (g.field n N N') := by
      rw [up, Z_sub, ← up, ← up, ← old, update_eq_self]
    have r := root_bound (by linarith [ok.tk.α1]) st (ok.root_tabled l side j)
      (Swept.polySum (S := S) (D := D) ok.tk pk (by omega) ok.w0 (strip_levels l _ _) (by simp [dm]) (fun u h => if_neg h) (by simpa [dm] using sw))
      (fun u h => by rw [up, update_of_ne h]) fun u h => by rw [up, update_of_ne h]
    --> r : Near (Z (g.field n (update N j (g.Θ - g.A)) g.A) / Z (g.field n N g.A) - 0 * (Z (kill {(1, j)} (g.field n N g.A)) / Z (g.field n N g.A))) (Z (g.field n (update N j (g.Θ - g.A)) g.Θ) / Z (g.field n N g.Θ) - 0 * (Z (kill {(1, j)} (g.field n N g.Θ)) / Z (g.field n N g.Θ))) S (w * D)
    simp only [diff, zero_mul, sub_zero, sub_div, div_self a, div_self b] at r
    --> r : Near (Z (g.field n (update N j g.Θ) g.A) / Z (g.field n N g.A) - 1) (Z (g.field n (update N j g.Θ) g.Θ) / Z (g.field n N g.Θ) - 1) S (w * D)
    have := log_near r S1
    --> this : |log (Z (g.field n (update N j g.Θ) g.A) / Z (g.field n N g.A)) - log (Z (g.field n (update N j g.Θ) g.Θ) / Z (g.field n N g.Θ))| ≤ w * D / (1 - S)
    rw [log_div a' a, log_div b' b] at this
    --> this : |log (Z (g.field n (update N j g.Θ) g.A)) - log (Z (g.field n N g.A)) - (log (Z (g.field n (update N j g.Θ) g.Θ)) - log (Z (g.field n N g.Θ)))| ≤ w * D / (1 - S)
    simp only [abs_le] at ih this ⊢
    --> ih : -(↑(#s) * (w * D / (1 - S))) ≤ log (Z (g.field n N g.A)) - log (g.strip L n g.A g.A) - (log (Z (g.field n N g.Θ)) - log (g.strip L n g.A g.Θ)) ∧ log (Z (g.field n N g.A)) - log (g.strip L n g.A g.A) - (log (Z (g.field n N g.Θ)) - log (g.strip L n g.A g.Θ)) ≤ ↑(#s) * (w * D / (1 - S))
    --> this : -(w * D / (1 - S)) ≤ … ∧ log (Z (g.field n (update N j g.Θ) g.A)) - log (Z (g.field n N g.A)) - (log (Z (g.field n (update N j g.Θ) g.Θ)) - log (Z (g.field n N g.Θ))) ≤ w * D / (1 - S)
    --> ⊢ -((↑(#s) + 1) * (w * D / (1 - S))) ≤ log (Z (g.field n (update N j g.Θ) g.A)) - log (g.strip L n g.A g.A) - (log (Z (g.field n (update N j g.Θ) g.Θ)) - log (g.strip L n g.A g.Θ)) ∧ log (Z (g.field n (update N j g.Θ) g.A)) - log (g.strip L n g.A g.A) - (log (Z (g.field n (update N j g.Θ) g.Θ)) - log (g.strip L n g.A g.Θ)) ≤ (↑(#s) + 1) * (w * D / (1 - S))
    constructor <;> linarith

theorem torus (d : T.Defect B) (gr : g.Grows L) (l : 51 ≤ L) (hq : Fintype.card (U × U) ≤ q ^ L) : Z (fun _ : Brick L => g.G) ≠ 0 ∧
    |log (Z fun _ : Brick L => g.G) - log (g.strip L 0 g.Θ g.A) - (L - 51) * (log (g.strip L 0 g.Θ g.Θ) - log (g.strip L 0 g.Θ g.A))| ≤ (L - 51) * (L * (w * B)) + 100 * L := by
  obtain ⟨m, n, hm, hn⟩ : ∃ m n, m + 1 = n ∧ L = n + 50 := ⟨L - 51, _, rfl, by omega⟩
  replace l := Nat.le_of_succ_le l
  --> l : 50 ≤ L
  obtain ⟨P, S, D, pk, S1, j⟩ := d.all ok.tk
  --> P : Patch;  S : ℝ;  D : ℕ → ℝ;  pk : P.OK;  S1 : S < 1
  --> j : ∀ (n : ℕ), Swept T P 7 2 (n + 5) S (D n) ∧ ∑ k ∈ range n, D k / (1 - S) ≤ B
  have w0 := ok.w0
  --> w0 : 0 ≤ w
  have a := (almost_affine (a := fun k => log (g.strip L (k + 1) g.A g.A)) (D := fun k => L * (w * (D k / (1 - S)))) (B := L * (w * B))
    (fun k => by grw [← mul_sum, ← mul_sum, (j k).2]) m fun k hk => by
      --> k : ℕ;  hk : k < m
      --> ⊢ |log (g.strip L (k + 1 + 1) g.A g.A) - log (g.strip L (k + 1) g.A g.A) - (log (g.strip L (k + 2 + 1) g.A g.A) - log (g.strip L (k + 1 + 1) g.A g.A))| ≤ ↑L * (w * (D k / (1 - S)))
      have l : k + 1 + 50 ≤ L := by omega
      simpa [Z_field l, gr _ _, mul_div_assoc] using ok.mixed c l pk S1 (j k).1 univ).2
  --> a : |log (g.strip L (m + 1) g.A g.A) - log (g.strip L (0 + 1) g.A g.A) - ↑m * (log (g.strip L (1 + 1) g.A g.A) - log (g.strip L (0 + 1) g.A g.A))| ≤ ↑m * (↑L * (w * B))
  have st := stable ok.tk.α0 (by linarith [ok.tk.α1]) (fun _ => le_rfl) (ok.torus_tabled (L := L) hq) fun v => by
    --> v : Brick L
    --> ⊢ PolySum (costB T.α fun x => T.b 6) (costR T.α fun x => T.ρ 6) (fun x => 0) v T.α (T.α * 0)
    simpa [kind] using c.polySum (d := fun _ => 99) (m := fun _ => 99) ok.tk l le_rfl (fun _ _ => ⟨by simp, fun _ _ _ _ => by simp; omega⟩) v
  --> st : ∀ (X : Finset (Brick L)), Stable T.α (fun x => 0) (kill X fun x => g.G) (kill X fun x => g.G)
  let X : Finset (Brick L) := ((range 50).image fun k : ℕ => (n + 2 + k : ZMod L)) ×ˢ univ
  have card : (X.card : ℝ) ≤ 50 * L := (Nat.cast_le.2 (by grw [card_product, card_image_le, card_range, card_univ, ZMod.card])).trans_eq (Nat.cast_mul 50 L)
  have mem (u : Brick L) : u ∈ X ↔ ∃ k < 50, n + 2 + (k : ℕ) = u.1 := by simp only [X, mem_product, mem_image, mem_range, mem_univ, and_true]
  clear_value X
  have e : kill X (g.field n (fun _ => g.A) g.A) = kill X fun _ => g.G := funext fun u => ite_congr rfl (fun _ => rfl) fun hu => by
    --> u : Brick L;  hu : u ∉ X  ⊢ g.field n (fun x => g.A) g.A u = (fun x => g.G) u
    obtain ⟨⟨k, hk⟩, e : 2 + k = u.1⟩ := (around 2).2 u.1
    --> k : ℕ;  hk : k < L;  e : 2 + ↑k = u.1
    by_cases h : k < n
    --> h : k < n
    · rw [field, ← e, show 2 + (k : ZMod L) = (k + 2 : ℕ) by simp [add_comm], rowKind_eq hn.ge (by omega)]
      --> ⊢ g.cell g.A g.A (if k + 2 = 0 then 1 else if k + 2 = 1 then 2 else if k + 2 < n + 2 then 6 else if k + 2 = n + 2 then 5 else if k + 2 = n + 3 then 4 else if k + 2 = n + 4 then 3 else 0) = (fun x => g.G) u
      simp [h, cell]
    --> h : ¬k < n
    · exact (hu ((mem u).2 ⟨k - n, by omega, by rw [← e, Nat.cast_sub (by omega)]; ring⟩)).elim
  --> e : kill X (g.field n (fun x => g.A) g.A) = kill X fun x => g.G
  have b := log_kill ok.tk st X
  --> b : |log (Z fun x => g.G) - log (Z (kill X fun x => g.G))| ≤ ↑(#X)
  have b' := log_kill ok.tk (ok.strip_stable c hn.ge fun _ => .inl rfl) X
  --> b' : |log (Z (g.field n (fun x => g.A) g.A)) - log (Z (kill X (g.field n (fun x => g.A) g.A)))| ≤ ↑(#X)
  refine ⟨by simpa [kill_empty] using (st ∅).1, ?_⟩
  --> ⊢ |log (Z fun x => g.G) - log (g.strip L 0 g.Θ g.A) - (↑L - 51) * (log (g.strip L 0 g.Θ g.Θ) - log (g.strip L 0 g.Θ g.A))| ≤ (↑L - 51) * (↑L * (w * B)) + 100 * ↑L
  rw [e, Z_field hn.ge] at b'
  --> b' : |log (g.strip L n g.A g.A) - log (Z (kill X fun x => g.G))| ≤ ↑(#X)
  simp only [abs_le, show (L : ℝ) - 51 = m by simp [show L = m + 51 by omega], gr _ _, zero_add, hm] at a b b' ⊢
  --> a : -(↑m * (↑L * (w * B))) ≤ log (g.strip L n g.A g.A) - log (g.strip L 1 g.A g.A) - ↑m * (log (g.strip L (1 + 1) g.A g.A) - log (g.strip L 1 g.A g.A)) ∧ log (g.strip L n g.A g.A) - log (g.strip L 1 g.A g.A) - ↑m * (log (g.strip L (1 + 1) g.A g.A) - log (g.strip L 1 g.A g.A)) ≤ ↑m * (↑L * (w * B))
  --> b : -↑(#X) ≤ … ∧ log (Z fun x => g.G) - log (Z (kill X fun x => g.G)) ≤ ↑(#X)
  --> b' : -↑(#X) ≤ … ∧ log (g.strip L n g.A g.A) - log (Z (kill X fun x => g.G)) ≤ ↑(#X)
  --> ⊢ -(↑m * (↑L * (w * B)) + 100 * ↑L) ≤ log (Z fun x => g.G) - log (g.strip L 1 g.A g.A) - ↑m * (log (g.strip L (1 + 1) g.A g.A) - log (g.strip L 1 g.A g.A)) ∧ log (Z fun x => g.G) - log (g.strip L 1 g.A g.A) - ↑m * (log (g.strip L (1 + 1) g.A g.A) - log (g.strip L 1 g.A g.A)) ≤ ↑m * (↑L * (w * B)) + 100 * ↑L
  constructor <;> linarith

end Gates.OK
end
end Kag

end

section -- K.Eigen


/-! If a matrix is close to a projection of rank one, the traces of all its powers are known. -/
namespace Kag
open Matrix Filter Real Topology
open scoped Matrix.Norms.Frobenius

def Rate (f : ℕ → ℝ) (c ε : ℝ) : Prop := ∀ δ > 0, ∀ᶠ L in atTop, f L ≠ 0 ∧ |log (f L) - L * c| ≤ L * (ε + δ)

theorem large_mul (C : ℝ) {δ : ℝ} (d : 0 < δ) : ∀ᶠ L : ℕ in atTop, C ≤ L * δ := (tendsto_natCast_atTop_atTop.atTop_mul_const d).eventually_ge_atTop C

theorem rate_of_steps {f a : ℕ → ℝ} {s δ : ℝ} (hs : |s| ≤ δ) (δ1 : δ ≤ 1 / 1000) (p : ∀ L, 0 < a L) (h : ∀ L, |a (L + 1) - a L - a L * s| ≤ δ * (8 * δ * a L)) (g : ∀ L, |f (L + 2) - a L| ≤ 0.6 * a L) :
    Rate f s (10 * δ ^ 2) := fun ε e => by
  --> ⊢ ∀ᶠ (L : ℕ) in atTop, f L ≠ 0 ∧ |log (f L) - ↑L * s| ≤ ↑L * (10 * δ ^ 2 + ε)
  have δ0 := (abs_nonneg _).trans hs
  --> δ0 : 0 ≤ δ
  have step L : |log (a (L + 1)) - log (a L) - s| ≤ 10 * δ ^ 2 := by
    have q := div_pos (p (L + 1)) (p L)
    --> q : 0 < a (L + 1) / a L
    have := p L
    --> this : 0 < a L
    have k : |a (L + 1) / a L - 1 - s| ≤ 8 * δ ^ 2 := by grw [div_sub_one (p L).ne', div_sub' (p L).ne', abs_div, h, abs_of_pos (p L)]; field_simp; /-> ⊢ δ ^ 2 ≤ δ ^ 2 -/ rfl
    rw [← log_div (p _).ne' (p _).ne']
    --> ⊢ |log (a (L + 1) / a L) - s| ≤ 10 * δ ^ 2
    generalize a (L + 1) / a L = x at *
    --> x : ℝ;  q : 0 < x;  k : |x - 1 - s| ≤ 8 * δ ^ 2  ⊢ |log x - s| ≤ 10 * δ ^ 2
    rw [abs_le] at k hs ⊢
    --> hs : -δ ≤ s ∧ s ≤ δ;  k : -(8 * δ ^ 2) ≤ x - 1 - s ∧ x - 1 - s ≤ 8 * δ ^ 2
    --> ⊢ -(10 * δ ^ 2) ≤ log x - s ∧ log x - s ≤ 10 * δ ^ 2
    have := mul_le_mul_of_nonneg_left δ1 δ0
    --> this : δ * δ ≤ δ * (1 / 1000)
    have u : (x - 1) ^ 2 / x ≤ (11 / 10 * δ) ^ 2 / (9 / 10) := div_le_div₀ (sq_nonneg _) (sq_le_sq' (by linarith) (by linarith)) (by norm_num) (by linarith)
    rw [show (x - 1) ^ 2 / x = x - 2 + x⁻¹ by field] at u
    --> u : x - 2 + x⁻¹ ≤ (11 / 10 * δ) ^ 2 / (9 / 10)
    constructor <;> linarith [log_le_sub_one_of_pos q, one_sub_inv_le_log_of_pos q, sq_nonneg δ]
  filter_upwards [eventually_ge_atTop 2, large_mul (2 + |log (a 0)|) e] with L l b
  --> L : ℕ;  l : 2 ≤ L;  b : 2 + |log (a 0)| ≤ ↑L * ε
  obtain ⟨L, rfl⟩ := Nat.exists_eq_add_of_le' l
  --> l : 2 ≤ L + 2;  b : 2 + |log (a 0)| ≤ ↑(L + 2) * ε
  --> ⊢ f (L + 2) ≠ 0 ∧ |log (f (L + 2)) - ↑(L + 2) * s| ≤ ↑(L + 2) * (10 * δ ^ 2 + ε)
  have x := norm_sum_le_of_le (E := ℝ) (.range L) fun L _ => step L
  --> x : ‖∑ b ∈ Finset.range L, (log (a (b + 1)) - log (a b) - s)‖ ≤ ∑ b ∈ Finset.range L, 10 * δ ^ 2
  rw [Finset.sum_sub_distrib, Finset.sum_range_sub fun L => log (a L)] at x
  --> x : ‖log (a L) - log (a 0) - ∑ x ∈ Finset.range L, s‖ ≤ ∑ b ∈ Finset.range L, 10 * δ ^ 2
  have y : |f (L + 2) / a L - 1| ≤ 0.6 := by rw [div_sub_one (p L).ne', abs_div, abs_of_pos (p L), div_le_iff₀ (p L)]; /-> ⊢ |f (L + 2) - a L| ≤ 0.6 * a L -/ exact g L
  have z : f (L + 2) ≠ 0 := fun z => by norm_num [z] at y
  have := log_near (x' := 1) (D := 0.6) ⟨y, by norm_num, by simpa using y⟩ (by norm_num)
  --> this : |log (f (L + 2) / a L) - log 1| ≤ 0.6 / (1 - 0.6)
  norm_num [abs_le, log_div z (p L).ne'] at this x b hs ⊢
  --> this : log (a L) ≤ log (f (L + 2)) + 3 / 2 ∧ log (f (L + 2)) ≤ 3 / 2 + log (a L)
  --> x : ↑L * s ≤ log (a L) - log (a 0) + ↑L * (10 * δ ^ 2) ∧ log (a L) ≤ ↑L * (10 * δ ^ 2) + ↑L * s + log (a 0)
  --> b : 2 + |log (a 0)| ≤ (↑L + 2) * ε;  hs : -δ ≤ s ∧ s ≤ δ
  --> ⊢ ¬f (L + 2) = 0 ∧ (↑L + 2) * s ≤ log (f (L + 2)) + (↑L + 2) * (10 * δ ^ 2 + ε) ∧ log (f (L + 2)) ≤ (↑L + 2) * (10 * δ ^ 2 + ε) + (↑L + 2) * s
  refine ⟨z, ?_, ?_⟩ <;> linarith [abs_le.1 (le_refl |log (a 0)|), sq_nonneg δ]

variable {X : Type} [Fintype X] [DecidableEq X]

theorem eigen {T B : Matrix X X ℝ} {v w r l : X → ℝ} {δ : ℝ} (eB : B = T - vecMulVec v w) (er : r = T *ᵥ v - v) (el : l = w ᵥ* T - w)
    (hB : ‖B‖ ≤ 1 / 2) (hv : nrm v ≤ 5 / 4) (hw : nrm w ≤ 1) (hn : |w ⬝ᵥ v - 1| ≤ δ) (hr : nrm r ≤ δ) (hl : nrm l ≤ δ) (δ1 : δ ≤ 1 / 1000) : Rate (fun L => trace (T ^ L)) (w ⬝ᵥ r) (10 * δ ^ 2) := by
  have δ0 := (abs_nonneg _).trans hn
  --> δ0 : 0 ≤ δ
  rw [abs_sub_comm] at hn
  --> hn : |1 - w ⬝ᵥ v| ≤ δ
  have hs := (dot_le_of_le hw hr).trans_eq (one_mul _)
  --> hs : |w ⬝ᵥ r| ≤ δ
  have sm {a c d : ℝ} {x : X → ℝ} (h : |a| ≤ c) (g : nrm x ≤ d) : nrm (a • x) ≤ c * d := (nrm_smul x).trans_le (mul_le_mul h g (nrm_nonneg _) ((abs_nonneg _).trans h))
  have wB : nrm (w ᵥ* B) ≤ 1 / 100 := by
    grw [show w ᵥ* B = l + (1 - w ⬝ᵥ v) • w by rw [eB, el, vecMul_sub, vecMul_vecMulVec]; module, nrm_add, sm hn hw]
    --> ⊢ nrm l + δ * 1 ≤ 1 / 100
    linarith
  obtain ⟨x, ex⟩ : ∃ x : ℕ → _, ∀ L, x L = T ^ L *ᵥ v := ⟨_, fun _ => rfl⟩
  --> x : ℕ → X → ℝ;  ex : ∀ (L : ℕ), x L = T ^ L *ᵥ v
  obtain ⟨a, ea⟩ : ∃ a : ℕ → _, ∀ L, a L = w ⬝ᵥ x L := ⟨_, fun _ => rfl⟩
  --> a : ℕ → ℝ;  ea : ∀ (L : ℕ), a L = w ⬝ᵥ x L
  let P L := 0 < a L ∧ nrm (x L - a L • v) ≤ 8 * δ * a L ∧ ‖T ^ L * B‖ ≤ a L
  have step L (h : P L) : P (L + 1) ∧ |a (L + 1) - a L - a L * (w ⬝ᵥ r)| ≤ δ * (8 * δ * a L) ∧ |trace (T ^ (L + 2)) - a L| ≤ 0.6 * a L := by
    obtain ⟨p, y, n⟩ := h
    --> p : 0 < a L;  y : nrm (x L - a L • v) ≤ 8 * δ * a L;  n : ‖T ^ L * B‖ ≤ a L
    have sx : x (L + 1) = T *ᵥ x L := by rw [ex, ex, pow_succ', mulVec_mulVec]
    have sT L : T ^ (L + 1) = vecMulVec (x L) w + T ^ L * B := by rw [eB, mul_sub, mul_vecMulVec, ex, add_sub_cancel, pow_succ]
    have k := dot_le_of_le hl y
    --> k : |l ⬝ᵥ (x L - a L • v)| ≤ δ * (8 * δ * a L)
    rw [show l ⬝ᵥ _ = a (L + 1) - a L - a L * (w ⬝ᵥ r) by simp [el, er, ea, sx, dotProduct_mulVec]] at k
    --> k : |a (L + 1) - a L - a L * w ⬝ᵥ r| ≤ δ * (8 * δ * a L)
    have c0 := mul_nonneg δ0 p.le; have c1 := mul_le_mul_of_nonneg_left δ1 c0; have c2 := mul_le_mul_of_nonneg_left δ1 p.le
    --> c0 : 0 ≤ δ * a L;  c1 : δ * a L * δ ≤ δ * a L * (1 / 1000);  c2 : a L * δ ≤ a L * (1 / 1000)
    have d : |a L - a (L + 1)| ≤ 1.01 * δ * a L := by
      rw [abs_le]; /-> ⊢ -(1.01 * δ * a L) ≤ a L - a (L + 1) ∧ a L - a (L + 1) ≤ 1.01 * δ * a L -/ constructor <;> linarith [abs_le.1 k, abs_le.1 (norm_mul_le_of_le (α := ℝ) (abs_of_pos p).le hs)]
    have nx : nrm (x L) ≤ 2 * a L := by grw [← sub_add_cancel (x L) (a L • v), nrm_add, sm (abs_of_pos p).le hv]; /-> ⊢ nrm (x L - a L • v) + a L * (5 / 4) ≤ 2 * a L -/ linarith
    have ⟨d0, d1⟩ := abs_le.1 d
    --> d0 : -(1.01 * δ * a L) ≤ a L - a (L + 1);  d1 : a L - a (L + 1) ≤ 1.01 * δ * a L
    refine ⟨⟨by linarith, ?_, ?_⟩, k, ?_⟩
    --> ⊢ nrm (x (L + 1) - a (L + 1) • v) ≤ 8 * δ * a (L + 1)
    · have op (y : X → ℝ) : nrm (B *ᵥ y) ≤ 1 / 2 * nrm y := vecMul_transpose B y ▸
        (Sch.op_iff.1 ((Sch.hs_iff.2 (by rwa [frob, nrm_le, Fintype.sum_prod_type] at hB)).mono (Nat.zero_le _) le_rfl)).transpose.2 y
      rw [show x (L + 1) - a (L + 1) • v = a L • r + B *ᵥ (x L - a L • v) + a L • (1 - w ⬝ᵥ v) • v + (a L - a (L + 1)) • v by
        simp only [sx, er, eB, mulVec_sub, sub_mulVec, mulVec_smul, vecMulVec_mulVec, ← ea, op_smul_eq_smul]; /-> ⊢ T *ᵥ x L - a (L + 1) • v = a L • (T *ᵥ v - v) + (T *ᵥ x L - a L • v - a L • (T *ᵥ v - (w ⬝ᵥ v) • v)) + a L • (1 - w ⬝ᵥ v) • v + (a L - a (L + 1)) • v -/ module]
      --> ⊢ nrm (a L • r + B *ᵥ (x L - a L • v) + a L • (1 - w ⬝ᵥ v) • v + (a L - a (L + 1)) • v) ≤ 8 * δ * a (L + 1)
      grw [nrm_add, nrm_add, nrm_add, sm d hv, sm (abs_of_pos p).le hr, sm (abs_of_pos p).le (sm hn hv), op]
      --> ⊢ a L * δ + 1 / 2 * nrm (x L - a L • v) + a L * (δ * (5 / 4)) + 1.01 * δ * a L * (5 / 4) ≤ 8 * δ * a (L + 1)
      linarith [mul_le_mul_of_nonneg_left d1 δ0]
    --> ⊢ ‖T ^ (L + 1) * B‖ ≤ a (L + 1)
    · have (x y : X → ℝ) : ‖vecMulVec x y‖ = nrm (nrm x • y) := by
        rw [frob, nrm_smul, abs_of_nonneg (nrm_nonneg _), nrm, nrm, nrm, ← sqrt_mul (by positivity), Finset.sum_mul_sum, Fintype.sum_prod_type]
        --> ⊢ √(∑ x_1, ∑ y_1, vecMulVec x y (x_1, y_1).1 (x_1, y_1).2 ^ 2) = √(∑ i, ∑ j, x i ^ 2 * y j ^ 2)
        simp only [vecMulVec_apply, mul_pow]
      grw [sT, add_mul, vecMulVec_mul, norm_add_le, norm_mul_le_of_le n hB, this, sm ((abs_of_nonneg (nrm_nonneg _)).trans_le nx) wB]
      --> ⊢ 2 * a L * (1 / 100) + a L * (1 / 2) ≤ a (L + 1)
      linarith
    --> ⊢ |(T ^ (L + 2)).trace - a L| ≤ 0.6 * a L
    · rw [sT, sT, add_mul, vecMulVec_mul, trace_add, trace_add, trace_vecMulVec, trace_vecMulVec, dotProduct_comm, ← ea, abs_le]
      --> ⊢ -(0.6 * a L) ≤ a (L + 1) + (x L ⬝ᵥ w ᵥ* B + (T ^ L * B * B).trace) - a L ∧ a (L + 1) + (x L ⬝ᵥ w ᵥ* B + (T ^ L * B * B).trace) - a L ≤ 0.6 * a L
      constructor <;> linarith [abs_le.1 (dot_le_of_le nx wB), abs_le.1 ((abs_trace_le _ _).trans (mul_le_mul n hB (norm_nonneg _) p.le))]
  have all L : P L := by
    refine L.rec ?_ fun L h => (step L h).1
    --> ⊢ P Nat.zero
    simp only [P, ea, ex, Nat.zero_eq, pow_zero, one_mulVec, one_mul]
    --> ⊢ 0 < w ⬝ᵥ v ∧ nrm (v - (w ⬝ᵥ v) • v) ≤ 8 * δ * w ⬝ᵥ v ∧ ‖B‖ ≤ w ⬝ᵥ v
    have ⟨_, h⟩ := abs_le.1 hn
    --> left✝ : -δ ≤ 1 - w ⬝ᵥ v;  h : 1 - w ⬝ᵥ v ≤ δ
    have := sm hn hv
    --> this : nrm ((1 - w ⬝ᵥ v) • v) ≤ δ * (5 / 4)
    rw [sub_smul, one_smul] at this
    --> this : nrm (v - (w ⬝ᵥ v) • v) ≤ δ * (5 / 4)
    and_intros <;> linarith [mul_le_mul_of_nonneg_left (h.trans δ1) δ0]
  exact rate_of_steps hs δ1 (all · |>.1) (fun L => (step L (all L)).2.1) fun L => (step L (all L)).2.2

end Kag

end

section -- K.Value



/-! The free energy, from a tower of sheets, the polymer tables, and two rings. -/
namespace Kag
open Real Filter

theorem limsup_near {f : ℕ → ℝ} {c ε : ℝ} (h : ∀ δ > 0, ∀ᶠ n in atTop, |f n - c| ≤ ε + δ) : |limsup f atTop - c| ≤ ε := le_of_forall_pos_le_add fun δ d => by
  --> ⊢ |limsup f atTop - c| ≤ ε + δ
  obtain ⟨a, b⟩ := eventually_and.1 ((h δ d).mono fun _ => abs_sub_le_iff.1)
  --> a : ∀ᶠ (x : ℕ) in atTop, f x - c ≤ ε + δ;  b : ∀ᶠ (x : ℕ) in atTop, c - f x ≤ ε + δ
  replace b := b.mono fun _ => sub_le_comm.1
  --> b : ∀ᶠ (x : ℕ) in atTop, c - (ε + δ) ≤ f x
  simp only [sub_le_iff_le_add] at a
  --> a : ∀ᶠ (x : ℕ) in atTop, f x ≤ ε + δ + c
  rw [abs_sub_le_iff, sub_le_iff_le_add, sub_le_comm]
  --> ⊢ limsup f atTop ≤ ε + δ + c ∧ c - (ε + δ) ≤ limsup f atTop
  exact ⟨limsup_le_of_le (isCoboundedUnder_le_of_eventually_le _ b) a, le_limsup_of_frequently_le b.frequently ⟨_, a⟩⟩

theorem value_near {U : Type} [Fintype U] [DecidableEq U] [Leg U] {S : ℕ → Sheet U} {n : ℕ} {g : Gates U} {T : Tables} {w q B μ c₀ c₁ ε₀ ε₁ : ℝ} {f₀ f₁ : ℕ → ℝ}
    (t : Tower S n) (ok : g.OK T w q) (c : T.Closes) (d : T.Defect B) (r₀ : Rate f₀ c₀ ε₀) (r₁ : Rate f₁ c₁ ε₁)
    (h : ∀ L [Fact (1 < L)], g.Grows L ∧ g.strip L 0 g.Θ g.A = f₀ L ∧ g.strip L 0 g.Θ g.Θ = f₁ L ∧
      Z (fun _ : Brick L => g.G) = μ ^ L ^ 2 * Z fun _ : Brick L => brick (S (n + 2)).V fun a b => ((S (n + 2)).K a b).re) :
    |value - (2 ^ n * (2 * log (cosh (9 / 16 / 2 ^ n)) + log (cosh (63 / 80 / 2 ^ n))) + log 8 - log μ + c₁ - c₀)| ≤ 4 / 2 ^ n + w * B + ε₀ + ε₁ := by
  refine limsup_near fun δ δ0 => ?_
  --> δ : ℝ;  δ0 : δ > 0
  --> ⊢ ∀ᶠ (n_1 : ℕ) in atTop, |log (Problem.partition (n_1 + 1)) / (↑n_1 + 1) ^ 2 - …| ≤ 4 / 2 ^ n + w * B + ε₀ + ε₁ + δ
  have p : 0 < δ / 3 := by positivity
  filter_upwards [(tendsto_add_atTop_nat 1).eventually ((eventually_ge_atTop 52).and <| (r₀ _ p).and <| (r₁ _ p).and <|
    ((tendsto_pow_atTop_atTop_of_one_lt ok.q1).eventually_ge_atTop (Fintype.card (U × U))).and (large_mul (100 + |52 * c₀ - 51 * c₁| - 51 * (w * B + ε₁ + δ / 3) - 52 * (ε₀ + δ / 3)) p))] with k
  --> k : ℕ
  --> ⊢ 52 ≤ k + 1 ∧ (f₀ (k + 1) ≠ 0 ∧ |log (f₀ (k + 1)) - ↑(k + 1) * c₀| ≤ ↑(k + 1) * (ε₀ + δ / 3)) ∧ (f₁ (k + 1) ≠ 0 ∧ |log (f₁ (k + 1)) - ↑(k + 1) * c₁| ≤ ↑(k + 1) * (ε₁ + δ / 3)) ∧ ↑(Fintype.card (U × U)) ≤ q ^ (k + 1) ∧ 100 + |52 * c₀ - 51 * c₁| - 51 * (w * B + ε₁ + δ / 3) - 52 * (ε₀ + δ / 3) ≤ ↑(k + 1) * (δ / 3) → |log (Problem.partition (k + 1)) / (↑k + 1) ^ 2 - …| ≤ 4 / 2 ^ n + w * B + ε₀ + ε₁ + δ
  rw [← Nat.cast_succ, Nat.succ_eq_add_one]
  --> ⊢ … → |log (Problem.partition (k + 1)) / ↑(k + 1) ^ 2 - …| ≤ 4 / 2 ^ n + w * B + ε₀ + ε₁ + δ
  generalize_proofs pf
  --> pf : Nat.AtLeastTwo 3;  pf✝¹⁰ : Nat.AtLeastTwo 100;  pf✝⁹ : Nat.AtLeastTwo 52
  --> pf✝⁸ : Nat.AtLeastTwo 51;  pf✝⁷ : NeZero (k + 1);  pf✝⁶ : Nat.AtLeastTwo 2;  pf✝⁵ : Nat.AtLeastTwo 9
  --> pf✝⁴ : Nat.AtLeastTwo 16;  pf✝³ : Nat.AtLeastTwo 63;  pf✝² : Nat.AtLeastTwo 80
  --> pf✝¹ : Nat.AtLeastTwo 8;  pf✝ : Nat.AtLeastTwo 4
  generalize k + 1 = L at *
  --> L : ℕ;  pf✝ : NeZero L
  --> ⊢ 52 ≤ L ∧ (f₀ L ≠ 0 ∧ |log (f₀ L) - ↑L * c₀| ≤ ↑L * (ε₀ + δ / 3)) ∧ (f₁ L ≠ 0 ∧ |log (f₁ L) - ↑L * c₁| ≤ ↑L * (ε₁ + δ / 3)) ∧ ↑(Fintype.card (U × U)) ≤ q ^ L ∧ … ≤ ↑L * (δ / 3) → |log (Problem.partition L) / ↑L ^ 2 - …| ≤ 4 / 2 ^ n + w * B + ε₀ + ε₁ + δ
  rintro ⟨l, ⟨-, a⟩, ⟨-, b⟩, hq, big⟩
  --> l : 52 ≤ L;  a : |log (f₀ L) - ↑L * c₀| ≤ ↑L * (ε₀ + δ / 3)
  --> b : |log (f₁ L) - ↑L * c₁| ≤ ↑L * (ε₁ + δ / 3);  hq : ↑(Fintype.card (U × U)) ≤ q ^ L
  --> big : 100 + |52 * c₀ - 51 * c₁| - 51 * (w * B + ε₁ + δ / 3) - 52 * (ε₀ + δ / 3) ≤ ↑L * (δ / 3)
  have : Fact (1 < L) := ⟨by omega⟩
  obtain ⟨gr, e₀, e₁, z⟩ := h L
  --> gr : g.Grows L;  e₀ : g.strip L 0 g.Θ g.A = f₀ L;  e₁ : g.strip L 0 g.Θ g.Θ = f₁ L
  --> z : (Z fun x => g.G) = μ ^ L ^ 2 * Z fun x => brick (S (n + 2)).V fun a b => ((S (n + 2)).K a b).re
  obtain ⟨ne, x⟩ := ok.torus c d gr (by omega) hq
  --> ne : (Z fun x => g.G) ≠ 0
  --> x : |log (Z fun x => g.G) - log (g.strip L 0 g.Θ g.A) - (↑L - 51) * (log (g.strip L 0 g.Θ g.Θ) - log (g.strip L 0 g.Θ g.A))| ≤ (↑L - 51) * (↑L * (w * B)) + 100 * ↑L
  rw [z] at ne
  --> ne : (μ ^ L ^ 2 * Z fun x => brick (S (n + 2)).V fun a b => ((S (n + 2)).K a b).re) ≠ 0
  rw [z, e₀, e₁, log_mul (left_ne_zero_of_mul ne) (right_ne_zero_of_mul ne), log_pow, Nat.cast_pow] at x
  --> x : |↑L ^ 2 * log μ + log (Z fun x => brick (S (n + 2)).V fun a b => ((S (n + 2)).K a b).re) - log (f₀ L) - (↑L - 51) * (log (f₁ L) - log (f₀ L))| ≤ …
  have y := t.partition rfl (right_ne_zero_of_mul ne)
  --> y : |↑L ^ 2 * (2 ^ n * (2 * log (cosh (9 / 16 / 2 ^ n)) + log (cosh (63 / 80 / 2 ^ n))) + log 8) + log (Z fun x => brick (S (n + 2)).V fun a b => ((S (n + 2)).K a b).re) - log (Problem.partition L)| ≤ ↑L ^ 2 * (4 / 2 ^ n)
  have l : (52 : ℝ) ≤ L := mod_cast l
  rw [div_sub' (by positivity), abs_div, abs_sq, div_le_iff₀ (by positivity)]
  --> ⊢ |log (Problem.partition L) - ↑L ^ 2 * …| ≤ (4 / 2 ^ n + w * B + ε₀ + ε₁ + δ) * ↑L ^ 2
  have m := abs_le.1 (le_refl |52 * c₀ - 51 * c₁|)
  --> m : -|52 * c₀ - 51 * c₁| ≤ 52 * c₀ - 51 * c₁ ∧ 52 * c₀ - 51 * c₁ ≤ |52 * c₀ - 51 * c₁|
  have a := abs_le.1 (norm_mul_le_of_le (α := ℝ) (abs_of_nonneg (sub_nonneg.2 l)).le a)
  --> a : -((↑L - 52) * (↑L * (ε₀ + δ / 3))) ≤ (↑L - 52) * (log (f₀ L) - ↑L * c₀) ∧ (↑L - 52) * (log (f₀ L) - ↑L * c₀) ≤ (↑L - 52) * (↑L * (ε₀ + δ / 3))
  have b := abs_le.1 (norm_mul_le_of_le (α := ℝ) (abs_of_nonneg (by linarith : (0 : ℝ) ≤ L - 51)).le b)
  --> b : -((↑L - 51) * (↑L * (ε₁ + δ / 3))) ≤ (↑L - 51) * (log (f₁ L) - ↑L * c₁) ∧ (↑L - 51) * (log (f₁ L) - ↑L * c₁) ≤ (↑L - 51) * (↑L * (ε₁ + δ / 3))
  have m₁ := mul_le_mul_of_nonneg_left (add_le_add big m.1) L.cast_nonneg
  --> m₁ : ↑L * (100 + |52 * c₀ - 51 * c₁| - 51 * (w * B + ε₁ + δ / 3) - 52 * (ε₀ + δ / 3) + -|52 * c₀ - 51 * c₁|) ≤ ↑L * (↑L * (δ / 3) + (52 * c₀ - 51 * c₁))
  have m₂ := mul_le_mul_of_nonneg_left (add_le_add big m.2) L.cast_nonneg
  --> m₂ : ↑L * (100 + |52 * c₀ - 51 * c₁| - 51 * (w * B + ε₁ + δ / 3) - 52 * (ε₀ + δ / 3) + (52 * c₀ - 51 * c₁)) ≤ ↑L * (↑L * (δ / 3) + |52 * c₀ - 51 * c₁|)
  rw [abs_le] at x y ⊢
  --> x : -((↑L - 51) * (↑L * (w * B)) + 100 * ↑L) ≤ … ∧ ↑L ^ 2 * log μ + log (Z fun x => brick (S (n + 2)).V fun a b => ((S (n + 2)).K a b).re) - log (f₀ L) - (↑L - 51) * (log (f₁ L) - log (f₀ L)) ≤ …
  --> y : -(↑L ^ 2 * (4 / 2 ^ n)) ≤ … ∧ ↑L ^ 2 * (2 ^ n * (2 * log (cosh (9 / 16 / 2 ^ n)) + log (cosh (63 / 80 / 2 ^ n))) + log 8) + log (Z fun x => brick (S (n + 2)).V fun a b => ((S (n + 2)).K a b).re) - log (Problem.partition L) ≤ ↑L ^ 2 * (4 / 2 ^ n)
  --> ⊢ -((4 / 2 ^ n + w * B + ε₀ + ε₁ + δ) * ↑L ^ 2) ≤ … ∧ log (Problem.partition L) - ↑L ^ 2 * (2 ^ n * (2 * log (cosh (9 / 16 / 2 ^ n)) + log (cosh (63 / 80 / 2 ^ n))) + log 8 - log μ + c₁ - c₀) ≤ …
  constructor <;> linarith

end Kag

end

section -- K.Model


/-! The equations and bounds of the last frame, as statements about explicit sums. -/
namespace Kag
open Finset Function Numerics Matrix
noncomputable section
variable [Checked] {a b c d f i k m n p q t R : ℕ}

def ev (t : ℕ) (l : List St) : ℝ := den all_facts.choose (nfr - 1) t (l.getD · default)
def nibbles : ℕ → ℕ → List ℕ | 0, _ => [] | n + 1, m => m / 16 % 16 :: nibbles n (m / 16)
def sums (T : Ten St) : List ℕ → Ten St | [], σ => T σ | v :: s, σ => ∑ x, sums T s (update σ v x)

theorem ev_map (h : Arity t n) (σ : ℕ → St) : den all_facts.choose (nfr - 1) t σ = ev t ((List.range n).map σ) := den_dep _ _ _ (by simp +contextual [h.labs])
theorem nibbles_eq : nibbles n m = (List.range n).map fun i => hex m (i + 1) := by
  induction n generalizing m <;> simp [nibbles, List.range_succ_eq_map, hex, p2, pow_mul, Nat.div_div_eq_div_mul, pow_succ' 16, *]
theorem sums_eq {T σ} {s : List ℕ} {S} (h : s.Nodup) (e : ∀ v, v ∈ S ↔ v ∈ s) : ∑ i, T (ov S (vals S i) σ) = sums T s σ := by
  have k {X : Type} [Fintype X] {S} {f : X → _} (e : Enum S f) σ : ∑ i, T (ov S (vals S i) σ) = ∑ i, T (ov S (f i) σ) :=
    have ⟨p, h⟩ := (enum S).equiv e
    Fintype.sum_equiv p _ _ fun i => congrArg T (funext fun v => ite_congr rfl (h i v · |>.symm) fun _ => rfl)
  induction s generalizing S σ with
  --> h : [].Nodup;  e : ∀ (v : ℕ), v ∈ S ↔ v ∈ []  ⊢ ∑ i, T (ov S (vals S i) σ) = sums T [] σ
  | nil => rw [k (Enum.empty (σ := σ) |>.of (by simp [e])), Fintype.sum_unique]; /-> ⊢ T (ov S σ σ) = sums T [] σ -/ exact congrArg T (funext (by simp [ov, e]))
  | cons v s ih =>
    --> v : ℕ
    --> ih : ∀ {σ : ℕ → St} {S : Finset ℕ}, s.Nodup → (∀ (v : ℕ), v ∈ S ↔ v ∈ s) → ∑ i, T (ov S (vals S i) σ) = sums T s σ
    --> h : (v :: s).Nodup;  e : ∀ (v_1 : ℕ), v_1 ∈ S ↔ v_1 ∈ v :: s
    --> ⊢ ∑ i, T (ov S (vals S i) σ) = sums T (v :: s) σ
    rw [List.nodup_cons] at h
    --> h : v ∉ s ∧ s.Nodup
    rw [k ((Enum.single v).prod (enum s.toFinset) (by simp +contextual [e, h])), Fintype.sum_prod_type, sums]
    --> ⊢ ∑ x, ∑ y, T (ov S (ov {v} (fun x_1 => (x, y).1) (vals s.toFinset (x, y).2)) σ) = ∑ x, sums T s (update σ v x)
    simp only [← ih h.2 fun _ => List.mem_toFinset]
    --> ⊢ ∑ x, ∑ x_1, T (ov S (ov {v} (fun x_2 => x) (vals s.toFinset x_1)) σ) = ∑ x, ∑ i, T (ov s.toFinset (vals s.toFinset i) (update σ v x))
    congr! 3
    --> x✝¹ : St;  a✝¹ : x✝¹ ∈ univ;  x✝ : ↥s.toFinset → St;  a✝ : x✝ ∈ univ
    --> ⊢ ov S (ov {v} (fun x => x✝¹) (vals s.toFinset x✝)) σ = ov s.toFinset (vals s.toFinset x✝) (update σ v x✝¹)
    ext w
    --> w : ℕ
    --> ⊢ ov S (ov {v} (fun x => x✝¹) (vals s.toFinset x✝)) σ w = ov s.toFinset (vals s.toFinset x✝) (update σ v x✝¹) w
    by_cases z : w = v <;> simp [ov, e, z, h]

theorem _root_.Numerics.Con.ev (h : Con i c a p b q) (l : List St) : ev c l = sums (fun σ => ev a ((nibbles (p % 16) p).map σ) * ev b ((nibbles (q % 16) q).map σ))
    ((nibbles (p % 16) p).filter (· ∈ nibbles (q % 16) q)) (l.getD · default) := by
  obtain ⟨_, gv, -⟩ := all_facts.choose_spec
  --> w✝ : ℕ → ℕ → ℝ;  gv : Given ⋯.choose (nfr - 1) nf w✝
  rw [Kag.ev, (gv.iseq h.eq).2, den_mul h.op (con i 2), h.x.den, h.y.den, h.x.set, h.y.set, tmul]
  --> ⊢ ∑ i, (perm (fun i => hex p (i + 1)) (den ⋯.choose (nfr - 1) a) * perm (fun i => hex q (i + 1)) (den ⋯.choose (nfr - 1) b)) (ov (image (fun i => hex p (i + 1)) (range (p % 16)) ∩ image (fun i => hex q (i + 1)) (range (q % 16))) (vals (image (fun i => hex p (i + 1)) (range (p % 16)) ∩ image (fun i => hex q (i + 1)) (range (q % 16))) i) fun x => l.getD x default) = …
  simp only [nibbles_eq, List.map_map, ← ev_map h.x.arity, ← ev_map h.y.arity]
  --> ⊢ … = sums (fun σ => den ⋯.choose (nfr - 1) a (σ ∘ fun i => hex p (i + 1)) * den ⋯.choose (nfr - 1) b (σ ∘ fun i => hex q (i + 1))) (List.filter (fun x => decide (x ∈ List.map (fun i => hex q (i + 1)) (List.range (q % 16)))) (List.map (fun i => hex p (i + 1)) (List.range (p % 16)))) fun x => l.getD x default
  refine sums_eq (.filter _ (List.nodup_range.map_on fun x a y b e => (pe (con i 3)).injective ?_)) (by simp)
  --> h : Numerics.Con i c a✝ p b✝ q;  x : ℕ;  a : x ∈ List.range (p % 16);  y : ℕ
  --> b : y ∈ List.range (p % 16);  e : hex p (x + 1) = hex p (y + 1)
  --> ⊢ (pe (con i 3)) x = (pe (con i 3)) y
  rwa [← h.x.labs x (List.mem_range.1 a), ← h.x.labs y (List.mem_range.1 b)] at e
theorem _root_.Numerics.Lin.add (h : Lin 1 c a b) (l : List St) : ev c l = ev a l + ev b l := by rw [ev, den_eq h.op, denote, h.x, h.y, Pi.add_apply, ev, ev]
theorem _root_.Numerics.Lin.sub (h : Lin 2 c a b) (l : List St) : ev c l = ev a l - ev b l := by rw [ev, den_eq h.op, denote, h.x, h.y, Pi.sub_apply, ev, ev]
theorem _root_.Numerics.IsScalar.ev (h : IsScalar t) (l : List St) : ev t l = sval t := h.eq
theorem ev_const (x y z : St) : ev t_Q [x, y, z] = cubic 0 (onQ x) (onQ y) (onQ z) ∧ ev t_U [x, y, z] = cubic 1 (onQ x) (onQ y) (onQ z) :=
  ⟨facts.consts.Q.eq two_pos, facts.consts.U.eq one_lt_two⟩

instance : Leg St where
  vac := default
  cls x := if x.shell = 0 then 0 else if x.shell < 3 then 1 else 2
  cls_zero x := by
    --> ⊢ (if x.shell = 0 then 0 else if x.shell < 3 then 1 else 2) = 0 ↔ x = default
    refine Iff.trans (b := x.shell = 0) (by split_ifs <;> simp [*]) ⟨fun h => St.inj.1 (?_ : _ = Ix.base 0 0 0 0), (· ▸ rfl)⟩
    --> h : x.shell = 0  ⊢ x.ix = Ix.base 0 0 0 0
    have m := x.mem
    --> m : x.ix ∈ under nsh
    unfold St.shell at h
    --> h : x.ix.shell = 0
    generalize x.ix = y at *
    --> y : Ix;  h : y.shell = 0;  m : y ∈ under nsh  ⊢ y = Ix.base 0 0 0 0
    cases y <;> cases h <;> simp [base_mem, pair_mem, facts.shells.zero] at m
    --> m : 0 < nsh ∧ j✝ = 0 ∧ m✝ < smu 0 j✝ ∧ z✝ ≤ 2 * j✝  ⊢ Ix.base 0 j✝ m✝ z✝ = Ix.base 0 0 0 0
    obtain ⟨-, rfl, m⟩ := m
    --> m : m✝ < smu 0 0 ∧ z✝ ≤ 2 * 0  ⊢ Ix.base 0 0 m✝ z✝ = Ix.base 0 0 0 0
    simpa [facts.shells.zero] using m
theorem tier_cls (x : St) : tier cgr x = cls x := by
  have c := facts.consts.classes
  --> c : gn cgr = 3 ∧ glo cgr 0 = 0 ∧ ghi cgr 0 = 1 ∧ glo cgr 1 = 1 ∧ ghi cgr 1 = 3 ∧ glo cgr 2 = 3 ∧ ghi cgr 2 = nsh
  have ⟨a, b⟩ := tier_spec (g := cgr) (x := x) (by have := x.lt; simp only [Gr, c, Nat.exists_lt_succ_right]; /-> this : x.shell < nsh  ⊢ (((∃ m < 0, glo cgr m ≤ x.shell ∧ x.shell < ghi cgr m) ∨ 0 ≤ x.shell ∧ x.shell < 1) ∨ 1 ≤ x.shell ∧ x.shell < 3) ∨ 3 ≤ x.shell ∧ x.shell < nsh -/ omega)
  --> a : tier cgr x < gn cgr;  b : glo cgr (tier cgr x) ≤ x.shell ∧ x.shell < ghi cgr (tier cgr x)
  rw [c.1] at a
  --> a : tier cgr x < 3
  interval_cases tier cgr x <;> simp only [cls] <;> split_ifs <;> omega
theorem ev_vec (x : St) : ev t_e0 [x] = (if x = vac then 1 else 0) ∧ ev t_e1 [x] = onQ x 0 :=
  ⟨facts.consts.e0.eq _ rfl facts.shells.zero.2.2, facts.consts.e1.eq _ rfl facts.shells.one.2.1⟩

def gate (t : ℕ) : Gate St := fun s => ev t [s 0, s 1, s 2, s 3]
def enc (π : Pat) : ℕ := finFunctionFinEquiv π
theorem enc_lt (π : Pat) : enc π < 81 := Fin.is_lt _
theorem dg_enc (π : Pat) (p : Fin 4) : dg (enc π) p = π p := congrArg (Fin.val <| · p) (finFunctionFinEquiv.symm_apply_apply π)

theorem Nm.nrm {X : Type} [Fintype X] {L R T c} {f : X → ℕ → St} (h : Nm 12 L R T c) (e : Enum L f) : nrm (T ∘ f) ≤ c :=
  have ⟨p, k⟩ := e.equiv (enum L)
  nrm_le.2 (((Nm.hs_iff h.dep).1 h).imp_right (Fintype.sum_equiv p _ _ fun i => congrArg (· ^ 2) (h.dep (k i)).symm).trans_le)

theorem _root_.Numerics.Claimed.get (h : Claimed f t n R k m) : Bounded all_facts.choose (nfr - 1) f t R k (given f) :=
  have ⟨_, gv, e⟩ := all_facts.choose_spec
  e h.rule ▸ gv.uses h.prem
theorem _root_.Numerics.Claimed.nrm {X : Type} [Fintype X] (h : Claimed f t n R 12 0) (l : X → List St) (x : (ℕ → St) → X)
    (e : ∀ σ j, (∀ v < n, (l j).getD v default = σ v) ↔ j = x σ := by simp only [Nat.forall_lt_succ_left]; simp [Prod.ext_iff, and_assoc]) : nrm (fun i => ev t (l i)) ≤ given f 0 :=
  (h.get.plain h.len).nrm (f := fun i v => (l i).getD v default) fun σ => ⟨x σ, by simpa only [h.arity.labs, mem_range] using e σ⟩

theorem _root_.Numerics.Claimed.piece (h : Claimed f t 4 R k 4) (π : Pat) : Nm k (range 4) (bitSet R) (fun σ => only π (gate t) (σ ·)) (given f (enc π)) := by
  have s n (l : n ≤ 4) : fsz f n = p3 n := (prod_eq_pow_card fun i m => by rw [(h.cells i ((mem_range.1 m).trans_le l)).2, facts.consts.classes.1]).trans (congrArg _ (card_range n))
  rw [← h.arity.labs]
  --> ⊢ Nm k (labs t) (bitSet R) (fun σ => only π (gate t) fun x => σ ↑x) (given f (enc π))
  refine (h.get.2 _ (by rw [vol_shape, h.len, s _ le_rfl]; exact enc_lt π)).congr (funext fun σ => ?_)
  --> σ : ℕ → St
  --> ⊢ (only π (gate t) fun x => σ ↑x) = mask (Block (shape f) (enc π)) (den ⋯.choose (nfr - 1) t) σ
  classical refine if_congr ?_ (ev_map h.arity σ).symm rfl
  --> ⊢ (cls ∘ fun x => σ ↑x) = π ↔ Block (shape f) (enc π) σ
  rw [block_shape, h.len, Nat.forall_lt_iff_fin, funext_iff]
  --> ⊢ (∀ (x : Fin 4), (cls ∘ fun x => σ ↑x) x = π x) ↔ ∀ (k : Fin 4), tier (fgr f ↑k) (σ (flab f ↑k)) = fdig f (enc π) ↑k
  refine forall_congr' fun i => ?_
  --> i : Fin 4  ⊢ (cls ∘ fun x => σ ↑x) i = π i ↔ tier (fgr f ↑i) (σ (flab f ↑i)) = fdig f (enc π) ↑i
  rw [fdig, (h.cells i i.2).1, (h.cells i i.2).2, s i i.2.le, facts.consts.classes.1, ← dg, dg_enc, tier_cls, Fin.val_inj]; /-> ⊢ (cls ∘ fun x => σ ↑x) i = π i ↔ cls (σ ↑i) = π i -/ rfl
theorem _root_.Numerics.Claimed.hs (h : Claimed f t 4 R 12 4) (π : Pat) : Kag.nrm (only π (gate t)) ≤ given f (enc π) := by
  simpa [comp_def] using (h.piece π).nrm (f := fun (s : Fin 4 → St) v => s (.ofNat 4 v)) fun σ => ⟨(σ ·), by simp [Nat.forall_lt_iff_fin, funext_iff]⟩
theorem _root_.Numerics.Claimed.op (h : Claimed f t 4 3 0 4) (π : Pat) : OpLe (gm (only π (gate t))) (given f (enc π)) := by
  have e : range 4 ∩ bitSet 3 = {0, 1} ∧ range 4 \ bitSet 3 = {2, 3} ∧ bitSet 3 = {0, 1} := by unfold bitSet; /-> ⊢ range 4 ∩ {v ∈ range 48 | bit 3 v = 1} = {0, 1} ∧ range 4 \ {v ∈ range 48 | bit 3 v = 1} = {2, 3} ∧ {v ∈ range 48 | bit 3 v = 1} = {0, 1} -/ decide
  let f (x : St × St) (v : ℕ) := if v % 2 = 0 then x.1 else x.2
  --> ⊢ OpLe (gm (only π (gate t))) (given f✝ (enc π))
  refine Sch.op_iff.1 (((h.piece π).get (f := f) (g := f) (fun σ => ⟨(σ 0, σ 1), by simp [e.1, f]⟩) fun σ => ⟨(σ 2, σ 3), by simp [e.2.1, f]⟩).congr fun a b => congrArg (only π _) ?_)
  --> a b : St × St  ⊢ ![a.1, a.2, b.1, b.2] = fun x => ov (bitSet 3) (f a) (f b) ↑x
  simp [funext_iff, Fin.forall_fin_succ, ov, e.2.2, f]

attribute [irreducible] ev
macro "unfold_terms" "[" h:Lean.Parser.Tactic.simpLemma,* "]" : tactic =>
  `(tactic| simp [-List.getD_eq_getElem?_getD, List.getD_cons_zero, List.getD_cons_succ, sums, nibbles, List.filter_cons, gate, gm, Matrix.mul_apply, Fintype.sum_prod_type, $h,*])

theorem onQ_qt (i j : Fin 4) : onQ (qt i) j = if i = j then 1 else 0 := (onQ_eq ..).trans (if_congr (by simp only [qt, St.ix]; revert i j; decide) rfl rfl)
theorem onQ_cases (x : St) : (∃ i, x = qt i) ∨ onQ x = 0 := (em _).imp_right fun h => funext fun i => if_neg fun e => h ⟨i, e⟩
theorem sum_onQ (f : St → ℝ) (i : Fin 4) : ∑ x, f x * onQ x i = f (qt i) := by simp [onQ]
theorem sum_qt (f : St → ℝ) (h : ∀ x, onQ x = 0 → f x = 0) : ∑ x, f x = ∑ i, f (qt i) := by
  simp only [← sum_onQ f]
  --> ⊢ ∑ x, f x = ∑ x, ∑ x_1, f x_1 * onQ x_1 x
  refine (sum_congr rfl fun x _ => ?_).trans sum_comm
  --> x : St;  x✝ : x ∈ univ  ⊢ f x = ∑ y, f x * onQ x y
  obtain ⟨i, e⟩ | e := onQ_cases x
  --> i : Fin 4;  e : x = qt i
  exacts [by simp [e, onQ_qt], by simp [h x e]]

def sheet (V K : ℕ) : Sheet St := ⟨(ev V [·, ·, ·]), fun a b => (Quaternion.equivTuple ℝ).symm fun i => ev K [a, b, qt i]⟩
theorem sheet_parts (x y : St) : ((sheet a b).K x y).re = ev b [x, y, qt 0] ∧ ((sheet a b).K x y).imI = ev b [x, y, qt 1] ∧
    ((sheet a b).K x y).imJ = ev b [x, y, qt 2] ∧ ((sheet a b).K x y).imK = ev b [x, y, qt 3] := ⟨rfl, rfl, rfl, rfl⟩

theorem leaf_refines : (Sheet.leaf ya yb).Refines (sheet t_U t_Ka) ∧ (Sheet.leaf ya 0).Refines (sheet t_U t_Kb) := by
  have m := facts.main
  --> m : Main 0
  have c := facts.consts
  --> c : Consts 0
  let P D y := ∀ i x, ev D [qt i, x] = (if i = 0 then 1 else amplitude y) * onQ x i
  have d {n D R t y} (a : Con n R t_R 258 t 0) (b : Lin 1 D t_ee R) (s : IsScalar t) (e : sval t = amp y) : P D y := fun i x => by
    --> n D R t : ℕ;  y : ℝ;  a : Numerics.Con n R t_R 258 t 0;  b : Lin 1 D t_ee R;  s : IsScalar t
    --> e : sval t = amp y;  i : Fin 4;  x : St
    --> ⊢ ev D [qt i, x] = (if i = 0 then 1 else amplitude y) * onQ x i
    unfold_terms [b.add, a.ev, m.R.sub, m.I.ev, m.ee.ev, s.ev, e, ev_vec, ev_const, sum_onQ, amp, amplitude, Real.tanh_eq]
    --> ⊢ onQ (qt i) 0 * onQ x 0 + (cubic 1 (onQ (qt i)) (onQ x) (onQ (qt 0)) - onQ (qt i) 0 * onQ x 0) * (√((Real.exp y - Real.exp (-y)) / (Real.exp y + Real.exp (-y))) / √3) = if i = 0 then onQ x i else √((Real.exp y - Real.exp (-y)) / (Real.exp y + Real.exp (-y))) / √3 * onQ x i
    fin_cases i <;> simp [cubic, onQ_qt, mul_comm]
  have k {n K D y} (a : Con n K t_QD 8963 D 786) (b : P D y) : (Sheet.leaf ya y).Refines (sheet t_U K) := by
    refine ⟨fun i x => onQ x i, fun _ _ _ => by simp [sheet, Sheet.leaf, vertex, Fin.sum_univ_four, ev_const, cubic]; ring, fun i j => ?_⟩
    --> i j : Fin 4
    --> ⊢ (Sheet.leaf ya y).K i j = ∑ A, (fun i x => onQ x i) i A • ∑ B, (fun i x => onQ x i) j B • (sheet t_U K).K A B
    have e x : ev K [qt i, qt j, x] = ev t_Q [qt i, qt j, x] * (if i = 0 then 1 else amplitude ya) * if j = 0 then 1 else amplitude y := by
      unfold_terms [a.ev, m.QD.ev, b _ _, d (y := ya) m.Ra m.Da c.xa.1 (by simp [sval, c.xa, dent, cst]) _ _, onQ]
    simp only [onQ, ite_smul, zero_smul, one_smul, Fintype.sum_ite_eq', Quaternion.ext_iff, sheet_parts, e, ev_const]
    simp [Sheet.leaf, unitQ_parts, cubic, onQ_qt, -mul_ite, -ite_mul]
    fin_cases i <;> fin_cases j <;> simp
  exact ⟨k m.Ka (d m.Rb m.Db c.xb.1 (by simp [sval, c.xb, dent, cst])), k m.Kb fun i x => by unfold_terms [m.ee.ev, ev_vec, onQ_qt, amplitude]; /-> i : Fin 4;  x : St  ⊢ (if i = 0 then onQ x 0 else 0) = if i = 0 then onQ x i else 0 -/ simp +contextual⟩

theorem _root_.Numerics.Layer.refines (h : Layer n a b c t_Q) : ((sheet c a).mul (sheet c b)).Refines (sheet (l_V n) (l_K n)) := by
  refine ⟨fun x y => ev (l_W n) [x.1, x.2, y], fun _ _ _ => ?_, fun x y => (Quaternion.equivTuple ℝ).injective (funext fun i => ?_)⟩
  --> x✝² x✝¹ x✝ : St
  --> ⊢ (sheet (l_V n) (l_K n)).V x✝² x✝¹ x✝ = ∑ a_1, ∑ b_1, ∑ c_1, ((sheet c a).mul (sheet c b)).V a_1 b_1 c_1 * ((fun x y => ev (l_W n) [x.1, x.2, y]) a_1 x✝² * (fun x y => ev (l_W n) [x.1, x.2, y]) b_1 x✝¹ * (fun x y => ev (l_W n) [x.1, x.2, y]) c_1 x✝)
  · unfold_terms [sheet, Sheet.mul, h.V.ev, h.v2.ev, h.v1.ev, h.v0.ev, sum_mul]
    --> ⊢ ∑ x, ∑ x_1, ∑ x_2, ∑ x_3, ∑ x_4, ∑ x_5, ev c [x_4, x_2, x] * ev c [x_5, x_3, x_1] * ev (l_W n) [x_4, x_5, x✝²] * ev (l_W n) [x_2, x_3, x✝¹] * ev (l_W n) [x, x_1, x✝] = ∑ x, ∑ x_1, ∑ x_2, ∑ x_3, ∑ x_4, ∑ x_5, ev c [x, x_2, x_4] * ev c [x_1, x_3, x_5] * (ev (l_W n) [x, x_1, x✝²] * ev (l_W n) [x_2, x_3, x✝¹] * ev (l_W n) [x_4, x_5, x✝])
    resum (e, f, c, d, a, b) (a, b, c, d, e, f)
    --> h : Layer n a✝ b✝ c✝ t_Q;  x✝ : St × St × St × St × St × St;  e f c d a b : St
    --> ⊢ ev c✝ [a, c, e] * ev c✝ [b, d, f] * ev (l_W n) [a, b, x✝³] * ev (l_W n) [c, d, x✝²] * ev (l_W n) [e, f, x✝¹] = ev c✝ [a, c, e] * ev c✝ [b, d, f] * (ev (l_W n) [a, b, x✝³] * ev (l_W n) [c, d, x✝²] * ev (l_W n) [e, f, x✝¹])
    ring
  --> x y : St × St;  i : Fin 4
  --> ⊢ (Quaternion.equivTuple ℝ) (((sheet c a).mul (sheet c b)).K x y) i = (Quaternion.equivTuple ℝ) (∑ A, (fun x y => ev (l_W n) [x.1, x.2, y]) x A • ∑ B, (fun x y => ev (l_W n) [x.1, x.2, y]) y B • (sheet (l_V n) (l_K n)).K A B) i
  trans ev (l_t1 n) [x.1, x.2, y.1, y.2, qt i]
  --> ⊢ (Quaternion.equivTuple ℝ) (((sheet c a).mul (sheet c b)).K x y) i = ev (l_t1 n) [x.1, x.2, y.1, y.2, qt i]
  · unfold_terms [h.t1.ev, h.t0.ev, ev_const]
    --> ⊢ ![….re, (((sheet c a).mul (sheet c b)).K x y).imI, (((sheet c a).mul (sheet c b)).K x y).imJ, (((sheet c a).mul (sheet c b)).K x y).imK] i = ∑ x_1, ev a [x.1, y.1, x_1] * ∑ x_2, ev b [x.2, y.2, x_2] * cubic 0 (onQ x_1) (onQ x_2) (onQ (qt i))
    simp (disch := simp +contextual [cubic]) only [sum_qt, Fin.sum_univ_four]
    fin_cases i <;> simp [Sheet.mul, sheet_parts, cubic, onQ_qt] <;> ring
  --> ⊢ ev (l_t1 n) [x.1, x.2, y.1, y.2, qt i] = …
  · obtain ⟨f, e, k⟩ : ∃ f : Quaternion ℝ →ₗ[ℝ] Fin 4 → ℝ, (∀ q, Quaternion.equivTuple ℝ q = f q) ∧ ∀ x y, f ((sheet (l_V n) (l_K n)).K x y) i = ev (l_K n) [x, y, qt i] :=
      ⟨(QuaternionAlgebra.linearEquivTuple ..).toLinearMap, fun _ => rfl, fun _ _ => congrFun ((Quaternion.equivTuple ℝ).apply_symm_apply _) i⟩
    rw [e]
    --> ⊢ ev (l_t1 n) [x.1, x.2, y.1, y.2, qt i] = f (∑ A, (fun x y => ev (l_W n) [x.1, x.2, y]) x A • ∑ B, (fun x y => ev (l_W n) [x.1, x.2, y]) y B • (sheet (l_V n) (l_K n)).K A B) i
    unfold_terms [h.t1_.ev, h.t2.ev, k, sum_mul, mul_sum]
    --> ⊢ ∑ x_1, ∑ x_2, ev (l_K n) [x_2, x_1, qt i] * ev (l_W n) [x.1, x.2, x_2] * ev (l_W n) [y.1, y.2, x_1] = ∑ x_1, ∑ i_1, ev (l_W n) [x.1, x.2, x_1] * (ev (l_W n) [y.1, y.2, i_1] * ev (l_K n) [x_1, i_1, qt i])
    resum (a, b) (b, a)
    --> h : Layer n a✝ b✝ c t_Q;  a b : St
    --> ⊢ ev (l_K n) [b, a, qt i] * ev (l_W n) [x.1, x.2, b] * ev (l_W n) [y.1, y.2, a] = ev (l_W n) [x.1, x.2, b] * (ev (l_W n) [y.1, y.2, a] * ev (l_K n) [b, a, qt i])
    ring

def sheets : ℕ → Sheet St | 0 => sheet t_U t_Ka | 1 => sheet t_U t_Kb | n + 2 => sheet (l_V n) (l_K n)
theorem tower : Tower sheets depth := ⟨facts.consts.tower.2.2, leaf_refines.1, leaf_refines.2, facts.layers.1.refines, fun i l => (facts.layers.2 i l).refines⟩

def gates : Gates St := ⟨gate t_G, gate t_D, gate t_A, gate t_Th⟩
def vec3 (t : ℕ) (a : St × St × St) : ℝ := ev t [a.1, a.2.1, a.2.2]
def mat3 (t : ℕ) : Matrix (St × St × St) (St × St × St) ℝ := .of fun a b => ev t [a.1, a.2.1, a.2.2, b.1, b.2.1, b.2.2]

theorem gate_devs : gate t_dA = gates.A - Vac ∧ gate t_e = gates.Θ - gates.A ∧ gate t_dD = gates.D - Vac ∧ gate t_dG = gates.G - Vac := by
  have m := facts.main
  --> m : Main 0
  have e (s : Fin 4 → St) : ev t_vac [s 0, s 1, s 2, s 3] = Vac s := by unfold_terms [m.vac.ev, m.vv.ev]; /-> ⊢ ev t_e0 [s 0] * ev t_e0 [s 1] * (ev t_e0 [s 2] * ev t_e0 [s 3]) = Vac s -/ simp only [ev_vec, ite_zero_mul_ite_zero, mul_one, and_assoc, Vac_apply]
  simp [funext_iff, gates, gate, m.dA.sub, m.e.sub, m.dD.sub, m.dG.sub, e]

theorem gates_spec (L : ℕ) [Fact (1 < L)] : gates.Grows L ∧ gates.strip L 0 gates.Θ gates.A = trace (mat3 t_T0 ^ L) ∧ gates.strip L 0 gates.Θ gates.Θ = trace (mat3 t_T1 ^ L) ∧
    Z (fun _ : Brick L => gates.G) = (sval t_lam ^ 3) ^ L ^ 2 * Z fun _ : Brick L => brick (sheets (depth + 2)).V fun a b => ((sheets (depth + 2)).K a b).re := by
  have m := facts.main
  --> m : Main 0
  have s := sandwich_column (L := L) (D := gate t_D) (W := (ev t_W0 [·, ·, ·])) (W' := (ev t_W1 [·, ·, ·])) (by unfold_terms [m.D.ev])
  --> s : ∀ (P Q : Gate St), (sandwich (fun x => P) (rowM fun x => gate t_D) fun x => Q) = (column (fun x1 x2 x3 => ev t_W0 [x1, x2, x3]) (fun x1 x2 x3 => ev t_W1 [x1, x2, x3]) P Q ^ L).trace
  let J t : Matrix St St ℝ := .of fun a b => ev t [b, a]
  simp only [Gates.strip, gates, pow_zero, one_mul, s]
  --> ⊢ { G := gate t_G, D := gate t_D, A := gate t_A, Θ := gate t_Th }.Grows L ∧ (column (fun x1 x2 x3 => ev t_W0 [x1, x2, x3]) (fun x1 x2 x3 => ev t_W1 [x1, x2, x3]) (gate t_Th) (gate t_A) ^ L).trace = (mat3 t_T0 ^ L).trace ∧ (column (fun x1 x2 x3 => ev t_W0 [x1, x2, x3]) (fun x1 x2 x3 => ev t_W1 [x1, x2, x3]) (gate t_Th) (gate t_Th) ^ L).trace = (mat3 t_T1 ^ L).trace ∧ (Z fun x => gate t_G) = …
  refine ⟨Gates.grows (X := (ev t_X [·, ·, ·])) (Y := (ev t_Y [·, ·, ·])) (K := J t_Kh) ?_ ?_ ?_ ?_, ?_, ?_, (Z_gauge (J := J t_J0) (J' := J t_J1) (M := gm (gate t_M)) (G' := gate t_brick) ?_ ?_).trans ?_⟩
  --> ⊢ ….A = join (fun x1 x2 x3 => ev t_X [x1, x2, x3]) fun x1 x2 x3 => ev t_Y [x1, x2, x3]
  · ext; /-> x✝ : Fin 4 → St  ⊢ … x✝ = join … (fun x1 x2 x3 => ev t_Y [x1, x2, x3]) x✝ -/ unfold_terms [m.A.ev, join]
  --> ⊢ gm ….Θ = gm (join (fun x1 x2 x3 => ev t_Y [x1, x2, x3]) fun x1 x2 x3 => ev t_X [x1, x2, x3]) * gm { G := gate t_G, D := gate t_D, A := gate t_A, Θ := gate t_Th }.G
  · ext; /-> i✝ j✝ : St × St  ⊢ gm … i✝ j✝ = (… * …) i✝ j✝ -/ unfold_terms [m.Th.ev, m.YX.ev, join]
  --> ⊢ gm ….G = gm { G := gate t_G, D := gate t_D, A := gate t_A, Θ := gate t_Th }.D * (J t_Kh).kronecker (J t_Kh)ᵀ
  · ext; unfold_terms [m.G_.ev, m.g1.ev, J, sum_mul, mul_assoc]; /-> i✝ j✝ : St × St  ⊢ ∑ x, ∑ x_1, ev t_D [i✝.1, i✝.2, x_1, x] * (ev t_Kh [j✝.1, x_1] * ev t_Kh [x, j✝.2]) = ∑ x, ∑ x_1, ev t_D [i✝.1, i✝.2, x, x_1] * (ev t_Kh [j✝.1, x] * ev t_Kh [x_1, j✝.2]) -/ exact sum_comm
  --> ⊢ (gm ….D)ᵀ = gm { G := gate t_G, D := gate t_D, A := gate t_A, Θ := gate t_Th }.D
  · ext; refine (m.D.ev _).trans ?_; /-> i✝ j✝ : St × St  ⊢ (sums (fun σ => ev t_W1 (List.map σ (nibbles (16899 % 16) 16899)) * ev t_W0 (List.map σ (nibbles (12611 % 16) 12611))) (List.filter (fun x => decide (x ∈ nibbles (12611 % 16) 12611)) (nibbles (16899 % 16) 16899)) fun x => [![j✝.1, j✝.2, i✝.1, i✝.2] 0, ![j✝.1, j✝.2, i✝.1, i✝.2] 1, ![j✝.1, j✝.2, i✝.1, i✝.2] 2, ![j✝.1, j✝.2, i✝.1, i✝.2] 3].getD x default) = gm … i✝ j✝ -/ unfold_terms [m.D_.ev]
  --> ⊢ (column (fun x1 x2 x3 => ev t_W0 [x1, x2, x3]) (fun x1 x2 x3 => ev t_W1 [x1, x2, x3]) (gate t_Th) (gate t_A) ^ L).trace = (mat3 t_T0 ^ L).trace
  · unfold_terms [mat3, column, m.T0.ev, m.u0.ev, m.t.ev]
  --> ⊢ (column (fun x1 x2 x3 => ev t_W0 [x1, x2, x3]) (fun x1 x2 x3 => ev t_W1 [x1, x2, x3]) (gate t_Th) (gate t_Th) ^ L).trace = (mat3 t_T1 ^ L).trace
  · unfold_terms [mat3, column, m.T1.ev, m.u1.ev, m.t.ev]
  --> ⊢ gm (gate t_G) = kroneckerMap (fun x1 x2 => x1 * x2) (J t_J1) (J t_J0) * gm (gate t_M)
  · ext; unfold_terms [m.G.ev, m.m2.ev, J, sum_mul]; resum (a, b) (b, a); /-> i✝ j✝ x✝ : St × St;  a b : St  ⊢ ev t_M [b, a, j✝.1, j✝.2] * ev t_J1 [b, i✝.1] * ev t_J0 [a, i✝.2] = ev t_J1 [b, i✝.1] * ev t_J0 [a, i✝.2] * ev t_M [b, a, j✝.1, j✝.2] -/ ring
  --> ⊢ gm (gate t_brick) = gm (gate t_M) * kroneckerMap (fun x1 x2 => x1 * x2) (J t_J0) (J t_J1)
  · ext; unfold_terms [m.brick_.ev, m.m1.ev, J, sum_mul, mul_assoc]; /-> i✝ j✝ : St × St  ⊢ ∑ x, ∑ x_1, ev t_M [i✝.1, i✝.2, x_1, x] * (ev t_J0 [j✝.1, x_1] * ev t_J1 [j✝.2, x]) = ∑ x, ∑ x_1, ev t_M [i✝.1, i✝.2, x, x_1] * (ev t_J0 [j✝.1, x] * ev t_J1 [j✝.2, x_1]) -/ exact sum_comm
  --> ⊢ (Z fun x => gate t_brick) = …
  have : gate t_brick = brick (sheets (depth + 2)).V fun a b => ((sheets (depth + 2)).K a b).re * sval t_lam := by
    ext
    --> x✝ : Fin 4 → St
    --> ⊢ gate t_brick x✝ = brick (sheets (depth + 2)).V (fun a b => ((sheets (depth + 2)).K a b).re * sval t_lam) x✝
    unfold_terms [m.brick.ev, m.b1.ev, m.VKV.ev, m.VK.ev, sum_mul, mul_sum]
    --> ⊢ ∑ x, ∑ x_1, ∑ x_2, ∑ x_3, ev t_V [x_2, x_1, x✝ 0] * (ev t_V [x_3, x✝ 1, x] * ev t_K [x_3, x_2]) * ev t_K [x✝ 2, x_1] * ev t_K [x, x✝ 3] = …
    unfold_terms [m.K.ev, m.re.ev, ev_vec, sum_onQ, facts.consts.lam.ev, facts.consts.tower, brick, sheets, sheet_parts]
    resum (r, l, b, a) (a, b, l, r)
    --> x✝ : St × St × St × St;  r l b a : St  ⊢ (long)
    simp only [sheet]; /-> ⊢ ev (l_V depth) [b, l, x✝¹ 0] * (ev (l_V depth) [a, x✝¹ 1, r] * (ev (l_K depth) [a, b, qt 0] * sval t_lam)) * (ev (l_K depth) [x✝¹ 2, l, qt 0] * sval t_lam) * (ev (l_K depth) [r, x✝¹ 3, qt 0] * sval t_lam) = ev (l_V depth) [a, x✝¹ 1, r] * (ev (l_V depth) [b, l, x✝¹ 0] * (ev (l_K depth) [a, b, qt 0] * sval t_lam * (ev (l_K depth) [x✝¹ 2, l, qt 0] * sval t_lam) * (ev (l_K depth) [r, x✝¹ 3, qt 0] * sval t_lam))) -/ ring
  simp only [this, Z_brick, prod_mul_distrib, ← mul_assoc, ← sum_mul, prod_const, card_univ, Fintype.card_prod, ZMod.card, Fintype.card_fin]
  --> ⊢ (∑ i, psi 1 (sheets (depth + 2)).V i * ∑ i_1, psi down (sheets (depth + 2)).V i_1 * ∏ x, ((sheets (depth + 2)).K (i x) (i_1 x)).re) * sval t_lam ^ (L * L * 3) = (sval t_lam ^ 3) ^ L ^ 2 * ∑ a, psi 1 (sheets (depth + 2)).V a * ∑ b, psi down (sheets (depth + 2)).V b * ∏ s, ((sheets (depth + 2)).K (a s) (b s)).re
  ring

end
end Kag

end

section -- K.Main

/-! The polymer sums of the program, and the result. -/
namespace Kag
open Finset Numerics Matrix
open scoped Matrix.Norms.Frobenius
noncomputable section
variable [Checked] {d k m o r P : ℕ} {π π' : Pat}

theorem enc_sum (π : Pat) : enc π = ∑ p, (π p).val * 3 ^ p.val := finFunctionFinEquiv_apply π
theorem enc_eq (π : Pat) : enc π = π 0 + π 1 * 3 + π 2 * 9 + π 3 * 27 := by simp [enc_sum, Fin.sum_univ_four]
theorem enc_inj : enc π = enc π' ↔ π = π' := Fin.val_inj.trans finFunctionFinEquiv.apply_eq_iff_eq
theorem enc_zero : enc π = 0 ↔ π = 0 := enc_inj (π' := 0)
theorem enc_flip (π : Pat) : Numerics.upend (enc π) = enc ![π 2, π 3, π 0, π 1] := by simp [Numerics.upend, enc_eq]; /-> ⊢ (↑(π 0) + ↑(π 1) * 3 + ↑(π 2) * 9 + ↑(π 3) * 27) / 9 + 9 * ((↑(π 0) + ↑(π 1) * 3 + ↑(π 2) * 9 + ↑(π 3) * 27) % 9) = ↑(π 2) + ↑(π 3) * 3 + ↑(π 0) * 9 + ↑(π 1) * 27 -/ omega

def tables : Tables := ⟨ep 0, ep 1, fun k π => tabb k (enc π), fun k π => tabr k (enc π), fun e p c => price e p c⟩

theorem ep_pos (i : ℕ) : 0 < ep i := Real.exp_pos _
theorem omega_range (c : ℕ) : 0 < omega c ∧ omega c ≤ 1 := by unfold omega; /-> ⊢ (0 < if c = 0 then 1 else Real.exp (-|rpar (2 + c)|)) ∧ (if c = 0 then 1 else Real.exp (-|rpar (2 + c)|)) ≤ 1 -/ split_ifs <;> simp [Real.exp_pos]
theorem given_nonneg (π : Pat) : 0 ≤ given f_dA (enc π) ∧ 0 ≤ given f_e (enc π) := ⟨(nrm_nonneg _).trans (facts.claims.dA.hs π), (nrm_nonneg _).trans (facts.claims.e.hs π)⟩
theorem bside_pos (π : Pat) : 0 < bside (enc π) ∧ 0 ≤ bdefect (enc π) := by
  have ⟨_, _⟩ := given_nonneg π
  --> left✝ : 0 ≤ given f_dA (enc π);  right✝ : 0 ≤ given f_e (enc π)
  have := mul_pos (omega_range (dg (enc π) 0)).1 (omega_range (dg (enc π) 1)).1
  --> this : 0 < omega (dg (enc π) 0) * omega (dg (enc π) 1)
  unfold bside bdefect
  --> ⊢ 0 < (given f_dA (enc π) + given f_e (enc π)) / (omega (dg (enc π) 0) * omega (dg (enc π) 1)) + 1e-30 ∧ 0 ≤ given f_e (enc π) * (omega (dg (enc π) 0) * omega (dg (enc π) 1))
  constructor <;> positivity

theorem tables_ok : tables.OK := by
  refine ⟨(ep_pos 0).le, facts.result.range.1, ep_pos 1, facts.result.range.2.1, fun k π => ?_, fun k π => ?_, fun _ => rfl, ⟨fun _ _ _ => ite_pos one_pos (ep_pos _), fun _ _ => rfl⟩, fun d a m b l R π ⟨p, x⟩ => ?_⟩
  --> k : ℕ;  π : Pat  ⊢ 0 ≤ tables.b k π
  iterate 2
    have ⟨_, _⟩ := bside_pos π; have ⟨_, _⟩ := enc_flip π ▸ bside_pos _
    have := (facts.claims.dD.op π).1; have := (facts.claims.dG.op π).1
    have := ep_pos 2
    dsimp only [tables, tabb, tabr, bcup]
    positivity
  --> d : ℕ;  a : d ≤ 5;  m : ℕ;  b : m ≤ 5;  l : 5 < d + m;  R : Finset (Fin 4);  π : Pat
  --> x✝ : ∃ p ∈ R, π p ≠ 0;  p : Fin 4;  x : p ∈ R ∧ π p ≠ 0
  --> ⊢ (∑ π with ∀ p ∈ R, π p = π p, (fun π => costB tables.α tables.b (kind d m) π * ((1 + costR tables.α tables.ρ (kind d m) π) / tables.z)) π * ∏ p, if p ∈ R then 1 / (fun p => tables.y (ekind d m ↑p) p.rev) p (π p) else (fun p => tables.y (ekind d m ↑p) p) p (π p)) ≤ 1
  obtain ⟨r, lt, e⟩ := (by decide : ∀ R : Finset (Fin 4), ∃ r < 16, ∀ p : Fin 4, bit r p = if p ∈ R then 1 else 0) R
  --> r : ℕ;  lt : r < 16;  e : ∀ (p : Fin 4), bit r ↑p = if p ∈ R then 1 else 0
  have o π : Numerics.only r (enc π) = enc fun p => if p ∈ R then π p else 0 := by
    rw [Numerics.only, sum_range, enc_sum fun _ => ite ..]
    --> ⊢ ∑ i, bit r ↑i * dg (enc π) ↑i * p3 ↑i = ∑ p, ↑(if p ∈ R then π p else 0) * 3 ^ ↑p
    exact sum_congr rfl fun p _ => by by_cases h : p ∈ R <;> simp [e, dg_enc, h, p3]
  have s := (facts.result.step (enc fun p => if p ∈ R then π p else 0) (enc_lt _) r lt ⟨fun z => by simpa [x] using congrFun (enc_zero.1 z) p, by simp +contextual [o]⟩).le d (by omega) m (by omega) l
  --> s : (∑ x ∈ range 81, if Numerics.only r x = enc fun p => if p ∈ R then π p else 0 then move d m r x else 0) ≤ 1
  rw [sum_range] at s
  --> s : (∑ i, if Numerics.only r ↑i = enc fun p => if p ∈ R then π p else 0 then move d m r ↑i else 0) ≤ 1
  refine ((sum_filter _ _).trans (Fintype.sum_equiv (@finFunctionFinEquiv 3 4) _ _ fun π => ?_)).trans_le s
  --> x✝ : ∃ p ∈ R, π✝ p ≠ 0;  x : p ∈ R ∧ π✝ p ≠ 0
  --> s : (∑ i, if Numerics.only r ↑i = enc fun p => if p ∈ R then π✝ p else 0 then move d m r ↑i else 0) ≤ 1
  --> π : Fin 4 → Fin 3
  --> ⊢ (if ∀ p ∈ R, π p = π✝ p then … else 0) = if Numerics.only r ↑(finFunctionFinEquiv π) = enc fun p => if p ∈ R then π✝ p else 0 then move d m r ↑(finFunctionFinEquiv π) else 0
  change _ = if Numerics.only r (enc π) = _ then move d m r (enc π) else 0
  --> ⊢ … = if Numerics.only r (enc π) = … then move d m r (enc π) else 0
  refine if_congr (by rw [o, enc_inj, funext_iff]; exact forall_congr' fun p => by by_cases h : p ∈ R <;> simp [h]) (congrArg₂ _ ?_ ?_) rfl
  --> ⊢ … = cost (Numerics.kind d m) (enc π) 1 / ep 1
  · rw [cost, one_mul, mul_div_assoc]; /-> ⊢ … = tabb (Numerics.kind d m) (enc π) / (1 - ep 0) * ((1 + (tabr (Numerics.kind d m) (enc π) + ep 0 / (1 - ep 0))) / ep 1) -/ rfl
  --> ⊢ (∏ p, …) = ∏ p ∈ range 4, if bit r p = 1 then 1 / price (Numerics.ekind d m p) (3 - p) (dg (enc π) p) else price (Numerics.ekind d m p) p (dg (enc π) p)
  · simp [prod_range, e, dg_enc, tables, show ekind = Numerics.ekind from rfl]

theorem mps_apart {N N' : Gate St} (a : ∀ s, N s ≠ 0 → cls ∘ s = π) (b : ∀ s, N' s ≠ 0 → cls ∘ s = π') (h : π 1 ≠ π' 0) : dbl (mps N) * dbl (mps N') = 0 := by
  have this s t : mps N s * mps N' t = 0 := Matrix.ext fun _ _ => sum_eq_zero fun _ _ => by_contra fun z =>
    h ((congrFun (a _ (left_ne_zero_of_mul z)) 1).symm.trans (congrFun (b _ (right_ne_zero_of_mul z)) 0))
  rw [dbl_mul]
  --> ⊢ (dbl fun s => mps N s.1 * mps N' s.2) = 0
  simp only [dbl, this, zero_kronecker, sum_const_zero]

theorem side_le {N} (h : gates.Side N) (π : Pat) (i) (l : i = 0 ∨ i = 1) : nrm (only π (N - Vac)) ≤ bside (enc π) * omega (π i) := by
  have a := gate_devs.1 ▸ facts.claims.dA.hs π
  --> a : nrm (only π (gates.A - Vac)) ≤ given f_dA (enc π)
  have b := gate_devs.2.1 ▸ facts.claims.e.hs π
  --> b : nrm (only π (gates.Θ - gates.A)) ≤ given f_e (enc π)
  have ⟨_, e⟩ := given_nonneg π
  --> left✝ : 0 ≤ given f_dA (enc π);  e : 0 ≤ given f_e (enc π)
  trans given f_dA (enc π) + given f_e (enc π)
  --> ⊢ nrm (only π (N - Vac)) ≤ given f_dA (enc π) + given f_e (enc π)
  · obtain rfl | rfl := h
    --> ⊢ nrm (only π (gates.A - Vac)) ≤ given f_dA (enc π) + given f_e (enc π)
    exacts [le_add_of_le_of_nonneg a e, by grw [← a, ← b, ← nrm_add, only_sub, only_sub, only_sub, sub_add_sub_cancel']]
  --> ⊢ given f_dA (enc π) + given f_e (enc π) ≤ bside (enc π) * omega ↑(π i)
  have ⟨_, x⟩ := omega_range (π 0); have ⟨_, y⟩ := omega_range (π 1)
  --> left✝¹ : 0 < omega ↑(π 0);  x : omega ↑(π 0) ≤ 1;  left✝ : 0 < omega ↑(π 1);  y : omega ↑(π 1) ≤ 1
  have := (omega_range (π i)).1
  --> this : 0 < omega ↑(π i)
  rw [← div_le_iff₀ this, bside, show dg _ 0 = _ from dg_enc π 0, show dg _ 1 = _ from dg_enc π 1]
  --> ⊢ (given f_dA (enc π) + given f_e (enc π)) / omega ↑(π i) ≤ (given f_dA (enc π) + given f_e (enc π)) / (omega ↑(π 0) * omega ↑(π 1)) + 1e-30
  refine le_add_of_le_of_nonneg (div_le_div_of_nonneg_left (by positivity) (by positivity) ?_) (by norm_num)
  --> ⊢ omega ↑(π 0) * omega ↑(π 1) ≤ omega ↑(π i)
  obtain rfl | rfl := l <;> [grw [y, mul_one]; grw [x, one_mul]]

theorem gates_ok : gates.OK tables (ep 2) 1.001 := by
  have e π := gate_devs.2.1 ▸ facts.claims.e.hs π
  --> e : ∀ (π : Pat), nrm (only π (gates.Θ - gates.A)) ≤ given f_e (enc π)
  refine ⟨tables_ok, (ep_pos 2).le, by norm_num, fun π z a b c => Nat.cast_eq_one.2 ?_, fun π z a b c => Nat.cast_eq_one.2 ?_, funext fun π => congrArg bside (enc_flip π), fun π => ?_,
    fun N h π => (side_le h π 0 (.inl rfl)).trans (mul_le_of_le_one_right (bside_pos π).1.le (omega_range _).2), gate_devs.2.2.1 ▸ facts.claims.dD.op,
    fun π => (gate_devs.2.2.2 ▸ facts.claims.dG.op π).mono (mul_div_cancel_right₀ _ (by norm_num)).ge, fun N N' a b π x y => ?_, ?_⟩
  --> π : Pat;  z : π ≠ 0;  a : π 0 = 0;  b : π 1 = 0;  c : π 2 = π 3
  --> ⊢ (if enc π = 36 ∨ enc π = 72 then 1 else 0) = 1
  iterate 2 revert π; decide
  --> π : Fin 4 → Fin 3  ⊢ upend (tables.b 7) π ≤ tables.b 4 π * (ep 2 * tables.ρ 4 π)
  · have := ep_pos 2; have := (bside_pos ![π 2, π 3, π 0, π 1]).1
    --> this✝ : 0 < ep 2;  this : 0 < bside (enc ![π 2, π 3, π 0, π 1])
    simp [tables, upend, tabb, tabr, enc_flip]
    --> ⊢ bdefect (enc ![π 2, π 3, π 0, π 1]) ≤ bside (enc ![π 2, π 3, π 0, π 1]) * (ep 2 * (bdefect (enc ![π 2, π 3, π 0, π 1]) / bside (enc ![π 2, π 3, π 0, π 1]) / ep 2))
    field_simp; /-> ⊢ bdefect (enc ![π 2, π 3, π 0, π 1]) ≤ bdefect (enc ![π 2, π 3, π 0, π 1]) -/ rfl
  --> N N' : Gate St;  a : gates.Side N;  b : gates.Side N';  π x y : Pat
  --> ⊢ BlockLe (piece x N) (only π (gates.Θ - gates.A)) (piece y N') (nz (tables.b 2) x * tables.b 7 π * nz (tables.b 2) y)
  · have p {N} (h : gates.Side N) π i (l : i = 0 ∨ i = 1) : nrm (piece π N) ≤ nz (tables.b 2) π * omega (π i) := by
      unfold piece nz
      --> ⊢ nrm (if π = 0 then Vac else only π N) ≤ (if π = 0 then 1 else tables.b 2 π) * omega ↑(π i)
      split_ifs with z
      --> z : π = 0  ⊢ nrm Vac ≤ 1 * omega ↑(π i)
      exacts [by simp [z, omega, nrm, Vac], only_dev z N ▸ side_le h π i l]
    have o s (h : only π (gates.Θ - gates.A) s ≠ 0) := (ite_ne_right_iff.1 h).1
    --> o : ∀ (s : Fin 4 → St), only π (gates.Θ - gates.A) s ≠ 0 → cls ∘ s = π
    unfold BlockLe
    --> ⊢ ‖dbl (mps (piece x N)) * dbl (mps (only π (gates.Θ - gates.A))) * dbl (mps (piece y N'))‖ ≤ … ^ 2
    obtain l | l := ne_or_eq (x 1) (π 0)
    --> l : x 1 ≠ π 0
    · rw [mps_apart (fun _ => piece_ne) o l, Matrix.zero_mul, norm_zero]; /-> ⊢ 0 ≤ (nz (tables.b 2) x * tables.b 7 π * nz (tables.b 2) y) ^ 2 -/ exact sq_nonneg _
    --> l : x 1 = π 0
    obtain r | r := ne_or_eq (π 1) (y 0)
    --> r : π 1 ≠ y 0
    · rw [mul_assoc, mps_apart o (fun _ => piece_ne) r, Matrix.mul_zero, norm_zero]; exact sq_nonneg _
    --> r : π 1 = y 0
    refine (norm_mul_le_of_le (norm_mul_le_of_le (norm_mps (p a x 1 (.inr rfl))) (norm_mps (e π))) (norm_mps (p b y 0 (.inl rfl)))).trans_eq ?_
    --> ⊢ (nz (tables.b 2) x * omega ↑(x 1)) ^ 2 * given f_e (enc π) ^ 2 * (nz (tables.b 2) y * omega ↑(y 0)) ^ 2 = …
    rw [l, ← r, show tables.b 7 π = given f_e (enc π) * (omega (π 0) * omega (π 1)) by simp only [← dg_enc]; /-> ⊢ tables.b 7 π = given f_e (enc π) * (omega (dg (enc π) ↑0) * omega (dg (enc π) ↑1)) -/ rfl]
    --> ⊢ (nz (tables.b 2) x * omega ↑(π 0)) ^ 2 * given f_e (enc π) ^ 2 * (nz (tables.b 2) y * omega ↑(π 1)) ^ 2 = (nz (tables.b 2) x * (given f_e (enc π) * (omega ↑(π 0) * omega ↑(π 1))) * nz (tables.b 2) y) ^ 2
    ring
  --> ⊢ |(gates.Θ - gates.A) fun x => vac| ≤ tables.b 7 0
  · simpa [only, cls_comp_zero, tables, tabb, bdefect, enc_zero.2, dg, omega] using (abs_le_nrm _ fun _ => vac).trans (e 0)

abbrev patch (P : ℕ) : Patch := ⟨⟨pn P, root P, link P, ppos P, front P, from_ P, width P⟩, ph P, pt P, px P⟩

theorem patch_ok (l : P < 2) : (patch P).OK := by
  have ⟨⟨a, b, c, d, e⟩, h⟩ := facts.patches P l
  --> a : root P < pn P;  b : width P (pn P) = 0;  c : 0 < ph P;  d : ph P < 20;  e : pt P (root P) = ph P
  --> h : ∀ k < pn P, CellOK P k
  refine ⟨⟨a, b, (h · · |>.pos), (h · · |>.src), (h · · |>.old), fun k l => by simpa [ind] using (h k l).all⟩, c, d, e, (h · · |>.box), (h · · |>.inj), fun k l j m p n => ?_⟩
  --> k : ℕ;  l : k < (patch P).N;  j : ℕ;  m : j < (patch P).N;  p : ℕ;  n : p < 4
  --> ⊢ (patch P).pt j + 1 = (patch P).pt k + p / 2 * 2 ∧ (patch P).px j + 1 = (patch P).px k + (p + 1) / 2 ↔ j = (patch P).link k p
  simpa only [mul_ne_zero_iff, ind_ne] using (congrArg (· ≠ 0) ((h k l).link j m p n)).to_iff

theorem sweep_solves (ok : (patch P).OK) (g : ℕ → ℕ → ℝ) : (patch P).Solves (g · <| enc ·) fun k => sweep.W P g (pn P - k) := fun k hk s hs => by
  --> ⊢ (fun k => sweep.W P g (pn P - k)) k s = if s = 0 ∧ (patch P).root < k then 1 else ∑ π with ∀ (p : Fin 4), (patch P).link k ↑p < k → ↑(π p) = s / 3 ^ (patch P).pos k ↑p % 3, (patch P).term (fun x1 x2 => g x1 (enc x2)) (fun k => sweep.W P g (pn P - k)) k s π
  dsimp only at hk hs ⊢
  --> hk : k ≤ pn P;  hs : s < 3 ^ width P k
  --> ⊢ sweep.W P g (pn P - k) s = if s = 0 ∧ root P < k then 1 else ∑ π with ∀ (p : Fin 4), link P k ↑p < k → ↑(π p) = s / 3 ^ ppos P k ↑p % 3, { N := pn P, root := root P, link := link P, pos := ppos P, fr := front P, src := from_ P, width := width P }.term (fun x1 x2 => g x1 (enc x2)) (fun k => sweep.W P g (pn P - k)) k s π
  rw [sweep.W]
  simp only [Nat.sub_sub_self hk, show ¬p3 (width P k) ≤ s from hs.not_ge, if_false]
  refine ite_congr rfl (fun _ => rfl) fun h => .symm ?_
  --> h : ¬(s = 0 ∧ root P < k)  ⊢ (long)
  obtain ⟨x, e⟩ : ∃ x : ℕ → ℕ, ∀ p, (if link P k p < k then dg s (ppos P k p) else 0) = x p := ⟨_, fun _ => rfl⟩
  have b p : x p + free P k p ≤ 3 ∧ ∀ c : Fin 3, (link P k p < k → c = s / 3 ^ ppos P k p % 3) ↔ x p ≤ c ∧ c < x p + free P k p := by
    rw [← e, free, dg, p3]; /-> ⊢ ((if link P k p < k then s / 3 ^ ppos P k p % 3 else 0) + if link P k p < k then 1 else 3) ≤ 3 ∧ ∀ (c : Fin 3), … ↔ (if link P k p < k then s / 3 ^ ppos P k p % 3 else 0) ≤ ↑c ∧ ↑c < (if link P k p < k then s / 3 ^ ppos P k p % 3 else 0) + if link P k p < k then 1 else 3 -/ split_ifs <;> exact ⟨by omega, by omega⟩
  simp only [e, b, ← sum_product']
  have := (b 0).1; have := (b 1).1; have := (b 2).1; have := (b 3).1
  --> this✝² : x 0 + free P k 0 ≤ 3;  this✝¹ : x 1 + free P k 1 ≤ 3;  this✝ : x 2 + free P k 2 ≤ 3
  --> this : x 3 + free P k 3 ≤ 3  ⊢ (long)
  clear b e
  refine sum_nbij' (fun π => (π 0 - x 0, π 1 - x 1, π 2 - x 2, π 3 - x 3)) (fun c p => .ofNat 3 (x p + ![c.1, c.2.1, c.2.2.1, c.2.2.2] p)) ?_ ?_ ?_ ?_ fun π m => ?_
  --> ⊢ ∀ a ∈ {x_1 | ∀ (p : Fin 4), x ↑p ≤ ↑(x_1 p) ∧ ↑(x_1 p) < x ↑p + free P k ↑p}, (↑(a 0) - x 0, ↑(a 1) - x 1, ↑(a 2) - x 2, ↑(a 3) - x 3) ∈ range (free P k 0) ×ˢ range (free P k 1) ×ˢ range (free P k 2) ×ˢ range (free P k 3)
  iterate 4 intro; simp [Fin.forall_fin_succ, funext_iff, Prod.ext_iff, ← Fin.val_inj]; omega
  --> π : Pat;  m : π ∈ {x_1 | ∀ (p : Fin 4), x ↑p ≤ ↑(x_1 p) ∧ ↑(x_1 p) < x ↑p + free P k ↑p}  ⊢ (long)
  simp [Fin.forall_fin_succ] at m
  --> m : (x 0 ≤ ↑(π 0) ∧ ↑(π 0) < x 0 + free P k 0) ∧ (x 1 ≤ ↑(π 1) ∧ ↑(π 1) < x 1 + free P k 1) ∧ (x 2 ≤ ↑(π 2) ∧ ↑(π 2) < x 2 + free P k 2) ∧ x 3 ≤ ↑(π 3) ∧ ↑(π 3) < x 3 + free P k 3
  --> ⊢ (long)
  have n : (patch P).next k s π = _ + fresh P k (enc π) := .trans (sum_lt fun i _ => ?_) (sum_add_distrib (f := fun i => (if from_ P k i < 4 then 0 else dg s (from_ P k i - 4)) * p3 i))
  --> n : (patch P).next k s π = ∑ x ∈ range ((patch P).width (k + 1)), (if from_ P k x < 4 then 0 else dg s (from_ P k x - 4)) * p3 x + fresh P k (enc π)
  --> ⊢ (long)
  · rw [show ∑ p ∈ range 4, x p * p3 p + _ = enc π by simp [sum_range_succ, p3, enc_eq]; omega, if_neg (Nat.sub_ne_zero_of_lt (ok.plan.lt hk hs h)), ← n]
    --> ⊢ … = if k < root P ∧ enc π ≠ 0 ∧ (patch P).next k s π = 0 then 0 else g k (enc π) * sweep.W P g (pn P - k - 1) ((patch P).next k s π)
    simp only [Plan.term, ne_eq, enc_zero, Nat.sub_sub]
  --> i : ℕ;  x✝ : i < (patch P).width (k + 1)
  --> ⊢ (if (patch P).src k i < 4 then ↑(π (Fin.ofNat 4 ((patch P).src k i))) else s / 3 ^ ((patch P).src k i - 4) % 3) * 3 ^ i = (if from_ P k i < 4 then 0 else dg s (from_ P k i - 4)) * p3 i + (if from_ P k i < 4 then dg (enc π) (from_ P k i) else 0) * p3 i
  · split_ifs with l
    --> l : (patch P).src k i < 4
    --> ⊢ ↑(π (Fin.ofNat 4 ((patch P).src k i))) * 3 ^ i = 0 * p3 i + dg (enc π) (from_ P k i) * p3 i
    exacts [by simp [dg_enc π ⟨_, l⟩, p3, Fin.natCast_eq_mk l], by simp [dg, p3]]

theorem swept {S D : ℝ} (l : P < 2) (a : sweep P r d m 1 ≤ S) (b : ep 1 ^ (m - ph P - 2) * (sweep P r d m 1 - sweep P r d m 0) ≤ D) : Swept tables (patch P) r d m S D := by
  have ok := patch_ok l
  --> ok : (patch P).OK
  refine ⟨_, _, (sweep_solves ok (gamma P r d m 0)).congr ok.plan ?_, (sweep_solves ok (gamma P r d m 1)).congr ok.plan ?_, a, b⟩
  --> ⊢ ∀ k < (patch P).N, ∀ (π : Pat), gamma P r d m 0 k (enc π) = (patch P).loc (fun k => costB tables.α tables.b ((patch P).kd r d m k)) shut k π
  all_goals
    refine fun k _ π => if_congr (by simp [sum_range, dg_enc, and_comm]) (congrArg₂ _ ?_ ((prod_range _).trans (prod_congr rfl fun p _ => ?_))) (by simp [ind, enc_zero])
    · simp only [cost, Nat.cast_zero, Nat.cast_one, zero_mul, one_mul, add_zero, mul_one]; rfl
    · by_cases z : π p = 0 <;> simp [dg_enc, z, shut, tables, price, show ekind = Numerics.ekind from rfl]

theorem tables_close : tables.Closes := ⟨_, patch_ok two_pos, fun d a m b h => have c := facts.result.closes d (Nat.lt_succ_of_le a) m (Nat.lt_succ_of_le b) h; swept two_pos c.size c.drift⟩
theorem tables_defect : tables.Defect ((∑ n ∈ range (ph 1), Numerics.drift n + Numerics.drift (ph 1) / (1 - ep 1)) / (1 - largest)) :=
  ⟨_, largest, Numerics.drift, patch_ok one_lt_two, facts.result.range.2.2, fun _ l => ⟨abs_nonneg _,
    swept one_lt_two ((le_abs_self _).trans (single_le_sum (f := (|defect · 1|)) (by simp) (mem_range_succ_iff.2 l))) (le_abs_self _)⟩, le_rfl⟩

theorem ring_rate {T v w P B wv nu Tv r wT l s a b c d e fB fv fw fn fr fl : ℕ} {δ : ℝ} (eP : Con a P v 8451 w 21555) (eB : Lin 2 B T P) (ewv : Con b wv v 8451 w 8451) (en : Lin 2 nu wv t_one)
    (eTv : Con c Tv T 88285446 v 21555) (er : Lin 2 r Tv v) (ewT : Con d wT T 34624566 w 21555) (el : Lin 2 l wT w) (es : Con e s w 8451 r 8451)
    (hB : Claimed fB B 6 0 12 0) (hv : Claimed fv v 3 0 12 0) (hw : Claimed fw w 3 0 12 0) (hn : Claimed fn nu 0 0 12 0) (hr : Claimed fr r 3 0 12 0) (hl : Claimed fl l 3 0 12 0)
    (h : given fB 0 ≤ 1 / 2 ∧ given fv 0 ≤ 5 / 4 ∧ given fw 0 ≤ 1 ∧ δ ≤ 1 / 1000) (m : max (given fn 0) (max (given fr 0) (given fl 0)) ≤ δ) : Rate (fun L => trace (mat3 T ^ L)) (ev s []) (32 * δ ^ 2) := by
  have n {f t} (h : Claimed f t 3 0 12 0) : nrm (vec3 t) ≤ given f 0 := h.nrm (fun a : St × St × St => [a.1, a.2.1, a.2.2]) fun σ => (σ 0, σ 1, σ 2)
  simp only [max_le_iff] at m
  --> m : given fn 0 ≤ δ ∧ given fr 0 ≤ δ ∧ given fl 0 ≤ δ
  rw [show ev s [] = vec3 w ⬝ᵥ vec3 r by unfold_terms [es.ev, vec3, dotProduct]]
  --> ⊢ Rate (fun L => (mat3 T ^ L).trace) (vec3 w ⬝ᵥ vec3 r) (32 * δ ^ 2)
  refine fun ε p => (eigen (T := mat3 T) (B := mat3 B) ?_ ?_ ?_ (h.1.trans' ?_) ((n hv).trans h.2.1) ((n hw).trans h.2.2.1) (m.1.trans' ?_) ((n hr).trans m.2.1) ((n hl).trans m.2.2) h.2.2.2 ε p).mono
    fun _ => And.imp_right (·.trans (by gcongr; /-> ε : ℝ;  p : ε > 0;  x✝ : |Real.log ((fun L => (mat3 T ^ L).trace) x✝¹) - ↑x✝¹ * vec3 w ⬝ᵥ vec3 r| ≤ ↑x✝¹ * (10 * δ ^ 2 + ε)  ⊢ 10 ≤ 32 -/ norm_num))
  --> ε : ℝ;  p : ε > 0  ⊢ mat3 B = mat3 T - vecMulVec (vec3 v) (vec3 w)
  iterate 3 ext; unfold_terms [mat3, vec3, vecMulVec, mulVec, vecMul, dotProduct, eB.sub, eP.ev, er.sub, eTv.ev, el.sub, ewT.ev]; try simp only [mul_comm]
  --> ε : ℝ;  p : ε > 0  ⊢ ‖mat3 B‖ ≤ given fB 0
  · exact (frob _).trans_le (hB.nrm (fun a : (St × St × St) × St × St × St => [a.1.1, a.1.2.1, a.1.2.2, a.2.1, a.2.2.1, a.2.2.2]) fun σ => ((σ 0, σ 1, σ 2), σ 3, σ 4, σ 5))
  --> ε : ℝ;  p : ε > 0  ⊢ |vec3 w ⬝ᵥ vec3 v - 1| ≤ given fn 0
  · refine ((abs_le_nrm _ ()).trans (hn.nrm (fun _ => []) (fun _ => ()) (by simp))).trans' ?_
    --> ⊢ |vec3 w ⬝ᵥ vec3 v - 1| ≤ |ev nu []|
    unfold_terms [vec3, dotProduct, en.sub, ewv.ev, facts.consts.one.1.ev, facts.consts.one, mul_comm (ev w _)]

theorem bracket : lowb ≤ value ∧ value ≤ upb := by
  have m := facts.main; have c := facts.claims; have r := facts.result
  --> m : Main 0;  c : Claims 0;  r : Result (ph 0 + 6)
  have v := abs_le.1 (value_near tower gates_ok tables_close tables_defect (ring_rate m.P0 m.B0 m.wv0 m.nu0 m.Tv0 m.r0 m.wT0 m.l0 m.s0 c.B0 c.v0 c.w0 c.nu0 c.r0 c.l0 r.ring0 le_rfl)
    (ring_rate m.P1 m.B1 m.wv1 m.nu1 m.Tv1 m.r1 m.wT1 m.l1 m.s1 c.B1 c.v1 c.w1 c.nu1 c.r1 c.l1 r.ring1 le_rfl) gates_spec)
  have e := abs_le.1 ((abs_le_nrm _ ()).trans (c.err.nrm (fun _ => []) (fun _ => ()) (by simp)))
  --> e : -given f_err 0 ≤ ev t_err [] ∧ ev t_err [] ≤ given f_err 0
  have b := And.intro r.low r.up
  --> b : lowb ≤ centre - width_ ∧ centre + width_ ≤ upb
  simp only [m.err.sub, m.ds.sub, facts.consts.kap.ev, centre, width_, lcosh, ya, yb, Real.cosh_eq, Real.log_pow, Nat.cast_ofNat] at e b v
  --> e : -given f_err 0 ≤ ev t_s1 [] - ev t_s0 [] - sval t_kap ∧ ev t_s1 [] - ev t_s0 [] - sval t_kap ≤ given f_err 0
  constructor <;> linarith only [e, b, v]

end
end Kag

end

theorem main : Facts → Lower (2.83608032320907016247346) :=
  fun h => (@Kag.bracket ⟨h⟩).1
```

## Numerical facts for the upper bound

The proof assumes some finite numerical facts, as the proposition `Facts`, with their definitions in the namespace `Numerics`. They were checked in ball arithmetic by a generated program, which isn't shown.

## Proof for the upper bound

What is the same as in the lower bound's proof, or nearly so, is left out.

```lean
-- Left out here: 1276 repetitive declarations (impMap, allMap, andMap, …, bracket).

theorem main : Facts → Upper (2.83660446295692880073511) :=
  fun h => (@Kag.bracket ⟨h⟩).2
```
